# BeH₂⁺: compton profile: bounds proved in Lean

## Problem

I want rigorous lower and upper bounds on the Fourier transform of the Compton profile in the ground state of the cluster BeH₂⁺ in a distorted geometry. That is the mean of Σ cos(pᵢ · s), where pᵢ is electron i's momentum in atomic units and s = (0, 1.5, 0) bohr. The Hamiltonian is the nonrelativistic Coulomb one, with fixed point nuclei, whose positions the Lean file below gives in bohr. If the lowest level is degenerate, I want the least value over its real wave functions.

## Result

The exact value is between 2.0339 and 2.55821. The bounds differ by 20% of the upper one.

## The claim in Lean 4

```lean
import Mathlib

open MeasureTheory

abbrev Space := EuclideanSpace ℝ (Fin 3)

/-- `N` quantum particles: their masses, their potential energy, and a condition on their wave function. -/
structure Particles (N : ℕ) where
  mass : Fin N → ℝ
  potential : (Fin N → Space) → ℝ
  Allowed : ((Fin N → Space) → ℝ) → Prop

def Particles.IsState {N : ℕ} (S : Particles N) (ψ : (Fin N → Space) → ℝ) : Prop :=
  ContDiff ℝ (⊤ : ℕ∞) ψ ∧ HasCompactSupport ψ ∧ S.Allowed ψ ∧ ∫ x, ψ x ^ 2 = 1

noncomputable def kinetic {N : ℕ} (mass : Fin N → ℝ) (ψ : (Fin N → Space) → ℝ)
    (x : Fin N → Space) : ℝ :=
  ∑ i, ∑ k, fderiv ℝ ψ x (Pi.single i (EuclideanSpace.single k 1)) ^ 2 / (2 * mass i)

noncomputable def Particles.energy {N : ℕ} (S : Particles N) (ψ : (Fin N → Space) → ℝ) : ℝ :=
  ∫ x, (kinetic S.mass ψ x + S.potential x * ψ x ^ 2)

noncomputable def Particles.groundEnergy {N : ℕ} (S : Particles N) : ℝ :=
  sInf (S.energy '' {ψ | S.IsState ψ})

/-- The Pauli principle for electrons, of which the first `up` have spin up and the rest spin down. -/
def Pauli {N : ℕ} (up : ℕ) (ψ : (Fin N → Space) → ℝ) : Prop :=
  ∀ i j : Fin N, i ≠ j → (i.val < up ↔ j.val < up) → ∀ x, ψ (x ∘ Equiv.swap i j) = -ψ x

/-- The Coulomb energy of electrons at `x`, among nuclei given as (charge, position). -/
noncomputable def coulomb {N : ℕ} (nuclei : List (ℝ × Space)) (x : Fin N → Space) : ℝ :=
  ∑ i, ((∑ j ∈ Finset.Iio i, 1 / ‖x i - x j‖) - (nuclei.map fun n => n.1 / ‖x i - n.2‖).sum)

/-- The Coulomb repulsion of the nuclei, with each pair counted once. -/
noncomputable def nuclearRepulsion : List (ℝ × Space) → ℝ
  | [] => 0
  | n :: rest => (rest.map fun m => n.1 * m.1 / ‖n.2 - m.2‖).sum + nuclearRepulsion rest

/-- `N` electrons, `up` of them with spin up, among fixed nuclei. -/
noncomputable def molecule (N up : ℕ) (nuclei : List (ℝ × Space)) : Particles N where
  mass _ := 1
  potential x := coulomb nuclei x + nuclearRepulsion nuclei
  Allowed := Pauli up

/-- The same particles, with a further condition on their wave function. -/
def Particles.restrict {N : ℕ} (S : Particles N) (P : ((Fin N → Space) → ℝ) → Prop) : Particles N :=
  { S with Allowed := fun ψ => S.Allowed ψ ∧ P ψ }

/-- The same particles, with `V` added to their potential energy. -/
def Particles.perturb {N : ℕ} (S : Particles N) (V : (Fin N → Space) → ℝ) : Particles N :=
  { S with potential := fun x => S.potential x + V x }

/-- The energy levels, by the min-max principle. They are counted from 0, with multiplicity. -/
noncomputable def Particles.level {N : ℕ} (S : Particles N) (k : ℕ) : ℝ :=
  sInf {E | ∃ ψ : Fin (k + 1) → (Fin N → Space) → ℝ, ∀ c : Fin (k + 1) → ℝ, ∑ a, c a ^ 2 = 1 →
    S.IsState (∑ a, c a • ψ a) ∧ S.energy (∑ a, c a • ψ a) ≤ E}

noncomputable def mean {N : ℕ} (f ψ : (Fin N → Space) → ℝ) : ℝ :=
  ∫ x, f x * ψ x ^ 2

/-- The value of `A` in the ground state, or its least value if there are several: the lower limit of
`A ψ` as the energy of `ψ` tends to the lowest. -/
noncomputable def Particles.groundValue {N : ℕ} (S : Particles N) (A : ((Fin N → Space) → ℝ) → ℝ) : ℝ :=
  sSup {a | ∃ ε > 0, ∀ ψ, S.IsState ψ → S.energy ψ ≤ S.groundEnergy + ε → a ≤ A ψ}

/-- The overlap of `ψ` with itself when one electron is moved by `s`, summed over the electrons. -/
noncomputable def autocorrelation {N : ℕ} (s : Space) (ψ : (Fin N → Space) → ℝ) : ℝ :=
  ∑ i, ∫ x, ψ x * ψ (Function.update x i (x i + s))

noncomputable def nuclei : List (ℝ × Space) :=
  [(4, !₂[-1.017, -0.018, 0]), (1, !₂[1.865, 0.666, 0]), (1, !₂[2.204, -0.596, 0])]

noncomputable def quantity : ℝ :=
  (molecule 5 3 nuclei).groundValue (autocorrelation !₂[0, 1.5, 0])

def Claim (bound : ℝ) : Prop :=
  bound ≤ quantity
```

## Numerical facts

These assertions were checked in ball arithmetic. The proof assumes them, as the proposition `Facts` about exact real numbers, with their definitions in the namespace `Numerics`. A body of `...` stands for an array in the certificate.

```python
bits = 128
cPi = pi
cQ = 2 / sqrt(pi)
@table(256)
def gr(i: Nat) -> Real:
    return 0.21 * i
@table(256)
def gmid(i: Nat) -> Real:
    return 0.21 * i + 0.105
@table(256, 14)
def tc(i: Nat, k: Nat) -> Real:
    return boys(k, gmid(i)) / factorial(k)
def fs1(i: Nat, k: Nat, x: Real) -> Nat:
    return i + k if gr(i + k) < x else i
def fidx(x: Real) -> Nat:
    return fs1(fs1(fs1(fs1(fs1(fs1(fs1(fs1(0,128,x),64,x),32,x),16,x),8,x),4,x),2,x),1,x)
def fF2(i: Nat, x: Real) -> Real:
    d = gmid(i) - x
    return tc(i,0) + d * (tc(i,1) + d * (tc(i,2) + d * (tc(i,3) + d * (tc(i,4) + d * (tc(i,5) + d * (tc(i,6) + d * (tc(i,7) + d * (tc(i,8) + d * (tc(i,9) + d * (tc(i,10) + d * (tc(i,11) + d * (tc(i,12) + d * (tc(i,13)))))))))))))) if abs(d) < 0.11 else boys(0, x)
def fF(x: Real) -> Real:
    return fF2(fidx(x), x) if x < 53.7 else sqrt(cPi / x) / 2
def fM(x: Real) -> Real:
    return (x + 0.5) * fF2(fidx(x), x) + exp(-x) * 0.5 if x < 53.7 else (x + 0.5) * (sqrt(cPi / x) / 2)
def eF(x: Real) -> Real:
    return boys(0, x) if x < 0.00001 else erf(sqrt(x)) / (cQ * sqrt(x))
def eM(x: Real) -> Real:
    return (x + 1 / 2) * eF(x) + exp(-x) / 2
def dlt(i: Nat, j: Nat) -> Real:
    return real(1) if i == j else 0
@table(3, 3)
def nuc(k: Nat, d: Nat) -> Real:
    return 0 if d == 2 else (-1.017 if k == 0 else 1.865 if k == 1 else 2.204) if d == 0 else (-0.018 if k == 0 else 0.666 if k == 1 else -0.596)
def chg(k: Nat) -> Real:
    return real(4) if k == 0 else 1
def ndist(i: Nat, j: Nat) -> Real:
    return sqrt(sum((nuc(i,d) - nuc(j,d)) ** 2 for d in range(3)))
eNuc = 4 / ndist(0,1) + 4 / ndist(0,2) + 1 / ndist(1,2)
# Gaussians
def nF0() -> Nat: ...
nF = nF0()
def nP0() -> Nat: ...
nP = nP0()
def nV0() -> Nat: ...
nV = nV0()
def mC0() -> Nat: ...
mC = mC0()
def mE0() -> Nat: ...
mE = mE0()
def nK0() -> Nat: ...
nK = nK0()
def nC0() -> Nat: ...
nC = nC0()
def ga(i: Nat) -> Real: ...
def gw(i: Nat) -> Real: ...
def gc(i: Nat, j: Nat) -> Real: ...
def lam(i: Nat) -> Real: ...
def mu(i: Nat) -> Real: ...
def eTop(i: Nat) -> Real: ...
def mi(i: Nat) -> Nat: ...
@table(3, nF)
def gp(d: Nat, p: Nat) -> Real:
    return gc(d,p) + nuc(0,d)
assert all(0 < ga(p) and 0 < gw(p) and mi(p) < nF and ga(mi(p)) == ga(p) and gw(mi(p)) == gw(p) and gc(0,mi(p)) == gc(0,p) and gc(1,mi(p)) == gc(1,p) and gc(2,mi(p)) == -gc(2,p) for p in range(nF))  # fun
# The pointwise bounds on the lattice of Gaussians
def kf(i: Nat) -> Nat: ...
def gN(i: Nat) -> Nat: ...
def kw(i: Nat) -> Real: ...
def gq(i: Nat, j: Nat) -> Real: ...
def thP() -> Real: ...
def thH(i: Nat) -> Real: ...
@table(2*nK)
def lf(k: Nat) -> Nat:
    return kf(k) if k < nK else mi(kf(k - nK))
@table(2*nK)
def lw(k: Nat) -> Real:
    return kw(k) if k < nK else kw(k - nK)
def scL(d: Nat, k: Nat) -> Real:
    return lw(k) * 16384 if d == 0 else 131072
def scU(d: Nat, k: Nat) -> Real:
    return lw(k) / ga(lf(k)) * 4194304 if d == 0 else 131072
def gu(d: Nat, i: Nat, k: Nat) -> Real:
    return ga(lf(k)) * (gq(d,i) - gp(d,lf(k))) ** 2
def gtau(d: Nat, i: Nat, k: Nat) -> Real:
    return max(ga(lf(k)) * ((gq(d,i) + gq(d,i+1)) / 2 - gp(d,lf(k))) ** 2, max(gu(d,i,k), gu(d,i+1,k)) - 0.999)
def glo(d: Nat, i: Nat, j: Nat, k: Nat) -> Real:
    t = gtau(d,i,k)
    return scL(d,k) * (exp(-t) * (1 + t - gu(d,j,k)))
def gH(d: Nat, i: Nat) -> Real:
    return max(gq(d,i) - gq(d,i-1), gq(d,i+1) - gq(d,i)) ** 2 / 4
def gup(d: Nat, i: Nat, k: Nat) -> Real:
    return scU(d,k) * exp(ga(lf(k)) * gH(d,i) - gu(d,i,k))
def flo(k: Nat, i: Nat, x: Real) -> Nat:
    return i if k == 0 else flo(k - 1, i + 2 ** (k - 1) if real(i + 2 ** (k - 1)) < x else i, x)
gM = max(gN(0), max(gN(1), gN(2))) + 1
@table(3, gM, 2*nK)
def tLO(d: Nat, i: Nat, k: Nat) -> Nat:
    return flo(32, 0, min(glo(d,i-1,i,k), glo(d,min(i,gN(d)-1),i,k)) - 0.001) if i <= gN(d) else 0
@table(3, gM, 2*nK)
def tUP(d: Nat, i: Nat, k: Nat) -> Nat:
    return flo(26, 0, gup(d,i,k) + 0.001) + 1 if i <= gN(d) else 0
@table(3, gM, 3)
def tDM(d: Nat, i: Nat, k: Nat) -> Real:
    return (gq(d,i) - nuc(k,d)) ** 2 - gH(d,i)
@table(3)
def rho2(k: Nat) -> Real:
    return (thH(k) / (4 * (1.1 * chg(k)))) ** 2
def vq(i: Nat, j: Nat, m: Nat, k: Nat) -> Real:
    return tDM(0,i,k) + tDM(1,j,k) + tDM(2,m,k) + rho2(k)
assert all(0 < gN(d) and all(gq(d,i) < gq(d,i+1) and all(real(tLO(d,i,k)) < glo(d,i,i,k) and real(tLO(d,i+1,k)) < glo(d,i,i+1,k) and gup(d,i,k) < tUP(d,i,k) and gup(d,i+1,k) < tUP(d,i+1,k) for k in range(2*nK)) for i in range(gN(d))) for d in range(3))  # cell
assert all(gq(d,gN(d)) == 18 and gq(d,0) == (0 if d == 2 else -18) for d in range(3)) and all(kf(k) < nF for k in range(nK)) and all(lf(k) < nF and 0 < lw(k) and all(abs(gp(d,lf(k))) < 18 for d in range(3)) for k in range(2*nK)) and all(0 < thH(k) for k in range(3))  # box
gT = gM // 8 + 1
@table(2, gT, 2*nK)
def tMX(d: Nat, i: Nat, k: Nat) -> Nat:
    return sum(tUP(d,min(8*i+j,gM-1),k) for j in range(8))
def tAct(i: Nat, j: Nat, k: Nat) -> Nat:
    return 1 if 20000000 < tMX(0,i,k) * tMX(1,j,k) else 0
@table(gT, gT)
def tCn(i: Nat, j: Nat) -> Nat:
    return sum(tAct(i,j,k) for k in range(2*nK))
def tNx(k: Nat, i: Nat, j: Nat) -> Nat:
    return 0 if k == 0 else k - 1 if tAct(i,j,k-1) == 1 else tNx(k-1,i,j)
@table(gT, gT, 1400)
def tIx(i: Nat, j: Nat, t: Nat) -> Nat:
    return tNx(2*nK,i,j) if t == 0 else tNx(tIx(i,j,t-1),i,j)
@table(gT, gT, 2*nK)
def tMu(i: Nat, j: Nat, k: Nat) -> Nat:
    return sum(1 if k == tIx(i,j,t) else 0 for t in range(tCn(i,j)))
assert all(all(all(tIx(i,j,t) < 2 * nK for t in range(tCn(i,j))) and all(tMu(i,j,k) <= 1 for k in range(2*nK)) for j in range(gN(1)//8+1)) for i in range(gN(0)//8+1)) and all(all(tUP(2,m,k) <= 150000 for k in range(2*nK)) for m in range(gN(2)+1))  # tile
def column(i: Nat, j: Nat) -> Nat:
    u = i // 8
    v = j // 8
    c = tCn(u,v)
    @table(c)
    def ik(t: Nat) -> Nat:
        return tIx(u,v,t)
    @table(c)
    def pl(t: Nat) -> Nat:
        return tLO(0,i,ik(t)) * tLO(1,j,ik(t))
    @table(c)
    def pu(t: Nat) -> Nat:
        return tUP(0,i,ik(t)) * tUP(1,j,ik(t))
    far = sum(tUP(0,i,k) * tUP(1,j,k) * 150000 if tMu(u,v,k) == 0 else 0 for k in range(2*nK))
    return sum(0 if 0 < vq(i,j,m,0) and 0 < vq(i,j,m,1) and 0 < vq(i,j,m,2) and sum(1.1 * chg(k) / sqrt(vq(i,j,m,k)) for k in range(3)) < 0.43 + sum(pl(t) * tLO(2,m,ik(t)) for t in range(c)) / 281474976710656 and (far + sum(pu(t) * tUP(2,m,ik(t)) for t in range(c))) / 72057594037927936 < thP() else 1 for m in range(gN(2)+1))
assert all(all(column(i,j) == 0 for j in range(gN(1)+1)) for i in range(gN(0)+1))  # vert
# The one-electron inequality, for each parity s
def nR(i: Nat) -> Nat: ...
def nH(i: Nat) -> Nat: ...
def ysm(i: Nat, j: Nat) -> Nat: ...
def oX(i: Nat, j: Nat, k: Nat) -> Real: ...
def oLA(i: Nat, j: Nat, k: Nat, l: Nat) -> Real: ...
def oL(i: Nat, j: Nat, k: Nat, l: Nat) -> Real: ...
def oga(i: Nat, j: Nat, k: Nat) -> Real: ...
def oM(i: Nat, j: Nat, k: Nat, l: Nat) -> Real: ...
def nY(s: Nat) -> Nat:
    return nR(s) + nK
xR = nR(0)
xY = nY(0)
xH = nH(0)
def ps(s: Nat) -> Real:
    return real(1) if s == 0 else -1
def ya(s: Nat, i: Nat) -> Nat:
    return ysm(s,i) if i < nR(s) else kf(i - nR(s))
assert all(nH(s) <= nR(s) and all(ya(s,i) < nF for i in range(nY(s))) and all(ya(s,i) < nP + 1 and mi(ya(s,i)) < nP + 1 for i in range(nH(s))) for s in range(2))  # osz
def ds2(p: Nat, q: Nat, t: Real) -> Real:
    return (gp(0,p) - gp(0,q)) ** 2 + (gp(1,p) - gp(1,q) + t) ** 2 + (gp(2,p) - gp(2,q)) ** 2
def oS(p: Nat, q: Nat, t: Real) -> Real:
    return gw(p) * gw(q) * (exp(-(ga(p) * ga(q) / (ga(p) + ga(q)) * ds2(p,q,t))) * sqrt(cPi / (ga(p) + ga(q))) ** 3)
def oG(p: Nat, q: Nat, t: Real) -> Real:
    return gw(p) * gw(q) * (sqrt(cPi / ga(p)) ** 3 * sqrt(cPi / ga(q)) ** 3 / sqrt(cPi) ** 3 * (eF(ds2(p,q,t) / (1 / ga(p) + 1 / ga(q))) / sqrt(1 / ga(p) + 1 / ga(q))))
def cen(d: Nat, p: Nat, q: Nat) -> Real:
    return (ga(p) * gp(d,p) + ga(q) * gp(d,q)) / (ga(p) + ga(q))
def dn2(p: Nat, q: Nat, k: Nat) -> Real:
    return sum((cen(d,p,q) - nuc(k,d)) ** 2 for d in range(3)) / (1 / (ga(p) + ga(q)))
def ob(o: Nat, p: Nat, q: Nat) -> Real:
    return oS(p,q,0) if o == 0 else ga(p) * ga(q) / (ga(p) + ga(q)) * (3 - 2 * (ga(p) * ga(q) / (ga(p) + ga(q))) * ds2(p,q,0)) * oS(p,q,0) if o == 1 else (oS(p,q,-1.5) + oS(p,q,1.5)) / 2 if o == 2 else oS(p,q,0) * sum(chg(k) * (cQ * (eF(dn2(p,q,k)) / sqrt(1 / (ga(p) + ga(q))))) for k in range(3)) if o == 3 else oG(p,q,0) if o == 4 else (oG(p,q,-1.5) + oG(p,q,1.5)) / 2 if o == 5 else (oG(p,q,-3) + oG(p,q,3) + 2 * oG(p,q,0)) / 4 if o == 6 else oS(p,q,0) * (cQ * (eM(dn2(p,q,o-7)) * sqrt(1 / (ga(p) + ga(q)))))
def oreg(i: Nat) -> Real: ...
def oeps(s: Nat, i: Nat) -> Real:
    return abs(oreg(ya(s,i)))
def oy(s: Nat, o: Nat, i: Nat, j: Nat) -> Real:
    return 2 * (ob(o,ya(s,i),ya(s,j)) + ps(s) * ob(o,ya(s,i),mi(ya(s,j)))) + (oeps(s,i) if o == 4 and i == j else 0)
@table(2, xY, xY)
def oGt(s: Nat, i: Nat, j: Nat) -> Real:
    return oy(s,4,i,j) if i < nY(s) and j <= i else 0
@table(2, xY, xY)
def oGG(s: Nat, i: Nat, j: Nat) -> Real:
    return oGt(s,i,j) if j <= i else oGt(s,j,i)
@table(2, 10, xR, xR)
def oB(s: Nat, o: Nat, j: Nat, i: Nat) -> Real:
    return oy(s,o,i,j) if i < nR(s) and j < nR(s) else 0
@table(2, 10, xR, xR)
def oXB(s: Nat, o: Nat, i: Nat, j: Nat) -> Real:
    return sum(oX(s,i,k) * oB(s,o,j,k) for k in range(i+1)) if i < nR(s) and j < nR(s) else 0
@table(2, 10, xR, xR)
def oW(s: Nat, o: Nat, i: Nat, j: Nat) -> Real:
    return sum(oX(s,j,k) * oXB(s,o,i,k) for k in range(j+1)) if i < nR(s) and j < nR(s) else 0
@table(2, 2, xY, xR)
def oC(s: Nat, o: Nat, j: Nat, i: Nat) -> Real:
    return oy(s,5*o,i,j) if i < nR(s) and j < nY(s) else 0
@table(2, 2, xR, xY)
def oXC(s: Nat, o: Nat, i: Nat, j: Nat) -> Real:
    return sum(oX(s,i,k) * oC(s,o,j,k) for k in range(i+1)) if i < nR(s) and j < nY(s) else 0
@table(2, xY, xR)
def oGY(s: Nat, j: Nat, i: Nat) -> Real:
    return sum(oX(s,i,k) * oGG(s,j,k) for k in range(i+1)) if i < nR(s) and j < nY(s) else 0
@table(nK)
def okw(k: Nat) -> Real:
    return kw(k) / (2 * gw(kf(k)) ** 2 * sqrt(cPi / ga(kf(k))) ** 3)
@table(2, xR, nK)
def oSK(s: Nat, i: Nat, k: Nat) -> Real:
    return okw(k) * oXC(s,0,i,nR(s)+k)
@table(2, xY, nK)
def oGK(s: Nat, i: Nat, k: Nat) -> Real:
    return okw(k) * oGG(s,i,nR(s)+k)
@table(2, 4, xR, xR)
def oF(s: Nat, a: Nat, i: Nat, j: Nat) -> Real:
    return sum(oLA(s,a,i,k+max(i,j)) * oLA(s,a,j,k+max(i,j)) for k in range(nR(s)-max(i,j)))
@table(2, 3, xR, xR)
def oWA(s: Nat, a: Nat, j: Nat, i: Nat) -> Real:
    return sum(oF(s,a,j,k) * oW(s,a+7,i,k) for k in range(nR(s))) - 2.2 * oW(s,0,i,j) if i < nR(s) and j < nR(s) else 0
@table(2, xR, xR)
def oGA(s: Nat, i: Nat, j: Nat) -> Real:
    return 10 * sum(chg(a) * sum(oF(s,a,i,k) * oWA(s,a,j,k) for k in range(nR(s))) for a in range(3)) + 11 * oW(s,3,i,j) + sum(oSK(s,i,k) * oXC(s,0,j,nR(s)+k) for k in range(nK)) if i < nR(s) and j < nR(s) else 0
@table(2, xR, xR)
def oFC(s: Nat, i: Nat, j: Nat) -> Real:
    return sum(oW(s,5,i,k) * oF(s,3,j,k) for k in range(nR(s))) if i < nR(s) and j < nR(s) else 0
@table(2, xR, xR)
def oFS(s: Nat, i: Nat, j: Nat) -> Real:
    return sum(chg(a) * oF(s,a,i,j) for a in range(3))
@table(2, xY, xR)
def oE0(s: Nat, j: Nat, i: Nat) -> Real:
    return sum(oSK(s,i,k) * oGG(s,j,nR(s)+k) for k in range(nK)) - sum(oFS(s,i,k) * oGY(s,j,k) for k in range(nR(s))) if i < nR(s) and j < nY(s) else 0
@table(2, xY, xY)
def oKK(s: Nat, i: Nat, j: Nat) -> Real:
    return sum(oGK(s,i,k) * oGG(s,j,nR(s)+k) for k in range(nK)) if i < nY(s) and j <= i else 0
@table(3)
def oth(l: Nat) -> Real:
    return 1 - thP() - sum(thH(k) for k in range(3)) - 1.125 * max(lam(l), 0)
assert all(0 < oth(l) and 0.43 < mu(l) + lam(l) and 0.43 < mu(l) + lam(l) / 2 for l in range(3))  # oth
@table(3, 2, xR, xR)
def oFT(l: Nat, s: Nat, i: Nat, j: Nat) -> Real:
    return (1 - oth(l)) * oF(s,3,i,j) + lam(l) * oFC(s,i,j)
@table(3, 2, xR, xR)
def oWT(l: Nat, s: Nat, j: Nat, i: Nat) -> Real:
    return (sum(oFT(l,s,j,k) * oW(s,4,i,k) for k in range(nR(s))) - 2 * lam(l) * oW(s,5,j,i) - 2 * oW(s,0,i,j)) / oth(l) + 2 * oW(s,0,i,j) if i < nR(s) and j < nR(s) else 0
@table(3, 2, xR, xR)
def oGm(l: Nat, s: Nat, j: Nat, i: Nat) -> Real:
    return sum(oFT(l,s,i,k) * oWT(l,s,j,k) for k in range(nR(s))) + oGA(s,i,j) + mu(l) * oW(s,0,i,j) + (1 / oth(l) - 1) * oW(s,1,i,j) + (2 / oth(l) - 1) * lam(l) * oW(s,2,i,j) + lam(l) ** 2 / oth(l) * oW(s,6,i,j) if i < nR(s) and j < nR(s) else 0
@table(3, 2, xR, xR)
def oLG(l: Nat, s: Nat, i: Nat, j: Nat) -> Real:
    return sum(oL(l,s,i,k) * oGm(l,s,j,k) for k in range(i+1)) if i < nR(s) and j < nR(s) else 0
assert all(all(all(0 < oga(l,s,i) for i in range(nR(s))) and psd(nR(s), lambda i, j: (oga(l,s,i) ** 2 if i == j else 0) - sum(oL(l,s,j,k) * oLG(l,s,i,k) for k in range(j+1))) for s in range(2)) for l in range(3))  # ogam
@table(3, 2, xY, xR)
def oE1(l: Nat, s: Nat, j: Nat, i: Nat) -> Real:
    return (1 - oth(l)) * oXC(s,0,i,j) + lam(l) * oXC(s,1,i,j) + mu(l) * oGY(s,j,i) + oE0(s,j,i)
@table(3, 2, xY, xR)
def oE(l: Nat, s: Nat, j: Nat, i: Nat) -> Real:
    return sum(oL(l,s,i,k) * oE1(l,s,j,k) for k in range(i+1)) / oga(l,s,i) if i < nR(s) and j < nY(s) else 0
@table(3, 2, xH, xH)
def oMs(l: Nat, s: Nat, i: Nat, j: Nat) -> Real:
    return oM(l,s,max(i,j),min(i,j))
@table(3, 2, xY, xH)
def oMG(l: Nat, s: Nat, j: Nat, i: Nat) -> Real:
    return sum(oMs(l,s,i,k) * oGY(s,j,k) for k in range(nH(s))) if i < nH(s) else 0
assert all(all(0 < oeps(s,i) for i in range(nY(s))) for s in range(2))  # oinv
assert all(all(psd(nY(s), lambda i, j: (0 if i < j else (2 - dlt(i,j)) * (oth(l) * oGG(s,i,j) - oKK(s,i,j) + sum(oE(l,s,i,k) * oE(l,s,j,k) for k in range(nR(s))) - sum(oGY(s,i,k) * oMG(l,s,j,k) for k in range(nH(s)))))) for s in range(2)) for l in range(3))  # obig
# The frame. Orbital 0 is the core.
n1 = nP + 1
def eS(i: Nat) -> Nat: ...
def bB(i: Nat, j: Nat) -> Real: ...
def bO(i: Nat, j: Nat, k: Nat) -> Real: ...
def cl(i: Nat, j: Nat) -> Real: ...
@table(3, n1, n1)
def fB0(l: Nat, p: Nat, a: Nat) -> Real:
    return sum(bB(p,k) * bO(l,k,a) for k in range(nV+1)) if a <= nV else bB(p,a)
@table(3, n1, n1)
def fB(l: Nat, p: Nat, a: Nat) -> Real:
    return (dlt(a,0) - sum(cl(l,u+1) * fB0(l,eS(u+1),a) for u in range(mC))) / cl(l,0) if p == 0 else fB0(l,p,a)
@table(n1, n1)
def dS(p: Nat, q: Nat) -> Real:
    return oS(p,q,0)
@table(n1, n1)
def dW(p: Nat, q: Nat) -> Real:
    return 1 / (ga(p) + ga(q))
@table(n1, n1, 3)
def dP(p: Nat, q: Nat, d: Nat) -> Real:
    return cen(d,p,q)
assert nP < nF and nV < nP and 0 < nV and mC < mE and eS(0) == 0 and all(eS(u+1) != 0 for u in range(mC)) and all(eS(u) < nP + 1 for u in range(mE)) and all(0 < cl(l,0) and sum(abs(cl(l,u)) for u in range(mC+1)) < 2 for l in range(3)) and all(all(abs(dS(p,q)) < 1.01 and dW(p,q) < 50 for q in range(n1)) for p in range(n1))  # sz
assert all(psd(n1, lambda i, j: (0 if i < j else (2 - dlt(i,j)) * (sum(fB(l,i,a) * fB(l,j,a) for a in range(n1)) - dS(i,j) - (0.00000000000001 if i == j else 0)))) for l in range(3))  # frame
@table(3, 2, n1, xH)
def fW(l: Nat, s: Nat, a: Nat, i: Nat) -> Real:
    return sum(oX(s,i,k) * (fB(l,ya(s,k),a) + ps(s) * fB(l,mi(ya(s,k)),a)) for k in range(i+1)) if i < nH(s) else 0
@table(3, 2, n1, xH)
def fMW(l: Nat, s: Nat, a: Nat, i: Nat) -> Real:
    return sum(oMs(l,s,i,k) * fW(l,s,a,k) for k in range(nH(s))) if i < nH(s) else 0
@table(3, n1, n1)
def fMM(l: Nat, a: Nat, b: Nat) -> Real:
    return sum(sum(fW(l,s,a,k) * fMW(l,s,b,k) for k in range(nH(s))) for s in range(2))
# Integrals of the distance between two electrons
def r12(p: Nat, q: Nat, u: Nat, v: Nat) -> Real:
    s = dW(p,u) + dW(q,v)
    return dS(p,u) * dS(q,v) * (cQ * (fM(((dP(p,u,0) - dP(q,v,0)) ** 2 + (dP(p,u,1) - dP(q,v,1)) ** 2 + (dP(p,u,2) - dP(q,v,2)) ** 2) / s) * sqrt(s)))
# The core pair
def nO0() -> Nat: ...
nO = nO0()
def nG0() -> Nat: ...
nG = nG0()
def nI0() -> Nat: ...
nI = nI0()
def nJ0() -> Nat: ...
nJ = nJ0()
def cS(i: Nat) -> Nat: ...
def cOr(i: Nat, j: Nat) -> Nat: ...
def cG(i: Nat, j: Nat) -> Nat: ...
def cPm(i: Nat, j: Nat) -> Nat: ...
def cP(i: Nat) -> Nat: ...
def cR(i: Nat) -> Nat: ...
def cM(i: Nat, j: Nat, k: Nat) -> Real: ...
def cF(i: Nat) -> Real: ...
def cE(i: Nat, j: Nat, k: Nat) -> Real: ...
def cY(i: Nat, j: Nat, k: Nat) -> Real: ...
def cFE(i: Nat, j: Nat, k: Nat) -> Real: ...
def cfs(i: Nat) -> Real: ...
def cJ(i: Nat) -> Real: ...
def cJb(i: Nat) -> Real: ...
def cz(i: Nat) -> Real: ...
@table(nC, nC)
def cFF(p: Nat, q: Nat) -> Real:
    return cF(cOr(p,q))
assert all(cS(p) < nP + 1 for p in range(nC)) and all(all(all(sum(cM(g,d,i) * cM(g,d,j) for d in range(3)) == dlt(i,j) for j in range(3)) for i in range(3)) and all(cPm(g,p) < nC and ga(cS(cPm(g,p))) == ga(cS(p)) and gw(cS(cPm(g,p))) == gw(cS(p)) and all(gc(d,cS(cPm(g,p))) == sum(cM(g,d,i) * gc(i,cS(p)) for i in range(3)) for d in range(3)) and all((cPm(g,p) != cPm(g,q) or p == q) and cOr(cPm(g,p),cPm(g,q)) == cOr(p,q) for q in range(nC)) for p in range(nC)) for g in range(nG))  # grp
assert all(all(cOr(p,q) == cOr(q,p) and cG(p,q) < nG and (cPm(cG(p,q),p) == cP(cOr(p,q)) and cPm(cG(p,q),q) == cR(cOr(p,q)) or cPm(cG(p,q),q) == cP(cOr(p,q)) and cPm(cG(p,q),p) == cR(cOr(p,q))) for q in range(nC)) for p in range(nC))  # orb
def cRF(p: Nat, q: Nat) -> Real:
    return sum(sum(cFF(u,v) * r12(p,q,cS(u),cS(v)) for v in range(nC)) for u in range(nC))
@table(nO)
def cRo(o: Nat) -> Real:
    return cRF(cS(cP(o)),cS(cR(o)))
cRR = sum(sum(cFF(p,q) * cRo(cOr(p,q)) for q in range(nC)) for p in range(nC))
cL1 = sum(sum(abs(cFF(p,q)) for q in range(nC)) for p in range(nC))
@table(mE, mE)
def cRt(p: Nat, q: Nat) -> Real:
    return cRF(eS(p),eS(q)) if q <= p else 0
@table(mE, mE)
def cRe(p: Nat, q: Nat) -> Real:
    return cRt(p,q) if q <= p else cRt(q,p)
@table(mE, mE, mE, mE)
def cRE(p: Nat, q: Nat, u: Nat, v: Nat) -> Real:
    return r12(eS(p),eS(q),eS(u),eS(v))
def ccl(l: Nat, p: Nat) -> Real:
    return cl(l,p) if p < mC + 1 else 0
def cU0(l: Nat, i: Nat, p: Nat) -> Real:
    return cE(l,i,p) if i < nI else cY(l,i-nI,p)
@table(3, nI+nJ, mE)
def cU(l: Nat, i: Nat, p: Nat) -> Real:
    return cU0(l,i,p) - sum(cU0(l,i,q) * fB(l,eS(q),0) for q in range(mE)) * ccl(l,p)
@table(3, nI+nJ, nP)
def cV(l: Nat, i: Nat, a: Nat) -> Real:
    return sum(cU(l,i,p) * fB(l,eS(p),a+1) for p in range(mE))
nA = nI * nI + nJ + nJ
@table(3, nA+1, mE, mE)
def cX(l: Nat, k: Nat, p: Nat, q: Nat) -> Real:
    return cJ(l) * cU(l,k//nI,p) * cU(l,k%nI,q) if k < nI * nI else ccl(l,p) * cU(l,nI+(k-nI*nI),q) if k < nI * nI + nJ else cU(l,nI+(k-(nI*nI+nJ)),p) * ccl(l,q) if k < nA else cFE(l,max(p,q),min(p,q))
def cs1(l: Nat, k: Nat) -> Real:
    return 0 if k < nA else cfs(l)
@table(3, nA+1, mE, mE)
def cRX(l: Nat, k: Nat, p: Nat, q: Nat) -> Real:
    return sum(sum(cX(l,k,u,v) * cRE(p,q,u,v) for v in range(mE)) for u in range(mE)) + cs1(l,k) * cRe(p,q)
@table(3, nA+1)
def cFX(l: Nat, k: Nat) -> Real:
    return sum(sum(cX(l,k,u,v) * cRe(u,v) for v in range(mE)) for u in range(mE)) + cs1(l,k) * cRR
assert nA + 1 < 900 and all(all(sum(sum(abs(cX(l,k,p,q)) for q in range(mE)) for p in range(mE)) + abs(cs1(l,k)) * cL1 < 200000 for k in range(nA+1)) and psd(nA+1, lambda i, j: (0.9999999 if i == j else 0) - (sum(sum(cX(l,i,p,q) * cRX(l,j,p,q) for q in range(mE)) for p in range(mE)) + cs1(l,i) * cFX(l,j))) for l in range(3))  # cgram
assert all(psd(nP, lambda i, j: dlt(i,j) - sum(cV(l,k,i) * cV(l,k,j) for k in range(nI))) for l in range(3))  # bes
@table(3, n1, nC)
def cY1(l: Nat, a: Nat, p: Nat) -> Real:
    return sum(cFF(p,q) * fB(l,cS(q),a) for q in range(nC))
@table(3, n1, mE)
def cY2(l: Nat, a: Nat, p: Nat) -> Real:
    return sum(cX(l,nA,p,q) * fB(l,eS(q),a) for q in range(mE))
@table(3, n1, n1)
def cH(l: Nat, a: Nat, b: Nat) -> Real:
    return sum(fB(l,eS(p),a) * cY2(l,b,p) for p in range(mE)) + cfs(l) * sum(fB(l,cS(p),a) * cY1(l,b,p) for p in range(nC))
# Sparse lists of pairs: h = 0 for core and valence, h = 1 for valence. The first pC(h) pairs have the core as first factor.
def pN(i: Nat) -> Nat: ...
def pC(i: Nat) -> Nat: ...
def pP(i: Nat, j: Nat) -> Nat: ...
def pQ(i: Nat, j: Nat) -> Nat: ...
def rN(i: Nat) -> Nat: ...
def rP(i: Nat, j: Nat) -> Nat: ...
def rO(i: Nat, j: Nat) -> Nat: ...
def rL(i: Nat, j: Nat) -> Nat: ...
xN = max(pN(0), pN(1))
@table(2, xN, xN+1)
def pT(h: Nat, i: Nat, j: Nat) -> Real:
    return 0 if pN(h) <= i or pN(h) < j else r12(pP(h,i),pQ(h,i),pP(h,j),pQ(h,j)) if j <= i else r12(pP(h,i),pQ(h,i),pQ(h,j-1),pP(h,j-1))
def pLn(h: Nat, i: Nat) -> Nat:
    return mC + 1 if i < pC(h) else 1
def pCf(l: Nat, h: Nat, i: Nat, u: Nat) -> Real:
    return cl(l,u) if i < pC(h) else 1
def pFn(h: Nat, i: Nat, u: Nat) -> Nat:
    return eS(u) if i < pC(h) else pP(h,i)
def pDE(l: Nat, h: Nat, e: Nat, i: Nat, j: Nat) -> Real:
    return sum(pCf(l,h,i,u) * sum(pCf(l,h,j,v) * (r12(pFn(h,i,u),pQ(h,i),pFn(h,j,v),pQ(h,j)) if e == 0 else r12(pFn(h,i,u),pQ(h,i),pQ(h,j),pFn(h,j,v))) for v in range(pLn(h,j))) for u in range(pLn(h,i)))
@table(3, 2, pC(0), pN(0))
def pTC(l: Nat, e: Nat, i: Nat, j: Nat) -> Real:
    return pDE(l,0,e,i,j) if i <= j else 0
def pD(l: Nat, h: Nat, e: Nat, i: Nat, j: Nat) -> Real:
    return pTC(l,e,i,j) if i < pC(h) else pT(h,j,i) if e == 0 else pT(h,i,j+1)
assert pC(1) == 0 and all(all(pP(h,i) < nP + 1 and pQ(h,i) < nP + 1 for i in range(pN(h))) and all(all(rO(h,r) + t < pN(h) and rP(h,r) == (nP + 1 if rO(h,r) + t < pC(h) else pP(h,rO(h,r)+t)) for t in range(rL(h,r))) for r in range(rN(h))) for h in range(2))  # pairs
assert rP(0,0) == nP + 1 and all(rP(0,1+r) == eS(r) and rL(0,1+r) == mE and all(pQ(0,rO(0,1+r)+t) == eS(t) for t in range(mE)) for r in range(mE))  # rows
# Sets of pair functions: s = 2 l + w for core and valence, and s = 6 for valence.
def nT0() -> Nat: ...
nT = nT0()
def nX(i: Nat) -> Nat: ...
def vRw(i: Nat) -> Nat: ...
def vTy(i: Nat) -> Nat: ...
def sY(i: Nat, j: Nat, k: Nat) -> Real: ...
def sA(i: Nat, j: Nat, k: Nat) -> Real: ...
def vX(i: Nat, j: Nat) -> Real: ...
def sH(s: Nat) -> Nat:
    return 0 if s < 6 else 1
def sK(s: Nat) -> Nat:
    return nI * nI + pC(0) + nX(s % 2) if s < 6 else nT
def sTy(s: Nat, k: Nat) -> Nat:
    return s % 2 if s < 6 else vTy(k)
def tau(y: Nat) -> Real:
    return 0 if y == 0 else -1 if y == 1 else 1
def sR0(s: Nat, k: Nat) -> Nat:
    return 1 if s < 6 and k < nI * nI else 0
def sRn(s: Nat, k: Nat) -> Nat:
    return (mE if k < nI * nI else 1 if k < nI * nI + pC(0) else rN(0)) if s < 6 else vRw(k)
def sX(s: Nat, k: Nat, r: Nat, t: Nat) -> Real:
    return (cJb(s//2) / (1 + s % 2) * cU(s//2,k//nI,r) * cU(s//2,k%nI,t) if k < nI * nI else sY(s,k-nI*nI,t) if k < nI * nI + pC(0) else sA(s,k-(nI*nI+pC(0)),rO(0,r)+t)) if s < 6 else vX(k,rO(1,r)+t)
def sI(s: Nat, k: Nat, r: Nat, t: Nat) -> Nat:
    return rO(sH(s),sR0(s,k)+r) + t
def sEnd(s: Nat, k: Nat) -> Nat:
    return (rO(0,mE+1) if k < nI * nI + pC(0) else pN(0)) if s < 6 else rO(1,vRw(k))
def sD(l: Nat, h: Nat, y: Nat, i: Nat, j: Nat) -> Real:
    return pD(l,h,0,i,j) if y == 0 else pD(l,h,0,i,j) - pD(l,h,1,i,j) if y == 1 else pD(l,h,0,i,j) + pD(l,h,1,i,j)
xK = max(sK(0), max(sK(1), nT))
@table(7, xN, xK)
def sRX(s: Nat, i: Nat, k: Nat) -> Real:
    return sum(sum(sX(s,k,r,t) * sD(s//2%3,sH(s),sTy(s,k),min(i,sI(s,k,r,t)),max(i,sI(s,k,r,t))) for t in range(rL(sH(s),sR0(s,k)+r))) for r in range(sRn(s,k))) if k < sK(s) and i < sEnd(s,k) else 0
assert all(sK(s) < 900 and all(sR0(s,k) + sRn(s,k) <= rN(sH(s)) and all(sEnd(s,j) <= sEnd(s,k) for j in range(k)) and all(all(sI(s,k,r,t) < sEnd(s,k) for t in range(rL(sH(s),sR0(s,k)+r))) for r in range(sRn(s,k))) and sum(sum(abs(sX(s,k,r,t)) for t in range(rL(sH(s),sR0(s,k)+r))) for r in range(sRn(s,k))) < 50000 for k in range(sK(s))) for s in range(7))  # sets
assert all(vTy(k) == 1 or vTy(k) == 2 for k in range(nT))  # vty
assert all(psd(sK(s), lambda i, j: (0 if i < j else (2 - dlt(i,j)) * ((0.9999999 if i == j else 0) - (1 + tau(sTy(s,j)) * tau(sTy(s,i))) * sum(sum(sX(s,j,r,t) * sRX(s,sI(s,j,r,t),i) for t in range(rL(sH(s),sR0(s,j)+r))) for r in range(sRn(s,j)))))) for s in range(7))  # sgram
def fBx(l: Nat, p: Nat, a: Nat) -> Real:
    return dlt(a,0) if p == nP + 1 else fB(l,p,a)
def sYf(l: Nat, s: Nat, k: Nat, r: Nat, b: Nat) -> Real:
    return sum(sX(s,k,r,t) * fB(l,pQ(sH(s),sI(s,k,r,t)),b) for t in range(rL(sH(s),sR0(s,k)+r)))
xW = max(rN(0), rN(1))
@table(3, 2, n1, xW)
def rB(l: Nat, h: Nat, a: Nat, r: Nat) -> Real:
    return fBx(l,rP(h,r),a)
@table(6, nP, pC(0))
def sCr(s: Nat, a: Nat, k: Nat) -> Real:
    return (1 + s % 2) * sYf(s//2,s,nI*nI+k,0,a+1)
@table(6, nX(0), n1, rN(0))
def sY2(s: Nat, k: Nat, b: Nat, r: Nat) -> Real:
    return sYf(s//2,s,nI*nI+pC(0)+k,r,b)
@table(6, nX(0), n1, n1)
def sG(s: Nat, k: Nat, a: Nat, b: Nat) -> Real:
    return sum(rB(s//2,0,a,r) * sY2(s,k,b,r) for r in range(rN(0))) if k < nX(s % 2) else 0
def sF(s: Nat, k: Nat, a: Nat, b: Nat) -> Real:
    return sG(s,k,a,b) + tau(s % 2) * sG(s,k,b,a)
# Removing the core
def chi() -> Real: ...
def ad(i: Nat, j: Nat) -> Real: ...
def ag(i: Nat, j: Nat) -> Real: ...
def ag2(i: Nat, j: Nat) -> Real: ...
def aL(i: Nat, j: Nat, k: Nat, l: Nat) -> Real: ...
def aal(i: Nat, j: Nat, k: Nat) -> Real: ...
def at(i: Nat, j: Nat, k: Nat) -> Real: ...
def aa0(i: Nat, j: Nat) -> Real: ...
def az(i: Nat, j: Nat) -> Real: ...
def axp(i: Nat) -> Real: ...
def acO(i: Nat) -> Real: ...
def am0(i: Nat) -> Real: ...
def am1(i: Nat) -> Real: ...
def aw(i: Nat, j: Nat) -> Real: ...
def ae(i: Nat, j: Nat) -> Real: ...
def aei(i: Nat) -> Real: ...
def ax(i: Nat, j: Nat, k: Nat) -> Real: ...
@table(3)
def aE(l: Nat) -> Real:
    return eTop(l) - eNuc + 5 * mu(l)
@table(3)
def aDe(l: Nat) -> Real:
    return -aE(l) - 5 * acO(l) - 10 * cJ(l) ** 2
@table(3)
def acX(l: Nat) -> Real:
    return (am1(l) - aE(l) - 2 * axp(l)) / 4
@table(2, nP)
def aom(g: Nat, b: Nat) -> Real:
    return 1 / 3 - chi() / 2 * dlt(b,0) + chi() * g
@table(3, 2, nP, nP)
def aiD(l: Nat, g: Nat, a: Nat, b: Nat) -> Real:
    return 1 / (ad(l,a) * aom(g,b) + ad(l,b) * aom(g,a))
@table(6, 2, nX(0), nX(0))
def aG(s: Nat, g: Nat, i: Nat, j: Nat) -> Real:
    return dlt(i,j) + sum(sum(sF(s,i,a+1,b+1) * sF(s,j,a+1,b+1) * aiD(s//2,g,a,b) for b in range(nP)) for a in range(nP))
@table(6, 2, nX(0), nP)
def aW(s: Nat, g: Nat, k: Nat, b: Nat) -> Real:
    return sF(s,k,0,b+1) + tau(s % 2) * sF(s,k,b+1,0) - sum((sF(s,k,a+1,b+1) + tau(s % 2) * sF(s,k,b+1,a+1)) * aiD(s//2,g,a,b) * (ad(s//2,a) * aom(g,b) * ag(s//2,a) + ag2(s//2,a)) for a in range(nP))
@table(6, 2, nP, nX(0))
def aLW(s: Nat, g: Nat, b: Nat, i: Nat) -> Real:
    return sum(aL(s,g,i,k) * aW(s,g,k,b) for k in range(nX(s%2)))
assert all(all(psd(nX(s%2), lambda i, j: dlt(i,j) - sum(sum(aL(s,g,i,p) * aG(s,g,p,q) * aL(s,g,j,q) for q in range(nX(s%2))) for p in range(nX(s%2)))) for g in range(2)) for s in range(6))  # ag
@table(3)
def ak1(l: Nat) -> Real:
    return sum(ag2(l,a) * ag(l,a) for a in range(nP))
@table(3)
def ak2(l: Nat) -> Real:
    return sum(ag2(l,a) ** 2 / ad(l,a) for a in range(nP))
@table(3, nP, nP)
def ats(l: Nat, a: Nat, b: Nat) -> Real:
    return at(l,max(a,b),min(a,b))
@table(3, nP, nP)
def abe(l: Nat, b: Nat, r: Nat) -> Real:
    return sum(aal(l,r,r+k) * ats(l,b,r+k) for k in range(nP-r))
@table(3, nP, nP)
def aat(l: Nat, a: Nat, r: Nat) -> Real:
    return aal(l,r,a)
@table(3, nP, nP)
def aab(l: Nat, a: Nat, b: Nat) -> Real:
    return sum(aat(l,a,r) * abe(l,b,r) for r in range(nP))
@table(3, nP, nP)
def at3(l: Nat, a: Nat, b: Nat) -> Real:
    return (cz(l) * cH(l,a+1,b+1) - aab(l,a,b) - aab(l,b,a)) / aDe(l)
@table(3, nP)
def ahh(l: Nat, a: Nat) -> Real:
    return cz(l) * cH(l,0,a+1) - sum(aa0(l,r) * abe(l,a,r) for r in range(nP)) - 3 * ag2(l,a) - ad(l,a) * ag(l,a)
@table(3, nP)
def ah0(l: Nat, a: Nat) -> Real:
    return sum(aa0(l,r) * aat(l,a,r) for r in range(nP))
assert 0 < chi() and chi() < 2 / 3 and all(0 < aDe(l) and 0 < axp(l) and 0 < acO(l) and 1.5 * cJb(l) ** 2 < acX(l) and sum(az(l,a) ** 2 for a in range(nP)) < 1 and all(0 < ad(l,a) and 0 < aw(l,a) for a in range(nP)) and 2 * aDe(l) * sum(sum(at3(l,a,b) ** 2 / aw(l,b) for b in range(nP)) for a in range(nP)) < 1 and aei(l) < -2 * (2 * ak1(l) + 3 * ak2(l)) for l in range(3))  # acon
def aOv(l: Nat, a: Nat, b: Nat) -> Real:
    return 4 * cJ(l) ** 2 * sum(cV(l,k,a) * cV(l,k,b) for k in range(nI)) + (acO(l) if a == b else 0) - sum(aat(l,a,r) * aat(l,b,r) for r in range(nP))
assert all(psd(n1, lambda i, j: fMM(l,i,j) + ((-am1(l) - sum(aa0(l,r) ** 2 for r in range(nP)) if j == 0 else -2 * ah0(l,j-1)) if i == 0 else 0 if j == 0 else aOv(l,i-1,j-1))) for l in range(3))  # aO
def aXv(l: Nat, a: Nat, b: Nat) -> Real:
    return 3 * cJb(l) ** 2 * sum(cV(l,k,a) * cV(l,k,b) for k in range(nI)) + sum(cV(l,nI+k,a) * cV(l,nI+k,b) for k in range(nJ)) + axp(l) * (az(l,a) * az(l,b)) + (acX(l) - 1.5 * cJb(l) ** 2 - ad(l,a) if a == b else 0)
assert all(psd(n1, lambda i, j: fMM(l,i,j) + ((-am0(l) - sum(ad(l,a) * ag(l,a) ** 2 for a in range(nP)) if j == 0 else 2 * ahh(l,j-1)) if i == 0 else 0 if j == 0 else aXv(l,i-1,j-1))) for l in range(3))  # aX
def aJ(s: Nat, g: Nat, a: Nat, b: Nat) -> Real:
    return sum(aLW(s,g,a,k) * aLW(s,g,b,k) for k in range(nX(s%2))) - ((1 + s % 2) * (2 * ak1(s//2) + ak2(s//2) / aom(g,a)) if a == b else 0)
def aC(s: Nat, a: Nat, b: Nat) -> Real:
    return sum(sCr(s,a,k) * sCr(s,b,k) for k in range(pC(0)))
def eUp(l: Nat, a: Nat) -> Real:
    return ae(l,a) if a < nV else aei(l)
def eDn(l: Nat, a: Nat) -> Real:
    return ae(l,a) - aw(l,a) if a < nV else aei(l)
def aHs(l: Nat, a: Nat, b: Nat) -> Real:
    return aC(2*l,a,b) + 1 / 2 * aC(2*l+1,a,b) + sum(abe(l,a,r) * abe(l,b,r) for r in range(nP)) + aDe(l) * sum(at3(l,a,r) * at3(l,b,r) for r in range(nP))
assert all(psd(nP, lambda i, j: fMM(l,i+1,j+1) + aJ(2*l,0,i,j) + 1 / 2 * aJ(2*l+1,0,i,j) + (0 if i < j else (2 - dlt(i,j)) * (aHs(l,i,j))) - (eUp(l,i) + (0 if i < nV else aw(l,i)) if i == j else 0)) for l in range(3))  # aH
def axr(l: Nat, r: Nat, a: Nat) -> Real:
    return ax(l,r,a) if a < nV else 0
assert all(psd(nP, lambda i, j: 2 * (aJ(2*l,1,i,j) - aJ(2*l,0,i,j)) + (aJ(2*l+1,1,i,j) - aJ(2*l+1,0,i,j)) - sum(axr(l,r,i) * axr(l,r,j) for r in range(4)) + (10000 * dlt(i,0) if i == j else 0)) for l in range(3))  # aT
# Three valence electrons. Orbital nV stands for all the others.
def nN0() -> Nat: ...
nN = nN0()
def nU0() -> Nat: ...
nU = nU0()
def nS0() -> Nat: ...
nS = nS0()
def uS(i: Nat) -> Nat: ...
def gS(i: Nat) -> Nat: ...
def wN(i: Nat) -> Nat: ...
def wY(i: Nat, j: Nat) -> Nat: ...
def wS(i: Nat, j: Nat) -> Nat: ...
def wK(i: Nat, j: Nat) -> Nat: ...
def wP(i: Nat) -> Nat: ...
def wL(i: Nat) -> Nat: ...
def wD(i: Nat, j: Nat, k: Nat) -> Nat: ...
def zO(i: Nat, j: Nat) -> Nat: ...
def zI(i: Nat, j: Nat) -> Nat: ...
def uC(i: Nat, j: Nat, k: Nat) -> Real: ...
def gC(i: Nat) -> Real: ...
def nu(i: Nat, j: Nat) -> Real: ...
def zV(i: Nat, j: Nat) -> Real: ...
v1 = nV + 1
@table(3, nT, v1, rN(1))
def vY(l: Nat, k: Nat, b: Nat, r: Nat) -> Real:
    return sYf(l,6,k,r,b+1) if r < vRw(k) else 0
@table(3, nT, v1, v1)
def vG(l: Nat, k: Nat, a: Nat, b: Nat) -> Real:
    return sum(rB(l,1,a+1,r) * vY(l,k,b,r) for r in range(vRw(k)))
def vT(k: Nat) -> Nat:
    return vTy(k) if k < nT else 1
@table(3, nT+4, v1, v1)
def vF(l: Nat, k: Nat, a: Nat, b: Nat) -> Real:
    return vG(l,k,a,b) + tau(vTy(k)) * vG(l,k,b,a) if k < nT else (axr(l,k-nT,a) * dlt(b,0) - axr(l,k-nT,b) * dlt(a,0)) / 2
def nW0() -> Nat: ...
nW = nW0()
assert all(all(all(a < nV or fB(l,p,a+1) == 0 for a in range(nP)) for p in range(nW)) for l in range(3)) and nW <= nP and all(rP(1,r) < nW for r in range(rN(1))) and all(pQ(1,i) < nW for i in range(pN(1))) and all(uS(u) < nW for u in range(nU)) and all(gS(u) < nW for u in range(nS))  # vsup
@table(3)
def vE(l: Nat) -> Real:
    return aE(l) - (2 * am0(l) + (2 * cz(l) * cH(l,0,0) - cz(l) ** 2) - 2 * sum(sum(abe(l,b,r) ** 2 for b in range(nP)) for r in range(nP)) - aDe(l) * sum(sum(at3(l,a,b) * at3(l,a,b) for b in range(nP)) for a in range(nP)))
def vD(l: Nat, a: Nat, b: Nat, j: Nat) -> Real:
    return eUp(l,a) + eUp(l,b) + eDn(l,j) - vE(l)
@table(3, v1, v1, v1)
def vI(l: Nat, a: Nat, b: Nat, j: Nat) -> Real:
    d = vD(l,a,b,j)
    return 1 if d < 0.03 else 1 / d
@table(3, v1)
def vS(l: Nat, a: Nat) -> Real:
    return sum(gC(u) * fB(l,gS(u),a+1) for u in range(nS))
@table(3, nN, v1)
def vU(l: Nat, k: Nat, a: Nat) -> Real:
    return sum(uC(l,k,u) * fB(l,uS(u),a+1) for u in range(nU))
xV = max(wN(0), max(wN(1), wN(2)))
xL = max(wL(0), max(wL(1), wL(2)))
def vSl(l: Nat, y: Nat, s: Nat, k: Nat, a: Nat, b: Nat, j: Nat) -> Real:
    return (vF(l,k,b,j) if a == s else 0) if y == 0 else (vF(l,k,a,b) if j == s else 0)
def vV(l: Nat, i: Nat, a: Nat, b: Nat, j: Nat) -> Real:
    return vSl(l,wY(l,i),wS(l,i),wK(l,i),a,b,j) if i < wN(l) else vS(l,a) * vU(l,i-wN(l),b) * vS(l,j) if i < wN(l) + nN else dlt(a,wD(l,i-(wN(l)+nN),0)) * dlt(b,wD(l,i-(wN(l)+nN),1)) * dlt(j,wD(l,i-(wN(l)+nN),2))
def v01(l: Nat, s: Nat, k: Nat, t: Nat, m: Nat) -> Real:
    return tau(vT(k)) * sum(vF(l,k,t,b) * vF(l,m,s,b) * vI(l,s,b,t) for b in range(v1))
def v00(l: Nat, s: Nat, k: Nat, t: Nat, m: Nat) -> Real:
    return ((sum(sum(vF(l,k,b,j) * vF(l,m,b,j) * vI(l,s,b,j) for j in range(v1)) for b in range(v1)) if s == t else 0) - sum(vF(l,k,t,j) * vF(l,m,s,j) * vI(l,s,t,j) for j in range(v1))) / 2
def v11(l: Nat, s: Nat, k: Nat, t: Nat, m: Nat) -> Real:
    return 2 * sum(sum(vF(l,k,a,b) * vF(l,m,a,b) * vI(l,a,b,s) for b in range(a)) for a in range(v1)) if s == t else 0
def vSS(l: Nat, y: Nat, s: Nat, k: Nat, z: Nat, t: Nat, m: Nat) -> Real:
    return (v00(l,s,k,t,m) if z == 0 else v01(l,s,k,t,m)) if y == 0 else v01(l,t,m,s,k) if z == 0 else v11(l,s,k,t,m)
@table(3, xV, v1)
def vH(l: Nat, i: Nat, b: Nat) -> Real:
    s = wS(l,i)
    k = wK(l,i)
    return sum(vF(l,k,b,a) * vS(l,a) * vI(l,s,b,a) for a in range(v1)) if wY(l,i) == 0 else sum(vF(l,k,b,a) * vS(l,a) * vI(l,b,a,s) for a in range(v1))
def vSN(l: Nat, i: Nat, k: Nat) -> Real:
    return sum(vH(l,i,b) * ((vS(l,wS(l,i)) * vU(l,k,b) - vS(l,b) * vU(l,k,wS(l,i))) / 2 if wY(l,i) == 0 else -(vS(l,wS(l,i)) * vU(l,k,b))) for b in range(v1))
@table(3, v1, v1)
def vHd(l: Nat, a: Nat, b: Nat) -> Real:
    return sum(vS(l,j) * vS(l,j) * vI(l,a,b,j) for j in range(v1))
def vNN(l: Nat, k: Nat, m: Nat) -> Real:
    return sum(sum(vS(l,a) * vU(l,k,b) * (vS(l,a) * vU(l,m,b) - vS(l,b) * vU(l,m,a)) / 2 * vHd(l,a,b) for b in range(v1)) for a in range(v1))
def vAt(l: Nat, i: Nat, a: Nat, b: Nat, j: Nat) -> Real:
    return (vV(l,i,a,b,j) - vV(l,i,b,a,j)) / 2 * vI(l,a,b,j)
def wT(l: Nat) -> Nat:
    return wN(l) + nN + wL(l)
@table(3, xV+nN+xL, xV+nN+xL)
def vGt(l: Nat, i: Nat, j: Nat) -> Real:
    return 0 if i < j or wT(l) <= i else vSS(l,wY(l,i),wS(l,i),wK(l,i),wY(l,j),wS(l,j),wK(l,j)) if i < wN(l) else (vSN(l,j,i-wN(l)) if j < wN(l) else vNN(l,i-wN(l),j-wN(l))) if i < wN(l) + nN else vAt(l,j,wD(l,i-(wN(l)+nN),0),wD(l,i-(wN(l)+nN),1),wD(l,i-(wN(l)+nN),2))
def vRho(l: Nat, t: Nat) -> Real:
    return 2 * (1 - vD(l,wD(l,t,0),wD(l,t,1),wD(l,t,2)))
def vWt(l: Nat, i: Nat) -> Real:
    return (real(2) if wY(l,i) == 0 else 1) if i < wN(l) else nu(l,i-wN(l)) if i < wN(l) + nN else -vRho(l,i-(wN(l)+nN))
def vGG(l: Nat, i: Nat, j: Nat) -> Real:
    return vGt(l,i,i) + 1 / vWt(l,i) if i == j else vGt(l,max(i,j),min(i,j))
@table(3, xV+nN+xL, nN+xL)
def vGZ(l: Nat, i: Nat, t: Nat) -> Real:
    return vGG(l,i,wP(l)+t) + sum(zV(l,zO(l,t)+k) * vGG(l,i,zI(l,zO(l,t)+k)) for k in range(zO(l,t+1)-zO(l,t))) if i < wT(l) and t < wT(l) - wP(l) else 0
assert all(all(wS(l,i) < v1 and (wY(l,i) == 0 and wK(l,i) < nT or wY(l,i) == 1 and vT(wK(l,i)) == 1 and wK(l,i) < nT + 4 and (wK(l,i) < nT or wS(l,i) == 0)) and all(wY(l,i) != wY(l,j) or wS(l,i) != wS(l,j) or wK(l,i) != wK(l,j) for j in range(i)) for i in range(wN(l))) for l in range(3))  # vsel
assert all(all(0 < vRho(l,t) and all(wD(l,t,d) < v1 for d in range(3)) for t in range(wL(l))) and all(0 < vD(l,b,nV,nV) and 0 < vD(l,nV,nV,b) and all(all(0.03 < vD(l,a,b,j) or 0 < sum(1 if wD(l,t,0) == a and wD(l,t,1) == b and wD(l,t,2) == j else 0 for t in range(wL(l))) for j in range(v1)) for a in range(b)) for b in range(v1)) for l in range(3))  # vlow
assert all(wP(l) <= wT(l) and all(0 < vWt(l,i) for i in range(wP(l))) and all(vWt(l,wP(l)+t) < 0 and all(zI(l,zO(l,t)+k) < wP(l) for k in range(zO(l,t+1)-zO(l,t))) for t in range(wT(l)-wP(l))) and psd(wT(l)-wP(l), lambda i, j: -(vGZ(l,wP(l)+i,j) + sum(zV(l,zO(l,i)+k) * vGZ(l,zI(l,zO(l,i)+k),j) for k in range(zO(l,i+1)-zO(l,i))))) for l in range(3))  # vcert
# Correlated Gaussians
def nE0() -> Nat: ...
nE = nE0()
def nD0() -> Nat: ...
nD = nD0()
def pm(i: Nat, j: Nat) -> Nat: ...
def pmul(i: Nat, j: Nat) -> Nat: ...
def ptr(i: Nat, j: Nat) -> Nat: ...
def py(i: Nat) -> Real: ...
def qA0_(i: Nat, j: Nat, k: Nat) -> Real: ...
def qs(i: Nat, j: Nat, k: Nat) -> Real: ...
def qc0_(i: Nat, j: Nat) -> Real: ...
assert all(all(pm(t,i) < 5 and all(pm(t,i) != pm(t,j) for j in range(i)) for i in range(5)) and all(pmul(t,u) < 120 and all(pm(pmul(t,u),i) == pm(u,pm(t,i)) for i in range(5)) and all(pmul(t,u) != pmul(t,v) for v in range(u)) for u in range(120)) for t in range(120))  # perm
assert all(all(i == j or i // 3 != j // 3 or ptr(i,j) < 120 and all(pm(ptr(i,j),k) == (j if k == i else i if k == j else k) for k in range(5)) and all(py(pmul(ptr(i,j),u)) == -py(u) for u in range(120)) for j in range(5)) for i in range(5))  # pauli
@table(120)
def pw(t: Nat) -> Real:
    return sum(py(g) * py(pmul(g,t)) for g in range(120))
@table(nE, 5, 5)
def qA(k: Nat, i: Nat, j: Nat) -> Real:
    return qA0_(k,max(i,j),min(i,j))
@table(nE, 2, 5)
def qb(k: Nat, d: Nat, i: Nat) -> Real:
    return sum(qA(k,i,j) * qs(k,j,d) for j in range(5))
@table(nD, nE)
def qc(a: Nat, k: Nat) -> Real:
    return qc0_(a,k) * exp(-sum(sum(qb(k,d,i) * qs(k,i,d) for i in range(5)) for d in range(2)))
assert all(psd(5, lambda i, j: qA(k,i,j) - (0.0001 if i == j else 0)) for k in range(nE))  # qpd
cP5 = cPi ** 5
def cou(s: Real, x: Real, y: Real) -> Real:
    return (fF((x * x + y * y) / s) if 0.00000001 < s else boys(0, (x * x + y * y) / s)) / sqrt(s)
def qel(o: Nat, k: Nat, m: Nat, t: Nat) -> Real:
    c000 = qA(k,0,0) + qA(m,pm(t,0),pm(t,0))
    c010 = qA(k,1,0) + qA(m,pm(t,1),pm(t,0))
    c011 = qA(k,1,1) + qA(m,pm(t,1),pm(t,1))
    c020 = qA(k,2,0) + qA(m,pm(t,2),pm(t,0))
    c021 = qA(k,2,1) + qA(m,pm(t,2),pm(t,1))
    c022 = qA(k,2,2) + qA(m,pm(t,2),pm(t,2))
    c030 = qA(k,3,0) + qA(m,pm(t,3),pm(t,0))
    c031 = qA(k,3,1) + qA(m,pm(t,3),pm(t,1))
    c032 = qA(k,3,2) + qA(m,pm(t,3),pm(t,2))
    c033 = qA(k,3,3) + qA(m,pm(t,3),pm(t,3))
    c040 = qA(k,4,0) + qA(m,pm(t,4),pm(t,0))
    c041 = qA(k,4,1) + qA(m,pm(t,4),pm(t,1))
    c042 = qA(k,4,2) + qA(m,pm(t,4),pm(t,2))
    c043 = qA(k,4,3) + qA(m,pm(t,4),pm(t,3))
    c044 = qA(k,4,4) + qA(m,pm(t,4),pm(t,4))
    i0 = 1 / c000
    l10 = c010 * i0
    l20 = c020 * i0
    l30 = c030 * i0
    l40 = c040 * i0
    c111 = c011 - l10 * c010
    c121 = c021 - l20 * c010
    c122 = c022 - l20 * c020
    c131 = c031 - l30 * c010
    c132 = c032 - l30 * c020
    c133 = c033 - l30 * c030
    c141 = c041 - l40 * c010
    c142 = c042 - l40 * c020
    c143 = c043 - l40 * c030
    c144 = c044 - l40 * c040
    i1 = 1 / c111
    l21 = c121 * i1
    l31 = c131 * i1
    l41 = c141 * i1
    c222 = c122 - l21 * c121
    c232 = c132 - l31 * c121
    c233 = c133 - l31 * c131
    c242 = c142 - l41 * c121
    c243 = c143 - l41 * c131
    c244 = c144 - l41 * c141
    i2 = 1 / c222
    l32 = c232 * i2
    l42 = c242 * i2
    c333 = c233 - l32 * c232
    c343 = c243 - l42 * c232
    c344 = c244 - l42 * c242
    i3 = 1 / c333
    l43 = c343 * i3
    c444 = c344 - l43 * c343
    i4 = 1 / c444
    n10 = -l10
    n20 = -l20 - l21 * n10
    n21 = -l21
    n30 = -l30 - l31 * n10 - l32 * n20
    n31 = -l31 - l32 * n21
    n32 = -l32
    n40 = -l40 - l41 * n10 - l42 * n20 - l43 * n30
    n41 = -l41 - l42 * n21 - l43 * n31
    n42 = -l42 - l43 * n32
    n43 = -l43
    @table(5, 5)
    def nn(i: Nat, j: Nat) -> Real:
        return ((real(1) if j == 0 else 0) if i == 0 else (n10 if j == 0 else real(1) if j == 1 else 0) if i == 1 else (n20 if j == 0 else n21 if j == 1 else real(1) if j == 2 else 0) if i == 2 else (n30 if j == 0 else n31 if j == 1 else n32 if j == 2 else real(1) if j == 3 else 0) if i == 3 else (n40 if j == 0 else n41 if j == 1 else n42 if j == 2 else n43 if j == 3 else real(1) if j == 4 else 0))
    @table(5)
    def iv(i: Nat) -> Real:
        return (i0 if i == 0 else i1 if i == 1 else i2 if i == 2 else i3 if i == 3 else i4)
    @table(2, 5)
    def bb(d: Nat, i: Nat) -> Real:
        return qb(k,d,i) + qb(m,d,pm(t,i))
    @table(2, 5)
    def be(d: Nat, i: Nat) -> Real:
        return bb(d,i) + sum(nn(i,j) * bb(d,j) for j in range(i))
    @table(2, 5)
    def pc(d: Nat, i: Nat) -> Real:
        return be(d,i) * iv(i)
    ss = exp(sum(sum(be(d,i) * pc(d,i) for i in range(5)) for d in range(2))) * sqrt(cP5 * (i0 * i1 * i2 * i3 * i4)) ** 3
    def rest() -> Real:
        @table(5, 5)
        def zz(i: Nat, a: Nat) -> Real:
            return qA(k,i,a) + sum(nn(i,j) * qA(k,j,a) for j in range(i))
        def ww(a: Nat, b: Nat) -> Real:
            return qA(k,a,b) - sum(zz(i,a) * zz(i,b) * iv(i) for i in range(5))
        def uu(d: Nat, a: Nat) -> Real:
            return qb(k,d,a) - sum(zz(i,a) * pc(d,i) for i in range(5))
        def ham() -> Real:
            def ci(a: Nat, b: Nat) -> Real:
                return sum(nn(a+i,a) * nn(a+i,b) * iv(a+i) for i in range(5-a))
            @table(5)
            def cd(a: Nat) -> Real:
                return ci(a,a)
            @table(2, 5)
            def mm(d: Nat, a: Nat) -> Real:
                return sum(nn(a+i,a) * pc(d,a+i) for i in range(5-a))
            return sum(3 * ww(a,a) - 2 * (uu(0,a) ** 2 + uu(1,a) ** 2) + cQ * (sum(cou(cd(a) + cd(b) - 2 * ci(a,b), mm(0,a) - mm(0,b), mm(1,a) - mm(1,b)) for b in range(a)) - sum(chg(b) * cou(cd(a), mm(0,a) - nuc(b,0), mm(1,a) - nuc(b,1)) for b in range(3))) for a in range(5)) + eNuc
        def aut() -> Real:
            @table(5)
            def ea(a: Nat) -> Real:
                return exp(-2.25 * ww(a,a))
            @table(5)
            def eu(a: Nat) -> Real:
                return exp(3 * uu(1,a))
            @table(5)
            def ei(a: Nat) -> Real:
                return 1 / eu(a)
            def two(a: Nat, b: Nat, x: Real) -> Real:
                return ea(a) * ea(b) * ((eu(a) * eu(b) + ei(a) * ei(b)) / x + (eu(a) * ei(b) + ei(a) * eu(b)) * x)
            return sum(ea(a) * (eu(a) + ei(a)) for a in range(5)) / 2 if o == 2 else sum(two(a,a,1 / (ea(a) * ea(a))) + 2 * sum(two(a,b,exp(4.5 * ww(a,b))) for b in range(a)) for a in range(5)) / 4
        return ham() if o == 1 else aut()
    return ss if o == 0 else ss * rest()
@table(4, nE, nE)
def qT(o: Nat, k: Nat, m: Nat) -> Real:
    return sum(pw(t) * qel(o,k,m,t) for t in range(120)) if m <= k else 0
@table(4, nD, nE)
def qTc(o: Nat, a: Nat, k: Nat) -> Real:
    return sum(qc(a,m) * qT(o,max(k,m),min(k,m)) for m in range(nE))
@table(4, nD, nD)
def qM(o: Nat, a: Nat, b: Nat) -> Real:
    return sum(qc(a,k) * qTc(o,b,k) for k in range(nE))
@table(nE)
def qN(k: Nat) -> Real:
    return sqrt(qel(0,k,k,0))
assert all(pm(0,i) == i for i in range(5)) and sum(abs(pw(t)) for t in range(120)) <= 10000 and all(sum(abs(qc(a,k)) * qN(k) for k in range(nE)) < 1000 for a in range(nD)) and nD <= 100  # qerr
@table(3, n1)
def gab(d: Nat, p: Nat) -> Real:
    return ga(p) * gp(d,p)
@table(n1)
def gk(p: Nat) -> Real:
    return gw(p) * exp(-ga(p) * sum(gp(d,p) ** 2 for d in range(3))) * sqrt(cPi) ** 3
def gfac(i: Real, x: Real, y: Real, z: Real) -> Real:
    return exp((x * x + y * y + z * z) * i) * (i * sqrt(i))
def nA0(k: Nat, t: Nat, i: Nat, j: Nat) -> Real:
    return qA(k,pm(t,i),pm(t,j))
def qov(l: Nat, p: Nat, k: Nat, t: Nat) -> Real:
    c000 = nA0(k,t,2,2)
    c010 = nA0(k,t,1,2)
    c011 = nA0(k,t,1,1)
    c020 = nA0(k,t,4,2)
    c021 = nA0(k,t,4,1)
    c022 = nA0(k,t,4,4)
    c030 = nA0(k,t,0,2)
    c031 = nA0(k,t,0,1)
    c032 = nA0(k,t,0,4)
    c033 = nA0(k,t,0,0)
    c040 = nA0(k,t,3,2)
    c041 = nA0(k,t,3,1)
    c042 = nA0(k,t,3,4)
    c043 = nA0(k,t,3,0)
    c044 = nA0(k,t,3,3)
    x00 = qb(k,0,pm(t,2))
    y00 = qb(k,1,pm(t,2))
    z00 = real(0)
    x01 = qb(k,0,pm(t,1))
    y01 = qb(k,1,pm(t,1))
    z01 = real(0)
    x02 = qb(k,0,pm(t,4))
    y02 = qb(k,1,pm(t,4))
    z02 = real(0)
    x03 = qb(k,0,pm(t,0))
    y03 = qb(k,1,pm(t,0))
    z03 = real(0)
    x04 = qb(k,0,pm(t,3))
    y04 = qb(k,1,pm(t,3))
    z04 = real(0)
    i0 = 1 / (c000 + ga(p))
    x0 = x00 + gab(0,p)
    y0 = y00 + gab(1,p)
    z0 = z00 + gab(2,p)
    l10 = c010 * i0
    l20 = c020 * i0
    l30 = c030 * i0
    l40 = c040 * i0
    c111 = c011 - l10 * c010
    c121 = c021 - l20 * c010
    c122 = c022 - l20 * c020
    c131 = c031 - l30 * c010
    c132 = c032 - l30 * c020
    c133 = c033 - l30 * c030
    c141 = c041 - l40 * c010
    c142 = c042 - l40 * c020
    c143 = c043 - l40 * c030
    c144 = c044 - l40 * c040
    x11 = x01 - l10 * x0
    y11 = y01 - l10 * y0
    z11 = z01 - l10 * z0
    x12 = x02 - l20 * x0
    y12 = y02 - l20 * y0
    z12 = z02 - l20 * z0
    x13 = x03 - l30 * x0
    y13 = y03 - l30 * y0
    z13 = z03 - l30 * z0
    x14 = x04 - l40 * x0
    y14 = y04 - l40 * y0
    z14 = z04 - l40 * z0
    def f1(p1: Nat) -> Real:
        i1 = 1 / (c111 + ga(p1))
        x1 = x11 + gab(0,p1)
        y1 = y11 + gab(1,p1)
        z1 = z11 + gab(2,p1)
        l21 = c121 * i1
        l31 = c131 * i1
        l41 = c141 * i1
        … (14 more lines like those above)
        z24 = z14 - l41 * z1
        def f2(p2: Nat) -> Real:
            i2 = 1 / (c222 + ga(p2))
            x2 = x22 + gab(0,p2)
            y2 = y22 + gab(1,p2)
            z2 = z22 + gab(2,p2)
            l32 = c232 * i2
            l42 = c242 * i2
            c333 = c233 - l32 * c232
            c343 = c243 - l42 * c232
            c344 = c244 - l42 * c242
            x33 = x23 - l32 * x2
            y33 = y23 - l32 * y2
            z33 = z23 - l32 * z2
            x34 = x24 - l42 * x2
            y34 = y24 - l42 * y2
            z34 = z24 - l42 * z2
            def f3(p3: Nat) -> Real:
                i3 = 1 / (c333 + ga(p3))
                x3 = x33 + gab(0,p3)
                y3 = y33 + gab(1,p3)
                z3 = z33 + gab(2,p3)
                l43 = c343 * i3
                c444 = c344 - l43 * c343
                x44 = x34 - l43 * x3
                y44 = y34 - l43 * y3
                z44 = z34 - l43 * z3
                def f4(p4: Nat) -> Real:
                    i4 = 1 / (c444 + ga(p4))
                    x4 = x44 + gab(0,p4)
                    y4 = y44 + gab(1,p4)
                    z4 = z44 + gab(2,p4)
                    return gk(p4) * gfac(i4,x4,y4,z4)
                return gk(p3) * gfac(i3,x3,y3,z3) * sum(cl(l,u) * f4(eS(u)) for u in range(mC+1))
            return gk(p2) * gfac(i2,x2,y2,z2) * sum(cl(l,u) * f3(eS(u)) for u in range(mC+1))
        return gk(p1) * gfac(i1,x1,y1,z1) * sum(gC(u) * f2(gS(u)) for u in range(nS))
    return gk(p) * gfac(i0,x0,y0,z0) * sum(gC(u) * f1(gS(u)) for u in range(nS))
@table(3, nU, nE)
def qO(l: Nat, u: Nat, k: Nat) -> Real:
    return sum(0 if py(t) == 0 else py(t) * qov(l,uS(u),k,t) for t in range(120))
@table(3, nN, nD)
def qON(l: Nat, i: Nat, a: Nat) -> Real:
    return sum(uC(l,i,u) * sum(qc(a,k) * qO(l,u,k) for k in range(nE)) for u in range(nU))
# The determinants' overlaps with each other. Orbital e of determinant i is a sum of Gaussians.
def dLn(e: Nat) -> Nat:
    return nU if e == 2 else nS if e == 1 or e == 4 else mC + 1
def dCf(i: Nat, e: Nat, u: Nat) -> Real:
    return uC(i//nN,i%nN,u) if e == 2 else gC(u) if e == 1 or e == 4 else cl(i//nN,u)
def dFn(e: Nat, u: Nat) -> Nat:
    return uS(u) if e == 2 else gS(u) if e == 1 or e == 4 else eS(u)
@table(3*nN, 3*nN, 5, 5)
def dO(i: Nat, j: Nat, e: Nat, f: Nat) -> Real:
    return sum(dCf(i,e,u) * sum(dCf(j,f,v) * dS(dFn(e,u),dFn(f,v)) for v in range(dLn(f))) for u in range(dLn(e)))
def dMn(i: Nat, j: Nat, a: Nat, b: Nat, e: Nat, f: Nat) -> Real:
    return dO(i,j,a,e) * dO(i,j,b,f) - dO(i,j,a,f) * dO(i,j,b,e)
def dNN(i: Nat, j: Nat) -> Real:
    return (dO(i,j,0,0) * dMn(i,j,1,2,1,2) - dO(i,j,0,1) * dMn(i,j,1,2,0,2) + dO(i,j,0,2) * dMn(i,j,1,2,0,1)) * dMn(i,j,3,4,3,4) / 12
# The final certificate. The vectors are the tests, their images under the observable, and the determinants.
def nZ0() -> Nat: ...
nZ = nZ0()
def zE(i: Nat) -> Real: ...
def zM(i: Nat, j: Nat, k: Nat) -> Real: ...
def zZ(i: Nat, j: Nat, k: Nat, l: Nat, m: Nat) -> Real: ...
def zW(i: Nat, j: Nat, k: Nat, l: Nat) -> Real: ...
nB = nD + nD + 3 * nN
def zG0(i: Nat, j: Nat) -> Real:
    return qM(0,i,j) if i < nD else (qM(2,i-nD,j) if j < nD else qM(3,i-nD,j-nD)) if i < nD + nD else qON((i-(nD+nD))//nN,(i-(nD+nD))%nN,j) if j < nD else dNN(i-(nD+nD),j-(nD+nD))
@table(nB, nB)
def zG(i: Nat, j: Nat) -> Real:
    return zG0(max(i,j),min(i,j))
def zP(i: Nat, j: Nat, k: Nat) -> Real: ...
def zPm(c: Nat, i: Nat, j: Nat) -> Real:
    return zP(c,i,j) if (j < nD + nD if c == 0 else j < nD or nD + nD <= j) else 0
@table(2, nB, nB)
def zQ(c: Nat, i: Nat, j: Nat) -> Real:
    return sum(sum(zPm(c,i,a) * zG(a,b) * zPm(c,j,b) for b in range(nB)) for a in range(nB)) - 2 * zPm(c,i,j)
def zH(l: Nat, e: Real, a: Nat, b: Nat) -> Real:
    return 1.000001 * (qM(1,a,b) + (0.000001 if a == b else 0) - e * qM(0,a,b)) + lam(l) * qM(2,a,b) + (e - eTop(l)) * qM(0,a,b)
@table(2, nZ, 3, nN, nB)
def zN(s: Nat, k: Nat, l: Nat, r: Nat, i: Nat) -> Real:
    return dlt(i,nD+nD+(nN*l+r)) + sum(zZ(s,k,l,i,a) * qON(l,r,a) for a in range(nD))
def zF(s: Nat, k: Nat, l: Nat, e: Real, i: Nat, j: Nat) -> Real:
    return sum(sum(zZ(s,k,l,i,a) * zH(l,e,a,b) * zZ(s,k,l,j,b) for b in range(nD)) for a in range(nD)) + 2 * sum(zZ(s,k,l,i,a) * (lam(l) * dlt(j,nD+a) + (e - eTop(l)) * dlt(j,a)) for a in range(nD)) + sum(6 * nu(l,r) * (zN(s,k,l,r,i) * zN(s,k,l,r,j)) for r in range(nN))
def zBd(s: Nat) -> Real:
    return 2.0339 if s == 0 else -2.5582
assert qM(1,0,0) + 0.000001 < zE(nZ) * qM(0,0,0) and 0 < nD and 0 < nZ and lam(0) == 0 and zE(0) < eTop(0) - sum(abs(6 * nu(0,r)) * dNN(r,r) for r in range(nN))  # zend
assert all(all(all(0 < zM(s,k,l) for l in range(3)) and 0 < ps(s) * sum(zM(s,k,l) * lam(l) for l in range(3)) and all(all(0 < zW(s,k,u,c) for c in range(2)) and sum(zM(s,k,l) * (zE(k+u) - eTop(l)) for l in range(3)) + sum(zW(s,k,u,c) for c in range(2)) + ps(s) * sum(zM(s,k,l) * lam(l) for l in range(3)) * (zBd(s) + 0.000001) < 0 and psd(nB, lambda i, j: -(sum(zM(s,k,l) * zF(s,k,l,zE(k+u),i,j) for l in range(3)) + sum(zW(s,k,u,c) * zQ(c,i,j) for c in range(2)))) for u in range(2)) for k in range(nZ)) for s in range(2))  # zfin
```

The certificate's arrays, by value or by size: ysm: 2 × 555; kf: 1181; nF0 = 3297; nP0 = 462; nV0 = 266; mC0 = 11; mE0 = 35; nK0 = 1181; nC0 = 216; ga: 3297; gw: 3297; gc: 3 × 3297; mi: 3297; lam = [0.0, -0.33, 0.19]; mu = [0.430001, 0.760001, 0.335001]; eTop = [-15.44, -16.275, -15.058]; gN = [392, 382, 149]; gq: 3 × 394; kw: 1181; thP = 0.5876883164971523; thH = [0.012, 0.002, 0.002]; oreg: 3297; nR = [555, 401]; nH = [280, 183]; oX: 2 × 555 × 555; oLA: 2 × 4 × 555 × 555; oL: 3 × 2 × 555 × 555; oga: 3 × 2 × 555; oM: 3 × 2 × 280 × 280; eS: 35; bB: 463 × 463; bO: 3 × 267 × 267; cl: 3 × 12; nO0 = 753; nG0 = 48; nI0 = 11; nJ0 = 34; cS: 216; cOr: 216 × 216; cG: 216 × 216; cPm: 48 × 216; cP: 753; cR: 753; cM: 48 × 3 × 3; cF: 753; cE: 3 × 11 × 35; cY: 3 × 34 × 35; cFE: 3 × 35 × 35; cfs = [0.6773374767953129, 0.6775931185596709, 0.6774410127473836]; cJ = [0.5129512865298484, 0.5044561200117355, 0.5855065762962868]; cJb = [0.5051984280280847, 0.4968316593241373, 0.576657101195861]; cz = [1.476595859674217, 1.4669501641321765, 1.4804377912109852]; pN = [3045, 2900]; pC = [225, 0]; pP: 2 × 3045; pQ: 2 × 3045; rN = [141, 241]; rP: 2 × 241; rO: 2 × 242; rL: 2 × 241; nT0 = 160; nX = [8, 6]; vRw: 160; vTy: 160; vX: 160 × 2900; sY: 6 × 225 × 225; sA: 6 × 8 × 3045; chi = 0.3466666666666666; ad: 3 × 462; ag: 3 × 462; ag2: 3 × 462; aL: 6 × 2 × 8 × 8; aal: 3 × 462 × 462; at: 3 × 462 × 462; aa0: 3 × 462; az: 3 × 462; axp = [0.0001, 0.0001, 0.0001]; acO = [1.7190117938545915, 1.6206682436626858, 1.3972256349294887]; aw: 3 × 462; ae: 3 × 267; ….

## Proof

Comments that start with `-->` or `/->` are Lean's own output: what is new in the first goal and its hypotheses before the next tactic, apart from very long entries. In them, … is a subterm that hasn't changed since that goal or hypothesis was last shown.

```lean
-- Left out here: 37 repetitive declarations (ffun, fcell, fbox, …, fzfin).
section
open MeasureTheory Real Finset Filter Topology SchwartzMap LineDeriv
open scoped RealInnerProductSpace
noncomputable section
namespace W
section
variable {E : Type*} [NormedAddCommGroup E] [NormedSpace ℝ E]
open Classical in
def mkS (f : E → ℝ) : 𝓢(E,ℝ) := if h : ∃ g : 𝓢(E,ℝ), ⇑g = f then h.choose else 0
lemma mkS_eq {f : E → ℝ} (h : ∃ g : 𝓢(E,ℝ), ⇑g = f) : ⇑(mkS f) = f := by
  rw [mkS, dif_pos h]; /-> ⊢ ⇑h.choose = f -/ exact h.choose_spec
lemma expS {q : E → ℝ} (hq : q.HasTemperateGrowth) (C : ℝ) (h : ∀ x, q x ≤ C - ‖x‖) :
    ⇑(mkS fun x => exp (q x)) = fun x => exp (q x) := by
  refine mkS_eq ⟨⟨fun x => exp (q x), hq.1.exp, fun k n => ?_⟩, rfl⟩
  --> k n : ℕ  ⊢ ∃ C, ∀ (x : E), ‖x‖ ^ k * ‖iteratedFDeriv ℝ n (fun x => rexp (q x)) x‖ ≤ C
  obtain ⟨m, D, hD, hb⟩ := hq.norm_iteratedFDeriv_le_uniform n
  --> m : ℕ;  D : ℝ;  hD : 0 ≤ D;  hb : ∀ N ≤ n, ∀ (x : E), ‖iteratedFDeriv ℝ N q x‖ ≤ D * (1 + ‖x‖) ^ m
  refine ⟨n.factorial * (D+1)^n * ((k+m*n).factorial * exp (C+1)), fun x => ?_⟩
  --> x : E  ⊢ … ≤ ↑n.factorial * (D + 1) ^ n * (↑(k + m * n).factorial * rexp (C + 1))
  have h0 := norm_nonneg x
  --> h0 : 0 ≤ ‖x‖
  have h1 : 1 ≤ (1+‖x‖)^m := one_le_pow₀ (by linarith)
  have h2 := norm_iteratedFDeriv_comp_le (g := Real.exp) (f := q) (n := n) contDiff_exp hq.1 (by exact_mod_cast le_top) x
    (C := exp (q x)) (D := (D+1)*(1+‖x‖)^m)
    (fun i _ => by rw [norm_iteratedFDeriv_eq_norm_iteratedDeriv, iteratedDeriv_eq_iterate, Real.iter_deriv_exp]; /-> i : ℕ;  x✝ : i ≤ n  ⊢ ‖rexp (q x)‖ ≤ rexp (q x) -/ simp)
    (fun i hi hn => (hb i hn x).trans (le_trans (by nlinarith) (le_self_pow₀ (by nlinarith) (by omega))))
  --> h2 : ‖iteratedFDeriv ℝ n (rexp ∘ q) x‖ ≤ ↑n.factorial * rexp (q x) * ((D + 1) * (1 + ‖x‖) ^ m) ^ n
  have h3 := Real.pow_div_factorial_le_exp (1+‖x‖) (by linarith) (k+m*n)
  --> h3 : (1 + ‖x‖) ^ (k + m * n) / ↑(k + m * n).factorial ≤ rexp (1 + ‖x‖)
  rw [div_le_iff₀' (by positivity)] at h3
  --> h3 : (1 + ‖x‖) ^ (k + m * n) ≤ ↑(k + m * n).factorial * rexp (1 + ‖x‖)
  calc _ ≤ (1+‖x‖)^k * (n.factorial * exp (q x) * ((D+1)*(1+‖x‖)^m)^n) := by gcongr; linarith; /-> ⊢ ‖iteratedFDeriv ℝ n (fun x => rexp (q x)) x‖ ≤ ↑n.factorial * rexp (q x) * ((D + 1) * (1 + ‖x‖) ^ m) ^ n -/ exact h2
    _ = n.factorial * (D+1)^n * ((1+‖x‖)^(k+m*n) * exp (q x)) := by rw [mul_pow, pow_add, pow_mul]; /-> ⊢ (1 + ‖x‖) ^ k * (↑n.factorial * rexp (q x) * ((D + 1) ^ n * ((1 + ‖x‖) ^ m) ^ n)) = ↑n.factorial * (D + 1) ^ n * ((1 + ‖x‖) ^ k * ((1 + ‖x‖) ^ m) ^ n * rexp (q x)) -/ ring
    _ ≤ n.factorial * (D+1)^n * ((k+m*n).factorial * exp (1+‖x‖) * exp (C-‖x‖)) := by gcongr; /-> ⊢ q x ≤ C - ‖x‖ -/ exact h x
    _ = _ := by rw [mul_assoc _ (exp _), ← exp_add]; congr 3; /-> ⊢ 1 + ‖x‖ + (C - ‖x‖) = C + 1 -/ ring
def sh (v : E) : 𝓢(E,ℝ) →ₗ[ℝ] 𝓢(E,ℝ) := (compSubConstCLM ℝ (-v)).toLinearMap
@[simp] lemma sh_apply (v : E) (f : 𝓢(E,ℝ)) (x : E) : sh v f x = f (x+v) := by simp [sh]
def dd (v : E) : 𝓢(E,ℝ) →ₗ[ℝ] 𝓢(E,ℝ) := (lineDerivOpCLM ℝ 𝓢(E,ℝ) v).toLinearMap
lemma dd_apply (v : E) (f : 𝓢(E,ℝ)) (x : E) : dd v f x = fderiv ℝ f x v := rfl
def cmp (e : E ≃L[ℝ] E) : 𝓢(E,ℝ) →ₗ[ℝ] 𝓢(E,ℝ) := (compCLMOfContinuousLinearEquiv ℝ e).toLinearMap
@[simp] lemma cmp_apply (e : E ≃L[ℝ] E) (f : 𝓢(E,ℝ)) (x : E) : cmp e f x = f (e x) := rfl
lemma dd_cmp (e : E ≃L[ℝ] E) (v : E) (f : 𝓢(E,ℝ)) : dd v (cmp e f) = cmp e (dd (e v) f) :=
  lineDerivOp_compCLMOfContinuousLinearEquiv ℝ v e f
lemma sbd (f : 𝓢(E,ℝ)) : ∃ C, ∀ x, |f x| ≤ C := ⟨_, norm_le_seminorm ℝ f⟩
variable [MeasureSpace E] [BorelSpace E] [FiniteDimensional ℝ E] [(volume : Measure E).IsAddHaarMeasure]
def Adm (w : E → ℝ) : Prop := ∀ f : 𝓢(E,ℝ), Integrable fun x => w x * f x
lemma adm_bd {w : E → ℝ} (hw : Measurable w) (C : ℝ) (h : ∀ x, |w x| ≤ C) : Adm w :=
  fun f => f.integrable.bdd_mul hw.aestronglyMeasurable (ae_of_all _ h)
lemma adm_const (c : ℝ) : Adm fun _ : E => c := fun f => f.integrable.const_mul c
lemma adm_S (g : 𝓢(E,ℝ)) : Adm g := let ⟨C,h⟩ := sbd g; adm_bd g.continuous.measurable C h
lemma Adm.add {w v : E → ℝ} (h : Adm w) (k : Adm v) : Adm fun x => w x + v x := fun f => by
  simp only [add_mul]; exact (h f).add (k f)
lemma Adm.sub {w v : E → ℝ} (h : Adm w) (k : Adm v) : Adm fun x => w x - v x := fun f => by
  --> ⊢ Integrable (fun x => (fun x => w x - v x) x * f x) volume
  simp only [sub_mul]; /-> ⊢ Integrable (fun x => w x * f x - v x * f x) volume -/ exact (h f).sub (k f)
lemma Adm.cmul {w : E → ℝ} (h : Adm w) (c : ℝ) : Adm fun x => c * w x := fun f => by
  --> ⊢ Integrable (fun x => (fun x => c * w x) x * f x) volume
  simp only [mul_assoc]; /-> ⊢ Integrable (fun x => c * (w x * f x)) volume -/ exact (h f).const_mul c
lemma adm_sum {ι} (s : Finset ι) {w : ι → E → ℝ} (h : ∀ i ∈ s, Adm (w i)) : Adm fun x => ∑ i ∈ s, w i x := fun f => by
  simp only [sum_mul]; exact integrable_finsetSum _ fun i hi => h i hi f
variable {F : Type*} [NormedAddCommGroup F] [InnerProductSpace ℝ F]
lemma Adm.inn {w : E → ℝ} (h : Adm w) (f g : 𝓢(E,F)) : Integrable fun x => w x * ⟪f x, g x⟫ :=
  h (pairing (innerSL ℝ : F →L[ℝ] F →L[ℝ] ℝ) f g)
lemma Adm.mul {w : E → ℝ} (h : Adm w) (f g : 𝓢(E,ℝ)) : Integrable fun x => w x * (f x * g x) :=
  h (pairing (ContinuousLinearMap.mul ℝ ℝ) f g)
lemma imul (f g : 𝓢(E,ℝ)) : Integrable fun x => f x * g x := adm_S f g
def wg (F : Type*) [NormedAddCommGroup F] [InnerProductSpace ℝ F] {w : E → ℝ} (h : Adm w) : 𝓢(E,F) →ₗ[ℝ] 𝓢(E,F) →ₗ[ℝ] ℝ :=
  LinearMap.mk₂ ℝ (fun f g => ∫ x, w x * ⟪f x, g x⟫)
  (fun a b c => by rw [← integral_add (h.inn _ _) (h.inn _ _)]; /-> ⊢ ∫ (x : E), w x * ⟪(a + b) x, c x⟫ = ∫ (a_1 : E), w a_1 * ⟪a a_1, c a_1⟫ + w a_1 * ⟪b a_1, c a_1⟫ -/ simp [inner_add_left, mul_add])
  (fun a b c => by simp [← integral_const_mul, inner_smul_left, mul_left_comm])
  (fun a b c => by rw [← integral_add (h.inn _ _) (h.inn _ _)]; /-> ⊢ ∫ (x : E), w x * ⟪a x, (b + c) x⟫ = ∫ (a_1 : E), w a_1 * ⟪a a_1, b a_1⟫ + w a_1 * ⟪a a_1, c a_1⟫ -/ simp [inner_add_right, mul_add])
  (fun a b c => by simp [← integral_const_mul, inner_smul_right, mul_left_comm])
lemma wg_apply {w : E → ℝ} (h : Adm w) (f g : 𝓢(E,F)) : wg F h f g = ∫ x, w x * ⟪f x, g x⟫ := rfl
def wf {w : E → ℝ} (h : Adm w) : 𝓢(E,ℝ) →ₗ[ℝ] 𝓢(E,ℝ) →ₗ[ℝ] ℝ := wg ℝ h
lemma wf_apply {w : E → ℝ} (h : Adm w) (f g : 𝓢(E,ℝ)) : wf h f g = ∫ x, w x * (f x * g x) := by
  rw [wf, wg_apply]; /-> ⊢ ∫ (x : E), w x * ⟪f x, g x⟫ = ∫ (x : E), w x * (f x * g x) -/ simp [mul_comm]
lemma wf_comm {w : E → ℝ} (h : Adm w) (f g : 𝓢(E,ℝ)) : wf h f g = wf h g f := by simp [wf_apply, mul_comm]
def ip : 𝓢(E,ℝ) →ₗ[ℝ] 𝓢(E,ℝ) →ₗ[ℝ] ℝ := wf (adm_const 1)
lemma ip_apply (f g : 𝓢(E,ℝ)) : ip f g = ∫ x, f x * g x := by simp [ip, wf_apply]
lemma ip_comm (f g : 𝓢(E,ℝ)) : ip f g = ip g f := wf_comm _ f g
lemma ip_nn (f : 𝓢(E,ℝ)) : 0 ≤ ip f f := by rw [ip_apply]; /-> ⊢ 0 ≤ ∫ (x : E), f x * f x -/ exact integral_nonneg fun x => mul_self_nonneg _
lemma ip_sh (v : E) (f g : 𝓢(E,ℝ)) : ip (sh v f) g = ip f (sh (-v) g) := by
  rw [ip_apply, ip_apply, ← integral_add_right_eq_self _ (-v)]; /-> ⊢ ∫ (x : E), ((sh v) f) (x + -v) * g (x + -v) = ∫ (x : E), f x * ((sh (-v)) g) x -/ simp
lemma sh_sh (v w : E) (f : 𝓢(E,ℝ)) : sh v (sh w f) = sh (v+w) f := by ext; /-> ⊢ ((sh v) ((sh w) f)) x✝ = ((sh (v + w)) f) x✝ -/ simp [add_assoc]
lemma sh_zero (f : 𝓢(E,ℝ)) : sh 0 f = f := by ext; /-> x✝ : E  ⊢ ((sh 0) f) x✝ = f x✝ -/ simp
lemma ip_der (v : E) (f g : 𝓢(E,ℝ)) (t : ℝ) :
    HasDerivAt (fun t : ℝ => ip f (sh (t • v) g)) (ip f (sh (t • v) (dd v g))) t := by
  simp only [ip_apply]
  --> ⊢ HasDerivAt (fun t => ∫ (x : E), f x * ((sh (t • v)) g) x) (∫ (x : E), f x * ((sh (t • v)) ((dd v) g)) x) t
  obtain ⟨C, hC⟩ := sbd (dd v g)
  --> C : ℝ;  hC : ∀ (x : E), |((dd v) g) x| ≤ C
  refine (hasDerivAt_integral_of_dominated_loc_of_deriv_le (F := fun (t:ℝ) x => f x * sh (t • v) g x) (F' := fun (t:ℝ) x => f x * sh (t • v) (dd v g) x)
    (bound := fun x => |f x| * C) univ_mem (.of_forall fun t => (imul _ _).1) (imul _ _) (imul _ _).1
    (ae_of_all _ fun x t _ => ?_) (f.integrable.abs.mul_const C) (ae_of_all _ fun x t _ => ?_)).2
  --> x : E;  x✝ : t ∈ Set.univ  ⊢ ‖f x * ((sh (t • v)) ((dd v) g)) x‖ ≤ |f x| * C
  · simp only [norm_mul, norm_eq_abs, sh_apply]; gcongr; /-> ⊢ |((dd v) g) (x + t • v)| ≤ C -/ exact hC _
  --> x : E;  x✝ : t ∈ Set.univ
  --> ⊢ HasDerivAt (fun x_1 => f x * ((sh (x_1 • v)) g) x) (f x * ((sh (t • v)) ((dd v) g)) x) t
  · simp only [sh_apply, dd_apply]
    --> ⊢ HasDerivAt (fun x_1 => f x * g (x + x_1 • v)) (f x * (fderiv ℝ (⇑g) (x + t • v)) v) t
    exact ((g.hasFDerivAt _).comp_hasDerivAt t (by simpa using ((hasDerivAt_id t).smul_const v).const_add x)).const_mul _
lemma kin_of_sh (v : E) (f g : 𝓢(E,ℝ)) (S a b : ℝ) (h : ∀ t : ℝ, ip f (sh (t • v) g) = S * exp (a*t - b*t^2)) :
    ip (dd v f) (dd v g) = S * (2*b - a^2) := by
  have d (t : ℝ) : HasDerivAt (fun t => S * exp (a*t - b*t^2)) (S * exp (a*t - b*t^2) * (a - 2*b*t)) t :=
    ((((hasDerivAt_id' t).const_mul a).fun_sub ((hasDerivAt_pow 2 t).const_mul b)).exp.const_mul S).congr_deriv (by simp; /-> t : ℝ  ⊢ S * (rexp (a * t - b * t ^ 2) * (a - b * (2 * t))) = S * rexp (a * t - b * t ^ 2) * (a - 2 * b * t) -/ ring)
  have h1 (t : ℝ) : ip f (sh (t • v) (dd v g)) = S * exp (a*t - b*t^2) * (a - 2*b*t) := by
    have := ip_der v f g t; simp only [h] at this; /-> this : HasDerivAt (fun t => S * rexp (a * t - b * t ^ 2)) ((ip f) ((sh (t • v)) ((dd v) g))) t -/ exact this.unique (d t)
  have := ip_der v f (dd v g) 0; simp only [h1] at this
  --> this : HasDerivAt (fun t => S * rexp (a * t - b * t ^ 2) * (a - 2 * b * t)) ((ip f) ((sh (0 • v)) ((dd v) ((dd v) g)))) 0
  have h2 := this.unique ((d 0).fun_mul (((hasDerivAt_id' 0).const_mul (2*b)).const_sub a))
  --> h2 : (ip f) ((sh (0 • v)) ((dd v) ((dd v) g))) = S * rexp (a * 0 - b * 0 ^ 2) * (a - 2 * b * 0) * (a - 2 * b * 0) + S * rexp (a * 0 - b * 0 ^ 2) * -(2 * b * 1)
  have h3 : ip f (dd v (dd v g)) = - ip (dd v f) (dd v g) := by
    simp only [ip_apply]; /-> ⊢ ∫ (x : E), f x * ((dd v) ((dd v) g)) x = -∫ (x : E), ((dd v) f) x * ((dd v) g) x -/ exact integral_mul_lineDerivOp_right_eq_neg_left f (dd v g) v
  simp [sh_zero] at h2; /-> h2 : (ip f) ((dd v) ((dd v) g)) = S * a * a + -(S * (2 * b)) -/ linarith
lemma Adm.tr {w : E → ℝ} (h : Adm w) (c : E) : Adm fun x => w (x - c) := fun f => by
  --> ⊢ Integrable (fun x => (fun x => w (x - c)) x * f x) volume
  simpa using (h (sh c f)).comp_sub_right c
lemma Adm.lin {w : E → ℝ} (h : Adm w) (e : E ≃L[ℝ] E) : Adm fun x => w (e x) := fun f => by
  --> ⊢ Integrable (fun x => (fun x => w (e x)) x * f x) volume
  have h1 : Integrable (fun x => w x * cmp e.symm f x) (Measure.map e volume) := by
    rw [Measure.isAddLeftInvariant_eq_smul (Measure.map e volume) volume]
    --> ⊢ Integrable (fun x => w x * ((cmp e.symm) f) x) ((Measure.map (⇑e) volume).addHaarScalarFactor volume • volume)
    exact (h _).smul_measure_nnreal
  simpa [Function.comp_def] using h1.comp_measurable e.continuous.measurable
lemma sdecay (f : 𝓢(E,ℝ)) (k : ℕ) : ∃ C, ∀ x, |f x| ≤ C * (1/(1+‖x‖)^k) := by
  refine ⟨2^k * (Iic (k,0)).sup (fun m => SchwartzMap.seminorm ℝ m.1 m.2) f, fun x => ?_⟩
  --> x : E
  --> ⊢ |f x| ≤ 2 ^ k * ((Iic (k, 0)).sup fun m => SchwartzMap.seminorm ℝ m.1 m.2) f * (1 / (1 + ‖x‖) ^ k)
  rw [mul_one_div, le_div_iff₀' (by positivity)]
  --> ⊢ (1 + ‖x‖) ^ k * |f x| ≤ 2 ^ k * ((Iic (k, 0)).sup fun m => SchwartzMap.seminorm ℝ m.1 m.2) f
  simpa using one_add_le_sup_seminorm_apply (𝕜 := ℝ) (m := (k,0)) (k := k) (n := 0) le_rfl le_rfl f x
end

lemma int_inv2 : Integrable fun x : Space => 1/‖x‖^2 * (1/(1+‖x‖)^4) := by
  rw [integrable_fun_norm_addHaar volume (f := fun r : ℝ => 1/r^2 * (1/(1+r)^4))]
  --> ⊢ IntegrableOn (fun y => y ^ (Module.finrank ℝ Space - 1) • (1 / y ^ 2 * (1 / (1 + y) ^ 4))) (Set.Ioi 0) volume
  refine (integrable_one_add_norm (E := ℝ) (r := (4:ℕ)) (by simp)).integrableOn.congr_fun (fun r (hr : 0 < r) => ?_) measurableSet_Ioi
  --> r : ℝ;  hr : 0 < r
  --> ⊢ (fun x => (1 + ‖x‖) ^ (-↑4)) r = r ^ (Module.finrank ℝ Space - 1) • (1 / r ^ 2 * (1 / (1 + r) ^ 4))
  simp [abs_of_pos hr, hr.ne']
lemma adm_inv2' : Adm fun x : Space => 1/‖x‖^2 := fun f => by
  --> ⊢ Integrable (fun x => (fun x => 1 / ‖x‖ ^ 2) x * f x) volume
  obtain ⟨C, h⟩ := sdecay f 4
  --> C : ℝ;  h : ∀ (x : Space), |f x| ≤ C * (1 / (1 + ‖x‖) ^ 4)
  refine (int_inv2.const_mul C).mono' (Measurable.aestronglyMeasurable (by have := f.continuous; fun_prop)) (ae_of_all _ fun x => ?_)
  --> x : Space  ⊢ ‖(fun x => 1 / ‖x‖ ^ 2) x * f x‖ ≤ C * (1 / ‖x‖ ^ 2 * (1 / (1 + ‖x‖) ^ 4))
  rw [norm_mul, norm_of_nonneg (by positivity), mul_left_comm]; gcongr; /-> ⊢ ‖f x‖ ≤ C * (1 / (1 + ‖x‖) ^ 4) -/ exact h x
lemma adm_inv2 (c : Space) : Adm fun x : Space => 1/‖x-c‖^2 := adm_inv2'.tr c
lemma inv_le (r : ℝ) : 1/r ≤ 1 + 1/r^2 := by rw [← one_div_pow]; nlinarith [sq_nonneg (1/r-1)]
lemma adm_inv (c : Space) : Adm fun x : Space => 1/‖x-c‖ := fun f =>
  ((adm_const 1).add (adm_inv2 c) f).mono (Measurable.aestronglyMeasurable (by have := f.continuous; fun_prop)) (ae_of_all _ fun x => by
    --> ⊢ ‖(fun x => 1 / ‖x - c‖) x * f x‖ ≤ ‖(fun x => 1 + 1 / ‖x - c‖ ^ 2) x * f x‖
    rw [norm_mul, norm_mul, norm_of_nonneg (by positivity), norm_of_nonneg (r := 1+_) (by positivity)]; gcongr; /-> ⊢ (fun x => 1 / ‖x - c‖) x ≤ 1 + 1 / ‖x - c‖ ^ 2 -/ exact inv_le _)
lemma adm_r (c : Space) : Adm fun x : Space => ‖x-c‖ := by
  refine Adm.tr (w := fun x : Space => ‖x‖) (fun f => ?_) c
  --> f : 𝓢(Space, ℝ)  ⊢ Integrable (fun x => (fun x => ‖x‖) x * f x) volume
  exact (f.integrable_pow_mul volume 1).mono' (Continuous.aestronglyMeasurable (by fun_prop)) (by simp)

abbrev Cf (N : ℕ) := Fin N → Space
instance (N : ℕ) : (volume : Measure (Cf N)).IsAddHaarMeasure := Measure.pi.isAddHaarMeasure _
lemma adm_one {N : ℕ} (i : Fin N) : Adm fun x : Cf N => 1/‖x i‖ := fun f => by
  --> ⊢ Integrable (fun x => (fun x => 1 / ‖x i‖) x * f x) volume
  obtain ⟨C, h⟩ := sdecay f (4*N)
  --> C : ℝ;  h : ∀ (x : Cf N), |f x| ≤ C * (1 / (1 + ‖x‖) ^ (4 * N))
  have hC : 0 ≤ C := by simpa using (abs_nonneg _).trans (h 0)
  have h0 : Integrable fun x : Space => 1/(1+‖x‖)^4 := by
    simpa using integrable_one_add_norm (E := Space) (μ := volume) (r := (4:ℕ)) (by simp; /-> ⊢ 3 < 4 -/ norm_num)
  have h1 : Integrable fun x : Cf N => ∏ j, (if j = i then 1+1/‖x j‖^2 else 1) * (1/(1+‖x j‖)^4) := by
    refine Integrable.fintype_prod (f := fun j (x : Space) => (if j = i then 1+1/‖x‖^2 else 1) * (1/(1+‖x‖)^4)) fun j => ?_
    --> j : Fin N
    --> ⊢ Integrable (fun x => (if j = i then 1 + 1 / ‖x‖ ^ 2 else 1) * (1 / (1 + ‖x‖) ^ 4)) volume
    split_ifs
    --> h✝ : j = i  ⊢ Integrable (fun x => (1 + 1 / ‖x‖ ^ 2) * (1 / (1 + ‖x‖) ^ 4)) volume
    · simp only [add_mul, one_mul]; /-> ⊢ Integrable (fun x => 1 / (1 + ‖x‖) ^ 4 + 1 / ‖x‖ ^ 2 * (1 / (1 + ‖x‖) ^ 4)) volume -/ exact h0.add int_inv2
    --> h✝ : ¬j = i  ⊢ Integrable (fun x => 1 * (1 / (1 + ‖x‖) ^ 4)) volume
    · simpa using h0
  refine (h1.const_mul C).mono' (Measurable.aestronglyMeasurable (by have := f.continuous; fun_prop)) (ae_of_all _ fun x => ?_)
  --> x : Cf N
  --> ⊢ ‖(fun x => 1 / ‖x i‖) x * f x‖ ≤ C * ∏ j, (if j = i then 1 + 1 / ‖x j‖ ^ 2 else 1) * (1 / (1 + ‖x j‖) ^ 4)
  rw [norm_mul, norm_of_nonneg (by positivity), prod_mul_distrib, prod_ite_eq', if_pos (mem_univ _), mul_left_comm]
  --> ⊢ (fun x => 1 / ‖x i‖) x * ‖f x‖ ≤ (1 + 1 / ‖x i‖ ^ 2) * (C * ∏ x_1, 1 / (1 + ‖x x_1‖) ^ 4)
  refine mul_le_mul (inv_le _) ((h x).trans ?_) (norm_nonneg _) (by positivity)
  --> ⊢ C * (1 / (1 + ‖x‖) ^ (4 * N)) ≤ C * ∏ x_1, 1 / (1 + ‖x x_1‖) ^ 4
  gcongr
  --> ⊢ 1 / (1 + ‖x‖) ^ (4 * N) ≤ ∏ x_1, 1 / (1 + ‖x x_1‖) ^ 4
  calc _ = ∏ _j : Fin N, 1/(1+‖x‖)^4 := by simp [pow_mul]
    _ ≤ _ := by gcongr; /-> _j : Fin N;  a✝ : _j ∈ univ  ⊢ ‖x _j‖ ≤ ‖x‖ -/ exact norm_le_pi_norm _ _
lemma adm_nuc {N : ℕ} (i : Fin N) (c : Space) : Adm fun x : Cf N => 1/‖x i - c‖ := (adm_one i).tr fun _ => c
lemma adm_ee {N : ℕ} (i j : Fin N) : Adm fun x : Cf N => 1/‖x i - x j‖ := by
  by_cases h : j = i
  --> h : j = i
  · simpa [h] using adm_const (E := Cf N) 0
  --> h : ¬j = i
  let e : Cf N ≃ₗ[ℝ] Cf N :=
    { toFun := fun x => x - Pi.single i (x j), invFun := fun x => x + Pi.single i (x j)
      map_add' := fun x y => by simp [Pi.single_add]; /-> x y : Cf N  ⊢ x + y - (Pi.single i (x j) + Pi.single i (y j)) = x - Pi.single i (x j) + (y - Pi.single i (y j)) -/ abel
      map_smul' := fun c x => by simp [smul_sub, Pi.single_smul]
      left_inv := fun x => by simp [h], right_inv := fun x => by simp [h] }
  simpa [e] using (adm_one i).lin e.toContinuousLinearEquiv

def F0 (x : ℝ) : ℝ := ∫ t in (0:ℝ)..1, exp (-x * t^2)
def mF (x : ℝ) : ℝ := (x + 1/2) * F0 x + exp (-x) / 2
def Lp0 (σ d s : ℝ) : ℝ := exp (-(s*d/(1+s*σ))) / √(1+s*σ)^3
lemma subst01 {σ : ℝ} (hσ : 0 < σ) {g : ℝ → ℝ} (hg : Continuous g) (k : ℝ → ℝ) (h0 : ∀ t, 0 ≤ k t)
    (hk : ∀ t, k t = g (t^2*σ/(1+t^2*σ)) / √(1+t^2*σ)^3) :
    IntegrableOn k (Set.Ioi 0) ∧ ∫ t in Set.Ioi 0, k t = (∫ v in (0:ℝ)..1, g (v^2)) / √σ := by
  have hs := sqrt_pos.2 hσ
  --> hs : 0 < √σ
  have hG (v : ℝ) := ((hg.comp (continuous_pow 2)).integral_hasStrictDerivAt 0 v).hasDerivAt
  --> hG : ∀ (v : ℝ), HasDerivAt (fun u => ∫ (x : ℝ) in 0..u, (g ∘ fun a => a ^ 2) x) ((g ∘ fun a => a ^ 2) v) v
  have d (t : ℝ) : HasDerivAt (fun t => (∫ v in (0:ℝ)..sin (arctan (t*√σ)), g (v^2)) / √σ) (k t) t := by
    refine (((hG _).comp t ((hasDerivAt_id' t).mul_const √σ).arctan.sin).div_const _).congr_deriv ?_
    --> ⊢ (g ∘ fun a => a ^ 2) (sin (arctan (t * √σ))) * (cos (arctan (t * √σ)) * (1 / (1 + (t * √σ) ^ 2) * (1 * √σ))) / √σ = k t
    have p : 0 < 1+t^2*σ := by positivity
    simp only [hk, Function.comp, sin_arctan, cos_arctan, div_pow, mul_pow, sq_sqrt hσ.le, sq_sqrt p.le]
    --> ⊢ g (t ^ 2 * σ / (1 + t ^ 2 * σ)) * (1 / √(1 + t ^ 2 * σ) * (1 / (1 + t ^ 2 * σ) * (1 * √σ))) / √σ = g (t ^ 2 * σ / (1 + t ^ 2 * σ)) / √(1 + t ^ 2 * σ) ^ 3
    rw [pow_succ _ 2, sq_sqrt p.le]; /-> ⊢ … = g (t ^ 2 * σ / (1 + t ^ 2 * σ)) / ((1 + t ^ 2 * σ) * √(1 + t ^ 2 * σ)) -/ field_simp
  have l : Tendsto (fun t => (∫ v in (0:ℝ)..sin (arctan (t*√σ)), g (v^2)) / √σ) atTop (𝓝 ((∫ v in (0:ℝ)..sin (π/2), g (v^2)) / √σ)) :=
    ((hG _).continuousAt.tendsto.comp ((continuous_sin.tendsto _).comp ((tendsto_arctan_atTop.mono_right nhdsWithin_le_nhds).comp (tendsto_id.atTop_mul_const hs)))).div_const _
  refine ⟨integrableOn_Ioi_deriv_of_nonneg' (fun t _ => d t) (fun t _ => h0 t) l, ?_⟩
  --> ⊢ ∫ (t : ℝ) in Set.Ioi 0, k t = (∫ (v : ℝ) in 0..1, g (v ^ 2)) / √σ
  rw [integral_Ioi_of_hasDerivAt_of_nonneg' (fun t _ => d t) (fun t _ => h0 t) l]; /-> ⊢ (∫ (v : ℝ) in 0..sin (π / 2), g (v ^ 2)) / √σ - (∫ (v : ℝ) in 0..sin (arctan (0 * √σ)), g (v ^ 2)) / √σ = (∫ (v : ℝ) in 0..1, g (v ^ 2)) / √σ -/ simp
section
variable {X : Type*} [MeasureSpace X] [SigmaFinite (volume : Measure X)]
lemma tonelli (f : ℝ → X → ℝ) (k : ℝ → ℝ) (hm : Measurable (Function.uncurry f)) (h0 : ∀ t x, 0 ≤ f t x)
    (h : ∀ t, 0 < t → Integrable (f t) ∧ ∫ x, f t x = k t) (hk : IntegrableOn k (Set.Ioi 0)) :
    Integrable (fun x => ∫ t in Set.Ioi 0, f t x) ∧ ∫ x, ∫ t in Set.Ioi 0, f t x = ∫ t in Set.Ioi 0, k t := by
  have hi : Integrable (Function.uncurry f) ((volume.restrict (Set.Ioi 0)).prod volume) := by
    refine (integrable_prod_iff hm.aestronglyMeasurable).2 ⟨ae_restrict_of_forall_mem measurableSet_Ioi fun t ht => (h t ht).1, ?_⟩
    --> ⊢ Integrable (fun x => ∫ (y : X), ‖Function.uncurry f (x, y)‖) (volume.restrict (Set.Ioi 0))
    exact hk.congr_fun (fun t ht => by simp [abs_of_nonneg (h0 _ _), (h t ht).2]) measurableSet_Ioi
  refine ⟨hi.integral_prod_right, ?_⟩
  --> ⊢ ∫ (x : X), ∫ (t : ℝ) in Set.Ioi 0, f t x = ∫ (t : ℝ) in Set.Ioi 0, k t
  rw [← integral_integral_swap hi]; /-> ⊢ ∫ (x : ℝ) in Set.Ioi 0, ∫ (y : X), f x y = ∫ (t : ℝ) in Set.Ioi 0, k t -/ exact setIntegral_congr_fun measurableSet_Ioi fun t ht => (h t ht).2
structure Rad (ρ u : X → ℝ) (S σ d : ℝ) : Prop where
  mρ : Measurable ρ
  mu : Measurable u
  ρ0 : ∀ x, 0 ≤ ρ x
  u0 : ∀ x, 0 ≤ u x
  S0 : 0 < S
  σ0 : 0 < σ
  d0 : 0 ≤ d
  eq : ∀ s, 0 ≤ s → ∫ x, ρ x * exp (-s * u x^2) = S * Lp0 σ d s
variable {ρ u : X → ℝ} {S σ d : ℝ}
lemma Rad.int (h : Rad ρ u S σ d) {s : ℝ} (hs : 0 ≤ s) : Integrable fun x => ρ x * exp (-s * u x^2) := by
  apply Integrable.of_integral_ne_zero; rw [h.eq s hs, Lp0]; have := h.S0; have := h.σ0; /-> this✝ : 0 < S;  this : 0 < σ  ⊢ S * (rexp (-(s * d / (1 + s * σ))) / √(1 + s * σ) ^ 3) ≠ 0 -/ positivity
lemma gIoi (c : ℝ) {u : ℝ} (h : 0 ≤ u) : ∫ t in Set.Ioi (0:ℝ), c * exp (-t^2 * u^2) = √π/2 * (1/u * c) := by
  simp_rw [integral_const_mul, show ∀ t : ℝ, -t^2*u^2 = -u^2*t^2 from fun t => by ring]
  --> ⊢ c * ∫ (a : ℝ) in Set.Ioi 0, rexp (-u ^ 2 * a ^ 2) = √π / 2 * (1 / u * c)
  rw [integral_gaussian_Ioi, sqrt_div pi_pos.le, sqrt_sq h]; /-> ⊢ c * (√π / u / 2) = √π / 2 * (1 / u * c) -/ ring
lemma Rad.inv (h : Rad ρ u S σ d) : ∫ x, 1/u x * ρ x = S * (2/√π * (F0 (d/σ) / √σ)) := by
  have ⟨m1,m2,r0,u0,S0,σ0,d0,e⟩ := h
  --> m1 : Measurable ρ;  m2 : Measurable u;  r0 : ∀ (x : X), 0 ≤ ρ x;  u0 : ∀ (x : X), 0 ≤ u x;  S0 : 0 < S
  --> σ0 : 0 < σ;  d0 : 0 ≤ d;  e : ∀ (s : ℝ), 0 ≤ s → ∫ (x : X), ρ x * rexp (-s * u x ^ 2) = S * Lp0 σ d s
  have ⟨a,b⟩ := subst01 σ0 (g := fun v => exp (-(d/σ)*v)) (by fun_prop) (fun t => Lp0 σ d (t^2)) (fun t => by unfold Lp0; /-> t : ℝ  ⊢ 0 ≤ rexp (-(t ^ 2 * d / (1 + t ^ 2 * σ))) / √(1 + t ^ 2 * σ) ^ 3 -/ positivity)
    (fun t => by unfold Lp0; congr 2; /-> t : ℝ  ⊢ -(t ^ 2 * d / (1 + t ^ 2 * σ)) = -(d / σ) * (t ^ 2 * σ / (1 + t ^ 2 * σ)) -/ field_simp)
  --> a : IntegrableOn (fun t => Lp0 σ d (t ^ 2)) (Set.Ioi 0) volume
  --> b : ∫ (t : ℝ) in Set.Ioi 0, Lp0 σ d (t ^ 2) = (∫ (v : ℝ) in 0..1, rexp (-(d / σ) * v ^ 2)) / √σ
  have c := (tonelli (fun t x => ρ x * exp (-t^2 * u x^2)) _ (by fun_prop) (fun t x => mul_nonneg (r0 x) (exp_pos _).le)
    (fun t _ => ⟨h.int (sq_nonneg t), e _ (sq_nonneg t)⟩) (a.const_mul S)).2
  --> c : ∫ (x : X), ∫ (t : ℝ) in Set.Ioi 0, ρ x * rexp (-t ^ 2 * u x ^ 2) = ∫ (t : ℝ) in Set.Ioi 0, S * Lp0 σ d (t ^ 2)
  simp only [gIoi _ (u0 _)] at c
  --> c : ∫ (x : X), √π / 2 * (1 / u x * ρ x) = ∫ (t : ℝ) in Set.Ioi 0, S * Lp0 σ d (t ^ 2)
  rw [integral_const_mul, integral_const_mul, b, ← F0] at c
  --> c : √π / 2 * ∫ (a : X), 1 / u a * ρ a = S * (F0 (d / σ) / √σ)
  rw [mul_left_comm, ← c]; /-> ⊢ ∫ (x : X), 1 / u x * ρ x = 2 / √π * (√π / 2 * ∫ (a : X), 1 / u a * ρ a) -/ field_simp
lemma Rad.r (h : Rad ρ u S σ d) : Integrable (fun x => u x * ρ x) ∧ ∫ x, u x * ρ x = S * (2/√π * (mF (d/σ) * √σ)) := by
  have ⟨m1,m2,r0,u0,S0,σ0,d0,e⟩ := h
  --> m1 : Measurable ρ;  m2 : Measurable u;  r0 : ∀ (x : X), 0 ≤ ρ x;  u0 : ∀ (x : X), 0 ≤ u x;  S0 : 0 < S
  --> σ0 : 0 < σ;  d0 : 0 ≤ d;  e : ∀ (s : ℝ), 0 ≤ s → ∫ (x : X), ρ x * rexp (-s * u x ^ 2) = S * Lp0 σ d s
  have M (s : ℝ) (hs : 0 < s) : Integrable (fun x => (u x^2 * ρ x) * exp (-s * u x^2)) ∧
      ∫ x, (u x^2 * ρ x) * exp (-s * u x^2) = S * (Lp0 σ d s * (3/2*σ/(1+s*σ) + d/(1+s*σ)^2)) := by
    have ⟨a,b⟩ := hasDerivAt_integral_of_dominated_loc_of_deriv_le (μ := volume) (F := fun s x => -(ρ x * exp (-s * u x^2))) (F' := fun s x => (u x^2 * ρ x) * exp (-s * u x^2))
      (bound := fun x => 2/s * ρ x) (Ioi_mem_nhds (half_lt_self hs)) (.of_forall fun t => Measurable.aestronglyMeasurable (by fun_prop)) (h.int hs.le).neg
      (Measurable.aestronglyMeasurable (by fun_prop)) (ae_of_all _ fun x t (ht : s/2 < t) => by
        --> x : X;  t : ℝ;  ht : s / 2 < t  ⊢ ‖u x ^ 2 * ρ x * rexp (-t * u x ^ 2)‖ ≤ 2 / s * ρ x
        have := r0 x
        --> this : 0 ≤ ρ x
        rw [norm_of_nonneg (by positivity), mul_right_comm]; gcongr
        --> ⊢ u x ^ 2 * rexp (-t * u x ^ 2) ≤ 2 / s
        rw [neg_mul, exp_neg, ← div_eq_mul_inv, div_le_div_iff₀ (exp_pos _) hs]
        --> ⊢ u x ^ 2 * s ≤ 2 * rexp (t * u x ^ 2)
        nlinarith [add_one_le_exp (t*u x^2), sq_nonneg (u x)])
      (by simpa using (h.int le_rfl).const_mul (2/s)) (ae_of_all _ fun x t _ =>
        (((hasDerivAt_neg t).mul_const _).exp.const_mul _).fun_neg.congr_deriv (by ring))
    --> a : Integrable (fun x => u x ^ 2 * ρ x * rexp (-s * u x ^ 2)) volume
    --> b : HasDerivAt (fun n => ∫ (a : X), -(ρ a * rexp (-n * u a ^ 2))) (∫ (a : X), u a ^ 2 * ρ a * rexp (-s * u a ^ 2)) s
    refine ⟨a, b.unique ?_⟩
    --> ⊢ HasDerivAt (fun n => ∫ (a : X), -(ρ a * rexp (-n * u a ^ 2))) (S * …) s
    have p : 0 < 1+s*σ := by positivity
    have q := ((hasDerivAt_id' s).mul_const σ).const_add 1
    --> q : HasDerivAt (fun x => 1 + x * σ) (1 * σ) s
    refine (((((((hasDerivAt_id' s).mul_const d).fun_div q p.ne').fun_neg.exp.fun_div ((q.sqrt p.ne').fun_pow 3) (by positivity)).const_mul S).fun_neg).congr_deriv ?_).congr_of_eventuallyEq ?_
    --> ⊢ -(S * ((rexp (-(s * d / (1 + s * σ))) * -((1 * d * (1 + s * σ) - s * d * (1 * σ)) / (1 + s * σ) ^ 2) * √(1 + s * σ) ^ 3 - rexp (-(s * d / (1 + s * σ))) * (↑3 * √(1 + s * σ) ^ (3 - 1) * (1 * σ / (2 * √(1 + s * σ))))) / (√(1 + s * σ) ^ 3) ^ 2)) = S * …
    · have z := sq_sqrt p.le; have z0 := sqrt_pos.2 p
      --> z : √(1 + s * σ) ^ 2 = 1 + s * σ;  z0 : 0 < √(1 + s * σ)
      rw [Lp0, show 1*d*(1+s*σ) - s*d*(1*σ) = d by ring]
      --> ⊢ -(S * ((rexp (-(s * d / (1 + s * σ))) * -(d / (1 + s * σ) ^ 2) * √(1 + s * σ) ^ 3 - …) / (√(1 + s * σ) ^ 3) ^ 2)) = S * (rexp (-(s * d / (1 + s * σ))) / √(1 + s * σ) ^ 3 * …)
      generalize √(1+s*σ) = w at *; rw [← z]; norm_num; field_simp; /-> w : ℝ;  z : w ^ 2 = 1 + s * σ;  z0 : 0 < w  ⊢ -(-(d * 2) - w ^ 2 * 3 * σ) = w ^ 2 * 3 * σ + d * 2 -/ ring
    --> ⊢ … =ᶠ[𝓝 s] fun i => -(S * (rexp (-(i * d / (1 + i * σ))) / √(1 + i * σ) ^ 3))
    · filter_upwards [Ioi_mem_nhds hs] with t ht; rw [integral_neg, e t (le_of_lt ht)]; /-> t : ℝ;  ht : t ∈ Set.Ioi 0  ⊢ -(S * Lp0 σ d t) = -(S * (rexp (-(t * d / (1 + t * σ))) / √(1 + t * σ) ^ 3)) -/ rfl
  have ⟨a,b⟩ := subst01 σ0 (g := fun v => σ * ((3/2*(1-v) + d/σ*(1-v)^2) * exp (-(d/σ)*v))) (by fun_prop)
    (fun t => Lp0 σ d (t^2) * (3/2*σ/(1+t^2*σ) + d/(1+t^2*σ)^2)) (fun t => by unfold Lp0; /-> t : ℝ  ⊢ 0 ≤ rexp (-(t ^ 2 * d / (1 + t ^ 2 * σ))) / √(1 + t ^ 2 * σ) ^ 3 * (3 / 2 * σ / (1 + t ^ 2 * σ) + d / (1 + t ^ 2 * σ) ^ 2) -/ positivity)
    (fun t => by
      --> t : ℝ
      --> ⊢ Lp0 σ d (t ^ 2) * (3 / 2 * σ / (1 + t ^ 2 * σ) + d / (1 + t ^ 2 * σ) ^ 2) = σ * ((3 / 2 * (1 - t ^ 2 * σ / (1 + t ^ 2 * σ)) + d / σ * (1 - t ^ 2 * σ / (1 + t ^ 2 * σ)) ^ 2) * rexp (-(d / σ) * (t ^ 2 * σ / (1 + t ^ 2 * σ)))) / √(1 + t ^ 2 * σ) ^ 3
      rw [Lp0, show -(d/σ)*(t^2*σ/(1+t^2*σ)) = -(t^2*d/(1+t^2*σ)) by field_simp]
      --> ⊢ rexp (-(t ^ 2 * d / (1 + t ^ 2 * σ))) / √(1 + t ^ 2 * σ) ^ 3 * … = σ * (… * rexp (-(t ^ 2 * d / (1 + t ^ 2 * σ)))) / √(1 + t ^ 2 * σ) ^ 3
      generalize exp _ = w; field_simp; /-> w : ℝ  ⊢ w * (σ * (1 + t ^ 2 * σ) * 3 + 2 * d) = w * (1 + t ^ 2 * σ - t ^ 2 * σ) * (σ * (1 + t ^ 2 * σ) * 3 + 2 * d * (1 + t ^ 2 * σ - t ^ 2 * σ)) -/ ring)
  --> a : IntegrableOn (fun t => Lp0 σ d (t ^ 2) * (3 / 2 * σ / (1 + t ^ 2 * σ) + d / (1 + t ^ 2 * σ) ^ 2)) (Set.Ioi 0) volume
  --> b : ∫ (t : ℝ) in Set.Ioi 0, Lp0 σ d (t ^ 2) * (3 / 2 * σ / (1 + t ^ 2 * σ) + d / (1 + t ^ 2 * σ) ^ 2) = (∫ (v : ℝ) in 0..1, σ * ((3 / 2 * (1 - v ^ 2) + d / σ * (1 - v ^ 2) ^ 2) * rexp (-(d / σ) * v ^ 2))) / √σ
  have ⟨c',c⟩ := tonelli (fun t x => (u x^2 * ρ x) * exp (-t^2 * u x^2)) _ (by fun_prop) (fun t x => by have := r0 x; /-> t : ℝ;  x : X;  this : 0 ≤ ρ x  ⊢ 0 ≤ u x ^ 2 * ρ x * rexp (-t ^ 2 * u x ^ 2) -/ positivity)
    (fun t ht => M (t^2) (by positivity)) (a.const_mul S)
  --> c' : Integrable (fun x => ∫ (t : ℝ) in Set.Ioi 0, u x ^ 2 * ρ x * rexp (-t ^ 2 * u x ^ 2)) volume
  --> c : ∫ (x : X), ∫ (t : ℝ) in Set.Ioi 0, u x ^ 2 * ρ x * rexp (-t ^ 2 * u x ^ 2) = ∫ (t : ℝ) in Set.Ioi 0, S * (Lp0 σ d (t ^ 2) * (3 / 2 * σ / (1 + t ^ 2 * σ) + d / (1 + t ^ 2 * σ) ^ 2))
  have z (x) : 1/u x * (u x^2 * ρ x) = u x * ρ x := by by_cases h : u x = 0; simp [h]; /-> h : ¬u x = 0 -/ field_simp
  simp only [gIoi _ (u0 _), z] at c c'
  --> c : ∫ (x : X), √π / 2 * (u x * ρ x) = …;  c' : Integrable (fun x => √π / 2 * (u x * ρ x)) volume
  refine ⟨(integrable_const_mul_iff (IsUnit.mk0 _ (by positivity)) _).1 c', ?_⟩
  --> ⊢ ∫ (x : X), u x * ρ x = S * (2 / √π * (mF (d / σ) * √σ))
  have k (x : ℝ) : ∫ v in (0:ℝ)..1, (3/2*(1-v^2) + x*(1-v^2)^2) * exp (-x*v^2) = mF x := by
    have := intervalIntegral.integral_eq_sub_of_hasDerivAt (a := 0) (b := 1) (f := fun v => (v - v^3/2) * exp (-x*v^2))
      (f' := fun v => (3/2*(1-v^2) + x*(1-v^2)^2) * exp (-x*v^2) - (x+1/2) * exp (-x*v^2))
      (fun v _ => (((hasDerivAt_id' v).fun_sub ((hasDerivAt_pow 3 v).div_const 2)).fun_mul ((hasDerivAt_pow 2 v).const_mul (-x)).exp).congr_deriv (by norm_num; /-> v : ℝ;  x✝ : v ∈ Set.uIcc 0 1  ⊢ (1 - 3 * v ^ 2 / 2) * rexp (-(x * v ^ 2)) + -((v - v ^ 3 / 2) * (rexp (-(x * v ^ 2)) * (x * (2 * v)))) = … * rexp (-(x * v ^ 2)) - (x + 1 / 2) * rexp (-(x * v ^ 2)) -/ ring))
      (Continuous.intervalIntegrable (by fun_prop) _ _)
    --> this : ∫ (y : ℝ) in 0..1, (3 / 2 * (1 - y ^ 2) + x * (1 - y ^ 2) ^ 2) * rexp (-x * y ^ 2) - (x + 1 / 2) * rexp (-x * y ^ 2) = (1 - 1 ^ 3 / 2) * rexp (-x * 1 ^ 2) - (0 - 0 ^ 3 / 2) * rexp (-x * 0 ^ 2)
    rw [intervalIntegral.integral_sub (Continuous.intervalIntegrable (by fun_prop) _ _) (Continuous.intervalIntegrable (by fun_prop) _ _), intervalIntegral.integral_const_mul, ← F0, sub_eq_iff_eq_add] at this
    --> this : ∫ (x_1 : ℝ) in 0..1, (3 / 2 * (1 - x_1 ^ 2) + x * (1 - x_1 ^ 2) ^ 2) * rexp (-x * x_1 ^ 2) = … + (x + 1 / 2) * F0 x
    rw [this, mF]; norm_num; /-> ⊢ 1 / 2 * rexp (-x) + (x + 1 / 2) * F0 x = (x + 1 / 2) * F0 x + rexp (-x) / 2 -/ ring
  rw [integral_const_mul, integral_const_mul, b, intervalIntegral.integral_const_mul, k, mul_div_right_comm, div_sqrt, mul_comm √σ] at c
  --> c : √π / 2 * ∫ (a : X), u a * ρ a = S * (mF (d / σ) * √σ)
  rw [mul_left_comm, ← c]; /-> ⊢ ∫ (x : X), u x * ρ x = 2 / √π * (√π / 2 * ∫ (a : X), u a * ρ a) -/ field_simp
end

lemma nsq (x : Space) : ‖x‖^2 = x 0^2 + x 1^2 + x 2^2 := by simp [EuclideanSpace.norm_sq_eq, Fin.sum_univ_three]
lemma inn3 (x y : Space) : ⟪x,y⟫ = x 0*y 0 + x 1*y 1 + x 2*y 2 := by simp [PiLp.inner_apply, Fin.sum_univ_three, mul_comm]
lemma g3 {p : ℝ} (hp : 0 < p) (P : Space) : ∫ x : Space, exp (-p*‖x-P‖^2) = √(π/p)^3 := by
  rw [integral_sub_right_eq_self (fun x : Space => exp (-p*‖x‖^2)), GaussianFourier.integral_rexp_neg_mul_sq_norm hp, sqrt_eq_rpow, ← rpow_natCast, ← rpow_mul (by positivity)]
  norm_num
lemma gstep {p s : ℝ} (hp : 0 < p) (hs : 0 ≤ s) (l : ℝ) (P d : Space) :
    ∫ x : Space, exp (-p*‖x-P‖^2) * exp (-s*‖l • x + d‖^2) = √(π/p)^3 * Lp0 (l^2/p) (‖l • P + d‖^2) s := by
  have q : 0 < p + s*l^2 := by positivity
  have (x : Space) : exp (-p*‖x-P‖^2) * exp (-s*‖l • x + d‖^2) = exp (-(p+s*l^2)*‖x-(p+s*l^2)⁻¹ • (p • P - (s*l) • d)‖^2) * exp (-(s*‖l • P + d‖^2/(1+s*(l^2/p)))) := by
    rw [← exp_add, ← exp_add]; congr 1; simp only [nsq]; simp; field_simp; ring
  simp only [this]
  --> ⊢ ∫ (x : Space), rexp (-(p + s * l ^ 2) * ‖x - (p + s * l ^ 2)⁻¹ • (p • P - (s * l) • d)‖ ^ 2) * rexp (-(s * ‖l • P + d‖ ^ 2 / (1 + s * (l ^ 2 / p)))) = …
  rw [integral_mul_const, g3 q, Lp0, show π/(p+s*l^2) = π/p/(1+s*(l^2/p)) by field_simp, sqrt_div (by positivity), div_pow]; /-> ⊢ √(π / p) ^ 3 / √(1 + s * (l ^ 2 / p)) ^ 3 * … = √(π / p) ^ 3 * (rexp (-(s * ‖l • P + d‖ ^ 2 / (1 + s * (l ^ 2 / p)))) / √(1 + s * (l ^ 2 / p)) ^ 3) -/ ring
lemma mp_cons (N : ℕ) : ∃ e : Space × Cf N ≃ᵐ Cf (N+1), MeasurePreserving e (volume.prod volume) volume ∧ ∀ z, e z = Matrix.vecCons z.1 z.2 :=
  ⟨_, (volume_preserving_piFinSuccAbove (fun _ : Fin (N+1) => Space) 0).symm, fun z => by simp [Fin.consEquiv, Matrix.vecCons]⟩
lemma int_cons {N : ℕ} {f : Cf (N+1) → ℝ} (h : Integrable f) :
    Integrable (fun x : Cf N => ∫ y, f (Matrix.vecCons y x)) ∧ ∫ x, f x = ∫ x : Cf N, ∫ y, f (Matrix.vecCons y x) := by
  obtain ⟨e, m, he⟩ := mp_cons N
  --> e : Space × Cf N ≃ᵐ Cf (N + 1);  m : MeasurePreserving (⇑e) (volume.prod volume) volume
  --> he : ∀ (z : Space × Cf N), e z = Matrix.vecCons z.1 z.2
  have k := (m.integrable_comp_emb e.measurableEmbedding).2 h
  --> k : Integrable (f ∘ ⇑e) (volume.prod volume)
  rw [← m.integral_comp' f]; simp only [Function.comp_def, he] at k ⊢
  --> k : Integrable (fun x => f (Matrix.vecCons x.1 x.2)) (volume.prod volume)
  --> ⊢ … ∧ ∫ (x : Space × Cf N), f (Matrix.vecCons x.1 x.2) ∂volume.prod volume = …
  exact ⟨k.integral_prod_right, integral_prod_symm _ k⟩
lemma gprod {N : ℕ} {p : Fin N → ℝ} (hp : ∀ i, 0 < p i) (P : Cf N) : ∫ x : Cf N, ∏ i, exp (-p i*‖x i-P i‖^2) = ∏ i, √(π/p i)^3 := by
  rw [integral_fintype_prod_volume_eq_prod (fun i (x : Space) => exp (-p i*‖x-P i‖^2))]; /-> ⊢ ∏ i, ∫ (x : Space), rexp (-p i * ‖x - P i‖ ^ 2) = ∏ i, √(π / p i) ^ 3 -/ simp only [g3 (hp _)]
lemma gstepN {N : ℕ} {p : Fin N → ℝ} (hp : ∀ i, 0 < p i) (l : Fin N → ℝ) (P : Cf N) (d : Space) {s : ℝ} (hs : 0 ≤ s) :
    ∫ x : Cf N, (∏ i, exp (-p i*‖x i-P i‖^2)) * exp (-s*‖∑ i, l i • x i + d‖^2) = (∏ i, √(π/p i)^3) * Lp0 (∑ i, l i^2/p i) (‖∑ i, l i • P i + d‖^2) s := by
  induction N generalizing d s with
  --> p : Fin 0 → ℝ;  hp : ∀ (i : Fin 0), 0 < p i;  l : Fin 0 → ℝ;  P : Cf 0  ⊢ ∫ (x : Cf 0), … = …
  | zero => simp [Lp0, Measure.real, volume_pi]
  | succ N ih =>
    --> ih : ∀ {p : Fin N → ℝ}, (∀ (i : Fin N), 0 < p i) → ∀ (l : Fin N → ℝ) (P : Cf N) (d : Space) {s : ℝ}, 0 ≤ s → ∫ (x : Cf N), (∏ i, rexp (-p i * ‖x i - P i‖ ^ 2)) * rexp (-s * ‖∑ i, l i • x i + d‖ ^ 2) = (∏ i, √(π / p i) ^ 3) * Lp0 (∑ i, l i ^ 2 / p i) (‖∑ i, l i • P i + d‖ ^ 2) s
    --> p : Fin (N + 1) → ℝ;  hp : ∀ (i : Fin (N + 1)), 0 < p i;  l : Fin (N + 1) → ℝ;  P : Cf (N + 1)
    --> ⊢ ∫ (x : Cf (N + 1)), … = …
    have i0 : Integrable fun x : Cf (N+1) => ∏ i, exp (-p i*‖x i-P i‖^2) := .of_integral_ne_zero (by
      --> ⊢ ∫ (a : Cf (N + 1)), ∏ i, rexp (-p i * ‖a i - P i‖ ^ 2) ≠ 0
      rw [gprod hp]; /-> ⊢ ∏ i, √(π / p i) ^ 3 ≠ 0 -/ exact (prod_pos fun i _ => by have := hp i; positivity).ne')
    rw [(int_cons (i0.mul_bdd (c := 1) (Continuous.aestronglyMeasurable (by fun_prop)) (ae_of_all _ fun x => by simp; positivity))).2]
    --> ⊢ ∫ (x : Cf N) (y : Space), (∏ i, rexp (-p i * ‖Matrix.vecCons y x i - P i‖ ^ 2)) * rexp (-s * ‖∑ i, l i • Matrix.vecCons y x i + d‖ ^ 2) = …
    have p0 := hp 0
    --> p0 : 0 < p 0
    have q : 0 < 1+s*(l 0^2/p 0) := by positivity
    have (x : Cf N) : ∫ y, (∏ i, exp (-p i*‖Matrix.vecCons y x i-P i‖^2)) * exp (-s*‖∑ i, l i • Matrix.vecCons y x i + d‖^2) =
        √(π/p 0)^3 / √(1+s*(l 0^2/p 0))^3 * ((∏ i : Fin N, exp (-p i.succ*‖x i-P i.succ‖^2)) * exp (-(s/(1+s*(l 0^2/p 0)))*‖∑ i : Fin N, l i.succ • x i + (l 0 • P 0 + d)‖^2)) := by
      simp only [Fin.prod_univ_succ, Fin.sum_univ_succ, Matrix.cons_val_zero, Matrix.cons_val_succ, add_assoc, mul_right_comm (exp _) (Finset.prod _ _)]
      --> ⊢ ∫ (y : Space), rexp (-p 0 * ‖y - P 0‖ ^ 2) * rexp (-s * ‖l 0 • y + (∑ x_1, l x_1.succ • x x_1 + d)‖ ^ 2) * ∏ x_1, rexp (-p x_1.succ * ‖x x_1 - P x_1.succ‖ ^ 2) = … * ((∏ x_1, rexp (-p x_1.succ * ‖x x_1 - P x_1.succ‖ ^ 2)) * rexp (-(s / (1 + s * (l 0 ^ 2 / p 0))) * ‖∑ x_1, l x_1.succ • x x_1 + (l 0 • P 0 + d)‖ ^ 2))
      rw [integral_mul_const, gstep p0 hs, Lp0, add_left_comm (l 0 • P 0), mul_div_right_comm s, neg_mul]; /-> ⊢ √(π / p 0) ^ 3 * (rexp (-(s / (1 + s * (l 0 ^ 2 / p 0)) * …)) / √(1 + s * (l 0 ^ 2 / p 0)) ^ 3) * ∏ x_1, rexp (-p x_1.succ * ‖x x_1 - P x_1.succ‖ ^ 2) = √(π / p 0) ^ 3 / √(1 + s * (l 0 ^ 2 / p 0)) ^ 3 * ((∏ x_1, rexp (-p x_1.succ * ‖x x_1 - P x_1.succ‖ ^ 2)) * rexp (-(s / (1 + s * (l 0 ^ 2 / p 0)) * ‖∑ x_1, l x_1.succ • x x_1 + (l 0 • P 0 + d)‖ ^ 2))) -/ ring
    simp only [this]
    --> ⊢ ∫ (x : Cf N), √(π / p 0) ^ 3 / √(1 + s * (l 0 ^ 2 / p 0)) ^ 3 * ((∏ i, rexp (-p i.succ * ‖x i - P i.succ‖ ^ 2)) * rexp (-(s / (1 + s * (l 0 ^ 2 / p 0))) * ‖∑ i, l i.succ • x i + (l 0 • P 0 + d)‖ ^ 2)) = …
    rw [integral_const_mul, ih (fun i => hp i.succ) _ _ _ (by positivity)]
    --> ⊢ … * ((∏ i, √(π / p i.succ) ^ 3) * Lp0 (∑ i, l i.succ ^ 2 / p i.succ) (‖∑ i, l i.succ • P i.succ + (l 0 • P 0 + d)‖ ^ 2) (s / (1 + s * (l 0 ^ 2 / p 0)))) = …
    simp only [Fin.prod_univ_succ, Fin.sum_univ_succ, add_assoc, add_left_comm (l 0 • P 0), Lp0]
    have z : 0 ≤ ∑ i : Fin N, l i.succ^2/p i.succ := sum_nonneg fun i _ => by have := hp i.succ; /-> i : Fin N;  x✝ : i ∈ univ;  this : 0 < p i.succ  ⊢ 0 ≤ l i.succ ^ 2 / p i.succ -/ positivity
    have z' : 0 ≤ l 0^2/p 0 := by positivity
    generalize ∑ i : Fin N, l i.succ^2/p i.succ = b at *; generalize l 0^2/p 0 = a at *
    --> b : ℝ;  z : 0 ≤ b;  a : ℝ;  q : 0 < 1 + s * a
    --> this : ∀ (x : Cf N), … = √(π / p 0) ^ 3 / √(1 + s * a) ^ 3 * (… * rexp (-(s / (1 + s * a)) * …))
    --> z' : 0 ≤ a
    --> ⊢ √(π / p 0) ^ 3 / √(1 + s * a) ^ 3 * ((∏ i, √(π / p i.succ) ^ 3) * (rexp (-(s / (1 + s * a) * … ^ 2 / (1 + s / (1 + s * a) * b))) / √(1 + s / (1 + s * a) * b) ^ 3)) = (√(π / p 0) ^ 3 * ∏ i, √(π / p i.succ) ^ 3) * (rexp (-(s * ‖∑ i, l i.succ • P i.succ + (l 0 • P 0 + d)‖ ^ 2 / (1 + s * (a + b)))) / √(1 + s * (a + b)) ^ 3)
    rw [show 1+s*(a+b) = (1+s*a) * (1+s/(1+s*a)*b) by field_simp; ring, sqrt_mul q.le, ← div_div, mul_div_right_comm s _ (1+s*a)]
    --> ⊢ … = … * (rexp (-(s / (1 + s * a) * … / (1 + s / (1 + s * a) * b))) / (√(1 + s * a) * √(1 + s / (1 + s * a) * b)) ^ 3)
    simp only [div_eq_mul_inv, mul_pow, mul_inv]; /-> ⊢ √(π * (p 0)⁻¹) ^ 3 * (√(1 + s * a) ^ 3)⁻¹ * ((∏ x, √(π * (p x.succ)⁻¹) ^ 3) * (rexp (-(s * (1 + s * a)⁻¹ * … * (1 + s * (1 + s * a)⁻¹ * b)⁻¹)) * (√(1 + s * (1 + s * a)⁻¹ * b) ^ 3)⁻¹)) = (√(π * (p 0)⁻¹) ^ 3 * ∏ x, √(π * (p x.succ)⁻¹) ^ 3) * (rexp (-(s * (1 + s * a)⁻¹ * … * (1 + s * (1 + s * a)⁻¹ * b)⁻¹)) * ((√(1 + s * a) ^ 3)⁻¹ * (√(1 + s * (1 + s * a)⁻¹ * b) ^ 3)⁻¹)) -/ ring
lemma radN {N : ℕ} {p : Fin N → ℝ} (hp : ∀ i, 0 < p i) (l : Fin N → ℝ) (hl : l ≠ 0) (P : Cf N) (d : Space) :
    Rad (fun x : Cf N => ∏ i, exp (-p i*‖x i-P i‖^2)) (fun x => ‖∑ i, l i • x i + d‖) (∏ i, √(π/p i)^3) (∑ i, l i^2/p i) (‖∑ i, l i • P i + d‖^2) := by
  obtain ⟨j, hj : l j ≠ 0⟩ := Function.ne_iff.1 hl
  --> j : Fin N;  hj : l j ≠ 0
  exact ⟨Continuous.measurable (by fun_prop), Continuous.measurable (by fun_prop), fun _ => by positivity, fun _ => by positivity, prod_pos fun i _ => by have := hp i; /-> i : Fin N;  x✝ : i ∈ univ;  this : 0 < p i  ⊢ 0 < √(π / p i) ^ 3 -/ positivity,
    sum_pos' (fun i _ => by have := hp i; positivity) ⟨j, mem_univ _, by have := hp j; positivity⟩, by positivity, fun s hs => gstepN hp l P d hs⟩
end W
end
end

section
set_option autoImplicit false
open MeasureTheory Real Finset Filter Topology SchwartzMap LineDeriv
open scoped RealInnerProductSpace
noncomputable section
namespace W
open FourierTransform
abbrev S3 := 𝓢(Space,ℝ)
def gs (a : ℝ) (c : Space) : S3 := sh (-c) (mkS fun x => exp (-a*‖x‖^2))
lemma quad_le {a : ℝ} (ha : 0 < a) (b r : ℝ) : -a*r^2 + b*r ≤ b^2/(4*a) := by
  rw [le_div_iff₀ (by positivity)]; nlinarith [sq_nonneg (2*a*r-b)]
lemma gs_apply {a : ℝ} (ha : 0 < a) (c x : Space) : gs a c x = exp (-a*‖x-c‖^2) := by
  rw [gs, sh_apply, expS (q := fun x : Space => -a*‖x‖^2) (by fun_prop) (1^2/(4*a)) fun x => by linarith [quad_le ha 1 ‖x‖]]; /-> ⊢ (fun x => rexp (-a * ‖x‖ ^ 2)) (x + -c) = rexp (-a * ‖x - c‖ ^ 2) -/ rfl
lemma sh_gs (a : ℝ) (c v : Space) : sh v (gs a c) = gs a (c-v) := by rw [gs, gs, sh_sh]; congr 2; /-> ⊢ v + -c = -(c - v) -/ abel
def e3 (k : Fin 3) : Space := EuclideanSpace.single k 1
def Tf : S3 →ₗ[ℝ] S3 →ₗ[ℝ] ℝ := (1/2:ℝ) • ∑ k, ip.compl₁₂ (dd (e3 k)) (dd (e3 k))
lemma Tf_apply (f g : S3) : Tf f g = 1/2 * ∑ k, ip (dd (e3 k) f) (dd (e3 k) g) := by simp [Tf]
lemma Tf_comm (f g : S3) : Tf f g = Tf g f := by simp only [Tf_apply, ip_comm]
def S0 (a b d : ℝ) : ℝ := exp (-(a*b/(a+b)*d)) * √(π/(a+b))^3
def ctr2 (a b : ℝ) (A B : Space) : Space := (a+b)⁻¹ • (a • A + b • B)
section
variable {a b : ℝ} (ha : 0 < a) (hb : 0 < b) (A B : Space)
include ha hb
lemma gs_mul (x : Space) : gs a A x * gs b B x = exp (-(a*b/(a+b)*‖A-B‖^2)) * exp (-(a+b)*‖x-ctr2 a b A B‖^2) := by
  rw [gs_apply ha, gs_apply hb, ← exp_add, ← exp_add]; congr 1; simp only [nsq]; simp [ctr2]; field_simp; ring
lemma ip_gs : ip (gs a A) (gs b B) = S0 a b (‖A-B‖^2) := by
  simp only [ip_apply, gs_mul ha hb]; /-> ⊢ ∫ (x : Space), rexp (-(a * b / (a + b) * ‖A - B‖ ^ 2)) * rexp (-(a + b) * ‖x - ctr2 a b A B‖ ^ 2) = S0 a b (‖A - B‖ ^ 2) -/ rw [integral_const_mul, g3 (by positivity), S0]
lemma Tf_gs : Tf (gs a A) (gs b B) = a*b/(a+b) * (3-2*(a*b/(a+b))*‖A-B‖^2) * S0 a b (‖A-B‖^2) := by
  have this (k) := kin_of_sh (e3 k) (gs a A) (gs b B) (S0 a b (‖A-B‖^2)) (-2*(a*b/(a+b))*(A k-B k)) (a*b/(a+b)) fun t => by
    --> k : Fin 3;  t : ℝ
    --> ⊢ (ip (gs a A)) ((sh (t • e3 k)) (gs b B)) = S0 a b (‖A - B‖ ^ 2) * rexp (-2 * (a * b / (a + b)) * (A.ofLp k - B.ofLp k) * t - a * b / (a + b) * t ^ 2)
    rw [sh_gs, ip_gs ha hb, S0, S0, mul_right_comm (exp _), ← exp_add]; congr 2; simp only [nsq]; /-> ⊢ -(a * b / (a + b) * ((A - (B - t • e3 k)).ofLp 0 ^ 2 + (A - (B - t • e3 k)).ofLp 1 ^ 2 + (A - (B - t • e3 k)).ofLp 2 ^ 2)) = -(a * b / (a + b) * ((A - B).ofLp 0 ^ 2 + (A - B).ofLp 1 ^ 2 + (A - B).ofLp 2 ^ 2)) + … -/ fin_cases k <;> simp [e3] <;> ring
  --> this : ∀ (k : Fin 3), (ip ((dd (e3 k)) (gs a A))) ((dd (e3 k)) (gs b B)) = S0 a b (‖A - B‖ ^ 2) * (2 * (a * b / (a + b)) - (-2 * (a * b / (a + b)) * (A.ofLp k - B.ofLp k)) ^ 2)
  simp only [Tf_apply, this, Fin.sum_univ_three]; generalize S0 _ _ _ = s; simp only [nsq, PiLp.sub_apply]; /-> s : ℝ  ⊢ 1 / 2 * (s * (2 * (a * b / (a + b)) - (-2 * (a * b / (a + b)) * (A.ofLp 0 - B.ofLp 0)) ^ 2) + s * (2 * (a * b / (a + b)) - (-2 * (a * b / (a + b)) * (A.ofLp 1 - B.ofLp 1)) ^ 2) + s * (2 * (a * b / (a + b)) - (-2 * (a * b / (a + b)) * (A.ofLp 2 - B.ofLp 2)) ^ 2)) = a * b / (a + b) * (3 - 2 * (a * b / (a + b)) * ((A.ofLp 0 - B.ofLp 0) ^ 2 + (A.ofLp 1 - B.ofLp 1) ^ 2 + (A.ofLp 2 - B.ofLp 2) ^ 2)) * s -/ ring
omit hb in
lemma rad1 : Rad (fun x : Space => exp (-a*‖x-A‖^2)) (fun x => ‖x-B‖) (√(π/a)^3) (1/a) (‖A-B‖^2) :=
  ⟨by fun_prop, by fun_prop, fun _ => by positivity, fun _ => by positivity, by positivity, by positivity, by positivity,
    fun s hs => by simpa [sub_eq_add_neg] using gstep ha hs 1 A (-B)⟩
lemma U_gs (R : Space) : wf (adm_inv R) (gs a A) (gs b B) = S0 a b (‖A-B‖^2) * (2/√π * (F0 (‖ctr2 a b A B-R‖^2/(1/(a+b))) / √(1/(a+b)))) := by
  simp only [wf_apply, gs_mul ha hb, mul_left_comm (1/‖(_:Space)‖)]; /-> ⊢ ∫ (x : Space), rexp (-(a * b / (a + b) * ‖A - B‖ ^ 2)) * (1 / ‖x - R‖ * rexp (-(a + b) * ‖x - ctr2 a b A B‖ ^ 2)) = … -/ rw [integral_const_mul, (rad1 (by positivity) _ _).inv, S0, mul_assoc]
lemma R_gs (R : Space) : wf (adm_r R) (gs a A) (gs b B) = S0 a b (‖A-B‖^2) * (2/√π * (mF (‖ctr2 a b A B-R‖^2/(1/(a+b))) * √(1/(a+b)))) := by
  simp only [wf_apply, gs_mul ha hb, mul_left_comm ‖(_:Space)‖]; /-> ⊢ ∫ (x : Space), rexp (-(a * b / (a + b) * ‖A - B‖ ^ 2)) * (‖x - R‖ * rexp (-(a + b) * ‖x - ctr2 a b A B‖ ^ 2)) = … -/ rw [integral_const_mul, (rad1 (by positivity) _ _).r.2, S0, mul_assoc]
end
def cx : S3 →L[ℝ] 𝓢(Space,ℂ) := postcompCLM Complex.ofRealCLM
def FT : S3 →ₗ[ℝ] 𝓢(Space,ℂ) := ((fourierTransformCLM ℝ).comp cx).toLinearMap
lemma FT_eq (f : S3) : ⇑(FT f) = 𝓕 (fun x => (f x : ℂ)) := rfl
lemma planch (f g : S3) : ip f g = ∫ k, ⟪FT f k, FT g k⟫ := by
  have h (f : S3) : ip f f = wg ℂ (adm_const 1) (FT f) (FT f) := by
    simp only [wg_apply, one_mul, real_inner_self_eq_norm_sq]
    --> ⊢ (ip f) f = ∫ (x : Space), ‖(FT f) x‖ ^ 2
    refine Eq.trans ?_ (integral_norm_sq_fourier (cx f)).symm
    --> ⊢ (ip f) f = ∫ (x : Space), ‖(cx f) x‖ ^ 2
    simp [ip_apply, cx, sq]
  have k := h (f+g)
  --> k : (ip (f + g)) (f + g) = ((wg ℂ ⋯) (FT (f + g))) (FT (f + g))
  have s : wg ℂ (adm_const 1) (FT g) (FT f) = wg ℂ (adm_const 1) (FT f) (FT g) := by simp only [wg_apply, real_inner_comm]
  simp only [map_add, LinearMap.add_apply, h f, h g, ip_comm g f, s] at k
  --> k : ((wg ℂ ⋯) (FT f)) (FT f) + (ip f) g + ((ip f) g + ((wg ℂ ⋯) (FT g)) (FT g)) = ((wg ℂ ⋯) (FT f)) (FT f) + ((wg ℂ ⋯) (FT f)) (FT g) + (((wg ℂ ⋯) (FT f)) (FT g) + ((wg ℂ ⋯) (FT g)) (FT g))
  simp only [wg_apply, one_mul] at k; /-> k : (∫ (x : Space), ⟪(FT f) x, (FT f) x⟫) + (ip f) g + ((ip f) g + ∫ (x : Space), ⟪(FT g) x, (FT g) x⟫) = ((∫ (x : Space), ⟪(FT f) x, (FT f) x⟫) + ∫ (x : Space), ⟪(FT f) x, (FT g) x⟫) + ((∫ (x : Space), ⟪(FT f) x, (FT g) x⟫) + ∫ (x : Space), ⟪(FT g) x, (FT g) x⟫) -/ linarith
lemma FT_sh (v : Space) (f : S3) (k : Space) : FT (sh v f) k = Complex.exp ((2*π*⟪v,k⟫ : ℝ) * Complex.I) * FT f k := by
  rw [FT_eq, FT_eq, fourier_eq', fourier_eq', ← integral_const_mul]
  --> ⊢ ∫ (v_1 : Space), Complex.exp (↑(-2 * π * ⟪v_1, k⟫) * Complex.I) • ↑(((sh v) f) v_1) = ∫ (a : Space), … * Complex.exp (↑(-2 * π * ⟪a, k⟫) * Complex.I) • ↑(f a)
  conv_rhs => rw [← integral_add_right_eq_self _ v]
  --> ⊢ … = ∫ (x : Space), … * Complex.exp (↑(-2 * π * ⟪x + v, k⟫) * Complex.I) • ↑(f (x + v)) ∂volume
  congr 1; ext x; simp only [smul_eq_mul, sh_apply, ← mul_assoc, ← Complex.exp_add, inner_add_left]; congr 2; push_cast; /-> x : Space  ⊢ -2 * ↑π * ↑⟪x, k⟫ * Complex.I = 2 * ↑π * ↑⟪v, k⟫ * Complex.I + -2 * ↑π * (↑⟪x, k⟫ + ↑⟪v, k⟫) * Complex.I -/ ring
lemma FT_dd (v : Space) (f : S3) (k : Space) : ‖FT (dd v f) k‖^2 = (2*π*⟪k,v⟫)^2 * ‖FT f k‖^2 := by
  have h : cx (dd v f) = ∂_{v} (cx f) := by
    ext x; rw [lineDerivOp_apply_eq_fderiv, show fderiv ℝ (cx f) x = _ from (Complex.ofRealCLM.hasFDerivAt.comp x (f.hasFDerivAt x)).fderiv]; /-> x : Space  ⊢ (cx ((dd v) f)) x = (Complex.ofRealCLM ∘SL fderiv ℝ (⇑f) x) v -/ rfl
  --> h : cx ((dd v) f) = ∂_{v} (cx f)
  change ‖𝓕 (cx (dd v f)) k‖^2 = _ * ‖𝓕 (cx f) k‖^2
  --> ⊢ ‖(𝓕 (cx ((dd v) f))) k‖ ^ 2 = (2 * π * ⟪k, v⟫) ^ 2 * ‖(𝓕 (cx f)) k‖ ^ 2
  have t : (fun x : Space => ⟪x,v⟫).HasTemperateGrowth := by fun_prop
  rw [h, fourier_lineDerivOp_eq]; simp [t, mul_pow]; /-> ⊢ 2 ^ 2 * π ^ 2 * (⟪k, v⟫ ^ 2 * ‖(𝓕 (cx f)) k‖ ^ 2) = 2 ^ 2 * π ^ 2 * ⟪k, v⟫ ^ 2 * ‖(𝓕 (cx f)) k‖ ^ 2 -/ ring
lemma Tf_FT (f : S3) : Integrable (fun k => 2*π^2*‖k‖^2 * ‖FT f k‖^2) ∧ Tf f f = ∫ k, 2*π^2*‖k‖^2 * ‖FT f k‖^2 := by
  have h (k) : 2*π^2*‖k‖^2 * ‖FT f k‖^2 = 1/2 * ∑ i, ⟪FT (dd (e3 i) f) k, FT (dd (e3 i) f) k⟫ := by
    simp only [real_inner_self_eq_norm_sq, FT_dd, Fin.sum_univ_three, nsq, inn3]; simp [e3]; /-> ⊢ 2 * π ^ 2 * (k.ofLp 0 ^ 2 + k.ofLp 1 ^ 2 + k.ofLp 2 ^ 2) * ‖(FT f) k‖ ^ 2 = 2⁻¹ * ((2 * π * k.ofLp 0) ^ 2 * ‖(FT f) k‖ ^ 2 + (2 * π * k.ofLp 1) ^ 2 * ‖(FT f) k‖ ^ 2 + (2 * π * k.ofLp 2) ^ 2 * ‖(FT f) k‖ ^ 2) -/ ring
  have i (g : S3) : Integrable fun k => ⟪FT g k, FT g k⟫ := by simpa only [one_mul] using (adm_const 1).inn (FT g) (FT g)
  simp only [h]
  --> ⊢ Integrable (fun k => 1 / 2 * ∑ i, ⟪(FT ((dd (e3 i)) f)) k, (FT ((dd (e3 i)) f)) k⟫) volume ∧ (Tf f) f = ∫ (k : Space), 1 / 2 * ∑ i, ⟪(FT ((dd (e3 i)) f)) k, (FT ((dd (e3 i)) f)) k⟫
  refine ⟨(integrable_finsetSum _ fun _ _ => i _).const_mul _, ?_⟩
  --> ⊢ (Tf f) f = ∫ (k : Space), 1 / 2 * ∑ i, ⟪(FT ((dd (e3 i)) f)) k, (FT ((dd (e3 i)) f)) k⟫
  rw [integral_const_mul, integral_finsetSum _ fun _ _ => i _]; /-> ⊢ (Tf f) f = 1 / 2 * ∑ i, ∫ (a : Space), ⟪(FT ((dd (e3 i)) f)) a, (FT ((dd (e3 i)) f)) a⟫ -/ simp only [Tf_apply, planch]
def Gf : S3 →ₗ[ℝ] S3 →ₗ[ℝ] ℝ := (wg ℂ (adm_inv2'.cmul (1/(2*π^2)))).compl₁₂ FT FT
lemma Gf_apply (f g : S3) : Gf f g = ∫ k, 1/(2*π^2) * (1/‖k‖^2) * ⟪FT f k, FT g k⟫ := rfl
lemma Gf_comm (f g : S3) : Gf f g = Gf g f := by simp only [Gf_apply, real_inner_comm]
lemma amgm {w : ℝ} (h : 0 < w) (a b : ℝ) : 2*(a*b) ≤ 1/w*a^2 + w*b^2 := by
  have : 1/w*a^2 + w*b^2 - 2*(a*b) = (a-w*b)^2/w := by field_simp; ring
  rw [← sub_nonneg, this]; positivity
lemma bazT (f g : S3) : 2 * ip f g ≤ Gf f f + Tf g g := by
  have i := (adm_inv2'.cmul (1/(2*π^2))).inn (FT f) (FT f)
  --> i : Integrable (fun x => 1 / (2 * π ^ 2) * (1 / ‖x‖ ^ 2) * ⟪(FT f) x, (FT f) x⟫) volume
  rw [planch, Gf_apply, (Tf_FT g).2, ← integral_add i (Tf_FT g).1, ← integral_const_mul]
  --> ⊢ ∫ (a : Space), 2 * ⟪(FT f) a, (FT g) a⟫ ≤ ∫ (a : Space), 1 / (2 * π ^ 2) * (1 / ‖a‖ ^ 2) * ⟪(FT f) a, (FT f) a⟫ + 2 * π ^ 2 * ‖a‖ ^ 2 * ‖(FT g) a‖ ^ 2
  refine integral_mono_ae ((adm_const 2).inn _ _) (i.add (Tf_FT g).1) ?_
  --> ⊢ (fun a => 2 * ⟪(FT f) a, (FT g) a⟫) ≤ᵐ[volume] fun a => …
  filter_upwards [Measure.ae_ne volume (0:Space)] with k hk
  --> k : Space;  hk : k ≠ 0
  --> ⊢ 2 * ⟪(FT f) k, (FT g) k⟫ ≤ 1 / (2 * π ^ 2) * (1 / ‖k‖ ^ 2) * ⟪(FT f) k, (FT f) k⟫ + 2 * π ^ 2 * ‖k‖ ^ 2 * ‖(FT g) k‖ ^ 2
  have := amgm (w := 2*π^2*‖k‖^2) (by positivity) ‖FT f k‖ ‖FT g k‖
  --> this : 2 * (‖(FT f) k‖ * ‖(FT g) k‖) ≤ 1 / (2 * π ^ 2 * ‖k‖ ^ 2) * ‖(FT f) k‖ ^ 2 + 2 * π ^ 2 * ‖k‖ ^ 2 * ‖(FT g) k‖ ^ 2
  rw [real_inner_self_eq_norm_sq, one_div_mul_one_div]; /-> ⊢ 2 * ⟪(FT f) k, (FT g) k⟫ ≤ 1 / (2 * π ^ 2 * ‖k‖ ^ 2) * ‖(FT f) k‖ ^ 2 + 2 * π ^ 2 * ‖k‖ ^ 2 * ‖(FT g) k‖ ^ 2 -/ linarith [real_inner_le_norm (FT f k) (FT g k)]
lemma bazU (R : Space) (f g : S3) : 2 * ip f g ≤ wf (adm_r R) f f + wf (adm_inv R) g g := by
  rw [ip_apply, wf_apply, wf_apply, ← integral_add ((adm_r R).mul _ _) ((adm_inv R).mul _ _), ← integral_const_mul]
  --> ⊢ ∫ (a : Space), 2 * (f a * g a) ≤ ∫ (a : Space), ‖a - R‖ * (f a * f a) + 1 / ‖a - R‖ * (g a * g a)
  refine integral_mono_ae ((adm_const 2).mul _ _) (((adm_r R).mul _ _).add ((adm_inv R).mul _ _)) ?_
  --> ⊢ (fun a => 2 * (f a * g a)) ≤ᵐ[volume] fun a => ‖a - R‖ * (f a * f a) + 1 / ‖a - R‖ * (g a * g a)
  filter_upwards [Measure.ae_ne volume R] with x hx
  --> x : Space;  hx : x ≠ R  ⊢ 2 * (f x * g x) ≤ ‖x - R‖ * (f x * f x) + 1 / ‖x - R‖ * (g x * g x)
  linarith [amgm (norm_sub_pos_iff.2 hx) (g x) (f x)]
lemma FT_gs {a : ℝ} (ha : 0 < a) (A k : Space) : FT (gs a A) k = (√(π/a)^3 * exp (-π^2*‖k‖^2/a)) • Complex.exp ((2*π*⟪-A,k⟫ : ℝ) * Complex.I) := by
  rw [show gs a A = sh (-A) (gs a 0) by simp [sh_gs], FT_sh, mul_comm, Complex.real_smul]; congr 1
  --> ⊢ (FT (gs a 0)) k = ↑(√(π / a) ^ 3 * rexp (-π ^ 2 * ‖k‖ ^ 2 / a))
  simp only [FT_eq, gs_apply ha, sub_zero]
  --> ⊢ 𝓕 (fun x => ↑(rexp (-a * ‖x‖ ^ 2))) k = ↑(√(π / a) ^ 3 * rexp (-π ^ 2 * ‖k‖ ^ 2 / a))
  rw [sqrt_eq_rpow, ← rpow_natCast _ 3, ← rpow_mul (by positivity), Complex.ofReal_mul, Complex.ofReal_cpow (by positivity)]
  --> ⊢ 𝓕 (fun x => ↑(rexp (-a * ‖x‖ ^ 2))) k = ↑(π / a) ^ ↑(1 / 2 * ↑3) * ↑(rexp (-π ^ 2 * ‖k‖ ^ 2 / a))
  push_cast; rw [fourier_gaussian_innerProductSpace (by simpa using ha)]; /-> ⊢ (↑π / ↑a) ^ (↑(Module.finrank ℝ Space) / 2) * Complex.exp (-↑π ^ 2 * ↑‖k‖ ^ 2 / ↑a) = (↑π / ↑a) ^ (1 / 2 * 3) * Complex.exp (-↑π ^ 2 * ↑‖k‖ ^ 2 / ↑a) -/ norm_num
lemma Gf_gs {a b : ℝ} (ha : 0 < a) (hb : 0 < b) (A B : Space) :
    Gf (gs a A) (gs b B) = √(π/a)^3 * √(π/b)^3 / √π^3 * (F0 (‖A-B‖^2/(1/a+1/b)) / √(1/a+1/b)) := by
  set σ := 1/a+1/b with hσ; set d := ‖A-B‖^2 with hd
  --> ⊢ (Gf (gs a A)) (gs b B) = √(π / a) ^ 3 * √(π / b) ^ 3 / √π ^ 3 * (F0 (d / σ) / √σ)
  have σ0 : 0 < σ := by positivity
  let ph (k : Space) : ℝ := ⟪Complex.exp ((2*π*⟪-A,k⟫ : ℝ) * Complex.I), Complex.exp ((2*π*⟪-B,k⟫ : ℝ) * Complex.I)⟫
  have e {a b : ℝ} (ha : 0 < a) (hb : 0 < b) (k) : ⟪FT (gs a A) k, FT (gs b B) k⟫ = √(π/a)^3 * √(π/b)^3 * (exp (-(π^2*‖k‖^2)*(1/a+1/b)) * ph k) := by
    rw [FT_gs ha, FT_gs hb, real_inner_smul_left, real_inner_smul_right, show -(π^2*‖k‖^2)*(1/a+1/b) = -π^2*‖k‖^2/a + -π^2*‖k‖^2/b by ring, exp_add]; simp only [ph]; /-> ⊢ √(π / a) ^ 3 * rexp (-π ^ 2 * ‖k‖ ^ 2 / a) * (√(π / b) ^ 3 * rexp (-π ^ 2 * ‖k‖ ^ 2 / b) * ⟪Complex.exp (↑(2 * π * ⟪-A, k⟫) * Complex.I), Complex.exp (↑(2 * π * ⟪-B, k⟫) * Complex.I)⟫) = √(π / a) ^ 3 * √(π / b) ^ 3 * (rexp (-π ^ 2 * ‖k‖ ^ 2 / a) * rexp (-π ^ 2 * ‖k‖ ^ 2 / b) * ⟪Complex.exp (↑(2 * π * ⟪-A, k⟫) * Complex.I), Complex.exp (↑(2 * π * ⟪-B, k⟫) * Complex.I)⟫) -/ ring
  have K {s : ℝ} (hs : 0 < s) : ∫ k, exp (-(π^2*‖k‖^2)*s) * ph k = 1/√π^3 * (exp (-d/s) / √s^3) := by
    have p : 0 < 2/s := by positivity
    have := planch (gs (2/s) A) (gs (2/s) B)
    --> this : (ip (gs (2 / s) A)) (gs (2 / s) B) = ∫ (k : Space), ⟪(FT (gs (2 / s) A)) k, (FT (gs (2 / s) B)) k⟫
    simp only [e p p, ip_gs p p, integral_const_mul, show 1/(2/s)+1/(2/s) = s by field_simp; ring, S0] at this
    --> this : rexp (-(2 / s * (2 / s) / (2 / s + 2 / s) * ‖A - B‖ ^ 2)) * √(π / (2 / s + 2 / s)) ^ 3 = √(π / (2 / s)) ^ 3 * √(π / (2 / s)) ^ 3 * ∫ (a : Space), rexp (-(π ^ 2 * ‖a‖ ^ 2) * s) * ph a
    rw [← mul_pow, mul_self_sqrt (by positivity), show π/(2/s+2/s) = π*s/2^2 by field_simp; ring, show -(2/s*(2/s)/(2/s+2/s)*‖A-B‖^2) = -d/s by rw [hd]; field_simp; /-> ⊢ -(2 * ‖A - B‖ ^ 2) = -((1 + 1) * ‖A - B‖ ^ 2) -/ ring,
      sqrt_div (by positivity), sqrt_sq two_pos.le, sqrt_mul pi_pos.le, show π/(2/s) = √π^2*√s^2/2 by rw [sq_sqrt pi_pos.le, sq_sqrt hs.le]; field_simp] at this
    --> this : rexp (-d / s) * (√π * √s / 2) ^ 3 = (√π ^ 2 * √s ^ 2 / 2) ^ 3 * …
    apply mul_left_cancel₀ (a := (√π^2*√s^2/2)^3) (by positivity); rw [← this]; /-> ⊢ rexp (-d / s) * (√π * √s / 2) ^ 3 = (√π ^ 2 * √s ^ 2 / 2) ^ 3 * (1 / √π ^ 3 * (rexp (-d / s) / √s ^ 3)) -/ field_simp
  let f (k : Space) (s : ℝ) := exp (-(π^2*‖k‖^2)*s) * ⟪FT (gs a A) k, FT (gs b B) k⟫
  have J {k : Space} (hk : k ≠ 0) (c : ℝ) : ∫ s in Set.Ioi (0:ℝ), exp (-(π^2*‖k‖^2)*s) * c = 1/π^2 * (1/‖k‖^2) * c := by
    rw [integral_mul_const, integral_exp_mul_Ioi (neg_neg_of_pos (by positivity))]; simp only [mul_zero, exp_zero]; /-> ⊢ -1 / -(π ^ 2 * ‖k‖ ^ 2) * c = 1 / π ^ 2 * (1 / ‖k‖ ^ 2) * c -/ field_simp
  have hi : Integrable (Function.uncurry f) (volume.prod (volume.restrict (Set.Ioi 0))) := by
    refine (integrable_prod_iff (Continuous.aestronglyMeasurable (by simp only [f]; fun_prop))).2 ⟨?_, ?_⟩
    --> ⊢ ∀ᵐ (x : Space), Integrable (fun y => Function.uncurry f (x, y)) (volume.restrict (Set.Ioi 0))
    · filter_upwards [Measure.ae_ne volume (0:Space)] with k hk
      --> k : Space;  hk : k ≠ 0
      --> ⊢ Integrable (fun y => Function.uncurry f (k, y)) (volume.restrict (Set.Ioi 0))
      exact (integrableOn_exp_mul_Ioi (a := -(π^2*‖k‖^2)) (neg_neg_of_pos (by positivity)) 0).mul_const ⟪FT (gs a A) k, FT (gs b B) k⟫
    --> ⊢ Integrable (fun x => ∫ (y : ℝ) in Set.Ioi 0, ‖Function.uncurry f (x, y)‖) volume
    · refine ((adm_inv2'.cmul (1/π^2)).inn (FT (gs a A)) (FT (gs b B))).norm.congr ?_
      --> ⊢ (fun a_1 => ‖1 / π ^ 2 * (1 / ‖a_1‖ ^ 2) * ⟪(FT (gs a A)) a_1, (FT (gs b B)) a_1⟫‖) =ᵐ[volume] fun x => …
      filter_upwards [Measure.ae_ne volume (0:Space)] with k hk
      --> k : Space;  hk : k ≠ 0
      --> ⊢ ‖1 / π ^ 2 * (1 / ‖k‖ ^ 2) * ⟪(FT (gs a A)) k, (FT (gs b B)) k⟫‖ = ∫ (y : ℝ) in Set.Ioi 0, ‖Function.uncurry f (k, y)‖
      simp only [Function.uncurry, f, norm_mul (exp _), norm_of_nonneg (exp_pos _).le, J hk]; /-> ⊢ … = 1 / π ^ 2 * (1 / ‖k‖ ^ 2) * ‖⟪(FT (gs a A)) k, (FT (gs b B)) k⟫‖ -/ rw [norm_mul, norm_of_nonneg (by positivity)]
  have h1 : Gf (gs a A) (gs b B) = 1/2 * ∫ k, ∫ s in Set.Ioi 0, f k s := by
    rw [Gf_apply, ← integral_const_mul]; apply integral_congr_ae
    --> ⊢ (fun a_1 => 1 / (2 * π ^ 2) * (1 / ‖a_1‖ ^ 2) * ⟪(FT (gs a A)) a_1, (FT (gs b B)) a_1⟫) =ᵐ[volume] fun a => 1 / 2 * ∫ (s : ℝ) in Set.Ioi 0, f a s
    filter_upwards [Measure.ae_ne volume (0:Space)] with k hk; rw [J hk]; /-> k : Space;  hk : k ≠ 0  ⊢ 1 / (2 * π ^ 2) * (1 / ‖k‖ ^ 2) * ⟪(FT (gs a A)) k, (FT (gs b B)) k⟫ = 1 / 2 * (1 / π ^ 2 * (1 / ‖k‖ ^ 2) * ⟪(FT (gs a A)) k, (FT (gs b B)) k⟫) -/ ring
  have hG (v : ℝ) := ((by fun_prop : Continuous fun v : ℝ => exp (-(d/σ)*v^2)).integral_hasStrictDerivAt 0 v).hasDerivAt
  --> hG : ∀ (v : ℝ), HasDerivAt (fun u => ∫ (x : ℝ) in 0..u, rexp (-(d / σ) * x ^ 2)) (rexp (-(d / σ) * v ^ 2)) v
  have h2 := integral_Ioi_of_hasDerivAt_of_nonneg' (a := 0) (g := fun s => -2/√σ * ∫ v in (0:ℝ)..√σ/√(σ+s), exp (-(d/σ)*v^2)) (g' := fun s => exp (-d/(σ+s)) / √(σ+s)^3)
    (fun s (hs : 0 ≤ s) => (((hG _).comp s ((hasDerivAt_const s √σ).fun_div (((hasDerivAt_id' s).const_add σ).sqrt (by positivity)) (by positivity))).const_mul _).congr_deriv (by
      --> s : ℝ;  hs : 0 ≤ s
      --> ⊢ -2 / √σ * (rexp (-(d / σ) * (√σ / √(σ + s)) ^ 2) * ((0 * √(σ + s) - √σ * (1 / (2 * √(σ + s)))) / √(σ + s) ^ 2)) = rexp (-d / (σ + s)) / √(σ + s) ^ 3
      rw [show -(d/σ)*(√σ/√(σ+s))^2 = -d/(σ+s) by rw [div_pow, sq_sqrt σ0.le, sq_sqrt (by positivity)]; field_simp]; field_simp; /-> ⊢ -(2 * 0 * √(σ + s) ^ 2 - √σ) = √σ -/ ring))
    (fun s _ => by positivity) (((hG 0).continuousAt.tendsto.comp (tendsto_const_nhds.div_atTop (tendsto_sqrt_atTop.comp (tendsto_atTop_add_const_left _ σ tendsto_id)))).const_mul _)
  --> h2 : ∫ (x : ℝ) in Set.Ioi 0, rexp (-d / (σ + x)) / √(σ + x) ^ 3 = (-2 / √σ * ∫ (x : ℝ) in 0..0, rexp (-(d / σ) * x ^ 2)) - -2 / √σ * ∫ (v : ℝ) in 0..√σ / √(σ + 0), rexp (-(d / σ) * v ^ 2)
  rw [h1, integral_integral_swap hi, setIntegral_congr_fun (g := fun s => √(π/a)^3 * √(π/b)^3 * (1/√π^3 * (exp (-d/(σ+s)) / √(σ+s)^3))) measurableSet_Ioi fun s (hs : 0 < s) => by
    --> s : ℝ;  hs : 0 < s
    --> ⊢ ∫ (x : Space), f x s = (fun s => √(π / a) ^ 3 * √(π / b) ^ 3 * (1 / √π ^ 3 * (rexp (-d / (σ + s)) / √(σ + s) ^ 3))) s
    simp only [f, e ha hb]; rw [← K (by positivity), ← integral_const_mul]; congr 1; ext k; rw [mul_add _ σ, exp_add]; /-> k : Space  ⊢ rexp (-(π ^ 2 * ‖k‖ ^ 2) * s) * (√(π / a) ^ 3 * √(π / b) ^ 3 * (rexp (-(π ^ 2 * ‖k‖ ^ 2) * (1 / a + 1 / b)) * ph k)) = √(π / a) ^ 3 * √(π / b) ^ 3 * (rexp (-(π ^ 2 * ‖k‖ ^ 2) * σ) * rexp (-(π ^ 2 * ‖k‖ ^ 2) * s) * ph k) -/ ring]
  --> ⊢ 1 / 2 * ∫ (x : ℝ) in Set.Ioi 0, √(π / a) ^ 3 * √(π / b) ^ 3 * (1 / √π ^ 3 * (rexp (-d / (σ + x)) / √(σ + x) ^ 3)) ∂volume = …
  rw [integral_const_mul, integral_const_mul, h2, add_zero, div_self (by positivity), ← F0, intervalIntegral.integral_same]; /-> ⊢ 1 / 2 * (√(π / a) ^ 3 * √(π / b) ^ 3 * (1 / √π ^ 3 * (-2 / √σ * 0 - -2 / √σ * F0 (d / σ)))) = … -/ ring
def sv : Space := !₂[0, 1.5, 0]
def Cop : S3 →ₗ[ℝ] S3 := (1/2:ℝ) • (sh sv + sh (-sv))
lemma Cop_apply (f : S3) : Cop f = (1/2:ℝ) • (sh sv f + sh (-sv) f) := rfl
lemma Cop_comm (f g : S3) : ip (Cop f) g = ip (Cop g) f := by
  rw [ip_comm (Cop g)]; /-> ⊢ (ip (Cop f)) g = (ip f) (Cop g) -/ simp only [Cop_apply, map_smul, map_add, LinearMap.smul_apply, LinearMap.add_apply, ip_sh, neg_neg, add_comm]
lemma Cop_bd (f : S3) : ip (Cop f) f ≤ ip f f ∧ ip f f ≤ 2 * ip (Cop f) f + 2.25 * Tf f f := by
  have h : ip (Cop f) f = ip (sh sv f) f := by
    simp only [Cop_apply, map_smul, map_add, LinearMap.smul_apply, LinearMap.add_apply, ip_sh (-sv), neg_neg, ip_comm f, smul_eq_mul]; /-> ⊢ 1 / 2 * ((ip ((sh sv) f)) f + (ip ((sh sv) f)) f) = (ip ((sh sv) f)) f -/ ring
  have e (k) : ⟪FT (sh sv f) k, FT f k⟫ = cos (2*π*⟪sv,k⟫) * ‖FT f k‖^2 := by
    rw [FT_sh, Complex.inner, Complex.sq_norm, Complex.normSq_apply]
    --> ⊢ ((FT f) k * (starRingEnd ℂ) (Complex.exp (↑(2 * π * ⟪sv, k⟫) * Complex.I) * (FT f) k)).re = cos (2 * π * ⟪sv, k⟫) * (((FT f) k).re * ((FT f) k).re + ((FT f) k).im * ((FT f) k).im)
    simp only [Complex.mul_re, Complex.mul_im, Complex.conj_re, Complex.conj_im, Complex.exp_ofReal_mul_I_re, Complex.exp_ofReal_mul_I_im]; /-> ⊢ ((FT f) k).re * (cos (2 * π * ⟪sv, k⟫) * ((FT f) k).re - sin (2 * π * ⟪sv, k⟫) * ((FT f) k).im) - ((FT f) k).im * -(cos (2 * π * ⟪sv, k⟫) * ((FT f) k).im + sin (2 * π * ⟪sv, k⟫) * ((FT f) k).re) = … -/ ring
  have i (g : S3) : Integrable fun k => ⟪FT g k, FT f k⟫ := by simpa only [one_mul] using (adm_const 1).inn (FT g) (FT f)
  rw [h, planch, planch]
  --> ⊢ ∫ (k : Space), ⟪(FT ((sh sv) f)) k, (FT f) k⟫ ≤ ∫ (k : Space), ⟪(FT f) k, (FT f) k⟫ ∧ ∫ (k : Space), ⟪(FT f) k, (FT f) k⟫ ≤ (2 * ∫ (k : Space), ⟪(FT ((sh sv) f)) k, (FT f) k⟫) + 2.25 * (Tf f) f
  refine ⟨integral_mono (i _) (i _) fun k => ?_, ?_⟩
  --> k : Space  ⊢ ⟪(FT ((sh sv) f)) k, (FT f) k⟫ ≤ ⟪(FT f) k, (FT f) k⟫
  · simp only [e, real_inner_self_eq_norm_sq]; /-> ⊢ cos (2 * π * ⟪sv, k⟫) * ‖(FT f) k‖ ^ 2 ≤ ‖(FT f) k‖ ^ 2 -/ exact mul_le_of_le_one_left (by positivity) (cos_le_one _)
  --> ⊢ ∫ (k : Space), ⟪(FT f) k, (FT f) k⟫ ≤ (2 * ∫ (k : Space), ⟪(FT ((sh sv) f)) k, (FT f) k⟫) + 2.25 * (Tf f) f
  rw [(Tf_FT f).2, ← integral_const_mul, ← integral_const_mul, ← integral_add ((i _).const_mul _) ((Tf_FT f).1.const_mul _)]
  --> ⊢ ∫ (k : Space), ⟪(FT f) k, (FT f) k⟫ ≤ ∫ (a : Space), 2 * ⟪(FT ((sh sv) f)) a, (FT f) a⟫ + 2.25 * (2 * π ^ 2 * ‖a‖ ^ 2 * ‖(FT f) a‖ ^ 2)
  refine integral_mono (i _) (((i _).const_mul _).add ((Tf_FT f).1.const_mul _)) fun k => ?_
  --> k : Space
  --> ⊢ ⟪(FT f) k, (FT f) k⟫ ≤ 2 * ⟪(FT ((sh sv) f)) k, (FT f) k⟫ + 2.25 * (2 * π ^ 2 * ‖k‖ ^ 2 * ‖(FT f) k‖ ^ 2)
  simp only [e, real_inner_self_eq_norm_sq]
  --> ⊢ ‖(FT f) k‖ ^ 2 ≤ 2 * (cos (2 * π * ⟪sv, k⟫) * ‖(FT f) k‖ ^ 2) + 2.25 * (2 * π ^ 2 * ‖k‖ ^ 2 * ‖(FT f) k‖ ^ 2)
  have : 1 ≤ 2*cos (2*π*⟪sv,k⟫) + 2.25*(2*π^2*‖k‖^2) := by
    rw [show 2*π*⟪sv,k⟫ = 2*(1.5*π*k 1) by rw [inn3]; simp [sv]; ring, cos_two_mul, nsq]
    --> ⊢ 1 ≤ 2 * (2 * cos (1.5 * π * k.ofLp 1) ^ 2 - 1) + 2.25 * (2 * π ^ 2 * (k.ofLp 0 ^ 2 + k.ofLp 1 ^ 2 + k.ofLp 2 ^ 2))
    nlinarith [one_sub_sq_div_two_le_cos (x := 1.5*π*k 1), sq_nonneg (cos (1.5*π*k 1)-1/2), sq_nonneg (π*k 0), sq_nonneg (π*k 2)]
  nlinarith [sq_nonneg ‖FT f k‖]

lemma hardy0 (f : S3) : wf adm_inv2' f f ≤ 8 * Tf f f := by
  have key {ε : ℝ} (hε : 0 < ε) : ∫ x : Space, 1/(‖x‖^2+ε) * (f x * f x) ≤ 8 * Tf f f := by
    have q (x : Space) : 0 < ‖x‖^2+ε := by positivity
    have b0 (x : Space) : 1/(‖x‖^2+ε) ≤ 1/ε := by gcongr; /-> ⊢ ε ≤ ‖x‖ ^ 2 + ε -/ simp
    have b2 (k) (x : Space) : (x k/(‖x‖^2+ε))^2 ≤ 1/ε := by
      refine le_trans ?_ (b0 x)
      --> ⊢ (x.ofLp k / (‖x‖ ^ 2 + ε)) ^ 2 ≤ 1 / (‖x‖ ^ 2 + ε)
      have : x k^2 ≤ ‖x‖^2 := by rw [← sq_abs]; gcongr; /-> ⊢ |x.ofLp k| ≤ ‖x‖ -/ exact PiLp.norm_apply_le x k
      rw [div_pow, div_le_div_iff₀ (by positivity) (q x)]; /-> ⊢ x.ofLp k ^ 2 * (‖x‖ ^ 2 + ε) ≤ 1 * (‖x‖ ^ 2 + ε) ^ 2 -/ nlinarith [q x]
    have a0 : Adm fun x : Space => 1/(‖x‖^2+ε) := adm_bd (by fun_prop) _ fun x => by rw [abs_of_nonneg (by positivity)]; /-> x : Space  ⊢ 1 / (‖x‖ ^ 2 + ε) ≤ ?m.347 -/ exact b0 x
    have a2 (k) : Adm fun x : Space => (x k/(‖x‖^2+ε))^2 := adm_bd (by fun_prop) _ fun x => by rw [abs_of_nonneg (by positivity)]; /-> k : Fin 3;  x : Space  ⊢ (x.ofLp k / (‖x‖ ^ 2 + ε)) ^ 2 ≤ ?m.472 k -/ exact b2 k x
    have a1 (k) : Adm fun x : Space => x k/(‖x‖^2+ε) := adm_bd (by fun_prop) _ fun x => abs_le_sqrt (b2 k x)
    have a3 (k) := a0.sub ((a2 k).cmul 2)
    --> a3 : ∀ (k : Fin 3), Adm fun x => 1 / (‖x‖ ^ 2 + ε) - 2 * (x.ofLp k / (‖x‖ ^ 2 + ε)) ^ 2
    have h (k) : ∫ x : Space, (2*(1/(‖x‖^2+ε)) - 5*(x k/(‖x‖^2+ε))^2) * (f x * f x) ≤ 4 * ip (dd (e3 k) f) (dd (e3 k) f) := by
      have p := integral_bilinear_hasLineDerivAt_right_eq_neg_left_of_integrable (μ := volume) (B := ContinuousLinearMap.mul ℝ ℝ) (v := e3 k)
        (f := fun x : Space => x k/(‖x‖^2+ε)) (f' := fun x : Space => 1/(‖x‖^2+ε) - 2*(x k/(‖x‖^2+ε))^2) (g := fun x => f x * f x) (g' := fun x => ((2:ℝ) • f) x * dd (e3 k) f x)
        ((a3 k).mul f f) ((a1 k).mul _ _) ((a1 k).mul f f)
        (fun x _ => by
          --> x : Space;  x✝ : x ∈ tsupport fun x => f x * f x
          --> ⊢ HasLineDerivAt ℝ (fun x => x.ofLp k / (‖x‖ ^ 2 + ε)) (1 / (‖x‖ ^ 2 + ε) - 2 * (x.ofLp k / (‖x‖ ^ 2 + ε)) ^ 2) x (e3 k)
          have l : HasDerivAt (fun t : ℝ => x + t • e3 k) (e3 k) 0 := by simpa using ((hasDerivAt_id (0:ℝ)).smul_const (e3 k)).const_add x
          refine (((EuclideanSpace.proj k : Space →L[ℝ] ℝ).hasFDerivAt.comp_hasDerivAt 0 l).fun_div (l.norm_sq.add_const ε) (q _).ne').congr_deriv ?_
          --> ⊢ ((EuclideanSpace.proj k) (e3 k) * (‖x + 0 • e3 k‖ ^ 2 + ε) - (⇑(EuclideanSpace.proj k) ∘ fun t => x + t • e3 k) 0 * (2 * ⟪x + 0 • e3 k, e3 k⟫)) / (‖x + 0 • e3 k‖ ^ 2 + ε) ^ 2 = 1 / (‖x‖ ^ 2 + ε) - 2 * (x.ofLp k / (‖x‖ ^ 2 + ε)) ^ 2
          simp [e3, EuclideanSpace.inner_single_right]; /-> ⊢ (‖x‖ ^ 2 + ε - x.ofLp k * (2 * x.ofLp k)) / (‖x‖ ^ 2 + ε) ^ 2 = (‖x‖ ^ 2 + ε)⁻¹ - 2 * (x.ofLp k / (‖x‖ ^ 2 + ε)) ^ 2 -/ field_simp)
        (fun x _ => HasDerivAt.congr_deriv (((f.hasFDerivAt x).fun_mul (f.hasFDerivAt x)).hasLineDerivAt (e3 k)) (by simp [dd_apply]; /-> x : Space;  x✝ : x ∈ tsupport fun x => x.ofLp k / (‖x‖ ^ 2 + ε)  ⊢ f x * (fderiv ℝ (⇑f) x) (e3 k) + f x * (fderiv ℝ (⇑f) x) (e3 k) = 2 * f x * (fderiv ℝ (⇑f) x) (e3 k) -/ ring))
      --> p : ∫ (x : Space), ((ContinuousLinearMap.mul ℝ ℝ) (x.ofLp k / (‖x‖ ^ 2 + ε))) ((2 • f) x * ((dd (e3 k)) f) x) = -∫ (x : Space), ((ContinuousLinearMap.mul ℝ ℝ) (1 / (‖x‖ ^ 2 + ε) - 2 * (x.ofLp k / (‖x‖ ^ 2 + ε)) ^ 2)) (f x * f x)
      simp only [ContinuousLinearMap.mul_apply'] at p
      --> p : ∫ (x : Space), x.ofLp k / (‖x‖ ^ 2 + ε) * ((2 • f) x * ((dd (e3 k)) f) x) = -∫ (x : Space), … * (f x * f x)
      have i1 := ((a1 k).mul ((2:ℝ) • f) (dd (e3 k) f)).fun_add ((a3 k).mul f f)
      --> i1 : Integrable (fun i => i.ofLp k / (‖i‖ ^ 2 + ε) * ((2 • f) i * ((dd (e3 k)) f) i) + (1 / (‖i‖ ^ 2 + ε) - 2 * (i.ofLp k / (‖i‖ ^ 2 + ε)) ^ 2) * (f i * f i)) volume
      rw [eq_neg_iff_add_eq_zero, ← integral_add ((a1 k).mul _ _) ((a3 k).mul f f)] at p
      --> p : ∫ (a : Space), a.ofLp k / (‖a‖ ^ 2 + ε) * ((2 • f) a * ((dd (e3 k)) f) a) + (1 / (‖a‖ ^ 2 + ε) - 2 * (a.ofLp k / (‖a‖ ^ 2 + ε)) ^ 2) * (f a * f a) = 0
      replace p := congrArg ((1/2:ℝ) * ·) p; simp only [mul_zero, ← integral_const_mul] at p; replace i1 := i1.const_mul (1/2)
      --> p : ∫ (a : Space), 1 / 2 * (… + …) = 0
      --> i1 : Integrable (fun x => 1 / 2 * (x.ofLp k / (‖x‖ ^ 2 + ε) * ((2 • f) x * ((dd (e3 k)) f) x) + (1 / (‖x‖ ^ 2 + ε) - 2 * (x.ofLp k / (‖x‖ ^ 2 + ε)) ^ 2) * (f x * f x))) volume
      rw [← add_zero (ip _ _), ← p, ip_apply, ← integral_add (imul _ _) i1, ← integral_const_mul]
      --> ⊢ … ≤ ∫ (a : Space), 4 * (((dd (e3 k)) f) a * ((dd (e3 k)) f) a + 1 / 2 * (a.ofLp k / (‖a‖ ^ 2 + ε) * ((2 • f) a * ((dd (e3 k)) f) a) + (1 / (‖a‖ ^ 2 + ε) - 2 * (a.ofLp k / (‖a‖ ^ 2 + ε)) ^ 2) * (f a * f a)))
      refine integral_mono (((a0.cmul 2).sub ((a2 k).cmul 5)).mul f f) (((imul _ _).add i1).const_mul 4) fun x => ?_
      --> x : Space
      --> ⊢ … ≤ 4 * (((dd (e3 k)) f) x * ((dd (e3 k)) f) x + 1 / 2 * (x.ofLp k / (‖x‖ ^ 2 + ε) * ((2 • f) x * ((dd (e3 k)) f) x) + (1 / (‖x‖ ^ 2 + ε) - 2 * (x.ofLp k / (‖x‖ ^ 2 + ε)) ^ 2) * (f x * f x)))
      simp only [show ((2:ℝ) • f) x = 2 * f x from rfl, Pi.add_apply]; /-> ⊢ … ≤ 4 * (… + 1 / 2 * (x.ofLp k / (‖x‖ ^ 2 + ε) * (2 * f x * ((dd (e3 k)) f) x) + …)) -/ linarith [sq_nonneg (2*dd (e3 k) f x + x k/(‖x‖^2+ε)*f x)]
    have i (k) := ((a0.cmul 2).sub ((a2 k).cmul 5)).mul f f
    --> i : ∀ (k : Fin 3), Integrable (fun x => (2 * (1 / (‖x‖ ^ 2 + ε)) - 5 * (x.ofLp k / (‖x‖ ^ 2 + ε)) ^ 2) * (f x * f x)) volume
    have := sum_le_sum fun k (_ : k ∈ univ) => h k
    --> this : ∑ i, ∫ (x : Space), (2 * (1 / (‖x‖ ^ 2 + ε)) - 5 * (x.ofLp i / (‖x‖ ^ 2 + ε)) ^ 2) * (f x * f x) ≤ ∑ i, 4 * (ip ((dd (e3 i)) f)) ((dd (e3 i)) f)
    rw [← integral_finsetSum _ fun k _ => i k, ← mul_sum] at this
    --> this : ∫ (a : Space), ∑ i, (2 * (1 / (‖a‖ ^ 2 + ε)) - 5 * (a.ofLp i / (‖a‖ ^ 2 + ε)) ^ 2) * (f a * f a) ≤ 4 * ∑ i, …
    refine (integral_mono (a0.mul f f) (integrable_finsetSum univ fun k _ => i k) fun x => ?_).trans (this.trans (by rw [Tf_apply]; /-> ⊢ 4 * ∑ i, (ip ((dd (e3 i)) f)) ((dd (e3 i)) f) ≤ 8 * (1 / 2 * ∑ k, (ip ((dd (e3 k)) f)) ((dd (e3 k)) f)) -/ linarith))
    --> x : Space
    --> ⊢ 1 / (‖x‖ ^ 2 + ε) * (f x * f x) ≤ ∑ i, (2 * (1 / (‖x‖ ^ 2 + ε)) - 5 * (x.ofLp i / (‖x‖ ^ 2 + ε)) ^ 2) * (f x * f x)
    simp only [← sum_mul]; refine mul_le_mul_of_nonneg_right ?_ (mul_self_nonneg _)
    --> ⊢ 1 / (‖x‖ ^ 2 + ε) ≤ ∑ i, (2 * (1 / (‖x‖ ^ 2 + ε)) - 5 * (x.ofLp i / (‖x‖ ^ 2 + ε)) ^ 2)
    have : (x 0^2+x 1^2+x 2^2)/(‖x‖^2+ε)^2 ≤ 1/(‖x‖^2+ε) := by rw [← nsq, div_le_div_iff₀ (by positivity) (q x)]; /-> ⊢ ‖x‖ ^ 2 * (‖x‖ ^ 2 + ε) ≤ 1 * (‖x‖ ^ 2 + ε) ^ 2 -/ nlinarith [q x]
    simp only [Fin.sum_univ_three, div_pow, add_div] at this ⊢; /-> this : x.ofLp 0 ^ 2 / (‖x‖ ^ 2 + ε) ^ 2 + x.ofLp 1 ^ 2 / (‖x‖ ^ 2 + ε) ^ 2 + x.ofLp 2 ^ 2 / (‖x‖ ^ 2 + ε) ^ 2 ≤ 1 / (‖x‖ ^ 2 + ε)  ⊢ 1 / (‖x‖ ^ 2 + ε) ≤ 2 * (1 / (‖x‖ ^ 2 + ε)) - 5 * (x.ofLp 0 ^ 2 / (‖x‖ ^ 2 + ε) ^ 2) + (2 * (1 / (‖x‖ ^ 2 + ε)) - 5 * (x.ofLp 1 ^ 2 / (‖x‖ ^ 2 + ε) ^ 2)) + (2 * (1 / (‖x‖ ^ 2 + ε)) - 5 * (x.ofLp 2 ^ 2 / (‖x‖ ^ 2 + ε) ^ 2)) -/ linarith
  rw [wf_apply]
  --> ⊢ ∫ (x : Space), 1 / ‖x‖ ^ 2 * (f x * f x) ≤ 8 * (Tf f) f
  refine le_of_tendsto (x := 𝓝[>] (0:ℝ)) (tendsto_integral_filter_of_dominated_convergence (F := fun ε (x : Space) => 1/(‖x‖^2+ε) * (f x * f x)) _
    (.of_forall fun _ => Measurable.aestronglyMeasurable (by have := f.continuous; fun_prop)) ?_ (adm_inv2'.mul f f) ?_) (eventually_nhdsWithin_of_forall fun ε h => key h)
  --> ⊢ ∀ᶠ (n : ℝ) in 𝓝[>] 0, ∀ᵐ (a : Space), ‖1 / (‖a‖ ^ 2 + n) * (f a * f a)‖ ≤ 1 / ‖a‖ ^ 2 * (f a * f a)
  · refine eventually_nhdsWithin_of_forall fun ε (h : 0 < ε) => ?_
    --> ε : ℝ;  h : 0 < ε  ⊢ ∀ᵐ (a : Space), ‖1 / (‖a‖ ^ 2 + ε) * (f a * f a)‖ ≤ 1 / ‖a‖ ^ 2 * (f a * f a)
    filter_upwards [Measure.ae_ne volume (0:Space)] with x hx
    --> x : Space;  hx : x ≠ 0  ⊢ ‖1 / (‖x‖ ^ 2 + ε) * (f x * f x)‖ ≤ 1 / ‖x‖ ^ 2 * (f x * f x)
    rw [← sq, norm_of_nonneg (by positivity)]; gcongr; /-> ⊢ ‖x‖ ^ 2 ≤ ‖x‖ ^ 2 + ε -/ linarith
  --> ⊢ ∀ᵐ (a : Space), Tendsto (fun n => 1 / (‖a‖ ^ 2 + n) * (f a * f a)) (𝓝[>] 0) (𝓝 (1 / ‖a‖ ^ 2 * (f a * f a)))
  · filter_upwards [Measure.ae_ne volume (0:Space)] with x hx
    --> x : Space;  hx : x ≠ 0
    --> ⊢ Tendsto (fun n => 1 / (‖x‖ ^ 2 + n) * (f x * f x)) (𝓝[>] 0) (𝓝 (1 / ‖x‖ ^ 2 * (f x * f x)))
    have : ContinuousAt (fun ε : ℝ => 1/(‖x‖^2+ε) * (f x * f x)) 0 := by fun_prop (disch := simpa)
    simpa using this.tendsto.mono_left nhdsWithin_le_nhds
lemma hardy (c : Space) (f : S3) : wf (adm_inv2 c) f f ≤ 8 * Tf f f := by
  convert hardy0 (sh c f) using 1
  --> ⊢ ((wf ⋯) f) f = ((wf adm_inv2') ((sh c) f)) ((sh c) f)
  · rw [wf_apply, wf_apply, ← integral_add_right_eq_self _ c]; /-> ⊢ ∫ (x : Space), 1 / ‖x + c - c‖ ^ 2 * (f (x + c) * f (x + c)) ∂volume = ∫ (x : Space), 1 / ‖x‖ ^ 2 * (((sh c) f) x * ((sh c) f) x) -/ simp
  --> ⊢ 8 * (Tf f) f = 8 * (Tf ((sh c) f)) ((sh c) f)
  · have this (v) : dd v (sh c f) = sh c (dd v f) := by
      ext x; rw [dd_apply, sh_apply, dd_apply, ← fderiv_comp_add_right]; congr 2; ext; /-> x : Space  ⊢ ((sh c) f) x✝ = f (x✝ + c) -/ simp
    simp only [Tf_apply, this, ip_sh, sh_sh, neg_add_cancel, sh_zero]
end W
end
end

section
set_option autoImplicit false
open MeasureTheory Real Finset Filter Topology SchwartzMap LineDeriv
open scoped RealInnerProductSpace
noncomputable section
namespace W
lemma hardy1 {a : ℝ} (ha : 0 < a) (c : ℝ) {f f' : ℝ → ℝ} (hd : ∀ x, HasDerivAt f (f' x) x)
    (i1 : Integrable fun x => exp (-a*(x-c)^2) * (f x - f c)^2) (i2 : Integrable fun x => exp (-a*(x-c)^2) * f' x^2) :
    ∫ x, exp (-a*(x-c)^2) * (f x - f c)^2 ≤ 1/(2*a) * ∫ x, exp (-a*(x-c)^2) * f' x^2 := by
  have i := i2.sub (i1.const_mul (2*a))
  --> i : Integrable ((fun x => rexp (-a * (x - c) ^ 2) * f' x ^ 2) - fun x => 2 * a * (rexp (-a * (x - c) ^ 2) * (f x - f c) ^ 2)) volume
  have cq : Continuous (dslope f c) := continuousOn_univ.1 ((continuousOn_dslope univ_mem).2 ⟨fun x _ => (hd x).continuousAt.continuousWithinAt, (hd c).differentiableAt⟩)
  let Φ (x : ℝ) := exp (-a*(x-c)^2) * dslope f c x^2 * (x-c)
  have eΦ : Φ = fun x => exp (-a*(x-c)^2) * (f x - f c)^2 / (x-c) := by
    ext x; by_cases h : x = c; /-> x : ℝ;  h : x = c  ⊢ Φ x = rexp (-a * (x - c) ^ 2) * (f x - f c) ^ 2 / (x - c) -/ simp [Φ, h]
    --> x : ℝ;  h : ¬x = c  ⊢ Φ x = rexp (-a * (x - c) ^ 2) * (f x - f c) ^ 2 / (x - c)
    have := sub_ne_zero.2 h; simp only [Φ, dslope_of_ne _ h, slope_def_field]; /-> this : x - c ≠ 0  ⊢ rexp (-a * (x - c) ^ 2) * ((f x - f c) / (x - c)) ^ 2 * (x - c) = … -/ field_simp
  have k (u v : ℝ) (h : u ≤ v) (hc : ∀ x ∈ Set.Ioo u v, x - c ≠ 0) := intervalIntegral.sub_le_integral_of_hasDeriv_right_of_le (g := Φ)
    (g' := fun x => exp (-a*(x-c)^2) * f' x^2 - 2*a*(exp (-a*(x-c)^2) * (f x - f c)^2) - exp (-a*(x-c)^2) * (f' x - (f x - f c)/(x-c))^2) h (Continuous.continuousOn (by fun_prop))
    (fun x hx => by
      --> u v : ℝ;  h : u ≤ v;  hc : ∀ x ∈ Set.Ioo u v, x - c ≠ 0;  x : ℝ;  hx : x ∈ Set.Ioo u v
      --> ⊢ HasDerivWithinAt Φ (rexp (-a * (x - c) ^ 2) * f' x ^ 2 - 2 * a * (rexp (-a * (x - c) ^ 2) * (f x - f c) ^ 2) - rexp (-a * (x - c) ^ 2) * (f' x - (f x - f c) / (x - c)) ^ 2) (Set.Ioi x) x
      have := hc x hx; have l := (hasDerivAt_id' x).sub_const c
      --> this : x - c ≠ 0;  l : HasDerivAt (fun x => x - c) 1 x
      rw [eΦ]; refine (((((l.fun_pow 2).const_mul (-a)).exp.fun_mul (((hd x).sub_const (f c)).fun_pow 2)).fun_div l this).congr_deriv ?_).hasDerivWithinAt
      --> ⊢ ((rexp (-a * (x - c) ^ 2) * (-a * (↑2 * (x - c) ^ (2 - 1) * 1)) * (f x - f c) ^ 2 + rexp (-a * (x - c) ^ 2) * (↑2 * (f x - f c) ^ (2 - 1) * f' x)) * (x - c) - rexp (-a * (x - c) ^ 2) * (f x - f c) ^ 2 * 1) / (x - c) ^ 2 = … - …
      generalize exp _ = e; norm_num; field_simp; /-> e : ℝ  ⊢ e * (f x - f c) * (2 * (x - c) * (-(a * (x - c) * (f x - f c)) + f' x) - (f x - f c)) = e * ((x - c) ^ 2 * (f' x ^ 2 - a * 2 * (f x - f c) ^ 2) - ((x - c) * f' x - (f x - f c)) ^ 2) -/ ring)
    i.integrableOn (fun x _ => sub_le_self _ (by positivity))
  --> k : ∀ (u v : ℝ), u ≤ v → (∀ x ∈ Set.Ioo u v, x - c ≠ 0) → Φ v - Φ u ≤ ∫ (y : ℝ) in u..v, ((fun x => rexp (-a * (x - c) ^ 2) * f' x ^ 2) - fun x => 2 * a * (rexp (-a * (x - c) ^ 2) * (f x - f c) ^ 2)) y
  have := ge_of_tendsto (b := 0) (intervalIntegral_tendsto_integral i tendsto_neg_atTop_atBot tendsto_id) (by
    --> ⊢ ∀ᶠ (c_1 : ℝ) in atTop, 0 ≤ ∫ (x : ℝ) in -c_1..id c_1, ((fun x => rexp (-a * (x - c) ^ 2) * f' x ^ 2) - fun x => 2 * a * (rexp (-a * (x - c) ^ 2) * (f x - f c) ^ 2)) x
    filter_upwards [eventually_ge_atTop c, eventually_ge_atTop (-c)] with R h1 h2
    --> R : ℝ;  h1 : c ≤ R;  h2 : -c ≤ R  ⊢ 0 ≤ ∫ (x : ℝ) in -R..id R, …
    rw [← intervalIntegral.integral_add_adjacent_intervals (b := c) i.intervalIntegrable i.intervalIntegrable]
    --> ⊢ 0 ≤ (∫ (x : ℝ) in -R..c, …) + ∫ (x : ℝ) in c..id R, ((fun x => rexp (-a * (x - c) ^ 2) * f' x ^ 2) - fun x => 2 * a * (rexp (-a * (x - c) ^ 2) * (f x - f c) ^ 2)) x
    refine add_nonneg (le_trans ?_ (k _ _ (by linarith) fun x hx => (sub_neg.2 hx.2).ne)) (le_trans ?_ (k _ _ h1 fun x hx => (sub_pos.2 hx.1).ne'))
    --> ⊢ 0 ≤ Φ c - Φ (-R)
    · simp only [Φ, sub_self, mul_zero, zero_sub, ← mul_neg]; /-> ⊢ 0 ≤ rexp (-a * (-R - c) ^ 2) * dslope f c (-R) ^ 2 * -(-R - c) -/ exact mul_nonneg (by positivity) (by linarith)
    --> ⊢ 0 ≤ Φ (id R) - Φ c
    · simp only [Φ, sub_self, mul_zero, sub_zero, id]; /-> ⊢ 0 ≤ rexp (-a * (R - c) ^ 2) * dslope f c R ^ 2 * (R - c) -/ exact mul_nonneg (by positivity) (by linarith))
  --> this : 0 ≤ ∫ (x : ℝ), ((fun x => rexp (-a * (x - c) ^ 2) * f' x ^ 2) - fun x => 2 * a * (rexp (-a * (x - c) ^ 2) * (f x - f c) ^ 2)) x ∂volume
  rw [integral_sub' i2 (i1.const_mul _), integral_const_mul] at this
  --> this : 0 ≤ (∫ (a_1 : ℝ), rexp (-a * (a_1 - c) ^ 2) * f' a_1 ^ 2) - 2 * a * ∫ (a_1 : ℝ), rexp (-a * (a_1 - c) ^ 2) * (f a_1 - f c) ^ 2
  rw [one_div, le_inv_mul_iff₀ (by positivity)]; /-> ⊢ 2 * a * ∫ (x : ℝ), rexp (-a * (x - c) ^ 2) * (f x - f c) ^ 2 ≤ ∫ (x : ℝ), rexp (-a * (x - c) ^ 2) * f' x ^ 2 -/ linarith
def wt (a c x : ℝ) : ℝ := exp (-a*(x-c)^2) / √(π/a)
def gm (a c : ℝ) : Measure ℝ := volume.withDensity fun x => ENNReal.ofReal (wt a c x)
lemma gm_int (a c : ℝ) (f : ℝ → ℝ) : ∫ x, f x ∂gm a c = (∫ x, exp (-a*(x-c)^2) * f x) / √(π/a) := by
  rw [gm, integral_withDensity_eq_integral_toReal_smul (by unfold wt; fun_prop) (by simp), ← integral_div]
  --> ⊢ ∫ (x : ℝ), (ENNReal.ofReal (wt a c x)).toReal • f x ∂volume = ∫ (a_1 : ℝ), rexp (-a * (a_1 - c) ^ 2) * f a_1 / √(π / a)
  congr 1; ext x; rw [wt, ENNReal.toReal_ofReal (by positivity), smul_eq_mul]; /-> x : ℝ  ⊢ rexp (-a * (x - c) ^ 2) / √(π / a) * f x = rexp (-a * (x - c) ^ 2) * f x / √(π / a) -/ ring
lemma gm_prob {a : ℝ} (ha : 0 < a) (c : ℝ) : IsProbabilityMeasure (gm a c) := …  -- left out, as it's much like another proof
structure BM {X : Type} [MeasurableSpace X] (f : X → ℝ) : Prop where
  m : Measurable f
  b : ∃ C, ∀ x, |f x| ≤ C
section
variable {X Y : Type} [MeasurableSpace X] [MeasurableSpace Y] {μ : Measure X} {ν : Measure Y} [IsProbabilityMeasure μ] [IsProbabilityMeasure ν] {f g : X → ℝ}
lemma BM.i (h : BM f) : Integrable f μ := let ⟨C,b⟩ := h.b; .of_bound h.m.aestronglyMeasurable C (ae_of_all _ b)
lemma BM.sq (h : BM f) : BM fun x => f x^2 := let ⟨C,b⟩ := h.b; ⟨h.m.pow_const 2, C^2, fun x => by rw [abs_pow]; gcongr; exact b x⟩
lemma BM.sub (h : BM f) (k : BM g) : BM fun x => f x - g x := let ⟨C,b⟩ := h.b; let ⟨D,c⟩ := k.b; ⟨h.m.sub k.m, C+D, fun x => (abs_sub _ _).trans (add_le_add (b x) (c x))⟩
lemma BM.add (h : BM f) (k : BM g) : BM fun x => f x + g x := let ⟨C,b⟩ := h.b; let ⟨D,c⟩ := k.b; ⟨h.m.add k.m, C+D, fun x => (abs_add_le _ _).trans (add_le_add (b x) (c x))⟩
lemma BM.c (c : ℝ) : BM fun _ : X => c := ⟨measurable_const, |c|, fun _ => le_rfl⟩
lemma BM.comp (h : BM f) (k : Y → X) (hk : Measurable k := by fun_prop) : BM fun y => f (k y) := let ⟨C,b⟩ := h.b; ⟨h.m.comp hk, C, fun _ => b _⟩
lemma BM.int {f : X × Y → ℝ} (h : BM f) (ν : Measure Y) [IsProbabilityMeasure ν] : BM fun x => ∫ y, f (x,y) ∂ν :=
  let ⟨C,b⟩ := h.b; ⟨h.m.stronglyMeasurable.integral_prod_right'.measurable, C, fun x => by
    simpa using norm_integral_le_of_norm_le_const (μ := ν) (f := fun y => f (x,y)) (ae_of_all _ fun y => b (x,y))⟩
lemma BM.ex (h : BM f) (c : ℝ) : ∫ x, (f x - c)^2 ∂μ = ∫ x, f x^2 ∂μ - 2*(∫ x, f x ∂μ)*c + c^2 := by
  have i : Integrable (fun x => 2*f x*c) μ := (h.i.const_mul 2).mul_const c
  simp only [sub_sq]; rw [integral_add (by exact h.sq.i.sub i) (integrable_const _), integral_sub h.sq.i i, integral_mul_const, integral_const_mul]; /-> ⊢ ∫ (a : X), f a ^ 2 ∂μ - (2 * ∫ (a : X), f a ∂μ) * c + ∫ (a : X), c ^ 2 ∂μ = … -/ simp
lemma BM.jen (h : BM f) : (∫ x, f x ∂μ)^2 ≤ ∫ x, f x^2 ∂μ := by
  have : 0 ≤ ∫ x, (f x - ∫ x, f x ∂μ)^2 ∂μ := by positivity
  rw [h.ex] at this; linarith
lemma BM.var (h : BM f) (c : ℝ) : ∫ x, f x^2 ∂μ - (∫ x, f x ∂μ)^2 ≤ ∫ x, (f x - c)^2 ∂μ := by
  rw [h.ex]; /-> ⊢ ∫ (x : X), f x ^ 2 ∂μ - (∫ (x : X), f x ∂μ) ^ 2 ≤ ∫ (x : X), f x ^ 2 ∂μ - (2 * ∫ (x : X), f x ∂μ) * c + c ^ 2 -/ linarith [sq_nonneg (∫ x, f x ∂μ - c)]
lemma tens {f D E : X × Y → ℝ} (h : BM f) (hD : BM D) (hE : BM E) (c : X) (k : ℝ)
    (h1 : ∀ y, ∫ x, (f (x,y) - f (c,y))^2 ∂μ ≤ k * ∫ x, D (x,y) ∂μ)
    (h2 : ∀ x, ∫ y, f (x,y)^2 ∂ν - (∫ y, f (x,y) ∂ν)^2 ≤ k * ∫ y, E (x,y) ∂ν) :
    ∫ z, f z^2 ∂μ.prod ν - (∫ z, f z ∂μ.prod ν)^2 ≤ k * ∫ z, D z + E z ∂μ.prod ν := by
  have m := h.int ν
  --> m : BM fun x => ∫ (y : Y), f (x, y) ∂ν
  have a := integral_mono (μ := μ) ((h.sq.int ν).sub m.sq).i ((hE.int ν).i.const_mul k) h2
  --> a : ∫ (x : X), ∫ (y : Y), f (x, y) ^ 2 ∂ν - (∫ (y : Y), f (x, y) ∂ν) ^ 2 ∂μ ≤ ∫ (x : X), k * ∫ (y : Y), E (x, y) ∂ν ∂μ
  rw [integral_sub (h.sq.int ν).i m.sq.i, integral_const_mul, ← integral_prod _ hE.i] at a
  --> a : ∫ (a : X), ∫ (y : Y), f (a, y) ^ 2 ∂ν ∂μ - ∫ (a : X), (∫ (y : Y), f (a, y) ∂ν) ^ 2 ∂μ ≤ k * ∫ (z : X × Y), E z ∂μ.prod ν
  have d := h.sub (h.comp fun z : X × Y => (c,z.2))
  --> d : BM fun x => f x - f (c, x.2)
  have b := (m.var (μ := μ) (∫ y, f (c,y) ∂ν)).trans (integral_mono (m.sub (.c _)).sq.i (d.sq.int ν).i fun x => by
    --> x : X
    --> ⊢ (∫ (y : Y), f (x, y) ∂ν - ∫ (y : Y), f (c, y) ∂ν) ^ 2 ≤ ∫ (y : Y), (f (x, y) - f (c, (x, y).2)) ^ 2 ∂ν
    dsimp only; rw [← integral_sub (h.comp fun y => (x,y)).i (h.comp fun y => (c,y)).i]; /-> ⊢ (∫ (a : Y), f (x, a) - f (c, a) ∂ν) ^ 2 ≤ ∫ (y : Y), (f (x, y) - f (c, y)) ^ 2 ∂ν -/ exact (d.comp fun y => (x,y)).jen)
  --> b : ∫ (x : X), (∫ (y : Y), f (x, y) ∂ν) ^ 2 ∂μ - (∫ (x : X), ∫ (y : Y), f (x, y) ∂ν ∂μ) ^ 2 ≤ ∫ (x : X), ∫ (y : Y), (f (x, y) - f (c, (x, y).2)) ^ 2 ∂ν ∂μ
  rw [← integral_prod _ d.sq.i, integral_prod_symm _ d.sq.i] at b
  --> b : … ≤ ∫ (y : Y), ∫ (x : X), (f (x, y) - f (c, (x, y).2)) ^ 2 ∂μ ∂ν
  have e := integral_mono (d.sq.i (μ := μ.prod ν)).integral_prod_right ((hD.i (μ := μ.prod ν)).integral_prod_right.const_mul k) h1
  --> e : ∫ (x : Y), ∫ (x_1 : X), (f (x_1, x) - f (c, (x_1, x).2)) ^ 2 ∂μ ∂ν ≤ ∫ (x : Y), k * ∫ (x_1 : X), D (x_1, x) ∂μ ∂ν
  rw [integral_const_mul, ← integral_prod_symm _ hD.i] at e
  --> e : ∫ (x : Y), ∫ (x_1 : X), (f (x_1, x) - f (c, (x_1, x).2)) ^ 2 ∂μ ∂ν ≤ k * ∫ (z : X × Y), D z ∂μ.prod ν
  rw [integral_add hD.i hE.i, integral_prod _ h.sq.i, integral_prod _ h.i]; /-> ⊢ ∫ (x : X), ∫ (y : Y), f (x, y) ^ 2 ∂ν ∂μ - (∫ (x : X), ∫ (y : Y), f (x, y) ∂ν ∂μ) ^ 2 ≤ k * (∫ (a : X × Y), D a ∂μ.prod ν + ∫ (a : X × Y), E a ∂μ.prod ν) -/ linarith
end
lemma hardy2 {a : ℝ} (ha : 0 < a) (c : ℝ) {f f' : ℝ → ℝ} (b : BM f) (b' : BM f') (hd : ∀ x, HasDerivAt f (f' x) x) :
    ∫ x, (f x - f c)^2 ∂gm a c ≤ 1/(2*a) * ∫ x, f' x^2 ∂gm a c := by
  have i {f : ℝ → ℝ} (h : BM f) : Integrable fun x => exp (-a*(x-c)^2) * f x :=
    let ⟨C,b⟩ := h.b; ((integrable_exp_neg_mul_sq ha).comp_sub_right c).mul_bdd h.m.aestronglyMeasurable (ae_of_all _ b)
  rw [gm_int, gm_int, ← mul_div_assoc]; gcongr; /-> ⊢ ∫ (x : ℝ), rexp (-a * (x - c) ^ 2) * (f x - f c) ^ 2 ≤ 1 / (2 * a) * ∫ (x : ℝ), rexp (-a * (x - c) ^ 2) * f' x ^ 2 -/ exact hardy1 ha c hd (i (b.sub (.c _)).sq) (i b'.sq)
def v3 (z : ℝ × ℝ × ℝ) : Space := !₂[z.1, z.2.1, z.2.2]
lemma gm3 {a : ℝ} (c : Space) (f : Space → ℝ) : ∫ z, f (v3 z) ∂(gm a (c 0)).prod ((gm a (c 1)).prod (gm a (c 2))) = (∫ x, exp (-a*‖x-c‖^2) * f x) / √(π/a)^3 := by
  have mw (c) : Measurable fun x => ENNReal.ofReal (wt a c x) := by unfold wt; /-> ⊢ Measurable fun x => ENNReal.ofReal (rexp (-a * (x - c) ^ 2) / √(π / a)) -/ fun_prop
  let e : ℝ × ℝ × ℝ ≃ᵐ Space := ((MeasurableEquiv.refl ℝ).prodCongr MeasurableEquiv.finTwoArrow.symm).trans ((MeasurableEquiv.piFinSuccAbove (fun _ : Fin 3 => ℝ) 0).symm.trans (MeasurableEquiv.toLp 2 _))
  have m : MeasurePreserving e := ((PiLp.volume_preserving_toLp _).comp (volume_preserving_piFinSuccAbove (fun _ : Fin 3 => ℝ) 0).symm).comp ((MeasurePreserving.id volume).prod (volume_preserving_finTwoArrow ℝ).symm)
  have he (z) : e z = v3 z := by ext i; /-> i : Fin 3  ⊢ (e z).ofLp i = (v3 z).ofLp i -/ fin_cases i <;> rfl
  have w0 (c x) : 0 ≤ wt a c x := by unfold wt; /-> ⊢ 0 ≤ rexp (-a * (x - c) ^ 2) / √(π / a) -/ positivity
  rw [← m.integral_comp', gm, gm, gm, prod_withDensity (mw _) (mw _), prod_withDensity (mw _) (by unfold wt; /-> ⊢ Measurable fun z => ENNReal.ofReal (rexp (-a * (z.1 - c.ofLp 1) ^ 2) / √(π / a)) * ENNReal.ofReal (rexp (-a * (z.2 - c.ofLp 2) ^ 2) / √(π / a)) -/ fun_prop),
    integral_withDensity_eq_integral_toReal_smul (by unfold wt; fun_prop) (ae_of_all _ fun _ => by finiteness), ← integral_div]
  --> ⊢ ∫ (x : ℝ × ℝ × ℝ), (ENNReal.ofReal (wt a (c.ofLp 0) x.1) * (ENNReal.ofReal (wt a (c.ofLp 1) x.2.1) * ENNReal.ofReal (wt a (c.ofLp 2) x.2.2))).toReal • f (v3 x) ∂volume.prod (volume.prod volume) = ∫ (a_1 : ℝ × ℝ × ℝ), rexp (-a * ‖e a_1 - c‖ ^ 2) * f (e a_1) / √(π / a) ^ 3 ∂volume
  congr 1; ext z
  --> z : ℝ × ℝ × ℝ
  --> ⊢ (ENNReal.ofReal (wt a (c.ofLp 0) z.1) * (ENNReal.ofReal (wt a (c.ofLp 1) z.2.1) * ENNReal.ofReal (wt a (c.ofLp 2) z.2.2))).toReal • f (v3 z) = rexp (-a * ‖e z - c‖ ^ 2) * f (e z) / √(π / a) ^ 3
  simp only [he, ENNReal.toReal_mul, ENNReal.toReal_ofReal (w0 _ _), nsq, mul_add, exp_add]; simp [wt, v3]; /-> ⊢ rexp (-(a * (z.1 - c.ofLp 0) ^ 2)) / √(π / a) * (rexp (-(a * (z.2.1 - c.ofLp 1) ^ 2)) / √(π / a) * (rexp (-(a * (z.2.2 - c.ofLp 2) ^ 2)) / √(π / a))) * f !₂[z.1, z.2.1, z.2.2] = rexp (-(a * (z.1 - c.ofLp 0) ^ 2)) * rexp (-(a * (z.2.1 - c.ofLp 1) ^ 2)) * rexp (-(a * (z.2.2 - c.ofLp 2) ^ 2)) * f !₂[z.1, z.2.1, z.2.2] / √(π / a) ^ 3 -/ ring
lemma poincare {a : ℝ} (ha : 0 < a) (c : Space) (f : 𝓢(Space,ℝ)) :
    (∫ x, exp (-a*‖x-c‖^2) * f x^2) ≤ (∫ x, exp (-a*‖x-c‖^2) * f x)^2 / √(π/a)^3 + 1/(2*a) * ∫ x, exp (-a*‖x-c‖^2) * ∑ k, dd (EuclideanSpace.single k 1) f x^2 := by
  have := gm_prob ha
  --> this : ∀ (c : ℝ), IsProbabilityMeasure (gm a c)
  have b (f : 𝓢(Space,ℝ)) : BM fun z => f (v3 z) := BM.comp ⟨f.continuous.measurable, sbd f⟩ v3 (Continuous.measurable (by unfold v3; /-> ⊢ Continuous fun z => !₂[z.1, z.2.1, z.2.2] -/ fun_prop))
  have D (k) := b (dd (EuclideanSpace.single k 1) f)
  --> D : ∀ (k : Fin 3), BM fun z => ((dd (EuclideanSpace.single k 1)) f) (v3 z)
  have d (k) (l : ℝ → Space) (h : ∀ t, l t = l 0 + t • EuclideanSpace.single k 1) (t) : HasDerivAt (fun t => f (l t)) (dd (EuclideanSpace.single k 1) f (l t)) t :=
    (f.hasFDerivAt _).comp_hasDerivAt t (by rw [funext h]; /-> k : Fin 3;  l : ℝ → Space;  h : ∀ (t : ℝ), l t = l 0 + t • EuclideanSpace.single k 1;  t : ℝ  ⊢ HasDerivAt (fun x => l 0 + x • EuclideanSpace.single k 1) (EuclideanSpace.single k 1) t -/ simpa using (hasDerivAt_id t).smul_const (EuclideanSpace.single k (1:ℝ)))
  have t := tens (μ := gm a (c 0)) (ν := (gm a (c 1)).prod (gm a (c 2))) (b f) (D 0).sq ((D 1).sq.add (D 2).sq) (c 0) (1/(2*a))
    (fun y => hardy2 ha _ ((b f).comp fun x => (x,y)) ((D 0).comp fun x => (x,y)) (d 0 (fun x => v3 (x,y)) fun t => by ext i; /-> y : ℝ × ℝ;  t : ℝ;  i : Fin 3  ⊢ (v3 (t, y)).ofLp i = (v3 (0, y) + t • EuclideanSpace.single 0 1).ofLp i -/ fin_cases i <;> simp [v3]))
    fun x => tens ((b f).comp fun y => (x,y)) ((D 1).sq.comp fun y => (x,y)) ((D 2).sq.comp fun y => (x,y)) (c 1) _
      (fun z => hardy2 ha _ ((b f).comp fun y => (x,y,z)) ((D 1).comp fun y => (x,y,z)) (d 1 (fun y => v3 (x,y,z)) fun t => by ext i; /-> x z t : ℝ;  i : Fin 3  ⊢ (v3 (x, t, z)).ofLp i = (v3 (x, 0, z) + t • EuclideanSpace.single 1 1).ofLp i -/ fin_cases i <;> simp [v3]))
      fun y => (((b f).comp fun z => (x,y,z)).var _).trans (hardy2 ha _ ((b f).comp fun z => (x,y,z)) ((D 2).comp fun z => (x,y,z)) (d 2 (fun z => v3 (x,y,z)) fun t => by ext i; /-> x y t : ℝ;  i : Fin 3  ⊢ (v3 (x, y, t)).ofLp i = (v3 (x, y, 0) + t • EuclideanSpace.single 2 1).ofLp i -/ fin_cases i <;> simp [v3]))
  have e := gm3 (a := a) c fun x => ∑ k, dd (EuclideanSpace.single k 1) f x^2
  --> e : ∫ (z : ℝ × ℝ × ℝ), ∑ k, ((dd (EuclideanSpace.single k 1)) f) (v3 z) ^ 2 ∂(gm a (c.ofLp 0)).prod ((gm a (c.ofLp 1)).prod (gm a (c.ofLp 2))) = (∫ (x : Space), rexp (-a * ‖x - c‖ ^ 2) * ∑ k, ((dd (EuclideanSpace.single k 1)) f) x ^ 2) / √(π / a) ^ 3
  conv_lhs at e => simp only [Fin.sum_univ_three, add_assoc]
  --> e : ∫ (z : ℝ × ℝ × ℝ), ((dd (EuclideanSpace.single 0 1)) f) (v3 z) ^ 2 + (((dd (EuclideanSpace.single 1 1)) f) (v3 z) ^ 2 + ((dd (EuclideanSpace.single 2 1)) f) (v3 z) ^ 2) ∂… = …
  rw [e, gm3 c f, gm3 c fun x => f x^2] at t
  --> t : (∫ (x : Space), rexp (-a * ‖x - c‖ ^ 2) * f x ^ 2) / √(π / a) ^ 3 - ((∫ (x : Space), rexp (-a * ‖x - c‖ ^ 2) * f x) / √(π / a) ^ 3) ^ 2 ≤ 1 / (2 * a) * ((∫ (x : Space), rexp (-a * ‖x - c‖ ^ 2) * ∑ k, ((dd (EuclideanSpace.single k 1)) f) x ^ 2) / √(π / a) ^ 3)
  have p : 0 < √(π/a)^3 := by positivity
  generalize √(π/a)^3 = Q at *
  --> Q : ℝ;  t : … / Q - (… / Q) ^ 2 ≤ 1 / (2 * a) * (… / Q)
  --> e : ∫ (z : ℝ × ℝ × ℝ), ((dd (EuclideanSpace.single 0 1)) f) (v3 z) ^ 2 + (((dd (EuclideanSpace.single 1 1)) f) (v3 z) ^ 2 + ((dd (EuclideanSpace.single 2 1)) f) (v3 z) ^ 2) ∂(gm a (c.ofLp 0)).prod ((gm a (c.ofLp 1)).prod (gm a (c.ofLp 2))) = (∫ (x : Space), rexp (-a * ‖x - c‖ ^ 2) * ∑ k, ((dd (EuclideanSpace.single k 1)) f) x ^ 2) / Q
  --> p : 0 < Q
  --> ⊢ ∫ (x : Space), rexp (-a * ‖x - c‖ ^ 2) * f x ^ 2 ≤ (∫ (x : Space), rexp (-a * ‖x - c‖ ^ 2) * f x) ^ 2 / Q + 1 / (2 * a) * ∫ (x : Space), rexp (-a * ‖x - c‖ ^ 2) * ∑ k, ((dd (EuclideanSpace.single k 1)) f) x ^ 2
  rw [← sub_le_iff_le_add', ← div_le_div_iff_of_pos_right p]; /-> ⊢ ((∫ (x : Space), rexp (-a * ‖x - c‖ ^ 2) * f x ^ 2) - …) / Q ≤ (1 / (2 * a) * …) / Q -/ refine le_trans (le_of_eq ?_) (t.trans (le_of_eq ?_)) <;> ring
end W
end
end

section
set_option autoImplicit false
open MeasureTheory Real Finset Filter Topology SchwartzMap LineDeriv
open scoped RealInnerProductSpace
noncomputable section
namespace W
section
variable {H : Type} [NormedAddCommGroup H] [InnerProductSpace ℝ H] [CompleteSpace H] [SecondCountableTopology H]
lemma hb_count : ∃ (ι : Type) (_ : Countable ι) (b : ι → H), ∀ f, HasSum (fun i => ⟪b i, f⟫^2) (‖f‖^2) := by
  obtain ⟨w, b, -⟩ := exists_hilbertBasis ℝ H
  --> w : Set H;  b : HilbertBasis ↑w ℝ H
  refine ⟨w, ?_, b, fun f => ?_⟩
  --> ⊢ Countable ↑w
  · refine Pairwise.countable_of_isOpen_disjoint (s := fun i => Metric.ball (b i) (1/2)) (fun i j h => Metric.ball_disjoint_ball ?_) (fun _ => Metric.isOpen_ball) (fun _ => by simp)
    --> i j : ↑w;  h : i ≠ j  ⊢ 1 / 2 + 1 / 2 ≤ dist (b i) (b j)
    have := norm_sub_sq_real (b i) (b j)
    --> this : ‖b i - b j‖ ^ 2 = ‖b i‖ ^ 2 - 2 * ⟪b i, b j⟫ + ‖b j‖ ^ 2
    rw [b.orthonormal.1, b.orthonormal.1, b.orthonormal.2 h] at this
    --> this : ‖b i - b j‖ ^ 2 = 1 ^ 2 - 2 * 0 + 1 ^ 2
    rw [dist_eq_norm]; /-> ⊢ 1 / 2 + 1 / 2 ≤ ‖b i - b j‖ -/ nlinarith [norm_nonneg (b i - b j)]
  --> f : H
  · simpa only [real_inner_comm f, sq, real_inner_self_eq_norm_sq] using b.hasSum_inner_mul_inner f f
lemma frame_ext (n : ℕ) (φ : Fin n → H) (h : ∀ f, ∑ a, ⟪φ a, f⟫^2 ≤ ‖f‖^2) :
    ∃ u : ℕ → H, (∀ a : Fin n, u a = φ a) ∧ ∀ f, HasSum (fun i => ⟪u i, f⟫^2) (‖f‖^2) := …  -- left out, as it's proved elsewhere
lemma frame_B (n : ℕ) (g : Fin n → H) (B : Matrix (Fin n) (Fin n) ℝ)
    (h : ∀ z : Fin n → ℝ, ‖∑ p, z p • g p‖^2 + 1e-14 * ∑ p, z p^2 ≤ ∑ a, Matrix.vecMul z B a^2) :
    ∃ u : ℕ → H, (∀ p, g p = ∑ a, B p a • u a) ∧ ∀ f, HasSum (fun i => ⟪u i, f⟫^2) (‖f‖^2) := by
  have hB : IsUnit B.det := Ne.isUnit fun h0 => by
    --> h0 : B.det = 0  ⊢ False
    obtain ⟨z, z0, hz⟩ := Matrix.exists_vecMul_eq_zero_iff.2 h0
    --> z : Fin n → ℝ;  z0 : z ≠ 0;  hz : Matrix.vecMul z B = 0
    obtain ⟨j, hj : z j ≠ 0⟩ := Function.ne_iff.1 z0
    --> j : Fin n;  hj : z j ≠ 0
    have p : 0 < ∑ p, z p^2 := sum_pos' (fun _ _ => sq_nonneg _) ⟨j, mem_univ _, by positivity⟩
    have := h z; simp [hz] at this; /-> this : ‖∑ p, z p • g p‖ ^ 2 + 1e-14 * ∑ p, z p ^ 2 ≤ 0 -/ linarith [sq_nonneg ‖∑ p, z p • g p‖]
  have e (y : Fin n → ℝ) : ∑ a, y a • ∑ p, B⁻¹ a p • g p = ∑ p, Matrix.vecMul y B⁻¹ p • g p := by
    simp only [smul_sum, smul_smul, Matrix.vecMul, dotProduct, sum_smul]; /-> ⊢ ∑ x, ∑ x_1, (y x * B⁻¹ x x_1) • g x_1 = ∑ x, ∑ i, (y i * B⁻¹ i x) • g x -/ exact sum_comm
  obtain ⟨u, h1, h2⟩ := frame_ext n (fun a => ∑ p, B⁻¹ a p • g p) fun f => by
    --> f : H  ⊢ ∑ a, ⟪∑ p, B⁻¹ a p • g p, f⟫ ^ 2 ≤ ‖f‖ ^ 2
    let y (a) := ⟪∑ p, B⁻¹ a p • g p, f⟫
    have k := h (Matrix.vecMul y B⁻¹)
    --> k : ‖∑ p, Matrix.vecMul y B⁻¹ p • g p‖ ^ 2 + 1e-14 * ∑ p, Matrix.vecMul y B⁻¹ p ^ 2 ≤ ∑ a, Matrix.vecMul (Matrix.vecMul y B⁻¹) B a ^ 2
    rw [← e, Matrix.vecMul_vecMul, Matrix.nonsing_inv_mul _ hB, Matrix.vecMul_one] at k
    --> k : ‖∑ a, y a • ∑ p, B⁻¹ a p • g p‖ ^ 2 + 1e-14 * ∑ p, Matrix.vecMul y B⁻¹ p ^ 2 ≤ ∑ a, y a ^ 2
    have q := sq_nonneg ‖∑ a, y a • ∑ p, B⁻¹ a p • g p - f‖
    --> q : 0 ≤ ‖∑ a, y a • ∑ p, B⁻¹ a p • g p - f‖ ^ 2
    have : ⟪∑ a, y a • ∑ p, B⁻¹ a p • g p, f⟫ = ∑ a, y a^2 := by rw [sum_inner]; /-> ⊢ ∑ i, ⟪y i • ∑ p, B⁻¹ i p • g p, f⟫ = ∑ a, y a ^ 2 -/ simp only [real_inner_smul_left, sq, y]
    rw [norm_sub_sq_real, this] at q
    --> q : 0 ≤ ‖∑ a, y a • ∑ p, B⁻¹ a p • g p‖ ^ 2 - 2 * ∑ a, y a ^ 2 + ‖f‖ ^ 2
    have : 0 ≤ ∑ p, Matrix.vecMul y B⁻¹ p^2 := by positivity
    change ∑ a, y a^2 ≤ _; /-> ⊢ ∑ a, y a ^ 2 ≤ ‖f‖ ^ 2 -/ linarith
  --> u : ℕ → H;  h1 : ∀ (a : Fin n), u ↑a = ∑ p, B⁻¹ a p • g p
  --> h2 : ∀ (f : H), HasSum (fun i => ⟪u i, f⟫ ^ 2) (‖f‖ ^ 2)
  refine ⟨u, fun p => ?_, h2⟩
  --> p : Fin n  ⊢ g p = ∑ a, B p a • u ↑a
  simp only [h1]; rw [e, ← Matrix.mul_apply_eq_vecMul, Matrix.mul_nonsing_inv _ hB]; /-> ⊢ g p = ∑ p_1, 1 p p_1 • g p_1 -/ simp [Matrix.one_apply]
end
structure Cc {X : Type} [TopologicalSpace X] (f : X → ℝ) : Prop where
  c : Continuous f
  s : HasCompactSupport f
structure Frame (u : ℕ → Space → ℝ) : Prop where
  m : ∀ a, MemLp (u a) 2
  s : ∀ f, Cc f → HasSum (fun a => (∫ x, u a x * f x)^2) (∫ x, f x^2)
lemma exists_frame (n : ℕ) (g : ℕ → 𝓢(Space,ℝ)) (B : ℕ → ℕ → ℝ)
    (h : ∀ z : ℕ → ℝ, ip (∑ p ∈ range n, z p • g p) (∑ p ∈ range n, z p • g p) + 1e-14 * ∑ p ∈ range n, z p^2 ≤ ∑ a ∈ range n, (∑ p ∈ range n, z p * B p a)^2) :
    ∃ u, Frame u ∧ ∀ p < n, ∀ f, Cc f → ∫ x, g p x * f x = ∑ a ∈ range n, B p a * ∫ x, u a x * f x := by
  have : Fact ((2:ENNReal) ≠ ⊤) := ⟨by simp⟩
  let L := toLpCLM ℝ ℝ 2 (volume : Measure Space)
  have e (u : Lp ℝ 2 (volume : Measure Space)) {f : Space → ℝ} (h : MemLp f 2) : ⟪u, h.toLp f⟫ = ∫ x, u x * f x := by
    rw [L2.inner_def]; apply integral_congr_ae; filter_upwards [h.coeFn_toLp] with x hx; /-> x : Space;  hx : ↑↑(MemLp.toLp f h) x = f x  ⊢ ⟪↑↑u x, ↑↑(MemLp.toLp f h) x⟫ = ↑↑u x * f x -/ simp [hx, mul_comm]
  have e2 (g : 𝓢(Space,ℝ)) {f : Space → ℝ} (h : MemLp f 2) : ⟪L g, h.toLp f⟫ = ∫ x, g x * f x := by
    rw [e]; apply integral_congr_ae; filter_upwards [g.coeFn_toLp 2 volume] with x hx; rw [← hx]; /-> x : Space;  hx : ↑↑(g.toLp 2 volume) x = g x  ⊢ ↑↑(L g) x * f x = ↑↑(g.toLp 2 volume) x * f x -/ rfl
  obtain ⟨u, h1, h2⟩ := frame_B n (fun p => L (g p)) (.of fun p a => B p a) fun z => by
    --> z : Fin n → ℝ
    --> ⊢ ‖∑ p, z p • L (g ↑p)‖ ^ 2 + 1e-14 * ∑ p, z p ^ 2 ≤ ∑ a, Matrix.vecMul z (Matrix.of fun p a => B ↑p ↑a) a ^ 2
    have := h fun p => if h : p < n then z ⟨p,h⟩ else 0
    --> this : (ip (∑ p ∈ range n, (if h : p < n then z ⟨p, h⟩ else 0) • g p)) (∑ p ∈ range n, (if h : p < n then z ⟨p, h⟩ else 0) • g p) + 1e-14 * ∑ p ∈ range n, (if h : p < n then z ⟨p, h⟩ else 0) ^ 2 ≤ ∑ a ∈ range n, (∑ p ∈ range n, (if h : p < n then z ⟨p, h⟩ else 0) * B p a) ^ 2
    simp only [sum_range, Fin.is_lt, dif_pos] at this
    --> this : (ip (∑ x, z ⟨↑x, ⋯⟩ • g ↑x)) (∑ x, z ⟨↑x, ⋯⟩ • g ↑x) + 1e-14 * ∑ x, z ⟨↑x, ⋯⟩ ^ 2 ≤ ∑ i, (∑ x, z ⟨↑x, ⋯⟩ * B ↑x ↑i) ^ 2
    simp only [← map_smul, ← map_sum]; rw [ip_apply, ← e2 _ (SchwartzMap.memLp (_ : 𝓢(Space,ℝ)) 2 volume)] at this
    --> this : ⟪L (∑ x, z ⟨↑x, ⋯⟩ • g ↑x), MemLp.toLp ⇑(∑ x, z ⟨↑x, ⋯⟩ • g ↑x) ⋯⟫ + 1e-14 * ∑ x, z ⟨↑x, ⋯⟩ ^ 2 ≤ ∑ i, (∑ x, z ⟨↑x, ⋯⟩ * B ↑x ↑i) ^ 2
    --> ⊢ ‖L (∑ x, z x • g ↑x)‖ ^ 2 + 1e-14 * ∑ p, z p ^ 2 ≤ ∑ a, Matrix.vecMul z (Matrix.of fun p a => B ↑p ↑a) a ^ 2
    rw [← real_inner_self_eq_norm_sq]; /-> ⊢ ⟪L (∑ x, z x • g ↑x), L (∑ x, z x • g ↑x)⟫ + 1e-14 * ∑ p, z p ^ 2 ≤ … -/ exact this
  --> u : ℕ → ↥(Lp ℝ 2 volume)
  --> h1 : ∀ (p : Fin n), L (g ↑p) = ∑ a, Matrix.of (fun p a => B ↑p ↑a) p a • u ↑a
  --> h2 : ∀ (f : ↥(Lp ℝ 2 volume)), HasSum (fun i => ⟪u i, f⟫ ^ 2) (‖f‖ ^ 2)
  refine ⟨fun a => u a, ⟨fun a => Lp.memLp _, fun f hf => ?_⟩, fun p hp f hf => ?_⟩ <;> have m : MemLp f 2 := hf.c.memLp_of_hasCompactSupport hf.s
  --> f : Space → ℝ;  hf : Cc f;  m : MemLp f 2 volume
  --> ⊢ HasSum (fun a => (∫ (x : Space), ↑↑(u a) x * f x) ^ 2) (∫ (x : Space), f x ^ 2)
  · have := h2 (m.toLp f)
    --> this : HasSum (fun i => ⟪u i, MemLp.toLp f m⟫ ^ 2) (‖MemLp.toLp f m‖ ^ 2)
    rw [← real_inner_self_eq_norm_sq] at this; simp only [e] at this
    --> this : HasSum (fun i => (∫ (x : Space), ↑↑(u i) x * f x) ^ 2) (∫ (x : Space), ↑↑(MemLp.toLp f m) x * f x)
    rwa [integral_congr_ae (f := fun x => m.toLp f x * f x) (g := fun x => f x^2) (by filter_upwards [m.coeFn_toLp] with x hx; rw [hx, sq])] at this
  --> p : ℕ;  hp : p < n;  f : Space → ℝ;  hf : Cc f;  m : MemLp f 2 volume
  --> ⊢ ∫ (x : Space), (g p) x * f x = ∑ a ∈ range n, B p a * ∫ (x : Space), (fun a => ↑↑(u a)) a x * f x
  · rw [← e2 _ m, h1 ⟨p,hp⟩, sum_inner, sum_range]; simp only [real_inner_smul_left]; /-> ⊢ ∑ x, Matrix.of (fun p a => B ↑p ↑a) ⟨p, hp⟩ x * ⟪u ↑x, MemLp.toLp f m⟫ = ∑ x, B p ↑x * ∫ (x_1 : Space), ↑↑(u ↑x) x_1 * f x_1 -/ simp only [e, Matrix.of_apply]
open Matrix (vecCons vecTail)
variable {N : ℕ} {u : ℕ → Space → ℝ}
def ctr (g : Space → ℝ) (ψ : Cf (N+1) → ℝ) (x : Cf N) : ℝ := ∫ y, g y * ψ (vecCons y x)
def co (u : ℕ → Space → ℝ) (ψ : Cf N → ℝ) (a : Fin N → ℕ) : ℝ := ∫ x, (∏ i, u (a i) (x i)) * ψ x
lemma Cc.slice {ψ : Cf (N+1) → ℝ} (h : Cc ψ) (x : Cf N) : Cc fun y => ψ (vecCons y x) :=
  ⟨h.c.comp (by fun_prop), HasCompactSupport.intro (h.s.image (continuous_apply 0)) fun y hy => image_eq_zero_of_notMem_tsupport fun k => hy ⟨_, k, rfl⟩⟩
lemma Cc.ctr {ψ : Cf (N+1) → ℝ} (h : Cc ψ) {g : Space → ℝ} (hg : MemLp g 2) : Cc (ctr g ψ) := by
  constructor
  --> ⊢ Continuous (W.ctr g ψ)
  · exact continuousOn_univ.1 (continuousOn_integral_bilinear_of_locally_integrable_of_compact_support (μ := volume) (ContinuousLinearMap.mul ℝ ℝ)
      (f := fun (x : Cf N) y => ψ (vecCons y x)) (g := g) (h.s.image (continuous_apply 0)) (Continuous.continuousOn (by have := h.c; /-> this : Continuous ψ  ⊢ Continuous (Function.uncurry fun x y => ψ (vecCons y x)) -/ fun_prop))
      (fun x y _ hy => image_eq_zero_of_notMem_tsupport (f := ψ) fun k => hy ⟨_, k, rfl⟩) ((hg.locallyIntegrable (by simp)).integrableOn_isCompact (h.s.image (continuous_apply 0))))
  --> ⊢ HasCompactSupport (W.ctr g ψ)
  · refine HasCompactSupport.intro (h.s.image (f := fun (x : Cf (N+1)) (i : Fin N) => x i.succ) (by fun_prop)) fun x hx => ?_
    --> x : Cf N;  hx : x ∉ (fun x i => x i.succ) '' tsupport ψ  ⊢ W.ctr g ψ x = 0
    have this (y) : ψ (vecCons y x) = 0 := image_eq_zero_of_notMem_tsupport fun k => hx ⟨_, k, by simp⟩
    simp [W.ctr, this]
lemma Cc.mul {ψ φ : Cf N → ℝ} (h : Cc ψ) (k : Cc φ) : Integrable fun x => ψ x * φ x := (h.c.mul k.c).integrable_of_hasCompactSupport h.s.mul_right
lemma Cc.sq {ψ : Cf N → ℝ} (h : Cc ψ) : Integrable fun x => ψ x^2 := by simpa only [pow_two] using h.mul h
lemma co_cons (hu : Frame u) {ψ : Cf (N+1) → ℝ} (h : Cc ψ) (a : ℕ) (s : Fin N → ℕ) : co u ψ (vecCons a s) = co u (ctr (u a) ψ) s := by
  have m : MemLp (fun x : Cf (N+1) => ∏ i, u (vecCons a s i) (x i)) 2 := by
    refine (memLp_two_iff_integrable_sq (Finset.aestronglyMeasurable_fun_prod _ fun i _ => (hu.m _).1.comp_quasiMeasurePreserving (Measure.quasiMeasurePreserving_eval _ i))).2 ?_
    --> ⊢ Integrable (fun x => (∏ i, (u (vecCons a s i) ∘ Function.eval i) x) ^ 2) (Measure.pi fun i => volume)
    simp only [← prod_pow]; /-> ⊢ Integrable (fun x => ∏ x_1, (u (vecCons a s x_1) ∘ Function.eval x_1) x ^ 2) (Measure.pi fun i => volume) -/ exact Integrable.fintype_prod fun i => (hu.m (vecCons a s i)).integrable_sq
  refine (int_cons (m.integrable_mul (q := 2) (h.c.memLp_of_hasCompactSupport h.s))).2.trans ?_
  --> ⊢ ∫ (x : Cf N) (y : Space), ((fun x => ∏ i, u (vecCons a s i) (x i)) * ψ) (vecCons y x) = co u (ctr (u a) ψ) s
  simp only [co, ctr, ← integral_const_mul, Pi.mul_apply, Fin.prod_univ_succ, Matrix.cons_val_zero, Matrix.cons_val_succ]; congr! 4; /-> x✝¹ : Cf N;  x✝ : Space  ⊢ (u a x✝ * ∏ x, u (s x) (x✝¹ x)) * ψ (vecCons x✝ x✝¹) = (∏ i, u (s i) (x✝¹ i)) * (u a x✝ * ψ (vecCons x✝ x✝¹)) -/ ring
lemma co_nil (ψ : Cf 0 → ℝ) (a) : co u ψ a = ψ ![] := by
  simp [co, Subsingleton.elim _ (![] : Cf 0), Measure.real, volume_pi]
lemma pars (hu : Frame u) {ψ : Cf N → ℝ} (h : Cc ψ) : ∑' a, ENNReal.ofReal (co u ψ a^2) = ENNReal.ofReal (∫ x, ψ x^2) := by
  induction N with
  --> ψ : Cf 0 → ℝ
  --> ⊢ ∑' (a : Fin 0 → ℕ), ENNReal.ofReal (co u ψ a ^ 2) = ENNReal.ofReal (∫ (x : Cf 0), ψ x ^ 2)
  | zero => simp [co_nil, Subsingleton.elim _ (![] : Cf 0), Measure.real, volume_pi]
  | succ N ih =>
    --> ih : ∀ {ψ : Cf N → ℝ}, Cc ψ → ∑' (a : Fin N → ℕ), ENNReal.ofReal (co u ψ a ^ 2) = ENNReal.ofReal (∫ (x : Cf N), ψ x ^ 2)
    --> ψ : Cf (N + 1) → ℝ
    --> ⊢ ∑' (a : Fin (N + 1) → ℕ), ENNReal.ofReal (co u ψ a ^ 2) = ENNReal.ofReal (∫ (x : Cf (N + 1)), ψ x ^ 2)
    rw [← (Fin.consEquiv fun _ => ℕ).tsum_eq, ENNReal.tsum_prod']
    --> ⊢ ∑' (a : ℕ) (b : Fin N → ℕ), ENNReal.ofReal (co u ψ ((Fin.consEquiv fun x => ℕ) (a, b)) ^ 2) = …
    change ∑' a, ∑' s, ENNReal.ofReal (co u ψ (vecCons a s)^2) = _
    --> ⊢ ∑' (a : ℕ) (s : Fin N → ℕ), ENNReal.ofReal (co u ψ (vecCons a s) ^ 2) = …
    simp only [co_cons hu h, ih (h.ctr (hu.m _)), ofReal_integral_eq_lintegral_ofReal (h.ctr (hu.m _)).sq (ae_of_all _ fun _ => sq_nonneg _)]
    --> ⊢ ∑' (a : ℕ), ∫⁻ (x : Cf N), ENNReal.ofReal (ctr (u a) ψ x ^ 2) = ENNReal.ofReal (∫ (x : Cf (N + 1)), ψ x ^ 2)
    rw [(int_cons h.sq).2, ofReal_integral_eq_lintegral_ofReal (int_cons h.sq).1 (ae_of_all _ fun _ => integral_nonneg fun _ => sq_nonneg _),
      ← lintegral_tsum fun a => (h.ctr (hu.m a)).sq.aemeasurable.ennreal_ofReal]
    --> ⊢ ∫⁻ (a : Cf N), ∑' (i : ℕ), ENNReal.ofReal (ctr (u i) ψ a ^ 2) = ∫⁻ (x : Cf N), ENNReal.ofReal (∫ (y : Space), ψ (vecCons y x) ^ 2)
    congr 1; ext x; have := hu.s _ (h.slice x)
    --> x : Cf N
    --> this : HasSum (fun a => (∫ (x_1 : Space), u a x_1 * ψ (vecCons x_1 x)) ^ 2) (∫ (x_1 : Space), ψ (vecCons x_1 x) ^ 2)
    --> ⊢ ∑' (i : ℕ), ENNReal.ofReal (ctr (u i) ψ x ^ 2) = ENNReal.ofReal (∫ (y : Space), ψ (vecCons y x) ^ 2)
    rw [← this.tsum_eq, ENNReal.ofReal_tsum_of_nonneg (fun _ => sq_nonneg _) this.summable]; /-> ⊢ … = ∑' (n : ℕ), ENNReal.ofReal ((∫ (x_1 : Space), u n x_1 * ψ (vecCons x_1 x)) ^ 2) -/ rfl
def SN (M : ℕ) (F : (Fin N → ℕ) → ℝ) : ℝ := ∑ a ∈ Fintype.piFinset fun _ => range M, F a
lemma SN_succ (M : ℕ) (F : (Fin (N+1) → ℕ) → ℝ) : SN M F = ∑ a ∈ range M, SN M fun s => F (vecCons a s) := by
  simp only [SN]; rw [← sum_product']; symm
  --> ⊢ ∑ x ∈ range M ×ˢ Fintype.piFinset fun x => range M, F (vecCons x.1 x.2) = ∑ a ∈ Fintype.piFinset fun x => range M, F a
  exact sum_equiv (Fin.consEquiv fun _ => ℕ) (by simp [Fin.forall_fin_succ]) fun _ _ => rfl
lemma SN_zero (M : ℕ) (F : (Fin 0 → ℕ) → ℝ) : SN M F = F ![] := by simp [SN, Subsingleton.elim _ (![] : Fin 0 → ℕ)]
lemma pars1 (hu : Frame u) {ψ : Cf N → ℝ} (h : Cc ψ) : Tendsto (fun M => SN M fun a => co u ψ a^2) atTop (𝓝 (∫ x, ψ x^2)) := by
  have p := pars hu h
  --> p : ∑' (a : Fin N → ℕ), ENNReal.ofReal (co u ψ a ^ 2) = ENNReal.ofReal (∫ (x : Cf N), ψ x ^ 2)
  have := ENNReal.hasSum_toReal (p.trans_ne ENNReal.ofReal_ne_top)
  --> this : HasSum (fun x => (ENNReal.ofReal (co u ψ x ^ 2)).toReal) (∑' (x : Fin N → ℕ), (ENNReal.ofReal (co u ψ x ^ 2)).toReal)
  rw [← ENNReal.tsum_toReal_eq (by simp), p, ENNReal.toReal_ofReal (by positivity)] at this
  --> this : HasSum (fun x => (ENNReal.ofReal (co u ψ x ^ 2)).toReal) (∫ (x : Cf N), ψ x ^ 2)
  simp only [ENNReal.toReal_ofReal (sq_nonneg _)] at this
  --> this : HasSum (fun x => co u ψ x ^ 2) (∫ (x : Cf N), ψ x ^ 2)
  exact Tendsto.comp (g := fun s => ∑ a ∈ s, co u ψ a^2) (f := fun M => Fintype.piFinset fun _ => range M) this (tendsto_atTop_finset_of_monotone (fun a b h => Fintype.piFinset_subset _ _ fun _ => range_mono h)
    fun a => ⟨univ.sup a + 1, Fintype.mem_piFinset.2 fun i => mem_range.2 (Nat.lt_succ_of_le (le_sup (mem_univ i)))⟩)
lemma pars2 (hu : Frame u) {ψ φ : Cf N → ℝ} (h : Cc ψ) (k : Cc φ) : Tendsto (fun M => SN M fun a => co u ψ a * co u φ a) atTop (𝓝 (∫ x, ψ x * φ x)) := by
  have e (a) : co u (fun x => ψ x + φ x) a = co u ψ a + co u φ a := by
    have m : MemLp (fun x : Cf N => ∏ i, u (a i) (x i)) 2 := by
      refine (memLp_two_iff_integrable_sq (Finset.aestronglyMeasurable_fun_prod _ fun i _ => (hu.m _).1.comp_quasiMeasurePreserving (Measure.quasiMeasurePreserving_eval _ i))).2 ?_
      --> ⊢ Integrable (fun x => (∏ i, (u (a i) ∘ Function.eval i) x) ^ 2) (Measure.pi fun i => volume)
      simp only [← prod_pow]; /-> ⊢ Integrable (fun x => ∏ x_1, (u (a x_1) ∘ Function.eval x_1) x ^ 2) (Measure.pi fun i => volume) -/ exact Integrable.fintype_prod fun i => (hu.m (a i)).integrable_sq
    simp only [co, mul_add]; /-> ⊢ ∫ (x : Cf N), (∏ i, u (a i) (x i)) * ψ x + (∏ i, u (a i) (x i)) * φ x = (∫ (x : Cf N), (∏ i, u (a i) (x i)) * ψ x) + ∫ (x : Cf N), (∏ i, u (a i) (x i)) * φ x -/ exact integral_add (m.integrable_mul (q := 2) (h.c.memLp_of_hasCompactSupport h.s)) (m.integrable_mul (q := 2) (k.c.memLp_of_hasCompactSupport k.s))
  have := (((pars1 hu (ψ := fun x => ψ x + φ x) ⟨h.c.add k.c, h.s.add k.s⟩).sub (pars1 hu h)).sub (pars1 hu k)).div_const 2
  --> this : Tendsto (fun a => (((SN a fun a => co u (fun x => ψ x + φ x) a ^ 2) - SN a fun a => co u ψ a ^ 2) - SN a fun a => co u φ a ^ 2) / 2) atTop (𝓝 ((((∫ (x : Cf N), (ψ x + φ x) ^ 2) - ∫ (x : Cf N), ψ x ^ 2) - ∫ (x : Cf N), φ x ^ 2) / 2))
  simp only [e, add_sq, mul_assoc, SN, sum_add_distrib, ← mul_sum] at this
  rw [integral_add (h.sq.fun_add ((h.mul k).const_mul 2)) k.sq, integral_add h.sq ((h.mul k).const_mul 2), integral_const_mul] at this
  simpa only [show ∀ a b c : ℝ, (a+2*b+c-a-c)/2 = b from fun _ _ _ => by ring, SN] using this
lemma bess (hu : Frame u) {ψ : Cf (N+1) → ℝ} (h : Cc ψ) (w : Cf N → ℝ) (mw : Measurable w) (w0 : ∀ x, 0 ≤ w x) (hi : Integrable fun x => w (vecTail x) * ψ x^2) :
    (∀ a, Integrable fun x => w x * ctr (u a) ψ x^2) ∧ ∀ M, ∑ a ∈ range M, ∫ x, w x * ctr (u a) ψ x^2 ≤ ∫ x, w (vecTail x) * ψ x^2 := by
  have ⟨i, e⟩ := int_cons hi
  --> i : Integrable (fun x => ∫ (y : Space), w (vecTail (vecCons y x)) * ψ (vecCons y x) ^ 2) volume
  --> e : ∫ (x : Cf (N + 1)), w (vecTail x) * ψ x ^ 2 = ∫ (x : Cf N) (y : Space), w (vecTail (vecCons y x)) * ψ (vecCons y x) ^ 2
  simp only [Matrix.tail_cons, integral_const_mul] at i e
  --> i : Integrable (fun x => w x * ∫ (a : Space), ψ (vecCons a x) ^ 2) volume
  --> e : ∫ (x : Cf (N + 1)), w (vecTail x) * ψ x ^ 2 = ∫ (x : Cf N), w x * ∫ (a : Space), ψ (vecCons a x) ^ 2
  have b (s : Finset ℕ) (x) : ∑ a ∈ s, w x * ctr (u a) ψ x^2 ≤ w x * ∫ y, ψ (vecCons y x)^2 := by
    rw [← mul_sum]; /-> ⊢ w x * ∑ i ∈ s, ctr (u i) ψ x ^ 2 ≤ w x * ∫ (y : Space), ψ (vecCons y x) ^ 2 -/ exact mul_le_mul_of_nonneg_left (sum_le_hasSum s (fun _ _ => sq_nonneg _) (hu.s _ (h.slice x))) (w0 x)
  have j (a) : Integrable fun x => w x * ctr (u a) ψ x^2 := i.mono' (mw.aestronglyMeasurable.mul (h.ctr (hu.m a)).sq.1) (ae_of_all _ fun x => by
    --> a : ℕ;  x : Cf N  ⊢ ‖w x * ctr (u a) ψ x ^ 2‖ ≤ w x * ∫ (a : Space), ψ (vecCons a x) ^ 2
    simpa [abs_of_nonneg (w0 x)] using b {a} x)
  refine ⟨j, fun M => ?_⟩
  --> M : ℕ
  rw [e, ← integral_finsetSum _ fun a _ => j a]; /-> ⊢ ∫ (a : Cf N), ∑ i ∈ range M, w a * ctr (u i) ψ a ^ 2 ≤ ∫ (x : Cf N), w x * ∫ (a : Space), ψ (vecCons a x) ^ 2 -/ exact integral_mono (integrable_finsetSum _ fun a _ => j a) i (b _)
lemma pairred (hu : Frame u) {ψ : Cf 5 → ℝ} (h : Cc ψ) (hi : Integrable fun x : Cf 5 => 1/‖x 3-x 4‖ * ψ x^2) :
    ∃ f : ℕ → ℕ → ℕ → Cf 2 → ℝ, (∀ a b c, Cc (f a b c) ∧ (Integrable fun x : Cf 2 => 1/‖x 0-x 1‖ * f a b c x^2) ∧ ∀ i j, co u (f a b c) ![i,j] = co u ψ ![a,b,c,i,j]) ∧
      ∀ M, ∑ a ∈ range M, ∑ b ∈ range M, ∑ c ∈ range M, ∫ x : Cf 2, 1/‖x 0-x 1‖ * f a b c x^2 ≤ ∫ x : Cf 5, 1/‖x 3-x 4‖ * ψ x^2 := by
  have c1 (a) := h.ctr (hu.m a); have c2 (a b) := (c1 a).ctr (hu.m b)
  --> c1 : ∀ (a : ℕ), Cc (ctr (u a) ψ);  c2 : ∀ (a b : ℕ), Cc (ctr (u b) (ctr (u a) ψ))
  have b1 := bess hu h (fun x => 1/‖x 2-x 3‖) (by fun_prop) (fun _ => by positivity) hi
  --> b1 : (∀ (a : ℕ), Integrable (fun x => 1 / ‖x 2 - x 3‖ * ctr (u a) ψ x ^ 2) volume) ∧ ∀ (M : ℕ), ∑ a ∈ range M, ∫ (x : Cf 4), 1 / ‖x 2 - x 3‖ * ctr (u a) ψ x ^ 2 ≤ ∫ (x : Fin (Nat.succ 4) → Space), 1 / ‖vecTail x 2 - vecTail x 3‖ * ψ x ^ 2
  have b2 (a) := bess hu (c1 a) (fun x => 1/‖x 1-x 2‖) (by fun_prop) (fun _ => by positivity) (b1.1 a)
  --> b2 : ∀ (a : ℕ), (∀ (a_1 : ℕ), Integrable (fun x => 1 / ‖x 1 - x 2‖ * ctr (u a_1) (ctr (u a) ψ) x ^ 2) volume) ∧ ∀ (M : ℕ), ∑ a_1 ∈ range M, ∫ (x : Cf 3), 1 / ‖x 1 - x 2‖ * ctr (u a_1) (ctr (u a) ψ) x ^ 2 ≤ ∫ (x : Fin (Nat.succ 3) → Space), 1 / ‖vecTail x 1 - vecTail x 2‖ * ctr (u a) ψ x ^ 2
  have b3 (a b) := bess hu (c2 a b) (fun x => 1/‖x 0-x 1‖) (by fun_prop) (fun _ => by positivity) ((b2 a).1 b)
  --> b3 : ∀ (a b : ℕ), (∀ (a_1 : ℕ), Integrable (fun x => 1 / ‖x 0 - x 1‖ * ctr (u a_1) (ctr (u b) (ctr (u a) ψ)) x ^ 2) volume) ∧ ∀ (M : ℕ), ∑ a_1 ∈ range M, ∫ (x : Cf 2), 1 / ‖x 0 - x 1‖ * ctr (u a_1) (ctr (u b) (ctr (u a) ψ)) x ^ 2 ≤ ∫ (x : Fin (Nat.succ 2) → Space), 1 / ‖vecTail x 0 - vecTail x 1‖ * ctr (u b) (ctr (u a) ψ) x ^ 2
  refine ⟨fun a b c => ctr (u c) (ctr (u b) (ctr (u a) ψ)), fun a b c => ⟨(c2 a b).ctr (hu.m c), (b3 a b).1 c, fun i j => ?_⟩, fun M =>
    le_trans (sum_le_sum fun a _ => le_trans (sum_le_sum fun b _ => (b3 a b).2 M) ((b2 a).2 M)) (b1.2 M)⟩
  --> a b c i j : ℕ
  --> ⊢ co u ((fun a b c => ctr (u c) (ctr (u b) (ctr (u a) ψ))) a b c) ![i, j] = co u ψ ![a, b, c, i, j]
  rw [co_cons hu h, co_cons hu (c1 a), co_cons hu (c2 a b)]
lemma pairco (hu : Frame u) {f : Cf 2 → ℝ} (h : Cc f) (n : ℕ) (g k : 𝓢(Space,ℝ)) (B C : ℕ → ℝ)
    (hg : ∀ f, Cc f → ∫ x, g x * f x = ∑ a ∈ range n, B a * ∫ x, u a x * f x) (hk : ∀ f, Cc f → ∫ x, k x * f x = ∑ a ∈ range n, C a * ∫ x, u a x * f x) :
    ∫ x : Cf 2, g (x 0) * k (x 1) * f x = ∑ a ∈ range n, B a * ∑ b ∈ range n, C b * co u f ![a,b] := by
  have i {N} {w f : Cf N → ℝ} (hw : Continuous w) (h : Cc f) : Integrable fun x => w x * f x := (hw.mul h.c).integrable_of_hasCompactSupport h.s.mul_left
  have c1 (a) := h.ctr (hu.m a)
  --> c1 : ∀ (a : ℕ), Cc (ctr (u a) f)
  have e (x : Cf 1) : ∫ y, g (vecCons y x 0) * k (vecCons y x 1) * f (vecCons y x) = ∑ a ∈ range n, B a * (k (x 0) * ctr (u a) f x) := by
    simp only [Matrix.cons_val_zero, Matrix.cons_val_one, mul_right_comm _ (k _)]; rw [integral_mul_const, hg _ (h.slice x), sum_mul]; congr! 1; rw [ctr]; /-> a✝ : x✝ ∈ range n  ⊢ (B x✝ * ∫ (x_1 : Space), u x✝ x_1 * f (vecCons x_1 x)) * k (x 0) = B x✝ * (k (x 0) * ∫ (y : Space), u x✝ y * f (vecCons y x)) -/ ring
  rw [(int_cons (i (by fun_prop) h)).2]; simp only [e]
  --> ⊢ ∫ (x : Cf 1), ∑ a ∈ range n, B a * (k (x 0) * ctr (u a) f x) = …
  rw [integral_finsetSum _ fun a _ => (i (by fun_prop) (c1 a)).const_mul _]
  --> ⊢ ∑ i ∈ range n, ∫ (a : Cf 1), B i * (k (a 0) * ctr (u i) f a) = …
  refine sum_congr rfl fun a _ => ?_
  --> a : ℕ;  x✝ : a ∈ range n
  --> ⊢ ∫ (a_1 : Cf 1), B a * (k (a_1 0) * ctr (u a) f a_1) = B a * ∑ b ∈ range n, C b * co u f ![a, b]
  rw [integral_const_mul, (int_cons (i (by fun_prop) (c1 a))).2]; congr 1
  --> ⊢ ∫ (x : Cf 0) (y : Space), k (vecCons y x 0) * ctr (u a) f (vecCons y x) = ∑ b ∈ range n, C b * co u f ![a, b]
  simp only [co_cons hu h, co_cons hu (c1 a), co_nil]
  --> ⊢ … = ∑ x ∈ range n, C x * ctr (u x) (ctr (u a) f) ![]
  refine Eq.trans ?_ (hk _ ((c1 a).slice ![]))
  --> ⊢ … = ∫ (x : Space), k x * ctr (u a) f ![x]
  simp [Subsingleton.elim _ (![] : Cf 0), Measure.real, volume_pi]
end W
end
end

section
set_option autoImplicit false
open MeasureTheory Real Finset Filter Topology SchwartzMap LineDeriv
open scoped RealInnerProductSpace
noncomputable section
namespace W
abbrev S5 := 𝓢(Cf 5,ℝ)
def Rn : Fin 3 → Space := ![!₂[-1.017, -0.018, 0], !₂[1.865, 0.666, 0], !₂[2.204, -0.596, 0]]
def Zn : Fin 3 → ℝ := ![4,1,1]
def Un (y : Space) : ℝ := ∑ A, Zn A * (1/‖y-Rn A‖)
def EN : ℝ := nuclearRepulsion nuclei
def Vp (x : Cf 5) : ℝ := (∑ i, ∑ j, 1/2 * (1/‖x i-x j‖)) - (∑ i, Un (x i)) + EN
lemma admU : Adm Un := adm_sum _ fun _ _ => (adm_inv _).cmul _
lemma admUi (i : Fin 5) : Adm fun x : Cf 5 => Un (x i) := adm_sum _ fun _ _ => (adm_nuc _ _).cmul _
lemma admV : Adm Vp := ((adm_sum _ fun i _ => adm_sum _ fun j _ => (adm_ee i j).cmul _).sub (adm_sum _ fun i _ => admUi i)).add (adm_const _)
lemma Vp_eq (x : Cf 5) : (molecule 5 3 nuclei).potential x = Vp x := by
  simp only [molecule, Vp, EN, coulomb, add_left_inj, ← filter_gt_eq_Iio, sum_filter, Fin.sum_univ_five]
  simp [nuclei, Un, Fin.sum_univ_three, Zn, Rn, norm_sub_rev (x 0) (x _), norm_sub_rev (x 1) (x 2), norm_sub_rev (x 1) (x 3), norm_sub_rev (x 1) (x 4), norm_sub_rev (x 2) (x 3), norm_sub_rev (x 2) (x 4), norm_sub_rev (x 3) (x 4)]; ring
def Ti (i : Fin 5) : S5 →ₗ[ℝ] S5 →ₗ[ℝ] ℝ := (1/2:ℝ) • ∑ k, ip.compl₁₂ (dd (Pi.single i (e3 k))) (dd (Pi.single i (e3 k)))
lemma Ti_apply (i) (f g : S5) : Ti i f g = 1/2 * ∑ k, ip (dd (Pi.single i (e3 k)) f) (dd (Pi.single i (e3 k)) g) := by simp [Ti]
def Hf : S5 →ₗ[ℝ] S5 →ₗ[ℝ] ℝ := ∑ i, Ti i + wf admV
def Ai (i : Fin 5) : S5 →ₗ[ℝ] S5 := (1/2:ℝ) • (sh (Pi.single i sv) + sh (Pi.single i (-sv)))
def Aop : S5 →ₗ[ℝ] S5 := ∑ i, Ai i
lemma Aop_apply (f : S5) : Aop f = ∑ i, (1/2:ℝ) • (sh (Pi.single i sv) f + sh (Pi.single i (-sv)) f) := by simp only [Aop, Ai, LinearMap.sum_apply, LinearMap.smul_apply, LinearMap.add_apply]
macro "bl" loc:(Lean.Parser.Tactic.location)? : tactic => `(tactic| simp only [map_add, map_sub, map_neg, map_smul, map_sum, LinearMap.add_apply, LinearMap.sub_apply, LinearMap.neg_apply, LinearMap.smul_apply, LinearMap.sum_apply, smul_eq_mul] $[$loc]?)
lemma Aop_comm (f g : S5) : ip (Aop f) g = ip f (Aop g) := by
  simp only [Aop_apply]; bl; /-> ⊢ ∑ x, 1 / 2 * ((ip ((sh (Pi.single x sv)) f)) g + (ip ((sh (Pi.single x (-sv))) f)) g) = ∑ x, 1 / 2 * ((ip f) ((sh (Pi.single x sv)) g) + (ip f) ((sh (Pi.single x (-sv))) g)) -/ simp only [ip_sh, Pi.single_neg, neg_neg, add_comm]
lemma Aop_self (f : S5) : ip f (Aop f) = ∑ i, ip f (sh (Pi.single i sv) f) := by
  simp only [Aop_apply]; bl; congr! 1; rw [Pi.single_neg, ← ip_sh, ip_comm]; /-> x✝ : Fin 5;  a✝ : x✝ ∈ univ  ⊢ 1 / 2 * ((ip ((sh (Pi.single x✝ sv)) f)) f + (ip ((sh (Pi.single x✝ sv)) f)) f) = (ip ((sh (Pi.single x✝ sv)) f)) f -/ ring
lemma auto_eq (f : S5) : autocorrelation !₂[0, 1.5, 0] f = ip f (Aop f) := by
  rw [Aop_self]; simp only [autocorrelation, ip_apply, sh_apply]; congr! 5 with i _ x; funext j; /-> i : Fin 5;  a✝ : i ∈ univ;  x : Fin 5 → Space;  j : Fin 5  ⊢ Function.update x i (x i + !₂[0, 1.5, 0]) j = (x + Pi.single i sv) j -/ by_cases h : j = i <;> simp [h, sv]
lemma Hf_apply (f g : S5) : Hf f g = ∑ i, (Ti i f g - wf (admUi i) f g) + (∑ i, ∑ j, 1/2 * wf (adm_ee i j) f g) + EN * ip f g := by
  have a (i : Fin 5) := adm_sum univ fun j _ => (adm_ee i j).cmul (1/2)
  --> a : ∀ (i : Fin 5), Adm fun x => ∑ i_1, 1 / 2 * (1 / ‖x i - x i_1‖)
  have b := adm_sum univ fun i _ => a i
  --> b : Adm fun x => ∑ i, ∑ i_1, 1 / 2 * (1 / ‖x i - x i_1‖)
  have c := adm_sum univ fun i _ => admUi i
  --> c : Adm fun x => ∑ i, Un (x i)
  have : wf admV f g = (∑ i, ∑ j, 1/2 * wf (adm_ee i j) f g) - ∑ i, wf (admUi i) f g + EN * ip f g := by
    simp only [wf_apply, ip_apply, Vp, add_mul]
    --> ⊢ ∫ (x : Cf 5), (∑ i, ∑ j, 1 / 2 * (1 / ‖x i - x j‖) - ∑ i, Un (x i)) * (f x * g x) + EN * (f x * g x) = ((∑ x, ∑ x_1, 1 / 2 * ∫ (x_2 : Cf 5), 1 / ‖x_2 x - x_2 x_1‖ * (f x_2 * g x_2)) - ∑ x, ∫ (x_1 : Cf 5), Un (x_1 x) * (f x_1 * g x_1)) + EN * ∫ (x : Cf 5), f x * g x
    rw [integral_add ((b.sub c).mul f g) ((adm_const _).mul f g), integral_const_mul]; simp only [sub_mul]
    --> ⊢ (∫ (a : Cf 5), (∑ i, ∑ i_1, 1 / 2 * (1 / ‖a i - a i_1‖)) * (f a * g a) - (∑ i, Un (a i)) * (f a * g a)) + EN * ∫ (a : Cf 5), f a * g a = … + EN * ∫ (a : Cf 5), f a * g a
    rw [integral_sub (b.mul f g) (c.mul f g)]; congr 2
    --> ⊢ ∫ (a : Cf 5), … = ∑ x, …
    · simp +singlePass only [sum_mul]; rw [integral_finsetSum _ fun i _ => (a i).mul f g]; congr! 1 with i
      --> i : Fin 5;  a✝ : i ∈ univ
      --> ⊢ ∫ (a : Cf 5), (∑ i_1, 1 / 2 * (1 / ‖a i - a i_1‖)) * (f a * g a) = ∑ x, 1 / 2 * ∫ (x_1 : Cf 5), 1 / ‖x_1 i - x_1 x‖ * (f x_1 * g x_1)
      simp only [sum_mul]; rw [integral_finsetSum _ fun j _ => ((adm_ee i j).cmul _).mul f g]; /-> ⊢ ∑ i_1, ∫ (a : Cf 5), 1 / 2 * (1 / ‖a i - a i_1‖) * (f a * g a) = … -/ simp only [mul_assoc, integral_const_mul]
    --> ⊢ ∫ (a : Cf 5), (∑ i, Un (a i)) * (f a * g a) = ∑ x, ∫ (x_1 : Cf 5), Un (x_1 x) * (f x_1 * g x_1)
    · simp only [sum_mul]; /-> ⊢ ∫ (a : Cf 5), ∑ i, Un (a i) * (f a * g a) = ∑ x, ∫ (x_1 : Cf 5), Un (x_1 x) * (f x_1 * g x_1) -/ exact integral_finsetSum _ fun i _ => (admUi i).mul f g
  rw [Hf]; bl; rw [this, sum_sub_distrib]; /-> ⊢ ∑ d, ((Ti d) f) g + (∑ i, ∑ j, 1 / 2 * ((wf ⋯) f) g - ∑ i, ((wf ⋯) f) g + EN * (ip f) g) = ∑ x, ((Ti x) f) g - ∑ x, ((wf ⋯) f) g + ∑ i, ∑ j, 1 / 2 * ((wf ⋯) f) g + EN * (ip f) g -/ ring
lemma Hf_comm (f g : S5) : Hf f g = Hf g f := by simp only [Hf_apply, Ti_apply, ip_comm, wf_comm _ f g]
lemma energy_eq (f : S5) : (molecule 5 3 nuclei).energy f = Hf f f := by
  have i (v : Cf 5) := (imul (dd v f) (dd v f)).const_mul (1/2)
  --> i : ∀ (v : Cf 5), Integrable (fun x => 1 / 2 * (((dd v) f) x * ((dd v) f) x)) volume
  have e (x) : kinetic (molecule 5 3 nuclei).mass f x = ∑ i, ∑ k, 1/2 * (dd (Pi.single i (e3 k)) f x * dd (Pi.single i (e3 k)) f x) := by
    simp only [kinetic, molecule, dd_apply, e3]; congr! 2; /-> x✝¹ : Fin 5;  a✝¹ : x✝¹ ∈ univ;  x✝ : Fin 3;  a✝ : x✝ ∈ univ  ⊢ (fderiv ℝ (⇑f) x) (Pi.single x✝¹ (EuclideanSpace.single x✝ 1)) ^ 2 / (2 * 1) = 1 / 2 * ((fderiv ℝ (⇑f) x) (Pi.single x✝¹ (EuclideanSpace.single x✝ 1)) * (fderiv ℝ (⇑f) x) (Pi.single x✝¹ (EuclideanSpace.single x✝ 1))) -/ ring
  simp only [Particles.energy, Vp_eq, e, sq]
  --> ⊢ ∫ (x : Fin 5 → Space), ∑ i, ∑ k, 1 / 2 * (((dd (Pi.single i (e3 k))) f) x * ((dd (Pi.single i (e3 k))) f) x) + Vp x * (f x * f x) = (Hf f) f
  rw [integral_add (integrable_finsetSum _ fun _ _ => integrable_finsetSum _ fun _ _ => i _) (admV.mul f f), integral_finsetSum _ fun _ _ => integrable_finsetSum _ fun _ _ => i _, Hf]; bl
  --> ⊢ (∑ i, ∫ (a : Cf 5), ∑ i_1, 1 / 2 * (((dd (Pi.single i (e3 i_1))) f) a * ((dd (Pi.single i (e3 i_1))) f) a)) + ∫ (a : Cf 5), Vp a * (f a * f a) = ∑ d, ((Ti d) f) f + ((wf admV) f) f
  rw [wf_apply]; congr! 2; rw [integral_finsetSum _ fun _ _ => i _]; /-> x✝ : Fin 5;  a✝ : x✝ ∈ univ  ⊢ ∑ i, ∫ (a : Cf 5), 1 / 2 * (((dd (Pi.single x✝ (e3 i))) f) a * ((dd (Pi.single x✝ (e3 i))) f) a) = ((Ti x✝) f) f -/ simp only [Ti_apply, integral_const_mul, ip_apply, mul_sum]
def pe (σ : Equiv.Perm (Fin 5)) : Cf 5 ≃L[ℝ] Cf 5 := (LinearEquiv.funCongrLeft ℝ Space σ).toContinuousLinearEquiv
def pr (σ : Equiv.Perm (Fin 5)) : S5 →ₗ[ℝ] S5 := cmp (pe σ)
lemma pr_apply (σ) (f : S5) (x) : pr σ f x = f (x ∘ σ) := rfl
lemma int_perm (σ : Equiv.Perm (Fin 5)) (F : Cf 5 → ℝ) : ∫ x : Cf 5, F (x ∘ σ) = ∫ x, F x :=
  (volume_measurePreserving_piCongrLeft (fun _ => Space) σ).symm.integral_comp' F
lemma single_perm (σ : Equiv.Perm (Fin 5)) (i) (v : Space) : (Pi.single (σ i) v : Cf 5) ∘ σ = Pi.single i v := by funext j; /-> j : Fin 5  ⊢ (Pi.single (σ i) v ∘ ⇑σ) j = Pi.single i v j -/ simp [Pi.single_apply]
lemma ip_pr (σ) (f g : S5) : ip (pr σ f) (pr σ g) = ip f g := by simp only [ip_apply]; /-> ⊢ ∫ (x : Cf 5), ((pr σ) f) x * ((pr σ) g) x = ∫ (x : Cf 5), f x * g x -/ exact int_perm σ fun x => f x * g x
lemma sh_pr (σ : Equiv.Perm (Fin 5)) (i) (v : Space) (f : S5) : sh (Pi.single (σ i) v) (pr σ f) = pr σ (sh (Pi.single i v) f) := by
  ext x; /-> x : Fin 5 → Space  ⊢ ((sh (Pi.single (σ i) v)) ((pr σ) f)) x = ((pr σ) ((sh (Pi.single i v)) f)) x -/ simp only [sh_apply, pr_apply, Pi.add_comp, single_perm]
lemma Ti_pr (σ : Equiv.Perm (Fin 5)) (i) (f g : S5) : Ti (σ i) (pr σ f) (pr σ g) = Ti i f g := by
  have e (v : Space) : pe σ (Pi.single (σ i) v) = Pi.single i v := single_perm σ i v
  simp only [Ti_apply, pr, dd_cmp, e]; congr! 2; /-> x✝ : Fin 3;  a✝ : x✝ ∈ univ  ⊢ (ip ((cmp (pe σ)) ((dd (Pi.single i (e3 x✝))) f))) ((cmp (pe σ)) ((dd (Pi.single i (e3 x✝))) g)) = (ip ((dd (Pi.single i (e3 x✝))) f)) ((dd (Pi.single i (e3 x✝))) g) -/ exact ip_pr ..
lemma U_pr (σ : Equiv.Perm (Fin 5)) (i) (f g : S5) : wf (admUi (σ i)) (pr σ f) (pr σ g) = wf (admUi i) f g := by
  simp only [wf_apply]; /-> ⊢ ∫ (x : Cf 5), Un (x (σ i)) * (((pr σ) f) x * ((pr σ) g) x) = ∫ (x : Cf 5), Un (x i) * (f x * g x) -/ exact int_perm σ fun x => Un (x i) * (f x * g x)
lemma ee_pr (σ : Equiv.Perm (Fin 5)) (i j) (f g : S5) : wf (adm_ee (σ i) (σ j)) (pr σ f) (pr σ g) = wf (adm_ee i j) f g := by
  simp only [wf_apply]; /-> ⊢ ∫ (x : Cf 5), 1 / ‖x (σ i) - x (σ j)‖ * (((pr σ) f) x * ((pr σ) g) x) = ∫ (x : Cf 5), 1 / ‖x i - x j‖ * (f x * g x) -/ exact int_perm σ fun x => 1/‖x i-x j‖ * (f x * g x)
lemma Hf_pr (σ : Equiv.Perm (Fin 5)) (f g : S5) : Hf (pr σ f) (pr σ g) = Hf f g := by
  simp only [Hf_apply, ip_pr]; congr 2 <;> rw [← Equiv.sum_comp σ]
  --> ⊢ ∑ i, (((Ti (σ i)) ((pr σ) f)) ((pr σ) g) - ((wf ⋯) ((pr σ) f)) ((pr σ) g)) = ∑ i, (((Ti i) f) g - ((wf ⋯) f) g)
  · simp only [Ti_pr, U_pr]
  --> ⊢ ∑ i, ∑ j, 1 / 2 * ((wf ⋯) ((pr σ) f)) ((pr σ) g) = ∑ i, ∑ j, 1 / 2 * ((wf ⋯) f) g
  · congr! 1; rw [← Equiv.sum_comp σ]; /-> x✝ : Fin 5;  a✝ : x✝ ∈ univ  ⊢ ∑ i, 1 / 2 * ((wf ⋯) ((pr σ) f)) ((pr σ) g) = ∑ j, 1 / 2 * ((wf ⋯) f) g -/ simp only [ee_pr]
lemma Aop_pr (σ : Equiv.Perm (Fin 5)) (f : S5) : Aop (pr σ f) = pr σ (Aop f) := by
  simp only [Aop_apply]; rw [← Equiv.sum_comp σ]; /-> ⊢ ∑ i, (1 / 2) • ((sh (Pi.single (σ i) sv)) ((pr σ) f) + (sh (Pi.single (σ i) (-sv))) ((pr σ) f)) = (pr σ) (∑ i, (1 / 2) • ((sh (Pi.single i sv)) f + (sh (Pi.single i (-sv))) f)) -/ simp only [sh_pr, map_sum, map_smul, map_add]
def Sg (ψ : S5) (σ : Equiv.Perm (Fin 5)) : Prop := pr σ ψ = ψ ∨ pr σ ψ = -ψ
lemma pr_swap {ψ : S5} (h : Pauli 3 ψ) (i j : Fin 5) (a : i ≠ j) (b : i.val < 3 ↔ j.val < 3) : pr (Equiv.swap i j) ψ = -ψ := by ext x; /-> x : Cf 5  ⊢ ((pr (Equiv.swap i j)) ψ) x = (-ψ) x -/ exact h i j a b x
lemma sg_swap {ψ : S5} (h : Pauli 3 ψ) (i j : Fin 5) (b : i.val < 3 ↔ j.val < 3) : Sg ψ (Equiv.swap i j) := by
  by_cases a : i = j
  --> a : i = j
  · left; ext x; /-> x : Cf 5  ⊢ ((pr (Equiv.swap i j)) ψ) x = ψ x -/ simp [a, pr_apply]
  --> a : ¬i = j
  · exact .inr (pr_swap h i j a b)
def q1 (l μ : ℝ) : S3 →ₗ[ℝ] S3 →ₗ[ℝ] ℝ := Tf + l • ip.comp Cop + μ • ip - wf admU
lemma q1_apply (l μ : ℝ) (f g : S3) : q1 l μ f g = Tf f g + l * ip (Cop f) g + μ * ip f g - wf admU f g := rfl
lemma wfU (f g : S3) : wf admU f g = ∑ A, Zn A * wf (adm_inv (Rn A)) f g := by
  simp only [wf_apply, Un, sum_mul]; rw [integral_finsetSum _ fun A _ => ((adm_inv _).cmul _).mul f g]; /-> ⊢ ∑ i, ∫ (a : Space), Zn i * (1 / ‖a - Rn i‖) * (f a * g a) = ∑ x, Zn x * ∫ (x_1 : Space), 1 / ‖x_1 - Rn x‖ * (f x_1 * g x_1) -/ simp only [mul_assoc, integral_const_mul]
lemma wfUi (i) (f g : S5) : wf (admUi i) f g = ∑ A, Zn A * wf (adm_nuc i (Rn A)) f g := by
  simp only [wf_apply, Un, sum_mul]; rw [integral_finsetSum _ fun A _ => ((adm_nuc _ _).cmul _).mul f g]; /-> ⊢ ∑ i_1, ∫ (a : Cf 5), Zn i_1 * (1 / ‖a i - Rn i_1‖) * (f a * g a) = ∑ x, Zn x * ∫ (x_1 : Cf 5), 1 / ‖x_1 i - Rn x‖ * (f x_1 * g x_1) -/ simp only [mul_assoc, integral_const_mul]
def qi (l μ : ℝ) (i : Fin 5) (f : S5) : ℝ := Ti i f f + l * ip f (sh (Pi.single i sv) f) + μ * ip f f - wf (admUi i) f f
lemma qi_pr (l μ : ℝ) (σ : Equiv.Perm (Fin 5)) (i) (f : S5) : qi l μ (σ i) (pr σ f) = qi l μ i f := by simp only [qi, Ti_pr, sh_pr, ip_pr, U_pr]
lemma H_split (l μ : ℝ) {ψ : S5} (h : Pauli 3 ψ) : Hf ψ ψ + l * ip ψ (Aop ψ) + (5*μ - EN) * ip ψ ψ =
    3 * qi l μ 0 ψ + 2 * qi l μ 3 ψ + 6 * wf (adm_ee 0 3) ψ ψ + 3 * wf (adm_ee 0 1) ψ ψ + wf (adm_ee 3 4) ψ ψ := by
  have a (i j : Fin 5) (b : i.val < 3 ↔ j.val < 3) : qi l μ j ψ = qi l μ i ψ := by
    rw [← qi_pr l μ (Equiv.swap i j) i]; /-> ⊢ qi l μ j ψ = qi l μ ((Equiv.swap i j) i) ((pr (Equiv.swap i j)) ψ) -/ rcases sg_swap h i j b with k | k <;> simp [k, qi]
  obtain ⟨V, eV⟩ : ∃ V : Fin 5 → Fin 5 → ℝ, ∀ i j, wf (adm_ee i j) ψ ψ = V i j := ⟨_, fun _ _ => rfl⟩
  have b (i j p q r s : Fin 5) (b : (i.val < 3 ↔ j.val < 3) ∧ Equiv.swap i j p = r ∧ Equiv.swap i j q = s) : V r s = V p q := by
    obtain ⟨b, rfl, rfl⟩ := b
    --> b : ↑i < 3 ↔ ↑j < 3  ⊢ V ((Equiv.swap i j) p) ((Equiv.swap i j) q) = V p q
    rw [← eV, ← eV, ← ee_pr (Equiv.swap i j) p q]; /-> ⊢ ((wf ⋯) ψ) ψ = ((wf ⋯) ((pr (Equiv.swap i j)) ψ)) ((pr (Equiv.swap i j)) ψ) -/ rcases sg_swap h i j b with k | k <;> simp only [k, map_neg, LinearMap.neg_apply, neg_neg]
  have s (i j) : V i j = V j i := by simp only [← eV, wf_apply, norm_sub_rev]
  have z (i) : V i i = 0 := by rw [← eV, wf_apply]; /-> ⊢ ∫ (x : Cf 5), 1 / ‖x i - x i‖ * (ψ x * ψ x) = 0 -/ simp
  have a1 := a 0 1 (by decide); have a2 := a 0 2 (by decide); have a3 := a 3 4 (by decide)
  --> a1 : qi l μ 1 ψ = qi l μ 0 ψ;  a2 : qi l μ 2 ψ = qi l μ 0 ψ;  a3 : qi l μ 4 ψ = qi l μ 3 ψ
  simp only [Hf_apply, Aop_self, eV, Fin.sum_univ_five, z, qi] at a1 a2 a3 ⊢
  --> a1 : ((Ti 1) ψ) ψ + l * (ip ψ) ((sh (Pi.single 1 sv)) ψ) + μ * (ip ψ) ψ - ((wf ⋯) ψ) ψ = ((Ti 0) ψ) ψ + l * (ip ψ) ((sh (Pi.single 0 sv)) ψ) + μ * (ip ψ) ψ - ((wf ⋯) ψ) ψ
  --> a2 : ((Ti 2) ψ) ψ + l * (ip ψ) ((sh (Pi.single 2 sv)) ψ) + μ * (ip ψ) ψ - ((wf ⋯) ψ) ψ = ((Ti 0) ψ) ψ + l * (ip ψ) ((sh (Pi.single 0 sv)) ψ) + μ * (ip ψ) ψ - ((wf ⋯) ψ) ψ
  --> a3 : ((Ti 4) ψ) ψ + l * (ip ψ) ((sh (Pi.single 4 sv)) ψ) + μ * (ip ψ) ψ - ((wf ⋯) ψ) ψ = ((Ti 3) ψ) ψ + l * (ip ψ) ((sh (Pi.single 3 sv)) ψ) + μ * (ip ψ) ψ - ((wf ⋯) ψ) ψ
  --> ⊢ (long)
  linarith [b 1 2 0 1 0 2 (by decide), b 0 1 0 2 1 2 (by decide), b 0 1 0 3 1 3 (by decide), b 0 2 0 3 2 3 (by decide), b 3 4 0 3 0 4 (by decide), b 3 4 1 3 1 4 (by decide), b 3 4 2 3 2 4 (by decide),
    s 0 1, s 0 2, s 0 3, s 0 4, s 1 2, s 1 3, s 1 4, s 2 3, s 2 4, s 3 4]
open Matrix (vecCons)
variable {u : ℕ → Space → ℝ}
lemma onered (hu : Frame u) (l μ : ℝ) (n : ℕ) (M : ℕ → ℕ → ℝ)
    (hq : ∀ f : S3, Cc f → ∑ a ∈ range n, ∑ b ∈ range n, (∫ x, u a x * f x) * M a b * (∫ x, u b x * f x) ≤ q1 l μ f f) {ψ : S5} (h : Cc ψ) :
    ∃ v ≤ qi l μ 0 ψ, Tendsto (fun N => SN N fun s => ∑ a ∈ range n, ∑ b ∈ range n, co u ψ (vecCons a s) * M a b * co u ψ (vecCons b s)) atTop (𝓝 v) := by
  have c (a) := h.ctr (hu.m a)
  --> c : ∀ (a : ℕ), Cc (ctr (u a) ⇑ψ)
  refine ⟨∑ a ∈ range n, ∑ b ∈ range n, M a b * ∫ x, ctr (u a) ψ x * ctr (u b) ψ x, ?_, ?_⟩; swap
  --> ⊢ Tendsto … atTop (𝓝 (∑ a ∈ range n, ∑ b ∈ range n, M a b * ∫ (x : Cf 4), ctr (u a) (⇑ψ) x * ctr (u b) (⇑ψ) x))
  · refine (tendsto_finsetSum _ fun a _ => tendsto_finsetSum _ fun b _ => (pars2 hu (c a) (c b)).const_mul (M a b)).congr fun N => ?_
    --> N : ℕ
    --> ⊢ (∑ c ∈ range n, ∑ c_1 ∈ range n, M c c_1 * SN N fun a => co u (ctr (u c) ⇑ψ) a * co u (ctr (u c_1) ⇑ψ) a) = …
    simp only [SN, mul_sum, co_cons hu h]; symm; rw [sum_comm]; congr! 1; rw [sum_comm]; congr! 2; /-> a✝² : x✝² ∈ range n;  a✝¹ : x✝¹ ∈ range n;  x✝ : Fin 4 → ℕ;  a✝ : x✝ ∈ Fintype.piFinset fun x => range N  ⊢ co u (ctr (u x✝²) ⇑ψ) x✝ * M x✝² x✝¹ * co u (ctr (u x✝¹) ⇑ψ) x✝ = M x✝² x✝¹ * (co u (ctr (u x✝²) ⇑ψ) x✝ * co u (ctr (u x✝¹) ⇑ψ) x✝) -/ ring
  --> ⊢ ∑ a ∈ range n, ∑ b ∈ range n, M a b * ∫ (x : Cf 4), ctr (u a) (⇑ψ) x * ctr (u b) (⇑ψ) x ≤ qi l μ 0 ψ
  let R (F : Cf 4 → ℝ) (v : ℝ) := Integrable F ∧ v = ∫ x, F x
  have add {F G v w} (a : R F v) (b : R G w) : R (fun x => F x + G x) (v+w) := ⟨a.1.add b.1, by rw [integral_add a.1 b.1, a.2, b.2]⟩
  have sub {F G v w} (a : R F v) (b : R G w) : R (fun x => F x - G x) (v-w) := ⟨a.1.sub b.1, by rw [integral_sub a.1 b.1, a.2, b.2]⟩
  have mul (c : ℝ) {F v} (a : R F v) : R (fun x => c * F x) (c*v) := ⟨a.1.const_mul c, by rw [integral_const_mul, a.2]⟩
  have I (f g : S5) : R _ _ := int_cons (imul f g)
  --> I : ∀ (f g : S5), R (fun x => ∫ (y : Space), f (vecCons y x) * g (vecCons y x)) (∫ (x : Cf (4 + 1)), f x * g x)
  have D (k) := I (dd (Pi.single 0 (e3 k)) ψ) (dd (Pi.single 0 (e3 k)) ψ)
  --> D : ∀ (k : Fin 3), R (fun x => ∫ (y : Space), ((dd (Pi.single 0 (e3 k))) ψ) (vecCons y x) * ((dd (Pi.single 0 (e3 k))) ψ) (vecCons y x)) (∫ (x : Cf (4 + 1)), ((dd (Pi.single 0 (e3 k))) ψ) x * ((dd (Pi.single 0 (e3 k))) ψ) x)
  have r := sub (add (add (mul (1/2) (add (add (D 0) (D 1)) (D 2))) (mul l (I ψ (sh (Pi.single 0 sv) ψ)))) (mul μ (I ψ ψ))) (int_cons ((admUi 0).mul ψ ψ))
  have j (a b) := ((c a).mul (c b)).const_mul (M a b)
  --> j : ∀ (a b : ℕ), Integrable (fun x => M a b * (ctr (u a) (⇑ψ) x * ctr (u b) (⇑ψ) x)) volume
  simp only [qi, Ti_apply, Fin.sum_univ_three, ip_apply, wf_apply]; rw [r.2]
  simp only [← integral_const_mul (M _ _), ← integral_finsetSum _ fun b _ => j _ b]
  rw [← integral_finsetSum _ fun a _ => integrable_finsetSum _ fun b _ => j a b]
  refine integral_mono (integrable_finsetSum _ fun a _ => integrable_finsetSum _ fun b _ => j a b) r.1 fun x => ?_
  --> x : Cf 4  ⊢ (long)
  have ad (y v : Space) : vecCons y x + Pi.single 0 v = vecCons (y+v) x := by funext i; /-> i : Fin (Nat.succ 4)  ⊢ (vecCons y x + Pi.single 0 v) i = vecCons (y + v) x i -/ refine Fin.cases ?_ (fun i => ?_) i <;> simp
  have el : (fun y => vecCons y x) = fun y => vecCons 0 x + ContinuousLinearMap.single ℝ (fun _ => Space) 0 y := by funext y; /-> y : Space  ⊢ vecCons y x = vecCons 0 x + (ContinuousLinearMap.single ℝ (fun x => Space) 0) y -/ simp only [ContinuousLinearMap.single_apply, ad, zero_add]
  --> el : (fun y => vecCons y x) = fun y => vecCons 0 x + (ContinuousLinearMap.single ℝ (fun x => Space) 0) y
  --> ⊢ (long)
  let f : S3 := (h.slice x).s.toSchwartzMap ((ψ.smooth ⊤).comp (f := fun y => vecCons y x) (by rw [el]; /-> ⊢ ContDiff ℝ ↑⊤ fun y => vecCons 0 x + (ContinuousLinearMap.single ℝ (fun x => Space) 0) y -/ fun_prop))
  have ef (y) : f y = ψ (vecCons y x) := rfl
  have d (v y) : dd v f y = dd (Pi.single 0 v) ψ (vecCons y x) := by
    rw [dd_apply, show fderiv ℝ f y = _ from ((ψ.hasFDerivAt _).comp (f := fun y => vecCons y x) y (by rw [el]; exact (ContinuousLinearMap.single ℝ (fun _ => Space) 0).hasFDerivAt.const_add _)).fderiv]; /-> ⊢ (fderiv ℝ (⇑ψ) (vecCons y x) ∘SL ContinuousLinearMap.single ℝ (fun x => Space) 0) v = … -/ rfl
  have k : ip (Cop f) f = ip f (sh sv f) := by rw [Cop_apply]; bl; rw [ip_sh (-sv), neg_neg, ip_comm]; /-> ⊢ 1 / 2 * ((ip f) ((sh sv) f) + (ip f) ((sh sv) f)) = (ip f) ((sh sv) f) -/ ring
  refine le_of_eq_of_le (by simp only [ctr, ef]; congr! 2; ring) ((hq f (h.slice x)).trans_eq ?_)
  rw [q1_apply, k]; simp only [Tf_apply, Fin.sum_univ_three, ip_apply, wf_apply, d, sh_apply, ef, ad, Matrix.cons_val_zero]
lemma co_pr (σ : Equiv.Perm (Fin 5)) (ψ : S5) (a : Fin 5 → ℕ) : co u (pr σ ψ) a = co u ψ (a ∘ σ) := by
  rw [co, co]; conv_rhs => rw [← int_perm σ]
  --> ⊢ ∫ (x : Cf 5), (∏ i, u (a i) (x i)) * ((pr σ) ψ) x = ∫ (x : Cf 5), (∏ i, u ((a ∘ ⇑σ) i) ((x ∘ ⇑σ) i)) * ψ (x ∘ ⇑σ)
  congr 1; ext x; rw [← Equiv.prod_comp σ]; /-> x : Cf 5  ⊢ (∏ i, u (a (σ i)) (x (σ i))) * ((pr σ) ψ) x = (∏ i, u ((a ∘ ⇑σ) i) ((x ∘ ⇑σ) i)) * ψ (x ∘ ⇑σ) -/ rfl
lemma Cc.pr {ψ : S5} (h : Cc ψ) (σ) : Cc (pr σ ψ) := ⟨map_continuous _, h.s.comp_homeomorph (pe σ).toHomeomorph⟩
lemma prodco (hu : Frame u) (n : ℕ) {N : ℕ} {f : Cf N → ℝ} (h : Cc f) (g : Fin N → S3) (B : Fin N → ℕ → ℝ)
    (hg : ∀ i f, Cc f → ∫ x, g i x * f x = ∑ a ∈ range n, B i a * ∫ x, u a x * f x) :
    ∫ x : Cf N, (∏ i, g i (x i)) * f x = SN n fun a => (∏ i, B i (a i)) * co u f a := by
  have i {N} {w f : Cf N → ℝ} (hw : Continuous w) (h : Cc f) : Integrable fun x => w x * f x := (hw.mul h.c).integrable_of_hasCompactSupport h.s.mul_left
  induction N with
  --> f : Cf 0 → ℝ;  g : Fin 0 → S3;  B : Fin 0 → ℕ → ℝ;  hg : ∀ (i : Fin 0) (f : Space → ℝ), …
  --> ⊢ ∫ (x : Cf 0), (∏ i, (g i) (x i)) * f x = SN n fun a => (∏ i, B i (a i)) * co u f a
  | zero => simp [SN_zero, co]
  | succ N ih =>
    --> ih : ∀ {f : Cf N → ℝ}, Cc f → ∀ (g : Fin N → S3) (B : Fin N → ℕ → ℝ), (∀ (i : Fin N) (f : Space → ℝ), Cc f → ∫ (x : Space), (g i) x * f x = ∑ a ∈ range n, B i a * ∫ (x : Space), u a x * f x) → ∫ (x : Cf N), (∏ i, (g i) (x i)) * f x = SN n fun a => (∏ i, B i (a i)) * co u f a
    --> f : Cf (N + 1) → ℝ;  g : Fin (N + 1) → S3;  B : Fin (N + 1) → ℕ → ℝ
    --> hg : ∀ (i : Fin (N + 1)) (f : Space → ℝ), …
    --> ⊢ ∫ (x : Cf (N + 1)), (∏ i, (g i) (x i)) * f x = SN n fun a => (∏ i, B i (a i)) * co u f a
    have c1 (a) := h.ctr (hu.m a)
    --> c1 : ∀ (a : ℕ), Cc (ctr (u a) f)
    have e (x : Cf N) : ∫ y, (∏ i, g i (vecCons y x i)) * f (vecCons y x) = ∑ a ∈ range n, B 0 a * ((∏ i : Fin N, g i.succ (x i)) * ctr (u a) f x) := by
      simp only [Fin.prod_univ_succ, Matrix.cons_val_zero, Matrix.cons_val_succ, mul_right_comm _ (Finset.prod _ _)]; rw [integral_mul_const, hg _ _ (h.slice x), sum_mul]; congr! 1; rw [ctr]; /-> a✝ : x✝ ∈ range n  ⊢ (B 0 x✝ * ∫ (x_1 : Space), u x✝ x_1 * f (vecCons x_1 x)) * ∏ x_1, (g x_1.succ) (x x_1) = B 0 x✝ * ((∏ x_1, (g x_1.succ) (x x_1)) * ∫ (y : Space), u x✝ y * f (vecCons y x)) -/ ring
    rw [(int_cons (i (by fun_prop) h)).2]; simp only [e]
    --> ⊢ ∫ (x : Cf N), ∑ a ∈ range n, B 0 a * ((∏ i, (g i.succ) (x i)) * ctr (u a) f x) = …
    rw [integral_finsetSum _ fun a _ => (i (by fun_prop) (c1 a)).const_mul _, SN_succ]
    --> ⊢ ∑ i ∈ range n, ∫ (a : Cf N), B 0 i * ((∏ i, (g i.succ) (a i)) * ctr (u i) f a) = ∑ a ∈ range n, SN n fun s => (∏ i, B i (vecCons a s i)) * co u f (vecCons a s)
    refine sum_congr rfl fun a _ => ?_
    --> a : ℕ;  x✝ : a ∈ range n  ⊢ ∫ (a_1 : Cf N), B 0 a * ((∏ i, (g i.succ) (a_1 i)) * ctr (u a) f a_1) = …
    rw [integral_const_mul, ih (c1 a) _ _ fun i => hg i.succ]; /-> ⊢ (B 0 a * SN n fun a_1 => (∏ i, B i.succ (a_1 i)) * co u (ctr (u a) f) a_1) = … -/ simp only [SN, mul_sum, co_cons hu h, Fin.prod_univ_succ, Matrix.cons_val_zero, Matrix.cons_val_succ, mul_assoc]
structure Cv (F : ℝ → S5) (f : S5) : Prop where
  t : ∀ x, Tendsto (fun t => F t x) (𝓝[>] 0) (𝓝 (f x))
  b : ∃ g k : S5, ∀ᶠ t in 𝓝[>] 0, ∀ x, |F t x| ≤ |g x| + |k x|
lemma Cv.c (f : S5) : Cv (fun _ => f) f := ⟨fun _ => tendsto_const_nhds, f, 0, by simp⟩
lemma Cv.sh {F f} (h : Cv F f) (v) : Cv (fun t => sh v (F t)) (sh v f) :=
  let ⟨g,k,b⟩ := h.b; ⟨fun x => by simpa using h.t (x+v), W.sh v g, W.sh v k, b.mono fun t b x => by simpa using b (x+v)⟩
lemma Cv.wf {F f G g} (h : Cv F f) (k : Cv G g) {w} (a : Adm w) : Tendsto (fun t => wf a (F t) (G t)) (𝓝[>] 0) (𝓝 (wf a f g)) := by
  obtain ⟨p,q,b⟩ := h.b; obtain ⟨r,s,c⟩ := k.b
  --> p q : S5;  b : ∀ᶠ (t : ℝ) in 𝓝[>] 0, ∀ (x : Cf 5), |(F t) x| ≤ |p x| + |q x|;  r s : S5
  --> c : ∀ᶠ (t : ℝ) in 𝓝[>] 0, ∀ (x : Cf 5), |(G t) x| ≤ |r x| + |s x|
  simp only [wf_apply]
  --> ⊢ Tendsto (fun t => ∫ (x : Cf 5), w x * ((F t) x * (G t) x)) (𝓝[>] 0) (𝓝 (∫ (x : Cf 5), w x * (f x * g x)))
  refine tendsto_integral_filter_of_dominated_convergence _ (.of_forall fun _ => (a.mul _ _).1) ?_
    (((a.mul p r).abs.add (a.mul p s).abs).add ((a.mul q r).abs.add (a.mul q s).abs)) (ae_of_all _ fun x => ((h.t x).mul (k.t x)).const_mul _)
  --> ⊢ ∀ᶠ (n : ℝ) in 𝓝[>] 0, ∀ᵐ (a : Cf 5), ‖w a * ((F n) a * (G n) a)‖ ≤ (((fun a => |w a * (p a * r a)|) + fun a => |w a * (p a * s a)|) + ((fun a => |w a * (q a * r a)|) + fun a => |w a * (q a * s a)|)) a
  filter_upwards [b,c] with t b c; refine ae_of_all _ fun x => ?_
  --> t : ℝ;  b : ∀ (x : Cf 5), |(F t) x| ≤ |p x| + |q x|;  c : ∀ (x : Cf 5), |(G t) x| ≤ |r x| + |s x|
  --> x : Cf 5  ⊢ ‖w x * ((F t) x * (G t) x)‖ ≤ … x
  simp only [Pi.add_apply, norm_eq_abs, abs_mul]
  --> ⊢ |w x| * (|(F t) x| * |(G t) x|) ≤ |w x| * (|p x| * |r x|) + |w x| * (|p x| * |s x|) + (|w x| * (|q x| * |r x|) + |w x| * (|q x| * |s x|))
  exact (mul_le_mul_of_nonneg_left (mul_le_mul (b x) (c x) (abs_nonneg _) (by positivity)) (abs_nonneg _)).trans_eq (by ring)
lemma cutoff {f : S5} (h : Pauli 3 f) : ∃ F : ℝ → S5, (∀ t > 0, Cc (F t) ∧ Pauli 3 (F t)) ∧ Cv F f ∧ ∀ v, Cv (fun t => dd v (F t)) (dd v f) := by
  let b : ContDiffBump (0 : Space) := default
  have cs : HasCompactSupport fun x : Cf 5 => ∏ i, b (x i) := HasCompactSupport.intro (isCompact_univ_pi fun _ => b.hasCompactSupport) fun x hx => by
    --> x : Cf 5;  hx : x ∉ Set.univ.pi fun x => tsupport ↑b  ⊢ ∏ i, ↑b (x i) = 0
    simp only [Set.mem_univ_pi, not_forall] at hx; obtain ⟨i, hi⟩ := hx; /-> i : Fin 5;  hi : x i ∉ tsupport ↑b -/ exact prod_eq_zero (mem_univ i) (image_eq_zero_of_notMem_tsupport hi)
  let χ : S5 := cs.toSchwartzMap (contDiff_prod fun i _ => b.contDiff.comp (contDiff_apply ℝ Space i))
  have χ0 : χ 0 = 1 := show ∏ _i : Fin 5, b 0 = 1 from prod_eq_one fun i _ => b.one_of_mem_closedBall (by simp [b.rIn_pos.le])
  have χp (σ : Equiv.Perm (Fin 5)) (x : Cf 5) : χ (x ∘ σ) = χ x := Equiv.prod_comp σ fun i => b (x i)
  have cs : HasCompactSupport χ := cs
  clear_value χ
  let F (t : ℝ) : S5 := smulLeftCLM ℝ (fun x => χ (t • x)) f
  have e (t) : ⇑(F t) = fun x => χ (t • x) * f x := smulLeftCLM_apply (χ.hasTemperateGrowth.comp (t • ContinuousLinearMap.id ℝ (Cf 5)).hasTemperateGrowth) f
  have d (v t x) : dd v (F t) x = χ (t • x) * dd v f x + t * dd v χ (t • x) * f x := by
    rw [dd_apply, e, show fderiv ℝ (fun x => χ (t • x) * f x) x = _ from (((χ.hasFDerivAt _).comp x ((hasFDerivAt_id x).const_smul t)).fun_mul (f.hasFDerivAt x)).fderiv]; simp [dd_apply]; /-> ⊢ f x * (t * (fderiv ℝ (⇑χ) (t • x)) v) = t * (fderiv ℝ (⇑χ) (t • x)) v * f x -/ ring
  obtain ⟨C, hC⟩ := sbd χ
  --> C : ℝ;  hC : ∀ (x : Cf 5), |χ x| ≤ C
  refine ⟨F, fun t ht => ⟨⟨map_continuous _, by rw [e]; exact (cs.comp_smul ht.ne').mul_right⟩, fun i j a b x => ?_⟩, ⟨fun x => ?_, C • f, 0, .of_forall fun t x => ?_⟩, fun v => ⟨fun x => ?_, ?_⟩⟩
  --> cs✝ : HasCompactSupport fun x => ∏ i, ↑b✝ (x i);  t : ℝ;  ht : t > 0;  i j : Fin 5;  a : i ≠ j
  --> b : ↑i < 3 ↔ ↑j < 3;  x : Fin 5 → Space  ⊢ (F t) (x ∘ ⇑(Equiv.swap i j)) = -(F t) x
  · simp only [e, h i j a b x, mul_neg]; congr 2; /-> ⊢ χ (t • x ∘ ⇑(Equiv.swap i j)) = χ (t • x) -/ exact χp _ (t • x)
  --> x : Cf 5  ⊢ Tendsto (fun t => (F t) x) (𝓝[>] 0) (𝓝 (f x))
  · simp only [e]; /-> ⊢ Tendsto (fun t => χ (t • x) * f x) (𝓝[>] 0) (𝓝 (f x)) -/ exact (Continuous.tendsto' (by fun_prop) _ _ (by simp [χ0])).mono_left nhdsWithin_le_nhds
  --> t : ℝ;  x : Cf 5  ⊢ |(F t) x| ≤ |(C • f) x| + |0 x|
  · simp [e]; gcongr ?_ * _; /-> ⊢ |χ (t • x)| ≤ |C| -/ exact (hC _).trans (le_abs_self _)
  --> v x : Cf 5  ⊢ Tendsto (fun t => ((dd v) (F t)) x) (𝓝[>] 0) (𝓝 (((dd v) f) x))
  · simp only [d]; /-> ⊢ Tendsto (fun t => χ (t • x) * ((dd v) f) x + t * ((dd v) χ) (t • x) * f x) (𝓝[>] 0) (𝓝 (((dd v) f) x)) -/ exact (Continuous.tendsto' (by fun_prop) _ _ (by simp [χ0])).mono_left nhdsWithin_le_nhds
  --> v : Cf 5  ⊢ ∃ g k, ∀ᶠ (t : ℝ) in 𝓝[>] 0, ∀ (x : Cf 5), |((dd v) (F t)) x| ≤ |g x| + |k x|
  · obtain ⟨D, hD⟩ := sbd (dd v χ)
    --> D : ℝ;  hD : ∀ (x : Cf 5), |((dd v) χ) x| ≤ D
    refine ⟨C • dd v f, (1*D) • f, ?_⟩
    --> ⊢ ∀ᶠ (t : ℝ) in 𝓝[>] 0, ∀ (x : Cf 5), |((dd v) (F t)) x| ≤ |(C • (dd v) f) x| + |((1 * D) • f) x|
    filter_upwards [Ioo_mem_nhdsGT one_pos] with t ht x
    --> t : ℝ;  ht : t ∈ Set.Ioo 0 1;  x : Cf 5
    rw [d]; refine (abs_add_le _ _).trans ?_
    --> ⊢ |χ (t • x) * ((dd v) f) x| + |t * ((dd v) χ) (t • x) * f x| ≤ |(C • (dd v) f) x| + |((1 * D) • f) x|
    change _ ≤ |C * dd v f x| + |1*D * f x|; simp only [abs_mul]; gcongr ?_ * _ + ?_ * ?_ * _
    --> ⊢ |χ (t • x)| ≤ |C|
    exacts [(hC _).trans (le_abs_self _), abs_le_abs_of_nonneg ht.1.le ht.2.le, (hD _).trans (le_abs_self _)]
lemma extend (l E : ℝ) (n : ℕ) (ν : ℕ → ℝ) (g : ℕ → S5) (h : ∀ f : S5, Cc f → Pauli 3 f → E * ip f f ≤ Hf f f + l * ip f (Aop f) + ∑ k ∈ range n, ν k * ip (g k) f^2)
    {f : S5} (hf : Pauli 3 f) : E * ip f f ≤ Hf f f + l * ip f (Aop f) + ∑ k ∈ range n, ν k * ip (g k) f^2 := by
  obtain ⟨F, a, b, c⟩ := cutoff hf
  --> F : ℝ → S5;  a : ∀ t > 0, Cc ⇑(F t) ∧ Pauli 3 ⇑(F t);  b : Cv F f
  --> c : ∀ (v : Cf 5), Cv (fun t => (dd v) (F t)) ((dd v) f)
  have I {F f G g} (h : Cv F f) (k : Cv G g) : Tendsto (fun t => ip (F t) (G t)) (𝓝[>] 0) (𝓝 (ip f g)) := h.wf k _
  refine le_of_tendsto_of_tendsto ((I b b).const_mul E) (.add (.add ?_ (.const_mul _ ?_)) (tendsto_finsetSum _ fun k _ => ((I (.c _) b).pow 2).const_mul _))
    (eventually_nhdsWithin_of_forall fun t ht => h (F t) (a t ht).1 (a t ht).2)
  --> ⊢ Tendsto (fun t => (Hf (F t)) (F t)) (𝓝[>] 0) (𝓝 ((Hf f) f))
  · simp only [Hf, LinearMap.add_apply, LinearMap.sum_apply, Ti_apply]
    --> ⊢ Tendsto (fun t => ∑ x, 1 / 2 * ∑ k, (ip ((dd (Pi.single x (e3 k))) (F t))) ((dd (Pi.single x (e3 k))) (F t)) + ((wf admV) (F t)) (F t)) (𝓝[>] 0) (𝓝 (∑ x, 1 / 2 * ∑ k, (ip ((dd (Pi.single x (e3 k))) f)) ((dd (Pi.single x (e3 k))) f) + ((wf admV) f) f))
    exact (tendsto_finsetSum _ fun _ _ => .const_mul _ (tendsto_finsetSum _ fun _ _ => I (c _) (c _))).add (b.wf b _)
  --> ⊢ Tendsto (fun t => (ip (F t)) (Aop (F t))) (𝓝[>] 0) (𝓝 ((ip f) (Aop f)))
  · simp only [Aop_self]; /-> ⊢ Tendsto (fun t => ∑ i, (ip (F t)) ((sh (Pi.single i sv)) (F t))) (𝓝[>] 0) (𝓝 (∑ i, (ip f) ((sh (Pi.single i sv)) f))) -/ exact tendsto_finsetSum _ fun _ _ => I b (b.sh _)
end W
end
end

section
set_option autoImplicit false
open MeasureTheory Real Finset Filter Topology SchwartzMap LineDeriv
open scoped RealInnerProductSpace
noncomputable section
namespace W
syntax "∑" ident "≺" term:max "," term:67 : term
macro_rules | `(∑ $i:ident ≺ $n, $f) => `(Finset.sum (Finset.range $n) fun $i => $f)
lemma rot2 {s t : Finset ℕ} {f : ℕ → ℕ → ℝ} : ∑ a ∈ s, ∑ b ∈ t, f a b = ∑ b ∈ t, ∑ a ∈ s, f a b := sum_comm
lemma rot3 {s t u : Finset ℕ} {f : ℕ → ℕ → ℕ → ℝ} : ∑ a ∈ s, ∑ b ∈ t, ∑ c ∈ u, f a b c = ∑ c ∈ u, ∑ a ∈ s, ∑ b ∈ t, f a b c := (sum_congr rfl fun _ _ => rot2).trans rot2
lemma rot4 {s t u v : Finset ℕ} {f : ℕ → ℕ → ℕ → ℕ → ℝ} : ∑ a ∈ s, ∑ b ∈ t, ∑ c ∈ u, ∑ d ∈ v, f a b c d = ∑ d ∈ v, ∑ a ∈ s, ∑ b ∈ t, ∑ c ∈ u, f a b c d := (sum_congr rfl fun _ _ => rot3).trans rot2
lemma rot5 {s t u v w : Finset ℕ} {f : ℕ → ℕ → ℕ → ℕ → ℕ → ℝ} : ∑ a ∈ s, ∑ b ∈ t, ∑ c ∈ u, ∑ d ∈ v, ∑ e ∈ w, f a b c d e = ∑ e ∈ w, ∑ a ∈ s, ∑ b ∈ t, ∑ c ∈ u, ∑ d ∈ v, f a b c d e := (sum_congr rfl fun _ _ => rot4).trans rot2
lemma scg {n : ℕ} {f g : ℕ → ℝ} (h : ∀ i < n, f i = g i) : ∑ i ≺ n, f i = ∑ i ≺ n, g i := sum_congr rfl fun i hi => h i (mem_range.1 hi)
lemma sle' {n : ℕ} {f g : ℕ → ℝ} (h : ∀ i < n, f i ≤ g i) : ∑ i ≺ n, f i ≤ ∑ i ≺ n, g i := sum_le_sum fun i hi => h i (mem_range.1 hi)
lemma sle (n : ℕ) {f g : ℕ → ℝ} (h : ∀ i, f i ≤ g i) : ∑ i ≺ n, f i ≤ ∑ i ≺ n, g i := sum_le_sum fun i _ => h i
syntax "sp0 " tactic : tactic
macro_rules | `(tactic| sp0 $t) => `(tactic| first
  | ((with_reducible refine scg fun _ _ => ?_); sp0 $t)
  | ((with_reducible refine rot2.trans (scg fun _ _ => ?_)); sp0 $t)
  | ((with_reducible refine rot3.trans (scg fun _ _ => ?_)); sp0 $t)
  | ((with_reducible refine rot4.trans (scg fun _ _ => ?_)); sp0 $t)
  | ((with_reducible refine rot5.trans (scg fun _ _ => ?_)); sp0 $t)
  | ((fail_if_success (with_reducible refine scg fun _ _ => ?_)); ($t:tactic); done))
macro "sp" : tactic => `(tactic| ((try simp only [pow_two, Finset.sum_mul, Finset.mul_sum, Finset.sum_div, ← Finset.sum_neg_distrib]) <;> sp0 ring1))
def dot (n : ℕ) (x y : ℕ → ℝ) : ℝ := ∑ i ≺ n, x i * y i
def nr (n : ℕ) (x : ℕ → ℝ) : ℝ := ∑ i ≺ n, x i^2
def qf (n : ℕ) (M : ℕ → ℕ → ℝ) (x : ℕ → ℝ) : ℝ := ∑ i ≺ n, ∑ j ≺ n, x i * M i j * x j
def d2 (n : ℕ) (x y : ℕ → ℕ → ℝ) : ℝ := ∑ i ≺ n, ∑ j ≺ n, x i j * y i j
def n3 (n : ℕ) (x : ℕ → ℕ → ℕ → ℝ) : ℝ := ∑ a ≺ n, ∑ b ≺ n, ∑ c ≺ n, x a b c^2
lemma nr_nn (n x) : 0 ≤ nr n x := by unfold nr; positivity
lemma n3_nn (n x) : 0 ≤ n3 n x := by unfold n3; /-> ⊢ 0 ≤ ∑ a ∈ range n, ∑ b ∈ range n, ∑ c ∈ range n, x a b c ^ 2 -/ positivity
lemma dot_neg (n x) (y : ℕ → ℝ) : dot n x (fun i => -y i) = -dot n x y := by simp [dot]
lemma dot_zero (n x) : dot n x (fun _ => 0) = 0 := by simp [dot]
macro "sn" loc:(Lean.Parser.Tactic.location)? : tactic => `(tactic| simp only [Finset.sum_add_distrib, Finset.sum_sub_distrib, Finset.sum_neg_distrib, ← Finset.mul_sum, Finset.sum_const_zero] $[$loc]?)
lemma pa2 (N : ℕ) (X : ℕ → ℕ → ℝ) (h : ∀ a b, X b a = -X a b) (β φ : ℕ → ℝ) :
    2 * dot N β φ^2 ≤ (∑ a ≺ N, ∑ b ≺ N, X a b^2) + 4 * (∑ b ≺ N, φ b * dot N β (X · b)) + 2 * (nr N β * nr N φ) := by
  have k := sle N fun a => sle N fun b => show 2*(β a*φ a*(β b*φ b)) ≤ X a b^2 + 2*(φ b*(β a*X a b)) + 2*(φ a*(β b*X b a)) + β a^2*φ b^2 + β b^2*φ a^2 by
    rw [h a b]; /-> ⊢ 2 * (β a * φ a * (β b * φ b)) ≤ … + 2 * (φ a * (β b * -X a b)) + β a ^ 2 * φ b ^ 2 + β b ^ 2 * φ a ^ 2 -/ linarith [sq_nonneg (X a b + β a*φ b - β b*φ a)]
  --> k : ∑ i ∈ range N, ∑ i_1 ∈ range N, 2 * (β i * φ i * (β i_1 * φ i_1)) ≤ ∑ i ∈ range N, ∑ i_1 ∈ range N, (X i i_1 ^ 2 + 2 * (φ i_1 * (β i * X i i_1)) + 2 * (φ i * (β i_1 * X i_1 i)) + β i ^ 2 * φ i_1 ^ 2 + β i_1 ^ 2 * φ i ^ 2)
  have e : ∑ a ≺ N, ∑ b ≺ N, φ b*(β a*X a b) = ∑ b ≺ N, φ b * ∑ a ≺ N, β a*X a b := by sp
  sn at k; simp only [← sum_mul, ← mul_sum] at k; unfold dot nr; linarith
lemma pa3' (N : ℕ) (X Y : ℕ → ℕ → ℕ → ℝ) (h : ∀ a b d, X b a d = -X a b d) (h' : ∀ a b d, X a d b = -X a b d) (hY : ∀ a b d, Y a d b = -Y a b d) :
    6 * (∑ a ≺ N, ∑ b ≺ N, ∑ d ≺ N, Y a b d * Y b a d) ≤ n3 N X + 6 * (∑ a ≺ N, ∑ b ≺ N, ∑ d ≺ N, Y a b d * X a b d) + 3 * n3 N Y := by
  let F (a b d) := 2*(Y a b d * X a b d) + Y a b d^2 - 2*(Y a b d * Y b a d)
  have k := sle N fun a => sle N fun b => sle N fun d => show 0 ≤ X a b d^2 + F a b d + F b d a + F d a b by
    simp only [F]; rw [h' b a d, h a b d, h a d b, h' a b d, hY b d a, hY d a b, hY a b d]; /-> ⊢ 0 ≤ X a b d ^ 2 + (2 * (Y a b d * X a b d) + Y a b d ^ 2 - 2 * (Y a b d * -Y b d a)) + (2 * (Y b d a * - -X a b d) + Y b d a ^ 2 - 2 * (Y b d a * -Y d a b)) + (2 * (Y d a b * - -X a b d) + Y d a b ^ 2 - 2 * (Y d a b * -Y a b d)) -/ linarith [sq_nonneg (X a b d + Y a b d + Y b d a + Y d a b)]
  --> k : ∑ i ∈ range N, ∑ i ∈ range N, ∑ i ∈ range N, 0 ≤ ∑ i ∈ range N, ∑ i_1 ∈ range N, ∑ i_2 ∈ range N, (X i i_1 i_2 ^ 2 + F i i_1 i_2 + F i_1 i_2 i + F i_2 i i_1)
  sn at k
  --> k : 0 ≤ ∑ x ∈ range N, ∑ x_1 ∈ range N, ∑ x_2 ∈ range N, X x x_1 x_2 ^ 2 + ∑ x ∈ range N, ∑ x_1 ∈ range N, ∑ x_2 ∈ range N, F x x_1 x_2 + ∑ x ∈ range N, ∑ x_1 ∈ range N, ∑ x_2 ∈ range N, F x_1 x_2 x + ∑ x ∈ range N, ∑ x_1 ∈ range N, ∑ x_2 ∈ range N, F x_2 x x_1
  rw [show ∑ a ≺ N, ∑ b ≺ N, ∑ d ≺ N, F b d a = ∑ a ≺ N, ∑ b ≺ N, ∑ d ≺ N, F a b d from rot3.symm, show ∑ a ≺ N, ∑ b ≺ N, ∑ d ≺ N, F d a b = ∑ a ≺ N, ∑ b ≺ N, ∑ d ≺ N, F a b d from rot3] at k
  --> k : 0 ≤ … + ∑ a ∈ range N, ∑ b ∈ range N, ∑ d ∈ range N, F a b d + ∑ a ∈ range N, ∑ b ∈ range N, ∑ d ∈ range N, F a b d
  simp only [F] at k; sn at k; unfold n3; /-> ⊢ … ≤ ∑ a ∈ range N, ∑ b ∈ range N, ∑ c ∈ range N, X a b c ^ 2 + … + 3 * ∑ a ∈ range N, ∑ b ∈ range N, ∑ c ∈ range N, Y a b c ^ 2 -/ linarith
lemma pa3 (N : ℕ) (X : ℕ → ℕ → ℕ → ℝ) (h : ∀ a b d, X b a d = -X a b d) (h' : ∀ a b d, X a d b = -X a b d) (β : ℕ → ℝ) (φ : ℕ → ℕ → ℝ) (hφ : ∀ a b, φ b a = -φ a b) :
    6 * (∑ d ≺ N, dot N β (φ · d)^2) ≤ n3 N X + 6 * (∑ b ≺ N, ∑ d ≺ N, φ b d * dot N β (X · b d)) + 3 * (nr N β * ∑ b ≺ N, ∑ d ≺ N, φ b d^2) := by
  refine le_of_eq_of_le (congrArg _ ?_) ((pa3' N X (fun a b d => β a * φ b d) h h' fun a b d => by rw [hφ b d]; ring).trans_eq (congrArg₂ _ (congrArg _ (congrArg _ ?_)) (congrArg _ ?_))) <;>
    simp only [dot, nr, n3] <;> sp
lemma pb2 (N : ℕ) (X : ℕ → ℕ → ℝ) (h : ∀ a b, X b a = -X a b) {z : ℕ → ℝ} (hz : nr N z ≤ 1) : 2 * (∑ b ≺ N, dot N z (X · b)^2) ≤ ∑ a ≺ N, ∑ b ≺ N, X a b^2 := by
  have k := le_trans (by positivity : (0:ℝ) ≤ _) (pa2 N X h z fun b => -dot N z (X · b))
  --> k : 0 ≤ (∑ a ∈ range N, ∑ b ∈ range N, X a b ^ 2 + 4 * ∑ b ∈ range N, (-dot N z fun x => X x b) * dot N z fun x => X x b) + 2 * (nr N z * nr N fun b => -dot N z fun x => X x b)
  have := mul_le_of_le_one_left (nr_nn N fun b => -dot N z (X · b)) hz
  --> this : (nr N z * nr N fun b => -dot N z fun x => X x b) ≤ nr N fun b => -dot N z fun x => X x b
  simp only [nr, neg_mul, ← sq, neg_sq, sum_neg_distrib] at k this; /-> k : 0 ≤ … + 4 * -∑ x ∈ range N, (dot N z fun x_1 => X x_1 x) ^ 2 + 2 * ((∑ i ∈ range N, z i ^ 2) * ∑ x ∈ range N, (dot N z fun x_1 => X x_1 x) ^ 2);  this : (∑ i ∈ range N, z i ^ 2) * ∑ x ∈ range N, (dot N z fun x_1 => X x_1 x) ^ 2 ≤ ∑ x ∈ range N, (dot N z fun x_1 => X x_1 x) ^ 2 -/ linarith
lemma pb3 (N : ℕ) (X : ℕ → ℕ → ℕ → ℝ) (h : ∀ a b d, X b a d = -X a b d) (h' : ∀ a b d, X a d b = -X a b d) {z : ℕ → ℝ} (hz : nr N z ≤ 1) : 3 * (∑ b ≺ N, ∑ d ≺ N, dot N z (X · b d)^2) ≤ n3 N X := by
  have k := le_trans (by positivity : (0:ℝ) ≤ _) (pa3 N X h h' z (fun b d => -dot N z (X · b d)) fun a b => by simp only [h' _ a b, dot_neg])
  --> k : 0 ≤ (n3 N X + 6 * ∑ b ∈ range N, ∑ d ∈ range N, (-dot N z fun x => X x b d) * dot N z fun x => X x b d) + 3 * (nr N z * ∑ b ∈ range N, ∑ d ∈ range N, (-dot N z fun x => X x b d) ^ 2)
  have := mul_le_of_le_one_left (by positivity : 0 ≤ ∑ b ≺ N, ∑ d ≺ N, dot N z (X · b d)^2) hz
  --> this : nr N z * ∑ b ∈ range N, ∑ d ∈ range N, (dot N z fun x => X x b d) ^ 2 ≤ ∑ b ∈ range N, ∑ d ∈ range N, (dot N z fun x => X x b d) ^ 2
  simp only [neg_mul, ← sq, neg_sq, sum_neg_distrib] at k; /-> k : 0 ≤ n3 N X + 6 * -∑ x ∈ range N, ∑ x_1 ∈ range N, (dot N z fun x_2 => X x_2 x x_1) ^ 2 + 3 * (nr N z * ∑ x ∈ range N, ∑ x_1 ∈ range N, (dot N z fun x_2 => X x_2 x x_1) ^ 2) -/ linarith
structure A5 (c : ℕ → ℕ → ℕ → ℕ → ℕ → ℝ) : Prop where
  a : ∀ a b d j k, c b a d j k = -c a b d j k
  b : ∀ a b d j k, c a d b j k = -c a b d j k
  c : ∀ a b d j k, c a b d k j = -c a b d j k
def n5 (N : ℕ) (c : ℕ → ℕ → ℕ → ℕ → ℕ → ℝ) : ℝ := ∑ a ≺ N, ∑ b ≺ N, ∑ d ≺ N, ∑ j ≺ N, ∑ k ≺ N, c a b d j k^2
set_option maxHeartbeats 4000000 in
lemma pa5 (N : ℕ) {O} (h : A5 O) (t : ℕ → ℕ → ℝ) (ht : ∀ a b, t a b = t b a) (Φ : ℕ → ℕ → ℕ → ℝ) (hΦ : ∀ a b j, Φ b a j = -Φ a b j) :
    6 * (∑ b ≺ N, ∑ d ≺ N, ∑ r ≺ N, dot N (t r) (Φ b d ·)^2) + 12 * (∑ d ≺ N, ∑ k ≺ N, ∑ r ≺ N, dot N (t r) (Φ · d k)^2) ≤
    n5 N O + 12 * (∑ b ≺ N, ∑ d ≺ N, ∑ k ≺ N, Φ b d k * d2 N t (O · b d · k)) + 6 * (d2 N t t * n3 N Φ) + 12 * ∑ d ≺ N, d2 N t (Φ · d ·)^2 := by
  let F (j k a b d) := 6*(t a j*Φ b d k*O a b d j k) + 3*(t a j*Φ b d k)^2 - 3*(t a j*Φ b d k*(t a k*Φ b d j)) - 6*(t j a*Φ b d k*(t j b*Φ a d k)) + 6*(t a j*Φ b d k*(t b k*Φ a d j))
  have k := sle N fun j => sle N fun k => show 0 ≤ n3 N (O · · · j k) + ((∑ a ≺ N, ∑ b ≺ N, ∑ d ≺ N, F j k a b d) + ∑ a ≺ N, ∑ b ≺ N, ∑ d ≺ N, F k j a b d) by
    refine (sub_nonneg.2 (pa3' N (O · · · j k) (fun a b d => t a j*Φ b d k - t a k*Φ b d j) (fun _ _ _ => h.a ..) (fun _ _ _ => h.b ..) fun a b d => by simp only [hΦ b d]; ring)).trans_eq ?_
    --> ⊢ (… + 6 * ∑ a ∈ range N, ∑ b ∈ range N, ∑ d ∈ range N, (t a j * Φ b d k - t a k * Φ b d j) * O a b d j k + 3 * n3 N fun a b d => t a j * Φ b d k - t a k * Φ b d j) - 6 * ∑ a ∈ range N, ∑ b ∈ range N, ∑ d ∈ range N, (t a j * Φ b d k - t a k * Φ b d j) * (t b j * Φ a d k - t b k * Φ a d j) = (n3 N fun x1 x2 x3 => O x1 x2 x3 j k) + …
    simp only [n3, mul_sum, ← sum_add_distrib, ← sum_sub_distrib]
    --> ⊢ ∑ x ∈ range N, ∑ x_1 ∈ range N, ∑ x_2 ∈ range N, (O x x_1 x_2 j k ^ 2 + 6 * ((t x j * Φ x_1 x_2 k - t x k * Φ x_1 x_2 j) * O x x_1 x_2 j k) + 3 * (t x j * Φ x_1 x_2 k - t x k * Φ x_1 x_2 j) ^ 2 - 6 * ((t x j * Φ x_1 x_2 k - t x k * Φ x_1 x_2 j) * (t x_1 j * Φ x x_2 k - t x_1 k * Φ x x_2 j))) = ∑ x ∈ range N, ∑ x_1 ∈ range N, ∑ x_2 ∈ range N, (O x x_1 x_2 j k ^ 2 + (F j k x x_1 x_2 + F k j x x_1 x_2))
    refine scg fun a _ => scg fun b _ => scg fun d _ => ?_
    --> a : ℕ;  x✝² : a < N;  b : ℕ;  x✝¹ : b < N;  d : ℕ;  x✝ : d < N
    --> ⊢ O a b d j k ^ 2 + 6 * ((t a j * Φ b d k - t a k * Φ b d j) * O a b d j k) + 3 * (t a j * Φ b d k - t a k * Φ b d j) ^ 2 - 6 * ((t a j * Φ b d k - t a k * Φ b d j) * (t b j * Φ a d k - t b k * Φ a d j)) = O a b d j k ^ 2 + (F j k a b d + F k j a b d)
    simp only [F]; rw [h.c a b d j k, ht j a, ht j b, ht k a, ht k b]; ring
  --> k : ∑ i ∈ range N, ∑ i ∈ range N, 0 ≤ ∑ i ∈ range N, ∑ i_1 ∈ range N, ((n3 N fun x1 x2 x3 => O x1 x2 x3 i i_1) + (∑ a ∈ range N, ∑ b ∈ range N, ∑ d ∈ range N, F i i_1 a b d + ∑ a ∈ range N, ∑ b ∈ range N, ∑ d ∈ range N, F i_1 i a b d))
  sn at k; rw [rot2 (f := fun j k => ∑ a ≺ N, ∑ b ≺ N, ∑ d ≺ N, F k j a b d)] at k
  --> k : 0 ≤ (∑ x ∈ range N, ∑ x_1 ∈ range N, n3 N fun x1 x2 x3 => O x1 x2 x3 x x_1) + (∑ x ∈ range N, ∑ x_1 ∈ range N, ∑ a ∈ range N, ∑ b ∈ range N, ∑ d ∈ range N, F x x_1 a b d + ∑ b ∈ range N, ∑ a ∈ range N, ∑ a_1 ∈ range N, ∑ b_1 ∈ range N, ∑ d ∈ range N, F b a a_1 b_1 d)
  simp only [F] at k; sn at k
  have e0 : ∑ j ≺ N, ∑ k ≺ N, n3 N (O · · · j k) = n5 N O := by unfold n3 n5; /-> ⊢ ∑ j ∈ range N, ∑ k ∈ range N, ∑ a ∈ range N, ∑ b ∈ range N, ∑ c ∈ range N, (fun x1 x2 x3 => O x1 x2 x3 j k) a b c ^ 2 = ∑ a ∈ range N, ∑ b ∈ range N, ∑ d ∈ range N, ∑ j ∈ range N, ∑ k ∈ range N, O a b d j k ^ 2 -/ sp
  have e1 : ∑ j ≺ N, ∑ k ≺ N, ∑ a ≺ N, ∑ b ≺ N, ∑ d ≺ N, t a j*Φ b d k*O a b d j k = ∑ b ≺ N, ∑ d ≺ N, ∑ k ≺ N, Φ b d k * d2 N t (O · b d · k) := by unfold d2; /-> ⊢ … = ∑ b ∈ range N, ∑ d ∈ range N, ∑ k ∈ range N, Φ b d k * ∑ i ∈ range N, ∑ j ∈ range N, t i j * (fun x1 x2 => O x1 b d x2 k) i j -/ sp
  have e2 : ∑ j ≺ N, ∑ k ≺ N, ∑ a ≺ N, ∑ b ≺ N, ∑ d ≺ N, (t a j*Φ b d k)^2 = d2 N t t * n3 N Φ := by unfold d2 n3; /-> ⊢ … = (∑ i ∈ range N, ∑ j ∈ range N, t i j * t i j) * ∑ a ∈ range N, ∑ b ∈ range N, ∑ c ∈ range N, Φ a b c ^ 2 -/ sp
  have e3 : ∑ j ≺ N, ∑ k ≺ N, ∑ a ≺ N, ∑ b ≺ N, ∑ d ≺ N, t a j*Φ b d k*(t a k*Φ b d j) = ∑ b ≺ N, ∑ d ≺ N, ∑ r ≺ N, dot N (t r) (Φ b d ·)^2 := by unfold dot; /-> ⊢ … = ∑ b ∈ range N, ∑ d ∈ range N, ∑ r ∈ range N, (∑ i ∈ range N, t r i * (fun x => Φ b d x) i) ^ 2 -/ sp
  have e4 : ∑ j ≺ N, ∑ k ≺ N, ∑ a ≺ N, ∑ b ≺ N, ∑ d ≺ N, t j a*Φ b d k*(t j b*Φ a d k) = ∑ d ≺ N, ∑ k ≺ N, ∑ r ≺ N, dot N (t r) (Φ · d k)^2 := by unfold dot; /-> ⊢ … = ∑ d ∈ range N, ∑ k ∈ range N, ∑ r ∈ range N, (∑ i ∈ range N, t r i * (fun x => Φ x d k) i) ^ 2 -/ sp
  have e5 : ∑ j ≺ N, ∑ k ≺ N, ∑ a ≺ N, ∑ b ≺ N, ∑ d ≺ N, t a j*Φ b d k*(t b k*Φ a d j) = ∑ d ≺ N, d2 N t (Φ · d ·)^2 := by unfold d2; /-> ⊢ … = ∑ d ∈ range N, (∑ i ∈ range N, ∑ j ∈ range N, t i j * (fun x1 x2 => Φ x1 d x2) i j) ^ 2 -/ sp
  linarith
def s0 (a : ℕ) : ℝ := if a = 0 then 1 else 0
def omg (χ g : ℝ) (b : ℕ) : ℝ := 1/3 - χ/2 * s0 b + χ * g
lemma share (N : ℕ) {χ : ℝ} (hχ : 0 ≤ χ) (F : ℕ → ℕ → ℕ → ℝ) (h0 : ∀ b d k, 0 ≤ F b d k) (hs : ∀ b d k, F d b k = F b d k) (hz : ∀ k, F 0 0 k = 0) :
    (∑ b ≺ N, ∑ d ≺ N, ∑ k ≺ N, omg χ 0 k * F b d k) + 2 * (∑ d ≺ N, ∑ k ≺ N, ∑ b ≺ N, omg χ (s0 d * s0 k) b * F b d k) ≤ ∑ b ≺ N, ∑ d ≺ N, ∑ k ≺ N, F b d k := by
  have k := sle N fun b => sle N fun d => sle N fun k => show omg χ 0 k * F b d k + omg χ (s0 d * s0 k) b * F b d k + omg χ (s0 b * s0 k) d * F d b k ≤ F b d k by
    have := mul_nonneg hχ (h0 b d k); rw [hs b d]; unfold omg s0
    --> this : 0 ≤ χ * F b d k
    --> ⊢ ((1 / 3 - χ / 2 * if k = 0 then 1 else 0) + χ * 0) * F b d k + ((1 / 3 - χ / 2 * if b = 0 then 1 else 0) + χ * ((if d = 0 then 1 else 0) * if k = 0 then 1 else 0)) * F b d k + ((1 / 3 - χ / 2 * if d = 0 then 1 else 0) + χ * ((if b = 0 then 1 else 0) * if k = 0 then 1 else 0)) * F b d k ≤ F b d k
    by_cases h : b = 0 ∧ d = 0; /-> h : b = 0 ∧ d = 0 -/ simp [h.1, h.2, hz]
    --> h : ¬(b = 0 ∧ d = 0)
    split_ifs <;> first | omega | linarith
  --> k : ∑ i ∈ range N, ∑ i_1 ∈ range N, ∑ i_2 ∈ range N, (omg χ 0 i_2 * F i i_1 i_2 + omg χ (s0 i_1 * s0 i_2) i * F i i_1 i_2 + omg χ (s0 i * s0 i_2) i_1 * F i_1 i i_2) ≤ ∑ i ∈ range N, ∑ i_1 ∈ range N, ∑ i_2 ∈ range N, F i i_1 i_2
  simp only [sum_add_distrib] at k
  --> k : ∑ x ∈ range N, ∑ x_1 ∈ range N, ∑ x_2 ∈ range N, omg χ 0 x_2 * F x x_1 x_2 + ∑ x ∈ range N, ∑ x_1 ∈ range N, ∑ x_2 ∈ range N, omg χ (s0 x_1 * s0 x_2) x * F x x_1 x_2 + ∑ x ∈ range N, ∑ x_1 ∈ range N, ∑ x_2 ∈ range N, omg χ (s0 x * s0 x_2) x_1 * F x_1 x x_2 ≤ …
  rw [rot2 (f := fun b d => ∑ k ≺ N, omg χ (s0 b * s0 k) d * F d b k)] at k
  --> k : … + ∑ b ∈ range N, ∑ a ∈ range N, ∑ k ∈ range N, omg χ (s0 a * s0 k) b * F b a k ≤ …
  rw [rot3 (f := fun d k b => omg χ (s0 d * s0 k) b * F b d k)]; /-> ⊢ … + 2 * ∑ c ∈ range N, ∑ a ∈ range N, ∑ b ∈ range N, omg χ (s0 a * s0 b) c * F c a b ≤ … -/ linarith
abbrev M2 := ℝ → (ℕ → ℝ) → ℝ
abbrev W4 := ℝ → (ℕ → ℝ) → (ℕ → ℝ) → (ℕ → ℕ → ℝ) → ℝ
def ap2 (m : M2) (f : ℕ → ℝ) : ℝ := m (f 0) fun a => f (a+1)
def ap4 (w : W4) (p : ℕ → ℕ → ℝ) : ℝ := w (p 0 0) (fun b => p 0 (b+1)) (fun a => p (a+1) 0) fun a b => p (a+1) (b+1)
def Tot (N : ℕ) (m : (ℕ → ℝ) → ℝ) (w : (ℕ → ℕ → ℝ) → ℝ) (c : ℕ → ℕ → ℕ → ℕ → ℕ → ℝ) : ℝ :=
  3 * (∑ b ≺ N, ∑ d ≺ N, ∑ j ≺ N, ∑ k ≺ N, m (c · b d j k)) + 2 * (∑ a ≺ N, ∑ b ≺ N, ∑ d ≺ N, ∑ k ≺ N, m (c a b d · k)) +
  6 * (∑ b ≺ N, ∑ d ≺ N, ∑ k ≺ N, w (c · b d · k)) + 3 * (∑ d ≺ N, ∑ j ≺ N, ∑ k ≺ N, w (c · · d j k)) + ∑ a ≺ N, ∑ b ≺ N, ∑ d ≺ N, w (c a b d · ·)
def Ph (c : ℕ → ℕ → ℕ → ℕ → ℕ → ℝ) (a b j : ℕ) : ℝ := c 0 (a+1) (b+1) 0 (j+1)
set_option maxHeartbeats 8000000 in
theorem stepA (N n : ℕ) {c} (hc : A5 c) (m K : M2) (w : W4) (j ee e2 ja jb da db he : (ℕ → ℝ) → ℝ) (u g2 z a0 : ℕ → ℝ) (al be t : ℕ → ℕ → ℝ) (Jc J cO cX xp m0 m1 De E χ : ℝ)
    (mn : ∀ x f, m (-x) (fun a => -f a) = m x f) (mz : m 0 (fun _ => 0) = 0)
    (Kn : ∀ x f, K (-x) (fun a => -f a) = K x f) (Kz : K 0 (fun _ => 0) = 0) (K0 : ∀ x f, 0 ≤ K x f)
    (wn : ∀ p L R V, w (-p) (fun a => -L a) (fun a => -R a) (fun a b => -V a b) = w p L R V) (w0 : ∀ V, (∀ a b, V b a = -V a b) → 2 * (∑ b ≺ N, e2 (V · b)) ≤ w 0 (fun _ => 0) (fun _ => 0) V) (wz : w 0 (fun _ => 0) (fun _ => 0) (fun _ _ => 0) = 0)
    (jn : ∀ f, j (fun a => -f a) = j f) (en : ∀ f, ee (fun a => -f a) = ee f) (ht : ∀ a b, t a b = t b a)
    (hχ : 0 ≤ χ) (hχ' : χ ≤ 2/3) (hz : nr N z ≤ 1) (hxp : 0 ≤ xp) (hDe : 0 ≤ De) (c1 : 4*cX + 2*xp + E = m1) (c2 : De + 5*cO + 10*J + E = 0)
    (hI : ∀ p L R V, Jc * p^2 + 2*(p * dot N u L) + 2*(p * dot N u R) + 2*(De*(p * d2 N t V)) + 2*(∑ r ≺ n, p * dot N (be r) fun b => dot N (al r) (V · b)) + 2*(∑ r ≺ n, p * dot N (be r) fun a => dot N (al r) (V a ·))
      + j L + j R + (∑ b ≺ N, ee (V · b)) + (∑ a ≺ N, ee (V a ·)) ≤ w p L R V + J * ∑ a ≺ N, ∑ b ≺ N, V a b^2)
    (hO : ∀ x f, m1 * x^2 + ∑ r ≺ n, (a0 r * x + dot N (al r) f)^2 ≤ m x f + 4 * ee f + cO * nr N f)
    (hX : ∀ x f, m0 * x^2 + K x f + 2*(∑ r ≺ n, a0 r * (x * dot N (be r) f)) + 6*(x * dot N g2 f) ≤ m x f + 2*(x * dot N u f) + j f + cX * nr N f + xp * dot N z f^2 + 3 * e2 f)
    (hA : ∀ g, g = 0 ∨ g = 1 → ∀ L V, ja L + g * da L + (∑ b ≺ N, e2 (V · b)) + (∑ a ≺ N, e2 (V a ·)) ≤ min (w 0 L (fun _ => 0) V) (w 0 (fun _ => 0) L fun a b => V b a) + (∑ b ≺ N, omg χ g b * K (L b) (V · b)) + (∑ a ≺ N, omg χ g a * K 0 (V a ·)) + 2 * ∑ b ≺ N, L b * dot N g2 (V · b))
    (hB : ∀ g, g = 0 ∨ g = 1 → ∀ L V, (∀ a b, V b a = -V a b) → jb L + g * db L + 2 * (∑ b ≺ N, e2 (V · b)) ≤ w 0 L (fun a => -L a) V + 2 * (∑ b ≺ N, omg χ g b * K (L b) (V · b)) + 4 * ∑ b ≺ N, L b * dot N g2 (V · b))
    (hH : ∀ f, he f ≤ m 0 f + ja f + 1/2 * jb f + (∑ r ≺ n, dot N (be r) f^2) + De * ∑ r ≺ N, dot N (t r) f^2) :
    6 * ((2*m0 + Jc - E - 2*(∑ r ≺ n, nr N (be r)) - De * d2 N t t) * n3 N (Ph c) + 2 * (∑ d ≺ N, ∑ k ≺ N, he (Ph c · d k)) + (∑ b ≺ N, ∑ d ≺ N, he (Ph c b d ·))
      - 2*De * (∑ d ≺ N, d2 N t (Ph c · d ·)^2) + 2 * (∑ d ≺ N, ∑ k ≺ N, s0 d * s0 k * da (Ph c · d k)) + (∑ d ≺ N, ∑ k ≺ N, s0 d * s0 k * db (Ph c · d k))
      + 2 * (∑ d ≺ N, w 0 (fun _ => 0) (fun _ => 0) (Ph c · d ·)) + ∑ k ≺ N, w 0 (fun _ => 0) (fun _ => 0) (Ph c · · k)) ≤ Tot (N+1) (ap2 m) (ap4 w) c - E * n5 (N+1) c := by
  have eP (a b j) : c 0 (a+1) (b+1) 0 (j+1) = Ph c a b j := rfl
  generalize Ph c = P at *
  --> P : ℕ → ℕ → ℕ → ℝ;  eP : ∀ (a b j : ℕ), c 0 (a + 1) (b + 1) 0 (j + 1) = P a b j  ⊢ (long)
  obtain ⟨U, eU⟩ : ∃ U : ℕ → ℕ → ℕ → ℕ → ℝ, ∀ a b d j, c (a+1) (b+1) (d+1) 0 (j+1) = U a b d j := ⟨_, fun _ _ _ _ => rfl⟩
  obtain ⟨D, eD⟩ : ∃ D : ℕ → ℕ → ℕ → ℕ → ℝ, ∀ a b j k, c 0 (a+1) (b+1) (j+1) (k+1) = D a b j k := ⟨_, fun _ _ _ _ => rfl⟩
  obtain ⟨O, eO⟩ : ∃ O : ℕ → ℕ → ℕ → ℕ → ℕ → ℝ, ∀ a b d j k, c (a+1) (b+1) (d+1) (j+1) (k+1) = O a b d j k := ⟨_, fun _ _ _ _ _ => rfl⟩
  have aP (a b j) : P b a j = -P a b j := by simp only [← eP]; /-> ⊢ c 0 (b + 1) (a + 1) 0 (j + 1) = -c 0 (a + 1) (b + 1) 0 (j + 1) -/ exact hc.b ..
  have aU (a b d j) : U b a d j = -U a b d j := by simp only [← eU]; /-> ⊢ c (b + 1) (a + 1) (d + 1) 0 (j + 1) = -c (a + 1) (b + 1) (d + 1) 0 (j + 1) -/ exact hc.a ..
  have bU (a b d j) : U a d b j = -U a b d j := by simp only [← eU]; /-> ⊢ c (a + 1) (d + 1) (b + 1) 0 (j + 1) = -c (a + 1) (b + 1) (d + 1) 0 (j + 1) -/ exact hc.b ..
  have aD (a b j k) : D b a j k = -D a b j k := by simp only [← eD]; /-> ⊢ c 0 (b + 1) (a + 1) (j + 1) (k + 1) = -c 0 (a + 1) (b + 1) (j + 1) (k + 1) -/ exact hc.b ..
  have bD (a b j k) : D a b k j = -D a b j k := by simp only [← eD]; /-> ⊢ c 0 (a + 1) (b + 1) (k + 1) (j + 1) = -c 0 (a + 1) (b + 1) (j + 1) (k + 1) -/ exact hc.c ..
  have aO : A5 O := by constructor <;> intros <;> simp only [← eO]; /-> ⊢ c (b✝ + 1) (a✝ + 1) (d✝ + 1) (j✝ + 1) (k✝ + 1) = -c (a✝ + 1) (b✝ + 1) (d✝ + 1) (j✝ + 1) (k✝ + 1) -/ exacts [hc.a .., hc.b .., hc.c ..]
  have r1 (a d j k) := hc.a 0 (a+1) d j k
  --> r1 : ∀ (a d j k : ℕ), c (a + 1) 0 d j k = -c 0 (a + 1) d j k  ⊢ (long)
  have r2 (a d j k) := hc.b a 0 (d+1) j k
  --> r2 : ∀ (a d j k : ℕ), c a (d + 1) 0 j k = -c a 0 (d + 1) j k  ⊢ (long)
  have r3 (a b d j) := hc.c a b d 0 (j+1)
  --> r3 : ∀ (a b d j : ℕ), c a b d (j + 1) 0 = -c a b d 0 (j + 1)  ⊢ (long)
  have z1 (d j k) : c 0 0 d j k = 0 := by linarith only [hc.a 0 0 d j k]
  have z2 (a j k) : c a 0 0 j k = 0 := by linarith only [hc.b a 0 0 j k]
  have z3 (a b d) : c a b d 0 0 = 0 := by linarith only [hc.c a b d 0 0]
  have eN : n5 (N+1) c = 6 * n3 N P + 2 * (∑ a ≺ N, n3 N (U a)) + 3 * (∑ a ≺ N, n3 N (D a)) + n5 N O := by
    simp only [n5, n3, sum_range_succ', r1, r2, r3, z1, z2, z3, eP, eU, eD, eO, neg_sq, zero_pow two_ne_zero, sum_add_distrib, sum_const_zero]; ring
  have eT : Tot (N+1) (ap2 m) (ap4 w) c = 3*(∑ b ≺ N, ∑ d ≺ N, ∑ j ≺ N, ∑ k ≺ N, m (D b d j k) (O · b d j k)) + 2*(∑ a ≺ N, ∑ b ≺ N, ∑ d ≺ N, ∑ k ≺ N, m (U a b d k) (O a b d · k))
      + 6*(∑ b ≺ N, ∑ d ≺ N, ∑ k ≺ N, m (P b d k) (U · b d k)) + 6*(∑ b ≺ N, ∑ d ≺ N, ∑ k ≺ N, m (P b d k) (D b d · k))
      + 6*(∑ d ≺ N, ∑ j ≺ N, ∑ k ≺ N, m 0 (D · d j k)) + 2*(∑ a ≺ N, ∑ b ≺ N, ∑ d ≺ N, m 0 (U a b d ·)) + 12*(∑ d ≺ N, ∑ k ≺ N, m 0 (P · d k)) + 6*(∑ b ≺ N, ∑ d ≺ N, m 0 (P b d ·))
      + 6*(∑ b ≺ N, ∑ d ≺ N, ∑ k ≺ N, w (P b d k) (D b d · k) (U · b d k) (O · b d · k)) + 3*(∑ d ≺ N, ∑ j ≺ N, ∑ k ≺ N, w 0 (D · d j k) (-D · d j k) (O · · d j k))
      + (∑ a ≺ N, ∑ b ≺ N, ∑ d ≺ N, w 0 (U a b d ·) (-U a b d ·) (O a b d · ·))
      + 6*(∑ b ≺ N, ∑ d ≺ N, w 0 (P b d ·) (fun _ => 0) (U · b d ·)) + 12*(∑ d ≺ N, ∑ k ≺ N, w 0 (fun _ => 0) (P · d k) (D · d · k))
      + 6*(∑ d ≺ N, ∑ k ≺ N, w 0 (P · d k) (-P · d k) (U · · d k)) + 3*(∑ a ≺ N, ∑ b ≺ N, w 0 (P a b ·) (-P a b ·) (D a b · ·))
      + 3*(∑ j ≺ N, ∑ k ≺ N, w 0 (fun _ => 0) (fun _ => 0) (D · · j k)) + 12*(∑ d ≺ N, w 0 (fun _ => 0) (fun _ => 0) (P · d ·)) + 6*∑ k ≺ N, w 0 (fun _ => 0) (fun _ => 0) (P · · k) := by
    have m' (f) := mn 0 f
    --> m' : ∀ (f : ℕ → ℝ), (m (-0) fun a => -f a) = m 0 f
    have w1 (L V) := wn 0 L (fun _ => 0) V
    --> w1 : ∀ (L : ℕ → ℝ) (V : ℕ → ℕ → ℝ), (w (-0) (fun a => -L a) (fun a => -0) fun a b => -V a b) = w 0 L (fun x => 0) V
    have w2 (L V) := wn 0 (fun _ => 0) L V
    --> w2 : ∀ (L : ℕ → ℝ) (V : ℕ → ℕ → ℝ), (w (-0) (fun a => -0) (fun a => -L a) fun a b => -V a b) = w 0 (fun x => 0) L V
    have w3 (V) := wn 0 (fun _ => 0) (fun _ => 0) V
    --> w3 : ∀ (V : ℕ → ℕ → ℝ), (w (-0) (fun a => -0) (fun a => -0) fun a b => -V a b) = w 0 (fun x => 0) (fun x => 0) V
    have w4 (L V) := wn 0 L (fun a => -L a) V
    --> w4 : ∀ (L : ℕ → ℝ) (V : ℕ → ℕ → ℝ), (w (-0) (fun a => -L a) (fun a => - -L a) fun a b => -V a b) = w 0 L (fun a => -L a) V
    simp only [neg_zero, neg_neg] at m' w1 w2 w3 w4
    --> m' : ∀ (f : ℕ → ℝ), (m 0 fun a => -f a) = m 0 f
    --> w1 : ∀ (L : ℕ → ℝ) (V : ℕ → ℕ → ℝ), (w 0 (fun a => -L a) (fun a => 0) fun a b => -V a b) = w 0 L (fun x => 0) V
    --> w2 : ∀ (L : ℕ → ℝ) (V : ℕ → ℕ → ℝ), (w 0 (fun a => 0) (fun a => -L a) fun a b => -V a b) = w 0 (fun x => 0) L V
    --> w3 : ∀ (V : ℕ → ℕ → ℝ), (w 0 (fun a => 0) (fun a => 0) fun a b => -V a b) = w 0 (fun x => 0) (fun x => 0) V
    --> w4 : ∀ (L : ℕ → ℝ) (V : ℕ → ℕ → ℝ), (w 0 (fun a => -L a) (fun a => L a) fun a b => -V a b) = w 0 L (fun a => -L a) V
    simp only [Tot, ap2, ap4, sum_range_succ', r1, r2, r3, z1, z2, z3, eP, eU, eD, eO, neg_neg, neg_zero]
    simp only [mn, m', w1, w2, w3, w4, mz, wz, sum_add_distrib, sum_const_zero]; ring
  rw [eT, eN]; clear eT eN r1 r2 r3 z1 z2 z3 eP eU eD eO hc
  have gd (d k) : s0 d * s0 k = 0 ∨ s0 d * s0 k = 1 := by unfold s0; /-> ⊢ ((if d = 0 then 1 else 0) * if k = 0 then 1 else 0) = 0 ∨ ((if d = 0 then 1 else 0) * if k = 0 then 1 else 0) = 1 -/ split_ifs <;> simp
  have i1 := sle N fun b => sle N fun d => sle N fun k => hI (P b d k) (D b d · k) (U · b d k) (O · b d · k)
  have hI' (L V) (h : ∀ a b, V b a = -V a b) : 2 * j L + 2 * (∑ b ≺ N, ee (V · b)) ≤ w 0 L (-L ·) V + J * ∑ a ≺ N, ∑ b ≺ N, V a b^2 := by
    have k := hI 0 L (-L ·) V
    --> k : (((((Jc * 0 ^ 2 + 2 * (0 * dot N u L) + 2 * (0 * dot N u fun x => -L x) + 2 * (De * (0 * d2 N t V)) + 2 * ∑ r ∈ range n, 0 * dot N (be r) fun b => dot N (al r) fun x => V x b) + 2 * ∑ r ∈ range n, 0 * dot N (be r) fun a => dot N (al r) fun x => V a x) + j L + j fun x => -L x) + ∑ b ∈ range N, ee fun x => V x b) + ∑ a ∈ range N, ee fun x => V a x) ≤ w 0 L (fun x => -L x) V + J * ∑ a ∈ range N, ∑ b ∈ range N, V a b ^ 2
    have e (a) : ee (V a ·) = ee (V · a) := by rw [← en]; /-> ⊢ (ee fun a_1 => -V a a_1) = ee fun x => V x a -/ simp only [← h]
    simp only [jn, e, zero_mul, sum_const_zero] at k; /-> k : ((Jc * 0 ^ 2 + 2 * 0 + 2 * 0 + 2 * (De * 0) + 2 * 0 + 2 * 0 + j L + j L + ∑ b ∈ range N, ee fun x => V x b) + ∑ b ∈ range N, ee fun x => V x b) ≤ … -/ linarith only [k]
  have i2 := sle N fun d => sle N fun j => sle N fun k => hI' (D · d j k) (O · · d j k) fun _ _ => aO.a ..
  --> i2 : ∑ i ∈ range N, ∑ i_1 ∈ range N, ∑ i_2 ∈ range N, ((2 * j fun x => D x i i_1 i_2) + 2 * ∑ b ∈ range N, ee fun x => O x b i i_1 i_2) ≤ ∑ i ∈ range N, ∑ i_1 ∈ range N, ∑ i_2 ∈ range N, ((w 0 (fun x => D x i i_1 i_2) (fun x => -D x i i_1 i_2) fun x1 x2 => O x1 x2 i i_1 i_2) + J * ∑ a ∈ range N, ∑ b ∈ range N, O a b i i_1 i_2 ^ 2)
  --> ⊢ (long)
  have i3 := sle N fun a => sle N fun b => sle N fun d => hI' (U a b d ·) (O a b d · ·) fun _ _ => aO.c ..
  --> i3 : ∑ i ∈ range N, ∑ i_1 ∈ range N, ∑ i_2 ∈ range N, ((2 * j fun x => U i i_1 i_2 x) + 2 * ∑ b ∈ range N, ee fun x => O i i_1 i_2 x b) ≤ ∑ i ∈ range N, ∑ i_1 ∈ range N, ∑ i_2 ∈ range N, ((w 0 (fun x => U i i_1 i_2 x) (fun x => -U i i_1 i_2 x) fun x1 x2 => O i i_1 i_2 x1 x2) + J * ∑ a ∈ range N, ∑ b ∈ range N, O i i_1 i_2 a b ^ 2)
  --> ⊢ (long)
  have o1 := sle N fun b => sle N fun d => sle N fun j => sle N fun k => hO (D b d j k) (O · b d j k)
  --> o1 : ∑ i ∈ range N, ∑ i_1 ∈ range N, ∑ i_2 ∈ range N, ∑ i_3 ∈ range N, (m1 * D i i_1 i_2 i_3 ^ 2 + ∑ r ∈ range n, (a0 r * D i i_1 i_2 i_3 + dot N (al r) fun x => O x i i_1 i_2 i_3) ^ 2) ≤ ∑ i ∈ range N, ∑ i_1 ∈ range N, ∑ i_2 ∈ range N, ∑ i_3 ∈ range N, (((m (D i i_1 i_2 i_3) fun x => O x i i_1 i_2 i_3) + 4 * ee fun x => O x i i_1 i_2 i_3) + cO * nr N fun x => O x i i_1 i_2 i_3)
  --> ⊢ (long)
  have o2 := sle N fun a => sle N fun b => sle N fun d => sle N fun k => hO (U a b d k) (O a b d · k)
  --> o2 : ∑ i ∈ range N, ∑ i_1 ∈ range N, ∑ i_2 ∈ range N, ∑ i_3 ∈ range N, (m1 * U i i_1 i_2 i_3 ^ 2 + ∑ r ∈ range n, (a0 r * U i i_1 i_2 i_3 + dot N (al r) fun x => O i i_1 i_2 x i_3) ^ 2) ≤ ∑ i ∈ range N, ∑ i_1 ∈ range N, ∑ i_2 ∈ range N, ∑ i_3 ∈ range N, (((m (U i i_1 i_2 i_3) fun x => O i i_1 i_2 x i_3) + 4 * ee fun x => O i i_1 i_2 x i_3) + cO * nr N fun x => O i i_1 i_2 x i_3)
  --> ⊢ (long)
  have x1 := sle N fun b => sle N fun d => sle N fun k => hX (P b d k) (U · b d k)
  have x2 := sle N fun b => sle N fun d => sle N fun k => hX (P b d k) (D b d · k)
  have x3 := sle N fun d => sle N fun j => sle N fun k => hX 0 (D · d j k)
  have x4 := sle N fun a => sle N fun b => sle N fun d => hX 0 (U a b d ·)
  have a1 := sle N fun b => sle N fun d => (hA 0 (.inl rfl) (P b d ·) (U · b d ·)).trans (add_le_add (add_le_add (add_le_add (min_le_left _ _) le_rfl) le_rfl) le_rfl)
  have a2 := sle N fun d => sle N fun k => (hA _ (gd d k) (P · d k) fun j a => D a d j k).trans (add_le_add (add_le_add (add_le_add (min_le_right _ _) le_rfl) le_rfl) le_rfl)
  have b1 := sle N fun d => sle N fun k => hB _ (gd d k) (P · d k) (U · · d k) fun _ _ => aU ..
  --> b1 : ∑ i ∈ range N, ∑ i_1 ∈ range N, (((jb fun x => P x i i_1) + s0 i * s0 i_1 * db fun x => P x i i_1) + 2 * ∑ b ∈ range N, e2 fun x => U x b i i_1) ≤ ∑ i ∈ range N, ∑ i_1 ∈ range N, (((w 0 (fun x => P x i i_1) (fun a => -P a i i_1) fun x1 x2 => U x1 x2 i i_1) + 2 * ∑ b ∈ range N, omg χ (s0 i * s0 i_1) b * K (P b i i_1) fun x => U x b i i_1) + 4 * ∑ b ∈ range N, P b i i_1 * dot N g2 fun x => U x b i i_1)
  --> ⊢ (long)
  have b2 := sle N fun a => sle N fun b => hB 0 (.inl rfl) (P a b ·) (D a b · ·) fun _ _ => bD ..
  --> b2 : ∑ i ∈ range N, ∑ i_1 ∈ range N, (((jb fun x => P i i_1 x) + 0 * db fun x => P i i_1 x) + 2 * ∑ b ∈ range N, e2 fun x => D i i_1 x b) ≤ ∑ i ∈ range N, ∑ i_1 ∈ range N, (((w 0 (fun x => P i i_1 x) (fun a => -P i i_1 a) fun x1 x2 => D i i_1 x1 x2) + 2 * ∑ b ∈ range N, omg χ 0 b * K (P i i_1 b) fun x => D i i_1 x b) + 4 * ∑ b ∈ range N, P i i_1 b * dot N g2 fun x => D i i_1 x b)
  --> ⊢ (long)
  have h1 := sle N fun d => sle N fun k => hH (P · d k)
  --> h1 : (∑ i ∈ range N, ∑ i_1 ∈ range N, he fun x => P x i i_1) ≤ ∑ i ∈ range N, ∑ i_1 ∈ range N, ((((m 0 fun x => P x i i_1) + ja fun x => P x i i_1) + 1 / 2 * jb fun x => P x i i_1) + ∑ r ∈ range n, (dot N (be r) fun x => P x i i_1) ^ 2 + De * ∑ r ∈ range N, (dot N (t r) fun x => P x i i_1) ^ 2)
  --> ⊢ (long)
  have h2 := sle N fun b => sle N fun d => hH (P b d ·)
  --> h2 : (∑ i ∈ range N, ∑ i_1 ∈ range N, he fun x => P i i_1 x) ≤ ∑ i ∈ range N, ∑ i_1 ∈ range N, ((((m 0 fun x => P i i_1 x) + ja fun x => P i i_1 x) + 1 / 2 * jb fun x => P i i_1 x) + ∑ r ∈ range n, (dot N (be r) fun x => P i i_1 x) ^ 2 + De * ∑ r ∈ range N, (dot N (t r) fun x => P i i_1 x) ^ 2)
  --> ⊢ (long)
  have zz {x : ℝ} (h : x = -x) : x = 0 := by linarith only [h]
  have s1 := share N hχ (fun b d k => K (P b d k) (U · b d k)) (fun _ _ _ => K0 ..) (fun b d k => by simp only [aP b d, bU _ b d, Kn]) fun k => by simp only [zz (aP 0 0 k), zz (bU _ 0 0 k), Kz]
  --> s1 : ((∑ b ∈ range N, ∑ d ∈ range N, ∑ k ∈ range N, omg χ 0 k * K (P b d k) fun x => U x b d k) + 2 * ∑ d ∈ range N, ∑ k ∈ range N, ∑ b ∈ range N, omg χ (s0 d * s0 k) b * K (P b d k) fun x => U x b d k) ≤ ∑ b ∈ range N, ∑ d ∈ range N, ∑ k ∈ range N, K (P b d k) fun x => U x b d k
  --> ⊢ (long)
  have s2 := share N hχ (fun b d k => K (P b d k) (D b d · k)) (fun _ _ _ => K0 ..) (fun b d k => by simp only [aP b d, aD b d, Kn]) fun k => by simp only [zz (aP 0 0 k), zz (aD 0 0 _ k), Kz]
  --> s2 : ((∑ b ∈ range N, ∑ d ∈ range N, ∑ k ∈ range N, omg χ 0 k * K (P b d k) fun x => D b d x k) + 2 * ∑ d ∈ range N, ∑ k ∈ range N, ∑ b ∈ range N, omg χ (s0 d * s0 k) b * K (P b d k) fun x => D b d x k) ≤ ∑ b ∈ range N, ∑ d ∈ range N, ∑ k ∈ range N, K (P b d k) fun x => D b d x k
  --> ⊢ (long)
  have s3 := share N hχ (fun j k d => K 0 (D · d j k)) (fun _ _ _ => K0 ..) (fun j k d => by rw [← Kn]; simp only [bD _ _ j k, neg_neg, neg_zero]) fun k => by simp only [zz (bD _ k 0 0), Kz]
  --> s3 : ((∑ b ∈ range N, ∑ d ∈ range N, ∑ k ∈ range N, omg χ 0 k * K 0 fun x => D x k b d) + 2 * ∑ d ∈ range N, ∑ k ∈ range N, ∑ b ∈ range N, omg χ (s0 d * s0 k) b * K 0 fun x => D x k b d) ≤ ∑ b ∈ range N, ∑ d ∈ range N, ∑ k ∈ range N, K 0 fun x => D x k b d
  --> ⊢ (long)
  have s4 : 3 * (∑ b ≺ N, ∑ d ≺ N, ∑ a ≺ N, omg χ 0 a * K 0 (U a b d ·)) ≤ ∑ a ≺ N, ∑ b ≺ N, ∑ d ≺ N, K 0 (U a b d ·) := by
    rw [rot3]; simp only [mul_sum]; refine sle N fun a => sle N fun b => sle N fun d => ?_
    --> a b d : ℕ  ⊢ 3 * (omg χ 0 a * K 0 fun x => U a b d x) ≤ K 0 fun x => U a b d x
    have := mul_nonneg hχ (K0 0 (U a b d ·)); unfold omg s0; /-> this : 0 ≤ χ * K 0 fun x => U a b d x  ⊢ 3 * (((1 / 3 - χ / 2 * if a = 0 then 1 else 0) + χ * 0) * K 0 fun x => U a b d x) ≤ K 0 fun x => U a b d x -/ split_ifs <;> linarith only [this]
  have s5 : 0 ≤ ∑ j ≺ N, ∑ k ≺ N, ∑ d ≺ N, omg χ 0 d * K 0 (D · d j k) := sum_nonneg fun _ _ => sum_nonneg fun _ _ => sum_nonneg fun _ _ => mul_nonneg (by unfold omg s0; split_ifs <;> linarith only [hχ']) (K0 ..)
  have s6 := sle N fun j => sle N fun k => w0 (D · · j k) fun _ _ => aD ..
  --> s6 : (∑ i ∈ range N, ∑ i_1 ∈ range N, 2 * ∑ b ∈ range N, e2 fun x => D x b i i_1) ≤ ∑ i ∈ range N, ∑ i_1 ∈ range N, w 0 (fun x => 0) (fun x => 0) fun x1 x2 => D x1 x2 i i_1
  --> ⊢ (long)
  have t1 : ∑ b ≺ N, ∑ d ≺ N, ∑ a ≺ N, e2 (U a b d ·) = _ := rot3
  --> t1 : (∑ b ∈ range N, ∑ d ∈ range N, ∑ a ∈ range N, e2 fun x => U a b d x) = ∑ c ∈ range N, ∑ a ∈ range N, ∑ b ∈ range N, e2 fun x => U c a b x
  --> ⊢ (long)
  have t2 : ∑ d ≺ N, ∑ k ≺ N, ∑ b ≺ N, e2 (U · b d k) = _ := rot3
  --> t2 : (∑ d ∈ range N, ∑ k ∈ range N, ∑ b ∈ range N, e2 fun x => U x b d k) = ∑ c ∈ range N, ∑ a ∈ range N, ∑ b ∈ range N, e2 fun x => U x c a b
  --> ⊢ (long)
  have t3 : ∑ d ≺ N, ∑ k ≺ N, ∑ b ≺ N, e2 (D b d · k) = _ := rot3
  --> t3 : (∑ d ∈ range N, ∑ k ∈ range N, ∑ b ∈ range N, e2 fun x => D b d x k) = ∑ c ∈ range N, ∑ a ∈ range N, ∑ b ∈ range N, e2 fun x => D c a x b
  --> ⊢ (long)
  have t4 : ∑ j ≺ N, ∑ k ≺ N, ∑ d ≺ N, e2 (D · d j k) = _ := rot3
  --> t4 : (∑ j ∈ range N, ∑ k ∈ range N, ∑ d ∈ range N, e2 fun x => D x d j k) = ∑ c ∈ range N, ∑ a ∈ range N, ∑ b ∈ range N, e2 fun x => D x c a b
  --> ⊢ (long)
  have t5 : ∑ d ≺ N, ∑ k ≺ N, ∑ j ≺ N, e2 (D · d j k) = ∑ d ≺ N, ∑ j ≺ N, ∑ k ≺ N, e2 (D · d j k) := scg fun _ _ => rot2
  have p1 := mul_le_mul_of_nonneg_left (sle N fun k => pb3 N (U · · · k) (fun _ _ _ => aU ..) (fun _ _ _ => bU ..) hz) hxp
  --> p1 : xp * ∑ i ∈ range N, 3 * ∑ b ∈ range N, ∑ d ∈ range N, (dot N z fun x => U x b d i) ^ 2 ≤ xp * ∑ i ∈ range N, n3 N fun x1 x2 x3 => U x1 x2 x3 i
  --> ⊢ (long)
  have p2 := mul_le_mul_of_nonneg_left (sle N fun b => sle N fun d => pb2 N (D b d) (fun _ _ => bD ..) hz) hxp
  --> p2 : xp * ∑ i ∈ range N, ∑ i_1 ∈ range N, 2 * ∑ b ∈ range N, (dot N z fun x => D i i_1 x b) ^ 2 ≤ xp * ∑ i ∈ range N, ∑ i_1 ∈ range N, ∑ a ∈ range N, ∑ b ∈ range N, D i i_1 a b ^ 2
  --> ⊢ (long)
  have p3 := mul_le_mul_of_nonneg_left (sle N fun j => sle N fun k => pb2 N (D · · j k) (fun _ _ => aD ..) hz) hxp
  --> p3 : xp * ∑ i ∈ range N, ∑ i_1 ∈ range N, 2 * ∑ b ∈ range N, (dot N z fun x => D x b i i_1) ^ 2 ≤ xp * ∑ i ∈ range N, ∑ i_1 ∈ range N, ∑ a ∈ range N, ∑ b ∈ range N, D a b i i_1 ^ 2
  --> ⊢ (long)
  have p4 := mul_le_mul_of_nonneg_left (sle N fun a => sle N fun b => sle N fun d => show dot N z (U a b d ·)^2 ≤ nr N (U a b d ·) from (sum_mul_sq_le_sq_mul_sq ..).trans (mul_le_of_le_one_left (nr_nn ..) hz)) hxp
  --> p4 : xp * ∑ i ∈ range N, ∑ i_1 ∈ range N, ∑ i_2 ∈ range N, (dot N z fun x => U i i_1 i_2 x) ^ 2 ≤ xp * ∑ i ∈ range N, ∑ i_1 ∈ range N, ∑ i_2 ∈ range N, nr N fun x => U i i_1 i_2 x
  --> ⊢ (long)
  have q1 := sle n fun r => sle N fun b => sle N fun d => pa2 N (fun j k => a0 r * D b d j k + dot N (al r) (O · b d j k)) (fun j k => by simp only [bD b d j k, aO.c _ b d j k, dot_neg]; ring) (be r) (P b d ·)
  --> q1 : ∑ i ∈ range n, ∑ i_1 ∈ range N, ∑ i_2 ∈ range N, 2 * (dot N (be i) fun x => P i_1 i_2 x) ^ 2 ≤ ∑ i ∈ range n, ∑ i_1 ∈ range N, ∑ i_2 ∈ range N, ((∑ a ∈ range N, ∑ b ∈ range N, (a0 i * D i_1 i_2 a b + dot N (al i) fun x => O x i_1 i_2 a b) ^ 2 + 4 * ∑ b ∈ range N, P i_1 i_2 b * dot N (be i) fun x => a0 i * D i_1 i_2 x b + dot N (al i) fun x_1 => O x_1 i_1 i_2 x b) + 2 * (nr N (be i) * nr N fun x => P i_1 i_2 x))
  --> ⊢ (long)
  have q2 := sle n fun r => sle N fun k => pa3 N (fun a b d => a0 r * U a b d k + dot N (al r) (O a b d · k)) (fun a b d => by simp only [aU a b, aO.a a b, dot_neg]; ring) (fun a b d => by simp only [bU a b d, aO.b a b d, dot_neg]; ring) (be r) (P · · k) fun _ _ => aP ..
  --> q2 : ∑ i ∈ range n, ∑ i_1 ∈ range N, 6 * ∑ d ∈ range N, (dot N (be i) fun x => P x d i_1) ^ 2 ≤ ∑ i ∈ range n, ∑ i_1 ∈ range N, (((n3 N fun a b d => a0 i * U a b d i_1 + dot N (al i) fun x => O a b d x i_1) + 6 * ∑ b ∈ range N, ∑ d ∈ range N, P b d i_1 * dot N (be i) fun x => a0 i * U x b d i_1 + dot N (al i) fun x_1 => O x b d x_1 i_1) + 3 * (nr N (be i) * ∑ b ∈ range N, ∑ d ∈ range N, P b d i_1 ^ 2))
  --> ⊢ (long)
  have q3 := mul_le_mul_of_nonneg_left (pa5 N aO t ht P aP) hDe
  --> q3 : De * (6 * ∑ b ∈ range N, ∑ d ∈ range N, ∑ r ∈ range N, (dot N (t r) fun x => P b d x) ^ 2 + 12 * ∑ d ∈ range N, ∑ k ∈ range N, ∑ r ∈ range N, (dot N (t r) fun x => P x d k) ^ 2) ≤ De * ((n5 N O + 12 * ∑ b ∈ range N, ∑ d ∈ range N, ∑ k ∈ range N, P b d k * d2 N t fun x1 x2 => O x1 b d x2 k) + 6 * (d2 N t t * n3 N P) + 12 * ∑ d ∈ range N, (d2 N t fun x1 x2 => P x1 d x2) ^ 2)
  --> ⊢ (long)
  have dl (x : ℕ → ℝ) (p a : ℝ) (f g : ℕ → ℝ) : p * dot N x (fun i => a * f i + g i) = a * (p * dot N x f) + p * dot N x g := by simp only [dot, mul_sum, ← sum_add_distrib]; /-> ⊢ ∑ i ∈ range N, p * (x i * (a * f i + g i)) = ∑ x_1 ∈ range N, (a * (p * (x x_1 * f x_1)) + p * (x x_1 * g x_1)) -/ sp
  have num (k : ℕ) [k.AtLeastTwo] (s : Finset ℕ) (f : ℕ → ℝ) : ∑ i ∈ s, (ofNat(k) : ℝ) * f i = ofNat(k) * ∑ i ∈ s, f i := (mul_sum ..).symm
  simp only [dl, sum_add_distrib, num] at q1 q2
  have q1' : 2*(∑ b ≺ N, ∑ d ≺ N, ∑ r ≺ n, dot N (be r) (P b d ·)^2) ≤ (∑ b ≺ N, ∑ d ≺ N, ∑ j ≺ N, ∑ k ≺ N, ∑ r ≺ n, (a0 r * D b d j k + dot N (al r) (O · b d j k))^2)
      + 4*((∑ b ≺ N, ∑ d ≺ N, ∑ k ≺ N, ∑ r ≺ n, a0 r * (P b d k * dot N (be r) (D b d · k))) + ∑ b ≺ N, ∑ d ≺ N, ∑ k ≺ N, P b d k * ∑ r ≺ n, dot N (be r) fun j => dot N (al r) (O · b d j k)) + 2*((∑ r ≺ n, nr N (be r)) * n3 N P) := by
    refine le_of_eq_of_le (congrArg _ ?_) (q1.trans_eq (congrArg₂ _ (congrArg₂ _ ?_ (congrArg _ (congrArg₂ _ ?_ ?_))) (congrArg _ ?_))) <;> (try simp only [nr, n3]) <;> sp
  have q2' : 6*(∑ d ≺ N, ∑ k ≺ N, ∑ r ≺ n, dot N (be r) (P · d k)^2) ≤ (∑ a ≺ N, ∑ b ≺ N, ∑ d ≺ N, ∑ k ≺ N, ∑ r ≺ n, (a0 r * U a b d k + dot N (al r) (O a b d · k))^2)
      + 6*((∑ b ≺ N, ∑ d ≺ N, ∑ k ≺ N, ∑ r ≺ n, a0 r * (P b d k * dot N (be r) (U · b d k))) + ∑ b ≺ N, ∑ d ≺ N, ∑ k ≺ N, P b d k * ∑ r ≺ n, dot N (be r) fun a => dot N (al r) (O a b d · k)) + 3*((∑ r ≺ n, nr N (be r)) * n3 N P) := by
    refine le_of_eq_of_le (congrArg _ ?_) (q2.trans_eq (congrArg₂ _ (congrArg₂ _ ?_ (congrArg _ (congrArg₂ _ ?_ ?_))) (congrArg _ ?_))) <;> (try simp only [nr, n3]) <;> sp
  clear q1 q2
  simp only [zero_mul, mul_zero, zero_pow two_ne_zero] at x3 x4
  --> x3 : ∑ x ∈ range N, ∑ x_1 ∈ range N, ∑ x_2 ∈ range N, ((0 + K 0 fun x_3 => D x_3 x x_1 x_2) + 2 * ∑ x ∈ range n, 0 + 0) ≤ ∑ x ∈ range N, ∑ x_1 ∈ range N, ∑ x_2 ∈ range N, ((((m 0 fun x_3 => D x_3 x x_1 x_2) + 0 + j fun x_3 => D x_3 x x_1 x_2) + cX * nr N fun x_3 => D x_3 x x_1 x_2) + xp * (dot N z fun x_3 => D x_3 x x_1 x_2) ^ 2 + 3 * e2 fun x_3 => D x_3 x x_1 x_2)
  --> x4 : ∑ x ∈ range N, ∑ x_1 ∈ range N, ∑ x_2 ∈ range N, ((0 + K 0 fun x_3 => U x x_1 x_2 x_3) + 2 * ∑ x ∈ range n, 0 + 0) ≤ ∑ x ∈ range N, ∑ x_1 ∈ range N, ∑ x_2 ∈ range N, ((((m 0 fun x_3 => U x x_1 x_2 x_3) + 0 + j fun x_3 => U x x_1 x_2 x_3) + cX * nr N fun x_3 => U x x_1 x_2 x_3) + xp * (dot N z fun x_3 => U x x_1 x_2 x_3) ^ 2 + 3 * e2 fun x_3 => U x x_1 x_2 x_3)
  --> ⊢ (long)
  sn at i1 i2 i3 o1 o2 x1 x2 x3 x4 a1 a2 b1 b2 h1 h2 s6
  --> i2 : ((2 * ∑ i ∈ range N, ∑ i_1 ∈ range N, ∑ i_2 ∈ range N, j fun x => D x i i_1 i_2) + 2 * ∑ i ∈ range N, ∑ i_1 ∈ range N, ∑ i_2 ∈ range N, …) ≤ (∑ x ∈ range N, ∑ x_1 ∈ range N, ∑ x_2 ∈ range N, w 0 (fun x_3 => D x_3 x x_1 x_2) (fun x_3 => -D x_3 x x_1 x_2) fun x1 x2 => O x1 x2 x x_1 x_2) + J * ∑ i ∈ range N, ∑ i_1 ∈ range N, ∑ i_2 ∈ range N, …
  --> i3 : ((2 * ∑ i ∈ range N, ∑ i_1 ∈ range N, ∑ i_2 ∈ range N, j fun x => U i i_1 i_2 x) + 2 * ∑ i ∈ range N, ∑ i_1 ∈ range N, ∑ i_2 ∈ range N, …) ≤ (∑ x ∈ range N, ∑ x_1 ∈ range N, ∑ x_2 ∈ range N, w 0 (fun x_3 => U x x_1 x_2 x_3) (fun x_3 => -U x x_1 x_2 x_3) fun x1 x2 => O x x_1 x_2 x1 x2) + J * ∑ i ∈ range N, ∑ i_1 ∈ range N, ∑ i_2 ∈ range N, …
  --> b1 : (((∑ x ∈ range N, ∑ x_1 ∈ range N, jb fun x_2 => P x_2 x x_1) + ∑ x ∈ range N, ∑ x_1 ∈ range N, s0 x * s0 x_1 * db fun x_2 => P x_2 x x_1) + 2 * ∑ i ∈ range N, ∑ i_1 ∈ range N, …) ≤ ((∑ x ∈ range N, ∑ x_1 ∈ range N, w 0 (fun x_2 => P x_2 x x_1) (fun a => -P a x x_1) fun x1 x2 => U x1 x2 x x_1) + 2 * ∑ i ∈ range N, ∑ i_1 ∈ range N, …) + 4 * ∑ i ∈ range N, ∑ i_1 ∈ range N, …
  --> b2 : (((∑ x ∈ range N, ∑ x_1 ∈ range N, jb fun x_2 => P x x_1 x_2) + 0 * ∑ i ∈ range N, ∑ i_1 ∈ range N, db fun x => P i i_1 x) + 2 * ∑ i ∈ range N, ∑ i_1 ∈ range N, …) ≤ ((∑ x ∈ range N, ∑ x_1 ∈ range N, w 0 (fun x_2 => P x x_1 x_2) (fun a => -P x x_1 a) fun x1 x2 => D x x_1 x1 x2) + 2 * ∑ i ∈ range N, ∑ i_1 ∈ range N, …) + 4 * ∑ i ∈ range N, ∑ i_1 ∈ range N, …
  --> h1 : … ≤ (((∑ x ∈ range N, ∑ x_1 ∈ range N, m 0 fun x_2 => P x_2 x x_1) + ∑ x ∈ range N, ∑ x_1 ∈ range N, ja fun x_2 => P x_2 x x_1) + 1 / 2 * ∑ i ∈ range N, ∑ i_1 ∈ range N, jb fun x => P x i i_1) + ∑ x ∈ range N, ∑ x_1 ∈ range N, ∑ r ∈ range n, (dot N (be r) fun x_2 => P x_2 x x_1) ^ 2 + De * ∑ i ∈ range N, ∑ i_1 ∈ range N, …
  --> h2 : … ≤ (((∑ x ∈ range N, ∑ x_1 ∈ range N, m 0 fun x_2 => P x x_1 x_2) + ∑ x ∈ range N, ∑ x_1 ∈ range N, ja fun x_2 => P x x_1 x_2) + 1 / 2 * ∑ i ∈ range N, ∑ i_1 ∈ range N, jb fun x => P i i_1 x) + ∑ x ∈ range N, ∑ x_1 ∈ range N, ∑ r ∈ range n, (dot N (be r) fun x_2 => P x x_1 x_2) ^ 2 + De * ∑ i ∈ range N, ∑ i_1 ∈ range N, …
  --> s6 : (2 * ∑ i ∈ range N, ∑ i_1 ∈ range N, …) ≤ …  ⊢ (long)
  rw [t1] at a1; rw [t2] at b1; rw [t3, t5] at a2; rw [t4] at s6
  --> b1 : (… + 2 * ∑ c ∈ range N, ∑ a ∈ range N, ∑ b ∈ range N, e2 fun x => U x c a b) ≤ …
  --> s6 : (2 * ∑ c ∈ range N, ∑ a ∈ range N, ∑ b ∈ range N, e2 fun x => D x c a b) ≤ …  ⊢ (long)
  have e1 : ∑ b ≺ N, ∑ d ≺ N, ∑ k ≺ N, ∑ a ≺ N, ∑ j ≺ N, O a b d j k^2 = n5 N O := by unfold n5; /-> ⊢ … = ∑ a ∈ range N, ∑ b ∈ range N, ∑ d ∈ range N, ∑ j ∈ range N, ∑ k ∈ range N, O a b d j k ^ 2 -/ sp
  have e2 : ∑ d ≺ N, ∑ j ≺ N, ∑ k ≺ N, ∑ a ≺ N, ∑ b ≺ N, O a b d j k^2 = n5 N O := by unfold n5; sp
  have e3 : ∑ b ≺ N, ∑ d ≺ N, ∑ j ≺ N, ∑ k ≺ N, ∑ a ≺ N, O a b d j k^2 = n5 N O := rot5
  have e4 : ∑ a ≺ N, ∑ b ≺ N, ∑ d ≺ N, ∑ k ≺ N, ∑ j ≺ N, O a b d j k^2 = n5 N O := by unfold n5; sp
  have e5 : ∑ b ≺ N, ∑ d ≺ N, ∑ k ≺ N, ∑ j ≺ N, ee (O · b d j k) = ∑ b ≺ N, ∑ d ≺ N, ∑ j ≺ N, ∑ k ≺ N, ee (O · b d j k) := by sp
  have e6 : ∑ d ≺ N, ∑ j ≺ N, ∑ k ≺ N, ∑ b ≺ N, ee (O · b d j k) = _ := rot4
  --> e6 : (∑ d ∈ range N, ∑ j ∈ range N, ∑ k ∈ range N, ∑ b ∈ range N, ee fun x => O x b d j k) = ∑ d ∈ range N, ∑ a ∈ range N, ∑ b ∈ range N, ∑ c ∈ range N, ee fun x => O x d a b c
  --> ⊢ (long)
  have e7 : ∑ b ≺ N, ∑ d ≺ N, ∑ k ≺ N, ∑ a ≺ N, ee (O a b d · k) = _ := rot4
  --> e7 : (∑ b ∈ range N, ∑ d ∈ range N, ∑ k ∈ range N, ∑ a ∈ range N, ee fun x => O a b d x k) = ∑ d ∈ range N, ∑ a ∈ range N, ∑ b ∈ range N, ∑ c ∈ range N, ee fun x => O d a b x c
  --> ⊢ (long)
  have f1 : ∑ b ≺ N, ∑ d ≺ N, ∑ k ≺ N, ∑ a ≺ N, U a b d k^2 = _ := rot4
  --> f1 : ∑ b ∈ range N, ∑ d ∈ range N, ∑ k ∈ range N, ∑ a ∈ range N, U a b d k ^ 2 = ∑ d ∈ range N, ∑ a ∈ range N, ∑ b ∈ range N, ∑ c ∈ range N, U d a b c ^ 2
  --> ⊢ (long)
  have f2 : ∑ a ≺ N, ∑ b ≺ N, ∑ d ≺ N, ∑ k ≺ N, U a b d k^2 = _ := rot4
  --> f2 : ∑ a ∈ range N, ∑ b ∈ range N, ∑ d ∈ range N, ∑ k ∈ range N, U a b d k ^ 2 = ∑ d ∈ range N, ∑ a ∈ range N, ∑ b ∈ range N, ∑ c ∈ range N, U a b c d ^ 2
  --> ⊢ (long)
  have f3 : ∑ b ≺ N, ∑ d ≺ N, ∑ k ≺ N, ∑ j ≺ N, D b d j k^2 = ∑ b ≺ N, ∑ d ≺ N, ∑ j ≺ N, ∑ k ≺ N, D b d j k^2 := by sp
  have f4 : ∑ d ≺ N, ∑ j ≺ N, ∑ k ≺ N, ∑ b ≺ N, D b d j k^2 = _ := rot4
  --> f4 : ∑ d ∈ range N, ∑ j ∈ range N, ∑ k ∈ range N, ∑ b ∈ range N, D b d j k ^ 2 = ∑ d ∈ range N, ∑ a ∈ range N, ∑ b ∈ range N, ∑ c ∈ range N, D d a b c ^ 2
  --> ⊢ (long)
  have f5 : ∑ j ≺ N, ∑ k ≺ N, ∑ b ≺ N, ∑ d ≺ N, D b d j k^2 = _ := rot4.trans rot4
  --> f5 : ∑ j ∈ range N, ∑ k ∈ range N, ∑ b ∈ range N, ∑ d ∈ range N, D b d j k ^ 2 = ∑ d ∈ range N, ∑ a ∈ range N, ∑ b ∈ range N, ∑ c ∈ range N, D d a b c ^ 2
  --> ⊢ (long)
  have g1 : ∑ b ≺ N, ∑ d ≺ N, ∑ k ≺ N, dot N z (U · b d k)^2 = _ := rot3
  --> g1 : ∑ b ∈ range N, ∑ d ∈ range N, ∑ k ∈ range N, (dot N z fun x => U x b d k) ^ 2 = ∑ c ∈ range N, ∑ a ∈ range N, ∑ b ∈ range N, (dot N z fun x => U x a b c) ^ 2
  --> ⊢ (long)
  have g3 : ∑ j ≺ N, ∑ k ≺ N, ∑ d ≺ N, dot N z (D · d j k)^2 = _ := rot3
  --> g3 : ∑ j ∈ range N, ∑ k ∈ range N, ∑ d ∈ range N, (dot N z fun x => D x d j k) ^ 2 = ∑ c ∈ range N, ∑ a ∈ range N, ∑ b ∈ range N, (dot N z fun x => D x c a b) ^ 2
  --> ⊢ (long)
  have g4 : ∑ d ≺ N, ∑ k ≺ N, ∑ b ≺ N, P b d k * dot N g2 (U · b d k) = _ := rot3
  --> g4 : (∑ d ∈ range N, ∑ k ∈ range N, ∑ b ∈ range N, P b d k * dot N g2 fun x => U x b d k) = ∑ c ∈ range N, ∑ a ∈ range N, ∑ b ∈ range N, P c a b * dot N g2 fun x => U x c a b
  --> ⊢ (long)
  have g5 : ∑ d ≺ N, ∑ k ≺ N, ∑ b ≺ N, P b d k * dot N g2 (D b d · k) = _ := rot3
  --> g5 : (∑ d ∈ range N, ∑ k ∈ range N, ∑ b ∈ range N, P b d k * dot N g2 fun x => D b d x k) = ∑ c ∈ range N, ∑ a ∈ range N, ∑ b ∈ range N, P c a b * dot N g2 fun x => D c a x b
  --> ⊢ (long)
  have g6 : ∑ j ≺ N, ∑ k ≺ N, ∑ d ≺ N, K 0 (D · d j k) = _ := rot3
  --> g6 : (∑ j ∈ range N, ∑ k ∈ range N, ∑ d ∈ range N, K 0 fun x => D x d j k) = ∑ c ∈ range N, ∑ a ∈ range N, ∑ b ∈ range N, K 0 fun x => D x c a b
  --> ⊢ (long)
  have g7 : ∑ k ≺ N, ∑ d ≺ N, ∑ j ≺ N, omg χ (s0 k * s0 d) j * K 0 (D · d j k) = ∑ d ≺ N, ∑ k ≺ N, ∑ j ≺ N, omg χ (s0 d * s0 k) j * K 0 (D · d j k) := rot2.trans (scg fun d _ => scg fun k _ => by rw [mul_comm (s0 k)])
  rw [e1, e5, e7] at i1; rw [e2, e6] at i2; rw [g6, g7] at s3; rw [g4] at b1; rw [g5] at a2
  --> s3 : (… + 2 * ∑ d ∈ range N, ∑ k ∈ range N, ∑ j ∈ range N, omg χ (s0 d * s0 k) j * K 0 fun x => D x d j k) ≤ ∑ c ∈ range N, ∑ a ∈ range N, ∑ b ∈ range N, K 0 fun x => D x c a b
  --> i2 : (… + 2 * ∑ d ∈ range N, ∑ a ∈ range N, ∑ b ∈ range N, ∑ c ∈ range N, ee fun x => O x d a b c) ≤ … + J * n5 N O
  --> a2 : … ≤ … + 2 * ∑ c ∈ range N, ∑ a ∈ range N, ∑ b ∈ range N, P c a b * dot N g2 fun x => D c a x b
  --> b1 : … ≤ … + 4 * ∑ c ∈ range N, ∑ a ∈ range N, ∑ b ∈ range N, P c a b * dot N g2 fun x => U x c a b
  --> ⊢ (long)
  simp only [nr] at o1 o2 x1 x2 x3 x4 p4
  --> x1 : … ≤ … + cX * ∑ x ∈ range N, ∑ x_1 ∈ range N, ∑ i ∈ range N, ∑ x_2 ∈ range N, U x_2 x x_1 i ^ 2 + … + …
  --> x2 : … ≤ … + cX * ∑ x ∈ range N, ∑ x_1 ∈ range N, ∑ i ∈ range N, ∑ x_2 ∈ range N, D x x_1 x_2 i ^ 2 + … + …
  --> x3 : … ≤ … + cX * ∑ x ∈ range N, ∑ x_1 ∈ range N, ∑ i ∈ range N, ∑ x_2 ∈ range N, D x_2 x x_1 i ^ 2 + … + …
  --> x4 : … ≤ … + cX * ∑ x ∈ range N, ∑ x_1 ∈ range N, ∑ i ∈ range N, ∑ x_2 ∈ range N, U x x_1 i x_2 ^ 2 + … + …
  --> p4 : … ≤ xp * ∑ x ∈ range N, ∑ x_1 ∈ range N, ∑ i ∈ range N, ∑ x_2 ∈ range N, U x x_1 i x_2 ^ 2
  --> ⊢ (long)
  rw [e3] at o1; rw [e4] at o2; rw [f1, g1] at x1; rw [f3] at x2; rw [f4] at x3; simp only [num] at p1 p2 p3; rw [f5, g3] at p3
  --> x1 : … ≤ … + cX * ∑ d ∈ range N, ∑ a ∈ range N, ∑ b ∈ range N, ∑ c ∈ range N, U d a b c ^ 2 + xp * ∑ c ∈ range N, ∑ a ∈ range N, ∑ b ∈ range N, (dot N z fun x => U x a b c) ^ 2 + …
  --> x2 : … ≤ … + cX * ∑ b ∈ range N, ∑ d ∈ range N, ∑ j ∈ range N, ∑ k ∈ range N, D b d j k ^ 2 + … + …
  --> x3 : … ≤ … + cX * ∑ d ∈ range N, ∑ a ∈ range N, ∑ b ∈ range N, ∑ c ∈ range N, D d a b c ^ 2 + … + …
  --> p1 : xp * (3 * ∑ i ∈ range N, …) ≤ …;  p2 : xp * (2 * ∑ i ∈ range N, ∑ i_1 ∈ range N, …) ≤ …
  --> p3 : xp * (2 * ∑ c ∈ range N, ∑ a ∈ range N, ∑ b ∈ range N, (dot N z fun x => D x c a b) ^ 2) ≤ xp * ∑ d ∈ range N, ∑ a ∈ range N, ∑ b ∈ range N, ∑ c ∈ range N, D d a b c ^ 2
  --> ⊢ (long)
  simp only [n3, n5] at i1 i2 o1 o2 p1 q1' q2' q3 ⊢; rw [← f2] at p1
  --> q3 : … ≤ De * ((∑ a ∈ range N, ∑ b ∈ range N, ∑ d ∈ range N, ∑ j ∈ range N, ∑ k ∈ range N, O a b d j k ^ 2 + …) + 6 * (d2 N t t * ∑ a ∈ range N, ∑ b ∈ range N, ∑ c ∈ range N, P a b c ^ 2) + …)
  --> q1' : … ≤ … + 2 * ((∑ r ∈ range n, nr N (be r)) * ∑ a ∈ range N, ∑ b ∈ range N, ∑ c ∈ range N, P a b c ^ 2)
  --> q2' : … ≤ … + 3 * ((∑ r ∈ range n, nr N (be r)) * ∑ a ∈ range N, ∑ b ∈ range N, ∑ c ∈ range N, P a b c ^ 2)
  --> i2 : … ≤ … + J * ∑ a ∈ range N, ∑ b ∈ range N, ∑ d ∈ range N, ∑ j ∈ range N, ∑ k ∈ range N, O a b d j k ^ 2
  --> p1 : … ≤ xp * ∑ a ∈ range N, ∑ b ∈ range N, ∑ d ∈ range N, ∑ k ∈ range N, U a b d k ^ 2  ⊢ (long)
  obtain rfl : E = -(De + 5*cO + 10*J) := by linarith only [c2]
  subst c1
  --> hO : ∀ (x : ℝ) (f : ℕ → ℝ), (4 * cX + 2 * xp + -(De + 5 * cO + 10 * J)) * x ^ 2 + … ≤ m x f + 4 * ee f + cO * nr N f
  --> ⊢ (long)
  linear_combination 6*i1 + 3*i2 + i3 + 3*o1 + 2*o2 + 6*x1 + 6*x2 + 6*x3 + 2*x4 + 6*a1 + 12*a2 + 6*b1 + 3*b2 + 12*h1 + 6*h2 + 6*s1 + 6*s2 + 6*s3 + 2*s4 + 6*s5 + 3*s6 + 2*p1 + 3*p2 + 3*p3 + 2*p4 + 3*q1' + 2*q2' + q3
end W
end
end

section
set_option autoImplicit false
open MeasureTheory Real Finset Filter Topology SchwartzMap LineDeriv
open scoped RealInnerProductSpace
noncomputable section
namespace W
open Numerics
set_option maxHeartbeats 1000000
lemma boys0 (x : ℝ) : boys 0 x = F0 x := by simp [boys, F0]
lemma eF_eq (x : ℝ) : eF x = F0 x := by
  unfold eF; split_ifs with h; /-> h : x < 1e-5  ⊢ boys 0 x = F0 x -/ exact boys0 x
  --> h : ¬x < 1e-5  ⊢ erf √x / (cQ * √x) = F0 x
  have p : 0 < x := by linarith
  have := intervalIntegral.integral_comp_mul_left (a := 0) (b := 1) (fun t : ℝ => exp (-t^2)) (sqrt_pos.2 p).ne'
  --> this : ∫ (x_1 : ℝ) in 0..1, rexp (-(√x * x_1) ^ 2) = (√x)⁻¹ • ∫ (x : ℝ) in √x * 0..√x * 1, rexp (-x ^ 2)
  simp only [mul_pow, sq_sqrt p.le, mul_zero, mul_one, smul_eq_mul] at this
  --> this : ∫ (x_1 : ℝ) in 0..1, rexp (-(x * x_1 ^ 2)) = (√x)⁻¹ * ∫ (x : ℝ) in 0..√x, rexp (-x ^ 2)
  simp only [F0, neg_mul, this, Numerics.erf, cQ]; field_simp
lemma eM_eq (x : ℝ) : eM x = mF x := by simp only [eM, mF, eF_eq]
lemma fF2_err (i : ℕ) (x : ℝ) : |fF2 i x - F0 x| ≤ 5e-25 := by
  unfold fF2; dsimp only; split_ifs with h; swap; simp [boys0]; /-> h : ¬|gmid i - x| < 0.11  ⊢ 0 ≤ 5e-25 -/ norm_num
  --> h : |gmid i - x| < 0.11
  --> ⊢ |tc i 0 + (gmid i - x) * (tc i 1 + (gmid i - x) * (tc i 2 + (gmid i - x) * (tc i 3 + (gmid i - x) * (tc i 4 + (gmid i - x) * (tc i 5 + (gmid i - x) * (tc i 6 + (gmid i - x) * (tc i 7 + (gmid i - x) * (tc i 8 + (gmid i - x) * (tc i 9 + (gmid i - x) * (tc i 10 + (gmid i - x) * (tc i 11 + (gmid i - x) * (tc i 12 + (gmid i - x) * tc i 13)))))))))))) - F0 x| ≤ 5e-25
  have g0 : 0 ≤ gmid i := by unfold gmid; /-> ⊢ 0 ≤ 0.21 * ↑i + 0.105 -/ positivity
  obtain ⟨d, rfl⟩ : ∃ d, x = gmid i - d := ⟨gmid i - x, by ring⟩
  rw [sub_sub_cancel] at h ⊢
  --> h : |d| < 0.11
  --> ⊢ |tc i 0 + d * (tc i 1 + d * (tc i 2 + d * (tc i 3 + d * (tc i 4 + d * (tc i 5 + d * (tc i 6 + d * (tc i 7 + d * (tc i 8 + d * (tc i 9 + d * (tc i 10 + d * (tc i 11 + d * (tc i 12 + d * tc i 13)))))))))))) - F0 (gmid i - d)| ≤ 5e-25
  have k := intervalIntegral.norm_integral_le_of_norm_le_const (a := 0) (b := 1) (C := 5e-25)
    (f := fun t => (∑ k ≺ 14, d^k/k.factorial * (t^(2*k) * exp (-gmid i*t^2))) - exp (-(gmid i-d)*t^2)) fun t ht => by
      --> t : ℝ;  ht : t ∈ Set.uIoc 0 1
      --> ⊢ ‖∑ k ∈ range 14, d ^ k / ↑k.factorial * (t ^ (2 * k) * rexp (-gmid i * t ^ 2)) - rexp (-(gmid i - d) * t ^ 2)‖ ≤ 5e-25
      rw [Set.uIoc_of_le zero_le_one] at ht
      --> ht : t ∈ Set.Ioc 0 1
      have a : |d*t^2| ≤ 0.11 := by rw [abs_mul, abs_sq]; /-> ⊢ |d| * t ^ 2 ≤ 0.11 -/ exact (mul_le_of_le_one_right (abs_nonneg _) (pow_le_one₀ ht.1.le ht.2)).trans h.le
      have b := Real.exp_bound (x := d*t^2) (by linarith) (n := 14) (by simp)
      --> b : |rexp (d * t ^ 2) - ∑ m ∈ range 14, (d * t ^ 2) ^ m / ↑m.factorial| ≤ |d * t ^ 2| ^ 14 * (↑(Nat.succ 14) / (↑(Nat.factorial 14) * ↑14))
      rw [show (∑ k ≺ 14, d^k/k.factorial * (t^(2*k) * exp (-gmid i*t^2))) - exp (-(gmid i-d)*t^2) = exp (-gmid i*t^2) * ((∑ k ≺ 14, (d*t^2)^k/k.factorial) - exp (d*t^2)) by
        rw [mul_sub, ← exp_add, mul_sum]; congr 1; /-> ⊢ … = ∑ i_1 ∈ range 14, rexp (-gmid i * t ^ 2) * ((d * t ^ 2) ^ i_1 / ↑i_1.factorial) -/ exact scg fun _ _ => by ring
        --> ⊢ rexp (-(gmid i - d) * t ^ 2) = rexp (-gmid i * t ^ 2 + d * t ^ 2)
        congr 1; ring, norm_eq_abs, abs_mul, abs_sub_comm]
      --> ⊢ |rexp (-gmid i * t ^ 2)| * |rexp (d * t ^ 2) - ∑ k ∈ range 14, (d * t ^ 2) ^ k / ↑k.factorial| ≤ 5e-25
      refine (mul_le_of_le_one_left (abs_nonneg _) (by simp; positivity)).trans (b.trans ?_)
      --> ⊢ |d * t ^ 2| ^ 14 * (↑(Nat.succ 14) / (↑(Nat.factorial 14) * ↑14)) ≤ 5e-25
      grw [a]; /-> ⊢ 0.11 ^ 14 * (↑(Nat.succ 14) / (↑(Nat.factorial 14) * ↑14)) ≤ 5e-25 -/ norm_num [Nat.factorial]
  --> k : ‖∫ (x : ℝ) in 0..1, ∑ k ∈ range 14, d ^ k / ↑k.factorial * (x ^ (2 * k) * rexp (-gmid i * x ^ 2)) - rexp (-(gmid i - d) * x ^ 2)‖ ≤ 5e-25 * |1 - 0|
  rw [intervalIntegral.integral_sub (Continuous.intervalIntegrable (by fun_prop) _ _) (Continuous.intervalIntegrable (by fun_prop) _ _), intervalIntegral.integral_finsetSum fun _ _ => Continuous.intervalIntegrable (by fun_prop) _ _, ← F0] at k
  --> k : ‖(∑ i_1 ∈ range 14, ∫ (x : ℝ) in 0..1, d ^ i_1 / ↑i_1.factorial * (x ^ (2 * i_1) * rexp (-gmid i * x ^ 2))) - F0 (gmid i - d)‖ ≤ 5e-25 * |1 - 0|
  simp only [intervalIntegral.integral_const_mul, ← boys.eq_1, sub_zero, abs_one, mul_one, norm_eq_abs] at k
  --> k : |∑ x ∈ range 14, d ^ x / ↑x.factorial * boys x (gmid i) - F0 (gmid i - d)| ≤ 5e-25
  refine le_of_eq_of_le ?_ k; congr 2; simp only [tc, sum_range_succ, sum_range_zero]; ring
lemma F0_tail {x : ℝ} (h : 53 ≤ x) : |√(π/x)/2 - F0 x| ≤ 1.5e-23/x ∧ exp (-x) ≤ 1.5e-23 := by
  have p : 0 < x := by linarith
  have e : exp (-x) ≤ 1.5e-23 := by
    have : (2.7:ℝ)^53 ≤ exp x := (pow_le_pow_left₀ (by norm_num) (by linarith [exp_one_gt_d9] : (2.7:ℝ) ≤ exp 1) 53).trans (by simpa using h)
    rw [exp_neg]; /-> ⊢ (rexp x)⁻¹ ≤ 15e-24 -/ exact (inv_anti₀ (by norm_num) this).trans (by norm_num)
  refine ⟨?_, e⟩
  --> ⊢ |√(π / x) / 2 - F0 x| ≤ 15e-24 / x
  have i := integrable_exp_neg_mul_sq p
  --> i : Integrable (fun x_1 => rexp (-x * x_1 ^ 2)) volume
  rw [← integral_gaussian_Ioi, ← intervalIntegral.integral_interval_add_Ioi (b := 1) i.integrableOn i.integrableOn, F0, add_sub_cancel_left, abs_of_nonneg (by positivity)]
  --> ⊢ ∫ (x_1 : ℝ) in Set.Ioi 1, rexp (-x * x_1 ^ 2) ∂volume ≤ 15e-24 / x
  refine (setIntegral_mono_on i.integrableOn (integrableOn_exp_mul_Ioi (neg_neg_of_pos p) 1) measurableSet_Ioi fun t (ht : 1 < t) => exp_le_exp.2 (by nlinarith [mul_pos p (sub_pos.2 ht)])).trans ?_
  --> ⊢ ∫ (x_1 : ℝ) in Set.Ioi 1, rexp (-x * x_1) ≤ 15e-24 / x
  rw [integral_exp_mul_Ioi (neg_neg_of_pos p), neg_div_neg_eq, mul_one]; /-> ⊢ rexp (-x) / x ≤ 15e-24 / x -/ gcongr
lemma fF_err (x : ℝ) : |fF x - F0 x| ≤ 5e-25 := by
  unfold fF; split_ifs with h; /-> h : x < 53.7  ⊢ |fF2 (fidx x) x - F0 x| ≤ 5e-25 -/ exact fF2_err ..
  --> h : ¬x < 53.7  ⊢ |√(cPi / x) / 2 - F0 x| ≤ 5e-25
  exact (F0_tail (by linarith)).1.trans (by rw [div_le_iff₀] <;> linarith)
lemma fM_err {x : ℝ} (p : 0 ≤ x) : |fM x - mF x| ≤ 3e-23 := by
  unfold fM mF cPi; split_ifs with h
  --> h : x < 53.7
  --> ⊢ |(x + 0.5) * fF2 (fidx x) x + rexp (-x) * 0.5 - ((x + 1 / 2) * F0 x + rexp (-x) / 2)| ≤ 3e-23
  · have := abs_le.1 (fF2_err (fidx x) x); rw [abs_le]; /-> this : -5e-25 ≤ fF2 (fidx x) x - F0 x ∧ fF2 (fidx x) x - F0 x ≤ 5e-25  ⊢ -3e-23 ≤ … ∧ (x + 0.5) * fF2 (fidx x) x + rexp (-x) * 0.5 - ((x + 1 / 2) * F0 x + rexp (-x) / 2) ≤ 3e-23 -/ constructor <;> nlinarith
  --> h : ¬x < 53.7  ⊢ |(x + 0.5) * (√(π / x) / 2) - ((x + 1 / 2) * F0 x + rexp (-x) / 2)| ≤ 3e-23
  · have ⟨a,b⟩ := F0_tail (x := x) (by linarith)
    --> a : |√(π / x) / 2 - F0 x| ≤ 15e-24 / x;  b : rexp (-x) ≤ 15e-24
    have : |(x+1/2) * (√(π/x)/2 - F0 x)| ≤ 2e-23 := by
      rw [le_div_iff₀ (by linarith)] at a; rw [abs_mul, abs_of_nonneg (by positivity)]; /-> a : |√(π / x) / 2 - F0 x| * x ≤ 15e-24  ⊢ (x + 1 / 2) * |√(π / x) / 2 - F0 x| ≤ 2e-23 -/ nlinarith [abs_nonneg (√(π/x)/2 - F0 x)]
    rw [abs_le] at this ⊢; /-> this : -2e-23 ≤ (x + 1 / 2) * (√(π / x) / 2 - F0 x) ∧ (x + 1 / 2) * (√(π / x) / 2 - F0 x) ≤ 2e-23  ⊢ -3e-23 ≤ … ∧ (x + 0.5) * (√(π / x) / 2) - ((x + 1 / 2) * F0 x + rexp (-x) / 2) ≤ 3e-23 -/ constructor <;> linarith [exp_pos (-x)]
lemma cQ_bd : 0 ≤ cQ ∧ cQ ≤ 2 := ⟨by unfold cQ; positivity, div_le_self two_pos.le (one_le_sqrt.2 (by linarith [two_le_pi]))⟩
def gP (p : ℕ) : Space := !₂[gp 0 p, gp 1 p, gp 2 p]
def gf (p : ℕ) : S3 := gw p • gs (ga p) (gP p)
lemma sum3 {M} [AddCommMonoid M] (f : ℕ → M) : ∑ i ≺ 3, f i = f 0 + f 1 + f 2 := by simp [sum_range_succ]
lemma sum2 {M} [AddCommMonoid M] (f : ℕ → M) : ∑ i ≺ 2, f i = f 0 + f 1 := by simp [sum_range_succ]
lemma Rn_eq (k d : Fin 3) : Rn k d = nuc k d := by fin_cases k <;> fin_cases d <;> simp [Rn, nuc]
lemma gP_eq (p) (d : Fin 3) : gP p d = gp d p := by fin_cases d <;> rfl
lemma Zn_eq (k : Fin 3) : Zn k = chg k := by fin_cases k <;> simp [Zn, chg]
lemma chg_pos (k) : 0 < chg k := by unfold chg; split_ifs <;> norm_num
lemma EN_eq : EN = eNuc := by
  simp [EN, nuclearRepulsion, nuclei, eNuc, ndist, sum3, nuc, EuclideanSpace.norm_eq, Fin.sum_univ_three]
lemma ds2_eq (p q) : ‖gP p - gP q‖^2 = ds2 p q 0 := by simp [nsq, gP, ds2]
lemma ctr2_eq (p q) (d : Fin 3) : ctr2 (ga p) (ga q) (gP p) (gP q) d = cen d p q := by simp [ctr2, gP_eq, cen]; /-> ⊢ (ga p + ga q)⁻¹ * (ga p * gp (↑d) p) + (ga p + ga q)⁻¹ * (ga q * gp (↑d) q) = (ga p * gp (↑d) p + ga q * gp (↑d) q) / (ga p + ga q) -/ ring
lemma ip_gf {p q} (a : 0 < ga p) (b : 0 < ga q) : ip (gf p) (gf q) = oS p q 0 := by
  simp only [gf]; bl; rw [ip_gs a b, ds2_eq, oS, S0, cPi]; /-> ⊢ gw q * (gw p * (rexp (-(ga p * ga q / (ga p + ga q) * ds2 p q 0)) * √(π / (ga p + ga q)) ^ 3)) = gw p * gw q * (rexp (-(ga p * ga q / (ga p + ga q) * ds2 p q 0)) * √(π / (ga p + ga q)) ^ 3) -/ ring
lemma psd_qf {n M} (h : psd n M) (x) : 0 ≤ qf n M x := h x
lemma qf_cg {n} {M M' : ℕ → ℕ → ℝ} (h : ∀ i < n, ∀ j < n, M i j = M' i j) (x) : qf n M x = qf n M' x := scg fun i a => scg fun j b => by rw [h i a j b]
lemma qf_tr (n) (M : ℕ → ℕ → ℝ) (x) : qf n (fun i j => M j i) x = qf n M x := by unfold qf; sp
lemma qf_add (n) (A B : ℕ → ℕ → ℝ) (x) : qf n (fun i j => A i j + B i j) x = qf n A x + qf n B x := by simp only [qf, mul_add, add_mul, sum_add_distrib]
lemma qf_sub (n) (A B : ℕ → ℕ → ℝ) (x) : qf n (fun i j => A i j - B i j) x = qf n A x - qf n B x := by simp only [qf, mul_sub, sub_mul, sum_sub_distrib]
lemma qf_neg (n) (A : ℕ → ℕ → ℝ) (x) : qf n (fun i j => -A i j) x = -qf n A x := by simp [qf]
lemma qf_mul (n) (c : ℝ) (A : ℕ → ℕ → ℝ) (x) : qf n (fun i j => c * A i j) x = c * qf n A x := by unfold qf; sp
lemma qf_sum (n m) (A : ℕ → ℕ → ℕ → ℝ) (x) : qf n (fun i j => ∑ k ≺ m, A k i j) x = ∑ k ≺ m, qf n (A k) x := by unfold qf; sp
lemma qf_one (n) (a b x : ℕ → ℝ) : qf n (fun i j => a i * b j) x = dot n a x * dot n b x := by unfold qf dot; sp
lemma qf_diag (n) (d x : ℕ → ℝ) : qf n (fun i j => if i = j then d i else 0) x = ∑ i ≺ n, d i * x i^2 := scg fun i h => by simp [h]; ring
lemma qf_tri {n} {M M' : ℕ → ℕ → ℝ} (h : ∀ i < n, ∀ j ≤ i, M i j = M' i j) (s : ∀ i < n, ∀ j < n, M' i j = M' j i) (x) :
    qf n (fun i j => if i < j then 0 else (2 - dlt i j) * M i j) x = qf n M' x := by
  have := qf_cg (n := n) (M := fun i j => (if i < j then 0 else (2 - dlt i j) * M i j) + (if j < i then 0 else (2 - dlt j i) * M j i)) (M' := fun i j => 2 * M' i j) (fun i a j b => by
    --> i : ℕ;  a : i < n;  j : ℕ;  b : j < n
    --> ⊢ ((if i < j then 0 else (2 - dlt i j) * M i j) + if j < i then 0 else (2 - dlt j i) * M j i) = 2 * M' i j
    rcases lt_trichotomy i j with k | rfl | k
    --> k : i < j
    · simp [k, k.not_gt, dlt, k.ne', h j b i k.le, s i a j b]
    --> b : i < n
    --> ⊢ ((if i < i then 0 else (2 - dlt i i) * M i i) + if i < i then 0 else (2 - dlt i i) * M i i) = 2 * M' i i
    · simp [dlt, h i a i le_rfl]; /-> ⊢ (2 - 1) * M' i i + (2 - 1) * M' i i = 2 * M' i i -/ ring
    --> k : j < i
    · simp [k, k.not_gt, dlt, k.ne', h i a j k.le]) x
  --> this : qf n (fun i j => (if i < j then 0 else (2 - dlt i j) * M i j) + if j < i then 0 else (2 - dlt j i) * M j i) x = qf n (fun i j => 2 * M' i j) x
  rw [qf_add, qf_mul, qf_tr n fun i j => if i < j then 0 else (2 - dlt i j) * M i j] at this; /-> this : qf n (fun i j => if i < j then 0 else (2 - dlt i j) * M i j) x + qf n (fun i j => if i < j then 0 else (2 - dlt i j) * M i j) x = 2 * qf n M' x -/ linarith
macro "qs" loc:(Lean.Parser.Tactic.location)? : tactic => `(tactic| simp only [qf_add, qf_sub, qf_neg, qf_mul, qf_sum, qf_one, qf_diag, ← pow_two] $[$loc]?)
section
variable {E : Type} [AddCommGroup E] [Module ℝ E] (B : E →ₗ[ℝ] E →ₗ[ℝ] ℝ)
def lin (n : ℕ) (a : ℕ → ℝ) (v : ℕ → E) : E := ∑ i ≺ n, a i • v i
lemma linL (n a v w) : B (lin n a v) w = ∑ i ≺ n, a i * B (v i) w := by rw [lin]; bl
lemma linR (n a v w) : B w (lin n a v) = ∑ i ≺ n, a i * B w (v i) := by rw [lin]; bl
lemma linQ (n a v w) : B (lin n a v) (lin n a w) = qf n (fun i j => B (v i) (w j)) a := by rw [linL]; simp only [linR, qf]; sp
lemma lin_map {F : Type} [AddCommGroup F] [Module ℝ F] (C : E →ₗ[ℝ] F) (n a v) : C (lin n a v) = lin n a fun i => C (v i) := by simp only [lin]; bl
end
end W
end
end

section
set_option autoImplicit false
open MeasureTheory Real Finset Filter Topology SchwartzMap LineDeriv
open scoped RealInnerProductSpace
noncomputable section
namespace W
open Numerics
set_option maxHeartbeats 1000000
def av (i : ℕ) (t : ℝ) (f : ℕ → ℝ) : ℝ := (1-t) * f i + t * f (i+1)
def e1 (d k : ℕ) (x : ℝ) : ℝ := exp (-(ga (lf k) * (x - gp d (lf k))^2))
lemma findc (q : ℕ → ℝ) {x : ℝ} (a : q 0 ≤ x) : ∀ n, 0 < n → x ≤ q n → ∃ i < n, q i ≤ x ∧ x ≤ q (i+1)
  | n+1, _, b => by
    by_cases c : q n ≤ x; exact ⟨n, by simp, c, b⟩
    obtain ⟨i, h, k⟩ := findc q a n (Nat.pos_of_ne_zero fun h => c (h ▸ a)) (by linarith); exact ⟨i, by omega, k⟩
lemma lat_pos (h : Facts) {k} (hk : k < 2*nK) : 0 < ga (lf k) ∧ 0 < lw k := ⟨(h.ffun _ (h.fbox.2.2.1 k hk).1).1, (h.fbox.2.2.1 k hk).2.1⟩
lemma axis (h : Facts) {d : ℕ} (hd : d < 3) {x : ℝ} (a : gq d 0 ≤ x) (b : x ≤ gq d (gN d)) : ∃ i t, (∀ f g : ℕ → ℝ, (∀ j < gN d+1, f j ≤ g j) → av i t f ≤ av i t g) ∧
    (∀ k < 2*nK, av i t (fun j => tLO d j k) ≤ scL d k * e1 d k x ∧ scU d k * e1 d k x ≤ av i t fun j => tUP d j k) ∧ ∀ k, av i t (tDM d · k) ≤ (x - nuc k d)^2 := by
  obtain ⟨i, hi, a, b⟩ := findc (gq d) a _ (h.fcell d hd).1 b
  --> i : ℕ;  hi : i < gN d;  a : gq d i ≤ x;  b : x ≤ gq d (i + 1)
  obtain ⟨l, c⟩ := (h.fcell d hd).2 i hi
  --> l : gq d i < gq d (i + 1)
  --> c : ∀ k < 2 * nK, ↑(tLO d i k) < glo d i i k ∧ ↑(tLO d (i + 1) k) < glo d i (i + 1) k ∧ gup d i k < ↑(tUP d i k) ∧ gup d (i + 1) k < ↑(tUP d (i + 1) k)
  have l' := sub_pos.2 l
  --> l' : 0 < gq d (i + 1) - gq d i
  obtain ⟨t, t0, t1, rfl⟩ : ∃ t : ℝ, 0 ≤ t ∧ 0 ≤ 1-t ∧ x = (1-t)*gq d i + t*gq d (i+1) :=
    ⟨(x-gq d i)/(gq d (i+1)-gq d i), div_nonneg (by linarith) l'.le, by rw [sub_nonneg, div_le_one l']; linarith, by field_simp; /-> ⊢ x * (gq d (i + 1) - gq d i) = gq d i * (gq d (i + 1) - gq d i - (x - gq d i)) + (x - gq d i) * gq d (i + 1) -/ ring⟩
  --> ⊢ ∃ i_1 t_1, (∀ (f g : ℕ → ℝ), (∀ j < gN d + 1, f j ≤ g j) → av i_1 t_1 f ≤ av i_1 t_1 g) ∧ (∀ k < 2 * nK, (av i_1 t_1 fun j => ↑(tLO d j k)) ≤ scL d k * e1 d k ((1 - t) * gq d i + t * gq d (i + 1)) ∧ scU d k * e1 d k ((1 - t) * gq d i + t * gq d (i + 1)) ≤ av i_1 t_1 fun j => ↑(tUP d j k)) ∧ ∀ (k : ℕ), (av i_1 t_1 fun x => tDM d x k) ≤ ((1 - t) * gq d i + t * gq d (i + 1) - nuc k d) ^ 2
  have k (c : ℝ) : (1-t)*((gq d i-c)^2 - gH d i) + t*((gq d (i+1)-c)^2 - gH d (i+1)) ≤ ((1-t)*gq d i + t*gq d (i+1) - c)^2 := by
    have u : (gq d (i+1)-gq d i)^2/4 ≤ gH d i := by unfold gH; gcongr; /-> ⊢ gq d (i + 1) - gq d i ≤ max (gq d i - gq d (i - 1)) (gq d (i + 1) - gq d i) -/ exact le_max_right _ _
    have v : (gq d (i+1)-gq d i)^2/4 ≤ gH d (i+1) := by unfold gH; gcongr; /-> ⊢ gq d (i + 1) - gq d i ≤ max (gq d (i + 1) - gq d (i + 1 - 1)) (gq d (i + 1 + 1) - gq d (i + 1)) -/ exact le_max_left _ _
    linarith [mul_le_mul_of_nonneg_left u t1, mul_le_mul_of_nonneg_left v t0, sq_nonneg ((gq d (i+1)-gq d i)*(t-1/2))]
  refine ⟨i, t, fun f g k => by unfold av; gcongr <;> exact k _ (by omega), fun j hj => ?_, fun j => k _⟩
  --> j : ℕ;  hj : j < 2 * nK
  --> ⊢ (av i t fun j_1 => ↑(tLO d j_1 j)) ≤ scL d j * e1 d j … ∧ scU d j * e1 d j … ≤ av i t fun j_1 => ↑(tUP d j_1 j)
  obtain ⟨c1,c2,c3,c4⟩ := c j hj; obtain ⟨p, q⟩ := lat_pos h hj
  --> c1 : ↑(tLO d i j) < glo d i i j;  c2 : ↑(tLO d (i + 1) j) < glo d i (i + 1) j
  --> c3 : gup d i j < ↑(tUP d i j);  c4 : gup d (i + 1) j < ↑(tUP d (i + 1) j);  p : 0 < ga (lf j)
  --> q : 0 < lw j
  have s1 : 0 ≤ scL d j := by unfold scL; /-> ⊢ 0 ≤ if d = 0 then lw j * 16384 else 131072 -/ positivity
  have s2 : 0 ≤ scU d j := by unfold scU; /-> ⊢ 0 ≤ if d = 0 then lw j / ga (lf j) * 4194304 else 131072 -/ positivity
  simp only [av, e1]; constructor
  --> ⊢ (1 - t) * ↑(tLO d i j) + t * ↑(tLO d (i + 1) j) ≤ scL d j * rexp (-(ga (lf j) * ((1 - t) * gq d i + t * gq d (i + 1) - gp d (lf j)) ^ 2))
  · grw [c1.le, c2.le]; simp only [glo, gu]; generalize gtau d i j = τ
    --> τ : ℝ
    --> ⊢ (1 - t) * (scL d j * (rexp (-τ) * (1 + τ - ga (lf j) * (gq d i - gp d (lf j)) ^ 2))) + t * (scL d j * (rexp (-τ) * (1 + τ - ga (lf j) * (gq d (i + 1) - gp d (lf j)) ^ 2))) ≤ …
    have := add_one_le_exp (τ - ga (lf j)*((1-t)*gq d i + t*gq d (i+1) - gp d (lf j))^2)
    --> this : τ - ga (lf j) * ((1 - t) * gq d i + t * gq d (i + 1) - gp d (lf j)) ^ 2 + 1 ≤ rexp (τ - ga (lf j) * ((1 - t) * gq d i + t * gq d (i + 1) - gp d (lf j)) ^ 2)
    rw [← mul_le_mul_iff_right₀ (exp_pos (-τ)), ← exp_add, sub_eq_add_neg τ, neg_add_cancel_left] at this
    --> this : rexp (-τ) * (τ + -(ga (lf j) * …) + 1) ≤ rexp (-(ga (lf j) * …))
    have z : 0 ≤ scL d j * exp (-τ) * ga (lf j) * t * (1-t) * (gq d (i+1)-gq d i)^2 := by positivity
    linarith [mul_le_mul_of_nonneg_left this s1]
  --> ⊢ scU d j * rexp (-(ga (lf j) * ((1 - t) * gq d i + t * gq d (i + 1) - gp d (lf j)) ^ 2)) ≤ (1 - t) * ↑(tUP d i j) + t * ↑(tUP d (i + 1) j)
  · grw [← c3.le, ← c4.le]; simp only [gup, mul_left_comm _ (scU d j), ← mul_add]; gcongr
    --> ⊢ … ≤ (1 - t) * rexp (ga (lf j) * gH d i - gu d i j) + t * rexp (ga (lf j) * gH d (i + 1) - gu d (i + 1) j)
    refine le_trans (exp_le_exp.2 ?_) (convexOn_exp.2 trivial trivial t1 t0 (by ring))
    --> ⊢ -… ≤ (1 - t) • (ga (lf j) * gH d i - gu d i j) + t • …
    simp only [gu, smul_eq_mul]; /-> ⊢ … ≤ (1 - t) * (ga (lf j) * gH d i - ga (lf j) * (gq d i - gp d (lf j)) ^ 2) + t * (ga (lf j) * gH d (i + 1) - ga (lf j) * (gq d (i + 1) - gp d (lf j)) ^ 2) -/ linarith [mul_le_mul_of_nonneg_left (k (gp d (lf j))) p.le]
def lg (k : ℕ) (x y z : ℝ) : ℝ := e1 0 k x * e1 1 k y * e1 2 k z
def rq (k : ℕ) (x y z : ℝ) : ℝ := (x - nuc k 0)^2 + (y - nuc k 1)^2 + (z - nuc k 2)^2 + rho2 k
lemma rho_pos (h : Facts) {k} (hk : k < 3) : 0 < rho2 k := by have := h.fbox.2.2.2 k hk; have := chg_pos k; unfold rho2; /-> this✝ : 0 < thH k;  this : 0 < chg k  ⊢ 0 < (thH k / (4 * (1.1 * chg k))) ^ 2 -/ positivity
lemma inbox (h : Facts) {x y z : ℝ} (hx : |x| ≤ 18) (hy : |y| ≤ 18) (z0 : 0 ≤ z) (hz : z ≤ 18) :
    (∑ k ≺ 3, 1.1 * chg k / √(rq k x y z)) ≤ 0.43 + (∑ k ≺ (2*nK), lw k * lg k x y z) ∧ ∑ k ≺ (2*nK), lw k / ga (lf k) * lg k x y z ≤ thP := by
  have B := h.fbox.1; rw [abs_le] at hx hy
  --> hx : -18 ≤ x ∧ x ≤ 18;  hy : -18 ≤ y ∧ y ≤ 18
  --> B : ∀ d < 3, gq d (gN d) = 18 ∧ gq d 0 = if d = 2 then 0 else -18
  obtain ⟨i, r, m1, a1, b1⟩ := axis h (d := 0) (x := x) (by simp) (by simp [B 0, hx]) (by simp [B 0, hx])
  --> i : ℕ;  r : ℝ;  m1 : ∀ (f g : ℕ → ℝ), (∀ j < gN 0 + 1, f j ≤ g j) → av i r f ≤ av i r g
  --> a1 : ∀ k < 2 * nK, (av i r fun j => ↑(tLO 0 j k)) ≤ scL 0 k * e1 0 k x ∧ scU 0 k * e1 0 k x ≤ av i r fun j => ↑(tUP 0 j k)
  --> b1 : ∀ (k : ℕ), (av i r fun x => tDM 0 x k) ≤ (x - nuc k 0) ^ 2
  obtain ⟨j, s, m2, a2, b2⟩ := axis h (d := 1) (x := y) (by simp) (by simp [B 1, hy]) (by simp [B 1, hy])
  --> j : ℕ;  s : ℝ;  m2 : ∀ (f g : ℕ → ℝ), (∀ j < gN 1 + 1, f j ≤ g j) → av j s f ≤ av j s g
  --> a2 : ∀ k < 2 * nK, (av j s fun j => ↑(tLO 1 j k)) ≤ scL 1 k * e1 1 k y ∧ scU 1 k * e1 1 k y ≤ av j s fun j => ↑(tUP 1 j k)
  --> b2 : ∀ (k : ℕ), (av j s fun x => tDM 1 x k) ≤ (y - nuc k 1) ^ 2
  obtain ⟨m, t, m3, a3, b3⟩ := axis h (d := 2) (x := z) (by simp) (by simp [B 2, z0]) (by simp [B 2, hz])
  --> m : ℕ;  t : ℝ;  m3 : ∀ (f g : ℕ → ℝ), (∀ j < gN 2 + 1, f j ≤ g j) → av m t f ≤ av m t g
  --> a3 : ∀ k < 2 * nK, (av m t fun j => ↑(tLO 2 j k)) ≤ scL 2 k * e1 2 k z ∧ scU 2 k * e1 2 k z ≤ av m t fun j => ↑(tUP 2 j k)
  --> b3 : ∀ (k : ℕ), (av m t fun x => tDM 2 x k) ≤ (z - nuc k 2) ^ 2
  let A (f : ℕ → ℕ → ℕ → ℝ) := av i r fun a => av j s fun b => av m t fun c => f a b c
  have mono {f g : ℕ → ℕ → ℕ → ℝ} (k : ∀ a < gN 0+1, ∀ b < gN 1+1, ∀ c < gN 2+1, f a b c ≤ g a b c) : A f ≤ A g := m1 _ _ fun a ha => m2 _ _ fun b hb => m3 _ _ (k a ha b hb)
  have As (n) (f : ℕ → ℕ → ℕ → ℕ → ℝ) : A (fun a b c => ∑ k ≺ n, f k a b c) = ∑ k ≺ n, A (f k) := by simp only [A, av, mul_sum, ← sum_add_distrib]
  have Ac (u : ℝ) (f : ℕ → ℕ → ℕ → ℝ) : A (fun a b c => u + f a b c) = u + A f := by simp only [A, av]; ring
  have Ap (f g k : ℕ → ℝ) (u : ℝ) : A (fun a b c => f a * g b * k c / u) = av i r f * av j s g * av m t k / u := by simp only [A, av]; ring
  have V (a ha b hb c) (hc : c < gN 2+1) := not_not.1 (mt (fun k => if_neg k) (ne_of_eq_of_ne (sum_eq_zero_iff.1 (h.fvert a ha b hb) c (mem_range.2 hc)) Nat.zero_ne_one))
  replace V (a) (ha : a < gN 0+1) (b) (hb : b < gN 1+1) (c) (hc : c < gN 2+1) : 0 < vq a b c 0 ∧ 0 < vq a b c 1 ∧ 0 < vq a b c 2 ∧
      (∑ k ≺ 3, 1.1 * chg k / √(vq a b c k)) < 0.43 + ((∑ k ≺ (2*nK), tLO 0 a k * tLO 1 b k * tLO 2 c k : ℕ) : ℝ) / 281474976710656 ∧
      ((∑ k ≺ (2*nK), tUP 0 a k * tUP 1 b k * tUP 2 c k : ℕ) : ℝ) / 72057594037927936 < thP := by
    obtain ⟨v0,v1,v2,v3,v4⟩ := V a ha b hb c hc
    --> v0 : 0 < vq a b c 0;  v1 : 0 < vq a b c 1;  v2 : 0 < vq a b c 2
    --> v3 : ∑ k ∈ range 3, 1.1 * chg k / √(vq a b c k) < 0.43 + ↑(∑ t ∈ range (tCn (a / 8) (b / 8)), (fun t => tLO 0 a ((fun t => tIx (a / 8) (b / 8) t) t) * tLO 1 b ((fun t => tIx (a / 8) (b / 8) t) t)) t * tLO 2 c ((fun t => tIx (a / 8) (b / 8) t) t)) / 281474976710656
    --> v4 : ↑((∑ k ∈ range (2 * nK), if tMu (a / 8) (b / 8) k = 0 then tUP 0 a k * tUP 1 b k * 150000 else 0) + ∑ t ∈ range (tCn (a / 8) (b / 8)), (fun t => tUP 0 a ((fun t => tIx (a / 8) (b / 8) t) t) * tUP 1 b ((fun t => tIx (a / 8) (b / 8) t) t)) t * tUP 2 c ((fun t => tIx (a / 8) (b / 8) t) t)) / 72057594037927936 < thP
    obtain ⟨t1, t2⟩ := h.ftile.1 (a/8) (by omega) (b/8) (by omega)
    --> t1 : ∀ t < tCn (a / 8) (b / 8), tIx (a / 8) (b / 8) t < 2 * nK
    --> t2 : ∀ k < 2 * nK, tMu (a / 8) (b / 8) k ≤ 1
    have e (F : ℕ → ℕ) : ∑ t ≺ (tCn (a/8) (b/8)), F (tIx (a/8) (b/8) t) = ∑ k ≺ (2*nK), tMu (a/8) (b/8) k * F k := by
      simp only [tMu, sum_mul]; rw [sum_comm]; /-> ⊢ … = ∑ y ∈ range (tCn (a / 8) (b / 8)), ∑ x ∈ range (2 * nK), (if x = tIx (a / 8) (b / 8) y then 1 else 0) * F x -/ exact sum_congr rfl fun t ht => by simp [t1 t (mem_range.1 ht)]
    refine ⟨v0, v1, v2, v3.trans_le (add_le_add le_rfl (div_le_div_of_nonneg_right (Nat.cast_le.2 ?_) (by norm_num))), lt_of_le_of_lt (div_le_div_of_nonneg_right (Nat.cast_le.2 ?_) (by norm_num)) v4⟩
    --> ⊢ ∑ t ∈ range (tCn (a / 8) (b / 8)), (fun t => tLO 0 a ((fun t => tIx (a / 8) (b / 8) t) t) * tLO 1 b ((fun t => tIx (a / 8) (b / 8) t) t)) t * tLO 2 c ((fun t => tIx (a / 8) (b / 8) t) t) ≤ ∑ k ∈ range (2 * nK), tLO 0 a k * tLO 1 b k * tLO 2 c k
    · exact (e fun k => tLO 0 a k * tLO 1 b k * tLO 2 c k).trans_le (sum_le_sum fun k hk => mul_le_of_le_one_left (Nat.zero_le _) (t2 k (mem_range.1 hk)))
    --> ⊢ ∑ k ∈ range (2 * nK), tUP 0 a k * tUP 1 b k * tUP 2 c k ≤ (∑ k ∈ range (2 * nK), if tMu (a / 8) (b / 8) k = 0 then tUP 0 a k * tUP 1 b k * 150000 else 0) + ∑ t ∈ range (tCn (a / 8) (b / 8)), (fun t => tUP 0 a ((fun t => tIx (a / 8) (b / 8) t) t) * tUP 1 b ((fun t => tIx (a / 8) (b / 8) t) t)) t * tUP 2 c ((fun t => tIx (a / 8) (b / 8) t) t)
    · refine le_of_le_of_eq ?_ (congrArg _ (e fun k => tUP 0 a k * tUP 1 b k * tUP 2 c k).symm)
      --> ⊢ … ≤ … + ∑ k ∈ range (2 * nK), tMu (a / 8) (b / 8) k * (tUP 0 a k * tUP 1 b k * tUP 2 c k)
      rw [← sum_add_distrib]; refine sum_le_sum fun k hk => ?_; split_ifs with z
      --> z0 : 0 ≤ z✝;  hz : z✝ ≤ 18
      --> a3 : ∀ k < 2 * nK, (av m t fun j => ↑(tLO 2 j k)) ≤ scL 2 k * e1 2 k z✝ ∧ scU 2 k * e1 2 k z✝ ≤ av m t fun j => ↑(tUP 2 j k)
      --> b3 : ∀ (k : ℕ), (av m t fun x => tDM 2 x k) ≤ (z✝ - nuc k 2) ^ 2;  k : ℕ;  hk : k ∈ range (2 * nK)
      --> z : tMu (a / 8) (b / 8) k = 0
      --> ⊢ tUP 0 a k * tUP 1 b k * tUP 2 c k ≤ tUP 0 a k * tUP 1 b k * 150000 + …
      · exact le_add_right (Nat.mul_le_mul_left _ (h.ftile.2 c hc k (mem_range.1 hk)))
      --> z0 : 0 ≤ z✝;  hz : z✝ ≤ 18
      --> a3 : ∀ k < 2 * nK, (av m t fun j => ↑(tLO 2 j k)) ≤ scL 2 k * e1 2 k z✝ ∧ scU 2 k * e1 2 k z✝ ≤ av m t fun j => ↑(tUP 2 j k)
      --> b3 : ∀ (k : ℕ), (av m t fun x => tDM 2 x k) ≤ (z✝ - nuc k 2) ^ 2;  k : ℕ;  hk : k ∈ range (2 * nK)
      --> z : ¬tMu (a / 8) (b / 8) k = 0
      --> ⊢ tUP 0 a k * tUP 1 b k * tUP 2 c k ≤ 0 + tMu (a / 8) (b / 8) k * (tUP 0 a k * tUP 1 b k * tUP 2 c k)
      · exact le_add_left (Nat.le_mul_of_pos_left _ (Nat.pos_of_ne_zero z))
  simp only [Nat.cast_sum, Nat.cast_mul, sum_div] at V
  --> V : ∀ a < gN 0 + 1, ∀ b < gN 1 + 1, ∀ c < gN 2 + 1, 0 < vq a b c 0 ∧ 0 < vq a b c 1 ∧ 0 < vq a b c 2 ∧ … < 0.43 + ∑ i ∈ range (2 * nK), ↑(tLO 0 a i) * ↑(tLO 1 b i) * ↑(tLO 2 c i) / 281474976710656 ∧ ∑ i ∈ range (2 * nK), ↑(tUP 0 a i) * ↑(tUP 1 b i) * ↑(tUP 2 c i) / 72057594037927936 < thP
  have nn {i t n} (m : ∀ f g : ℕ → ℝ, (∀ j < n, f j ≤ g j) → av i t f ≤ av i t g) (f : ℕ → ℕ) : 0 ≤ av i t fun j => f j := le_of_eq_of_le (by simp [av]) (m 0 _ fun _ _ => Nat.cast_nonneg _)
  have m3' {a b c a' b' c' : ℝ} (p : a ≤ a') (q : b ≤ b') (r : c ≤ c') (_ : 0 ≤ a) (_ : 0 ≤ b) (_ : 0 ≤ c) : a*b*c ≤ a'*b'*c' := by
    have : 0 ≤ a' := by linarith
    have : 0 ≤ b' := by linarith
    gcongr
  constructor
  --> ⊢ ∑ k ∈ range 3, 1.1 * chg k / √(rq k x y z) ≤ 0.43 + ∑ k ∈ range (2 * nK), lw k * lg k x y z
  · have k := mono fun a ha b hb c hc => (V a ha b hb c hc).2.2.2.1.le
    --> k : (A fun a b c => ∑ k ∈ range 3, 1.1 * chg k / √(vq a b c k)) ≤ A fun a b c => 0.43 + ∑ i ∈ range (2 * nK), ↑(tLO 0 a i) * ↑(tLO 1 b i) * ↑(tLO 2 c i) / 281474976710656
    rw [Ac, As, As] at k
    --> k : (∑ k ∈ range 3, A fun a b c => 1.1 * chg k / √(vq a b c k)) ≤ 0.43 + ∑ k ∈ range (2 * nK), A fun a b c => ↑(tLO 0 a k) * ↑(tLO 1 b k) * ↑(tLO 2 c k) / 281474976710656
    refine le_trans (sle' fun k hk => ?_) (k.trans (add_le_add le_rfl (sle' fun k hk => ?_)))
    --> k : ℕ;  hk : k < 3  ⊢ 1.1 * chg k / √(rq k x y z) ≤ A fun a b c => 1.1 * chg k / √(vq a b c k)
    · have p : 0 < rq k x y z := by have := rho_pos h hk; unfold rq; /-> this : 0 < rho2 k  ⊢ 0 < (x - nuc k 0) ^ 2 + (y - nuc k 1) ^ 2 + (z - nuc k 2) ^ 2 + rho2 k -/ positivity
      have z1 := sq_sqrt p.le; have z2 := sqrt_pos.2 p; have c0 : 0 < 1.1 * chg k := by linarith [chg_pos k]
      --> z1 : √(rq k x y z) ^ 2 = rq k x y z;  z2 : 0 < √(rq k x y z)
      generalize √(rq k x y z) = w at *; generalize 1.1 * chg k = C at *
      --> w : ℝ;  z1 : w ^ 2 = rq k x y z;  z2 : 0 < w;  C : ℝ;  c0 : 0 < C
      --> ⊢ C / w ≤ A fun a b c => C / √(vq a b c k)
      refine le_trans ?_ (mono (f := fun a b c => C/(2*w^3) * (3*w^2 - vq a b c k)) fun a ha b hb c hc => ?_)
      --> ⊢ C / w ≤ A fun a b c => C / (2 * w ^ 3) * (3 * w ^ 2 - vq a b c k)
      · rw [show A _ = C/(2*w^3) * (3*w^2 - (av i r (tDM 0 · k) + av j s (tDM 1 · k) + av m t (tDM 2 · k) + rho2 k)) by simp only [A, av, vq]; ring, show C/w = C/(2*w^3) * (2*w^2) by field_simp]
        --> ⊢ C / (2 * w ^ 3) * (2 * w ^ 2) ≤ C / (2 * w ^ 3) * (3 * w ^ 2 - ((((av i r fun x => tDM 0 x k) + av j s fun x => tDM 1 x k) + av m t fun x => tDM 2 x k) + rho2 k))
        gcongr; rw [rq] at z1; /-> z1 : w ^ 2 = (x - nuc k 0) ^ 2 + (y - nuc k 1) ^ 2 + (z - nuc k 2) ^ 2 + rho2 k  ⊢ 2 * w ^ 2 ≤ 3 * w ^ 2 - … -/ linarith [b1 k, b2 k, b3 k]
      --> a : ℕ;  ha : a < gN 0 + 1;  b : ℕ;  hb : b < gN 1 + 1;  c : ℕ;  hc : c < gN 2 + 1
      --> ⊢ C / (2 * w ^ 3) * (3 * w ^ 2 - vq a b c k) ≤ C / √(vq a b c k)
      · have q : 0 < vq a b c k := by obtain ⟨_,_,_,_⟩ := V a ha b hb c hc; /-> left✝² : 0 < vq a b c 0;  left✝¹ : 0 < vq a b c 1;  left✝ : 0 < vq a b c 2;  right✝ : ∑ k ∈ range 3, 1.1 * chg k / √(vq a b c k) < 0.43 + ∑ i ∈ range (2 * nK), ↑(tLO 0 a i) * ↑(tLO 1 b i) * ↑(tLO 2 c i) / 281474976710656 ∧ ∑ i ∈ range (2 * nK), ↑(tUP 0 a i) * ↑(tUP 1 b i) * ↑(tUP 2 c i) / 72057594037927936 < thP -/ interval_cases k <;> assumption
        have y1 := sq_sqrt q.le; have y2 := sqrt_pos.2 q; generalize √(vq a b c k) = u at *
        --> u : ℝ;  y1 : u ^ 2 = vq a b c k;  y2 : 0 < u  ⊢ C / (2 * w ^ 3) * (3 * w ^ 2 - vq a b c k) ≤ C / u
        rw [← y1, ← sub_nonneg, show C/u - C/(2*w^3)*(3*w^2-u^2) = C*(w-u)^2*(2*w+u)/(2*w^3*u) by field_simp; ring]; /-> ⊢ 0 ≤ C * (w - u) ^ 2 * (2 * w + u) / (2 * w ^ 3 * u) -/ positivity
    --> k : ℕ;  hk : k < 2 * nK
    --> ⊢ (A fun a b c => ↑(tLO 0 a k) * ↑(tLO 1 b k) * ↑(tLO 2 c k) / 281474976710656) ≤ lw k * lg k x y z
    · rw [Ap, div_le_iff₀ (by norm_num)]
      --> ⊢ (((av i r fun a => ↑(tLO 0 a k)) * av j s fun b => ↑(tLO 1 b k)) * av m t fun c => ↑(tLO 2 c k)) ≤ lw k * lg k x y z * 281474976710656
      exact (m3' (a1 k hk).1 (a2 k hk).1 (a3 k hk).1 (nn m1 _) (nn m2 _) (nn m3 _)).trans_eq (by simp [scL, lg]; /-> ⊢ lw k * 16384 * e1 0 k x * (131072 * e1 1 k y) * (131072 * e1 2 k z) = lw k * (e1 0 k x * e1 1 k y * e1 2 k z) * 281474976710656 -/ ring)
  --> ⊢ ∑ k ∈ range (2 * nK), lw k / ga (lf k) * lg k x y z ≤ thP
  · have k := mono fun a ha b hb c hc => (V a ha b hb c hc).2.2.2.2.le
    --> k : (A fun a b c => ∑ i ∈ range (2 * nK), ↑(tUP 0 a i) * ↑(tUP 1 b i) * ↑(tUP 2 c i) / 72057594037927936) ≤ A fun a b c => thP
    rw [As] at k
    --> k : (∑ k ∈ range (2 * nK), A fun a b c => ↑(tUP 0 a k) * ↑(tUP 1 b k) * ↑(tUP 2 c k) / 72057594037927936) ≤ A fun a b c => thP
    refine le_trans (sle' fun k hk => ?_) (k.trans_eq (by simp only [A, av]; /-> ⊢ (1 - r) * ((1 - s) * ((1 - t) * thP + t * thP) + s * ((1 - t) * thP + t * thP)) + r * ((1 - s) * ((1 - t) * thP + t * thP) + s * ((1 - t) * thP + t * thP)) = thP -/ ring))
    --> k : ℕ;  hk : k < 2 * nK
    --> ⊢ lw k / ga (lf k) * lg k x y z ≤ A fun a b c => ↑(tUP 0 a k) * ↑(tUP 1 b k) * ↑(tUP 2 c k) / 72057594037927936
    obtain ⟨p, q⟩ := lat_pos h hk
    --> p : 0 < ga (lf k);  q : 0 < lw k
    rw [Ap, le_div_iff₀ (by norm_num)]
    --> ⊢ lw k / ga (lf k) * lg k x y z * 72057594037927936 ≤ ((av i r fun a => ↑(tUP 0 a k)) * av j s fun b => ↑(tUP 1 b k)) * av m t fun c => ↑(tUP 2 c k)
    refine le_of_eq_of_le (by simp [scU, lg]; ring) (m3' (a1 k hk).2 (a2 k hk).2 (a3 k hk).2 ?_ ?_ ?_) <;> unfold scU e1 <;> positivity
lemma lat_sum (F : ℝ → ℕ → ℝ) : ∑ k ≺ (2*nK), F (lw k) (lf k) = ∑ k ≺ nK, (F (kw k) (kf k) + F (kw k) (mi (kf k))) := by
  rw [two_mul, sum_range_add, ← sum_add_distrib]; /-> ⊢ ∑ x ∈ range nK, (F (lw x) (lf x) + F (lw (nK + x)) (lf (nK + x))) = … -/ exact scg fun k hk => by simp [lw, lf, hk]
lemma mirr (h : Facts) {p} (hp : p < nF) : ga (mi p) = ga p ∧ gw (mi p) = gw p ∧ gp 0 (mi p) = gp 0 p ∧ gp 1 (mi p) = gp 1 p ∧ gp 2 (mi p) = -gp 2 p := by
  obtain ⟨-,-,-,a,b,c,d,e⟩ := h.ffun p hp; /-> a : ga (mi p) = ga p;  b : gw (mi p) = gw p;  c : gc 0 (mi p) = gc 0 p;  d : gc 1 (mi p) = gc 1 p;  e : gc 2 (mi p) = -gc 2 p -/ simp [gp, a, b, c, d, e, nuc]
lemma everywhere (h : Facts) (x y z : ℝ) :
    (∑ k ≺ 3, 1.1 * chg k / √(rq k x y z)) ≤ 0.43 + (∑ k ≺ (2*nK), lw k * lg k x y z) ∧ ∑ k ≺ (2*nK), lw k / ga (lf k) * lg k x y z ≤ thP := by
  wlog z0 : 0 ≤ z
  --> this : Facts → ∀ (x y z : ℝ), 0 ≤ z → ∑ k ∈ range 3, 1.1 * chg k / √(rq k x y z) ≤ 0.43 + ∑ k ∈ range (2 * nK), lw k * lg k x y z ∧ ∑ k ∈ range (2 * nK), lw k / ga (lf k) * lg k x y z ≤ thP
  --> z0 : ¬0 ≤ z
  · have k := this h x y (-z) (by linarith)
    --> k : ∑ k ∈ range 3, 1.1 * chg k / √(rq k x y (-z)) ≤ 0.43 + ∑ k ∈ range (2 * nK), lw k * lg k x y (-z) ∧ ∑ k ∈ range (2 * nK), lw k / ga (lf k) * lg k x y (-z) ≤ thP
    have s (f : ℝ → ℝ → ℝ) : ∑ k ≺ (2*nK), f (lw k) (ga (lf k)) * lg k x y (-z) = ∑ k ≺ (2*nK), f (lw k) (ga (lf k)) * lg k x y z := by
      have l (z : ℝ) := lat_sum fun w p => f w (ga p) * (exp (-(ga p*(x-gp 0 p)^2)) * exp (-(ga p*(y-gp 1 p)^2)) * exp (-(ga p*(z-gp 2 p)^2)))
      refine (l (-z)).trans (Eq.trans (scg fun k hk => ?_) (l z).symm)
      --> k : ℕ;  hk : k < nK  ⊢ (long)
      simp only [mirr h (h.fbox.2.1 k hk)]; rw [add_comm]; congr 6 <;> ring
    rw [s fun w _ => w, s fun w a => w/a] at k
    --> k : … ≤ 0.43 + ∑ k ∈ range (2 * nK), lw k * lg k x y z ∧ ∑ k ∈ range (2 * nK), lw k / ga (lf k) * lg k x y z ≤ thP
    simpa only [show ∀ k, rq k x y (-z) = rq k x y z from fun k => by simp [rq, nuc]] using k
  --> z0 : 0 ≤ z
  constructor
  --> ⊢ ∑ k ∈ range 3, 1.1 * chg k / √(rq k x y z) ≤ 0.43 + ∑ k ∈ range (2 * nK), lw k * lg k x y z
  · by_cases b : |x| ≤ 18 ∧ |y| ≤ 18 ∧ z ≤ 18; /-> b : |x| ≤ 18 ∧ |y| ≤ 18 ∧ z ≤ 18 -/ exact (inbox h b.1 b.2.1 z0 b.2.2).1
    --> b : ¬(|x| ≤ 18 ∧ |y| ≤ 18 ∧ z ≤ 18)
    refine le_add_of_le_of_nonneg ((sle' (g := fun k => 1.1 * chg k / 15.5) fun k hk => ?_).trans (by norm_num [sum3, chg])) (sum_nonneg fun k hk => by have := (lat_pos h (mem_range.1 hk)).2; unfold lg e1; /-> k : ℕ;  hk : k ∈ range (2 * nK);  this : 0 < lw k  ⊢ 0 ≤ lw k * (rexp (-(ga (lf k) * (x - gp 0 (lf k)) ^ 2)) * rexp (-(ga (lf k) * (y - gp 1 (lf k)) ^ 2)) * rexp (-(ga (lf k) * (z - gp 2 (lf k)) ^ 2))) -/ positivity)
    --> k : ℕ;  hk : k < 3  ⊢ 1.1 * chg k / √(rq k x y z) ≤ 1.1 * chg k / 15.5
    have := chg_pos k; gcongr; apply le_sqrt_of_sq_le; contrapose! b
    --> this : 0 < chg k;  b : rq k x y z < 15.5 ^ 2  ⊢ |x| ≤ 18 ∧ |y| ≤ 18 ∧ z ≤ 18
    have r := rho_pos h hk; rw [rq] at b
    --> b : (x - nuc k 0) ^ 2 + (y - nuc k 1) ^ 2 + (z - nuc k 2) ^ 2 + rho2 k < 15.5 ^ 2;  r : 0 < rho2 k
    have q (d) (x : ℝ) (h : (x - nuc k d)^2 ≤ 15.5^2) : |x| ≤ 18 := by
      have := abs_le.1 (abs_le_of_sq_le_sq h (by norm_num)); unfold nuc at this; rw [abs_le]; /-> this : (-15.5 ≤ x - if d = 2 then 0 else if d = 0 then if k = 0 then -1.017 else if k = 1 then 1.865 else 2.204 else if k = 0 then -18e-3 else if k = 1 then 0.666 else -0.596) ∧ (x - if d = 2 then 0 else if d = 0 then if k = 0 then -1.017 else if k = 1 then 1.865 else 2.204 else if k = 0 then -18e-3 else if k = 1 then 0.666 else -0.596) ≤ 15.5  ⊢ -18 ≤ x ∧ x ≤ 18 -/ split_ifs at this <;> constructor <;> linarith
    refine ⟨q 0 x ?_, q 1 y ?_, (le_abs_self z).trans (q 2 z ?_)⟩ <;> linarith [sq_nonneg (x - nuc k 0), sq_nonneg (y - nuc k 1), sq_nonneg (z - nuc k 2)]
  --> ⊢ ∑ k ∈ range (2 * nK), lw k / ga (lf k) * lg k x y z ≤ thP
  · have c (x : ℝ) : ∃ u : ℝ, |u| ≤ 18 ∧ (0 ≤ x → 0 ≤ u) ∧ ∀ c : ℝ, |c| < 18 → (u-c)^2 ≤ (x-c)^2 := by
      by_cases a : 18 < x; /-> a : 18 < x -/ exact ⟨18, by simp, by simp, fun c k => by rw [abs_lt] at k; /-> c : ℝ;  k : -18 < c ∧ c < 18  ⊢ (18 - c) ^ 2 ≤ (x - c) ^ 2 -/ nlinarith⟩
      --> a : ¬18 < x
      by_cases b : x < -18; /-> b : x < -18 -/ exact ⟨-18, by simp, fun _ => by linarith, fun c k => by rw [abs_lt] at k; /-> c : ℝ;  k : -18 < c ∧ c < 18  ⊢ (-18 - c) ^ 2 ≤ (x - c) ^ 2 -/ nlinarith⟩
      --> b : ¬x < -18
      exact ⟨x, abs_le.2 ⟨by linarith, by linarith⟩, id, fun _ _ => le_rfl⟩
    obtain ⟨u, u1, -, u2⟩ := c x; obtain ⟨v, v1, -, v2⟩ := c y; obtain ⟨w, w1, w0, w2⟩ := c z
    --> u : ℝ;  u1 : |u| ≤ 18;  u2 : ∀ (c : ℝ), |c| < 18 → (u - c) ^ 2 ≤ (x - c) ^ 2;  v : ℝ;  v1 : |v| ≤ 18
    --> v2 : ∀ (c : ℝ), |c| < 18 → (v - c) ^ 2 ≤ (y - c) ^ 2;  w : ℝ;  w1 : |w| ≤ 18;  w0 : 0 ≤ z → 0 ≤ w
    --> w2 : ∀ (c : ℝ), |c| < 18 → (w - c) ^ 2 ≤ (z - c) ^ 2
    refine le_trans (sle' fun k hk => ?_) (inbox h u1 v1 (w0 z0) (abs_le.1 w1).2).2
    --> k : ℕ;  hk : k < 2 * nK  ⊢ lw k / ga (lf k) * lg k x y z ≤ lw k / ga (lf k) * lg k u v w
    obtain ⟨p, q⟩ := lat_pos h hk; have b := (h.fbox.2.2.1 k hk).2.2
    --> p : 0 < ga (lf k);  q : 0 < lw k;  b : ∀ d < 3, |gp d (lf k)| < 18
    unfold lg e1; gcongr _ * (exp (-(_ * ?_)) * exp (-(_ * ?_)) * exp (-(_ * ?_)))
    --> ⊢ (u - gp 0 (lf k)) ^ 2 ≤ (x - gp 0 (lf k)) ^ 2
    exacts [u2 _ (b 0 (by simp)), v2 _ (b 1 (by simp)), w2 _ (b 2 (by simp))]
lemma soften {r ρ : ℝ} (r0 : 0 ≤ r) (h : 0 < ρ) : 1/r ≤ 1/√(r^2+ρ^2) + ρ/2 * (1/r^2) := by
  rcases r0.eq_or_lt with rfl | p; /-> r0 : 0 ≤ 0  ⊢ 1 / 0 ≤ 1 / √(0 ^ 2 + ρ ^ 2) + ρ / 2 * (1 / 0 ^ 2) -/ simp
  --> p : 0 < r
  have a := sq_sqrt (show 0 ≤ r^2+ρ^2 by positivity); have b : 0 < √(r^2+ρ^2) := by positivity
  --> a : √(r ^ 2 + ρ ^ 2) ^ 2 = r ^ 2 + ρ ^ 2
  generalize √(r^2+ρ^2) = w at *
  --> w : ℝ;  a : w ^ 2 = r ^ 2 + ρ ^ 2;  b : 0 < w  ⊢ 1 / r ≤ 1 / w + ρ / 2 * (1 / r ^ 2)
  have c : r ≤ w := by nlinarith
  have d : ρ ≤ w := by nlinarith
  field_simp; /-> ⊢ r * w * 2 ≤ r ^ 2 * 2 + w * ρ -/ nlinarith [sq_nonneg (w-r)]
lemma crude (h : Facts) (f : S3) : 1.1 * wf admU f f ≤ 0.43 * ip f f + (thP + ∑ k ≺ 3, thH k) * Tf f f + ∑ k ≺ nK, 2 * okw k * (ip (gf (kf k)) f^2 + ip (gf (mi (kf k))) f^2) := by
  let g (k) := gs (ga (lf k)) (gP (lf k))
  have eg {k} (hk : k < 2*nK) (x : Space) : lg k (x 0) (x 1) (x 2) = g k x := by
    rw [gs_apply (lat_pos h hk).1, nsq]; simp only [lg, e1, ← exp_add]; simp [gP]; /-> ⊢ -(ga (lf k) * (x.ofLp 0 - gp 0 (lf k)) ^ 2) + -(ga (lf k) * (x.ofLp 1 - gp 1 (lf k)) ^ 2) + -(ga (lf k) * (x.ofLp 2 - gp 2 (lf k)) ^ 2) = -(ga (lf k) * ((x.ofLp 0 - gp 0 (lf k)) ^ 2 + (x.ofLp 1 - gp 1 (lf k)) ^ 2 + (x.ofLp 2 - gp 2 (lf k)) ^ 2)) -/ ring
  have s1 : 1.1 * wf admU f f ≤ 0.43 * ip f f + (∑ k ≺ (2*nK), lw k * wf (adm_S (g k)) f f) + ∑ A : Fin 3, thH A / 8 * wf (adm_inv2 (Rn A)) f f := by
    have i1 (k) := ((adm_S (g k)).mul f f).const_mul (lw k)
    --> i1 : ∀ (k : ℕ), Integrable (fun x => lw k * ((g k) x * (f x * f x))) volume
    have i2 (A : Fin 3) := ((adm_inv2 (Rn A)).mul f f).const_mul (thH A/8)
    --> i2 : ∀ (A : Fin 3), Integrable (fun x => thH ↑A / 8 * (1 / ‖x - Rn A‖ ^ 2 * (f x * f x))) volume
    have j1 := integrable_finsetSum (range (2*nK)) fun k _ => i1 k; have j2 := integrable_finsetSum univ fun k _ => i2 k; have j0 := (imul f f).const_mul 0.43
    --> j1 : Integrable (fun a => ∑ i ∈ range (2 * nK), lw i * ((g i) a * (f a * f a))) volume
    --> j2 : Integrable (fun a => ∑ i, thH ↑i / 8 * (1 / ‖a - Rn i‖ ^ 2 * (f a * f a))) volume
    --> j0 : Integrable (fun x => 0.43 * (f x * f x)) volume
    simp only [wf_apply, ip_apply, ← integral_const_mul]
    --> ⊢ ∫ (a : Space), 1.1 * (Un a * (f a * f a)) ≤ ((∫ (a : Space), 0.43 * (f a * f a)) + ∑ x ∈ range (2 * nK), ∫ (a : Space), lw x * ((g x) a * (f a * f a))) + ∑ x, ∫ (a : Space), thH ↑x / 8 * (1 / ‖a - Rn x‖ ^ 2 * (f a * f a))
    rw [← integral_finsetSum _ fun k _ => i1 k, ← integral_finsetSum _ fun k _ => i2 k, ← integral_add j0 j1, ← integral_add (j0.fun_add j1) j2]
    --> ⊢ … ≤ ∫ (a : Space), 0.43 * (f a * f a) + ∑ i ∈ range (2 * nK), lw i * ((g i) a * (f a * f a)) + ∑ i, thH ↑i / 8 * (1 / ‖a - Rn i‖ ^ 2 * (f a * f a))
    refine integral_mono ((admU.mul f f).const_mul _) ((j0.add j1).add j2) fun x => ?_
    --> x : Space
    --> ⊢ 1.1 * (Un x * (f x * f x)) ≤ 0.43 * (f x * f x) + ∑ i ∈ range (2 * nK), lw i * ((g i) x * (f x * f x)) + ∑ i, thH ↑i / 8 * (1 / ‖x - Rn i‖ ^ 2 * (f x * f x))
    have k := (everywhere h (x 0) (x 1) (x 2)).1
    --> k : ∑ k ∈ range 3, 1.1 * chg k / √(rq k (x.ofLp 0) (x.ofLp 1) (x.ofLp 2)) ≤ 0.43 + ∑ k ∈ range (2 * nK), lw k * lg k (x.ofLp 0) (x.ofLp 1) (x.ofLp 2)
    rw [scg (n := 2*nK) fun k hk => congrArg (lw k * ·) (eg hk x), sum_range] at k
    --> k : ∑ i, 1.1 * chg ↑i / √(rq (↑i) (x.ofLp 0) (x.ofLp 1) (x.ofLp 2)) ≤ 0.43 + ∑ i ∈ range (2 * nK), lw i * (g i) x
    have : 1.1 * Un x ≤ ∑ A : Fin 3, (1.1 * chg A / √(rq A (x 0) (x 1) (x 2)) + thH A/8 * (1/‖x-Rn A‖^2)) := by
      rw [Un, mul_sum]; refine sum_le_sum fun A _ => ?_
      --> A : Fin 3;  x✝ : A ∈ univ  ⊢ 1.1 * (Zn A * (1 / ‖x - Rn A‖)) ≤ … + thH ↑A / 8 * (1 / ‖x - Rn A‖ ^ 2)
      have := chg_pos A; have := h.fbox.2.2.2 A A.2
      --> this✝ : 0 < chg ↑A;  this : 0 < thH ↑A
      rw [Zn_eq, ← mul_assoc, show rq A (x 0) (x 1) (x 2) = ‖x-Rn A‖^2 + rho2 A by simp only [nsq, PiLp.sub_apply, Rn_eq]; rfl, rho2]
      --> ⊢ 1.1 * chg ↑A * (1 / ‖x - Rn A‖) ≤ 1.1 * chg ↑A / √(‖x - Rn A‖ ^ 2 + (thH ↑A / (4 * (1.1 * chg ↑A))) ^ 2) + thH ↑A / 8 * (1 / ‖x - Rn A‖ ^ 2)
      refine (mul_le_mul_of_nonneg_left (soften (norm_nonneg _) (ρ := thH A/(4*(1.1*chg A))) (by positivity)) (by positivity)).trans_eq ?_
      --> ⊢ 1.1 * chg ↑A * (1 / … + thH ↑A / (4 * (1.1 * chg ↑A)) / 2 * (1 / ‖x - Rn A‖ ^ 2)) = 1.1 * chg ↑A / √(‖x - Rn A‖ ^ 2 + (thH ↑A / (4 * (1.1 * chg ↑A))) ^ 2) + thH ↑A / 8 * (1 / ‖x - Rn A‖ ^ 2)
      rw [mul_add, mul_one_div, ← mul_assoc (1.1*chg A)]; congr 2; field_simp; /-> ⊢ 8 = 4 * 2 -/ norm_num
    rw [sum_add_distrib] at this
    --> this : 1.1 * Un x ≤ ∑ x_1, 1.1 * chg ↑x_1 / √(rq (↑x_1) (x.ofLp 0) (x.ofLp 1) (x.ofLp 2)) + ∑ x_1, thH ↑x_1 / 8 * (1 / ‖x - Rn x_1‖ ^ 2)
    have z := mul_self_nonneg (f x); dsimp only; generalize f x * f x = w at z
    --> w : ℝ;  z : 0 ≤ w
    --> ⊢ 1.1 * (Un x * w) ≤ 0.43 * w + ∑ i ∈ range (2 * nK), lw i * ((g i) x * w) + ∑ i, thH ↑i / 8 * (1 / ‖x - Rn i‖ ^ 2 * w)
    simp only [← mul_assoc, ← sum_mul, ← add_mul]; /-> ⊢ 1.1 * Un x * w ≤ (0.43 + ∑ i ∈ range (2 * nK), lw i * (g i) x + ∑ i, thH ↑i / 8 * (1 / ‖x - Rn i‖ ^ 2)) * w -/ exact mul_le_mul_of_nonneg_right (by linarith) z
  have s2 : ∑ A : Fin 3, thH A / 8 * wf (adm_inv2 (Rn A)) f f ≤ (∑ k ≺ 3, thH k) * Tf f f := by
    rw [sum_range, sum_mul]; /-> ⊢ ∑ A, thH ↑A / 8 * ((wf ⋯) f) f ≤ ∑ i, thH ↑i * (Tf f) f -/ exact sum_le_sum fun A _ => by linarith [mul_le_mul_of_nonneg_left (hardy (Rn A) f) (h.fbox.2.2.2 A A.2).le]
  have iD {w} (a : Adm w) : Integrable fun x : Space => w x * ∑ d, dd (e3 d) f x^2 := by simp only [mul_sum, sq]; /-> ⊢ Integrable (fun x => ∑ i, w x * (((dd (e3 i)) f) x * ((dd (e3 i)) f) x)) volume -/ exact integrable_finsetSum _ fun _ _ => a.mul _ _
  have s3 : ∑ k ≺ (2*nK), lw k * (1/(2*ga (lf k)) * ∫ x, g k x * ∑ d, dd (e3 d) f x^2) ≤ thP * Tf f f := by
    have i (k) := ((iD (adm_S (g k))).const_mul (1/(2*ga (lf k)))).const_mul (lw k)
    --> i : ∀ (k : ℕ), Integrable (fun x => lw k * (1 / (2 * ga (lf k)) * ((g k) x * ∑ d, ((dd (e3 d)) f) x ^ 2))) volume
    simp only [Tf_apply, ip_apply]; rw [← integral_finsetSum _ fun _ _ => imul _ _]; simp only [← integral_const_mul, ← sq]
    --> ⊢ ∑ x ∈ range (2 * nK), ∫ (a : Space), lw x * (1 / (2 * ga (lf x)) * ((g x) a * ∑ d, ((dd (e3 d)) f) a ^ 2)) ≤ ∫ (a : Space), thP * (1 / 2 * ∑ x, ((dd (e3 x)) f) a ^ 2)
    rw [← integral_finsetSum _ fun k _ => i k]
    --> ⊢ ∫ (a : Space), ∑ i ∈ range (2 * nK), lw i * (1 / (2 * ga (lf i)) * ((g i) a * ∑ d, ((dd (e3 d)) f) a ^ 2)) ≤ …
    refine integral_mono (integrable_finsetSum _ fun k _ => i k) ((iD (adm_const _)).const_mul _) fun x => ?_
    --> x : Space
    --> ⊢ ∑ i ∈ range (2 * nK), lw i * (1 / (2 * ga (lf i)) * ((g i) x * ∑ d, ((dd (e3 d)) f) x ^ 2)) ≤ thP * (1 / 2 * ∑ x_1, ((dd (e3 x_1)) f) x ^ 2)
    refine le_of_eq_of_le ?_ (mul_le_mul_of_nonneg_right (everywhere h (x 0) (x 1) (x 2)).2 (by positivity))
    --> ⊢ … = (∑ k ∈ range (2 * nK), lw k / ga (lf k) * lg k (x.ofLp 0) (x.ofLp 1) (x.ofLp 2)) * …
    rw [sum_mul]; /-> ⊢ … = ∑ i ∈ range (2 * nK), lw i / ga (lf i) * lg i (x.ofLp 0) (x.ofLp 1) (x.ofLp 2) * … -/ exact scg fun k hk => by rw [eg hk]; /-> k : ℕ;  hk : k < 2 * nK  ⊢ lw k * (1 / (2 * ga (lf k)) * ((g k) x * ∑ d, ((dd (e3 d)) f) x ^ 2)) = lw k / ga (lf k) * (g k) x * … -/ ring
  have s4 : ∑ k ≺ (2*nK), lw k * wf (adm_S (g k)) f f ≤ ∑ k ≺ (2*nK), lw k * (ip (g k) f^2 / √(π/ga (lf k))^3 + 1/(2*ga (lf k)) * ∫ x, g k x * ∑ d, dd (e3 d) f x^2) := sle' fun k hk => by
    --> k : ℕ;  hk : k < 2 * nK
    --> ⊢ lw k * ((wf ⋯) f) f ≤ lw k * ((ip (g k)) f ^ 2 / √(π / ga (lf k)) ^ 3 + 1 / (2 * ga (lf k)) * ∫ (x : Space), (g k) x * ∑ d, ((dd (e3 d)) f) x ^ 2)
    obtain ⟨p, q⟩ := lat_pos h hk; gcongr
    --> p : 0 < ga (lf k);  q : 0 < lw k  ⊢ ((wf ⋯) f) f ≤ … + …
    simp only [wf_apply, ip_apply, g, gs_apply p, ← sq]; /-> ⊢ ∫ (x : Space), rexp (-ga (lf k) * ‖x - gP (lf k)‖ ^ 2) * f x ^ 2 ≤ (∫ (x : Space), rexp (-ga (lf k) * ‖x - gP (lf k)‖ ^ 2) * f x) ^ 2 / √(π / ga (lf k)) ^ 3 + 1 / (2 * ga (lf k)) * ∫ (x : Space), rexp (-ga (lf k) * ‖x - gP (lf k)‖ ^ 2) * ∑ d, ((dd (e3 d)) f) x ^ 2 -/ exact poincare p _ f
  simp only [mul_add, sum_add_distrib] at s4
  --> s4 : … ≤ ∑ x ∈ range (2 * nK), lw x * ((ip (g x)) f ^ 2 / √(π / ga (lf x)) ^ 3) + ∑ x ∈ range (2 * nK), lw x * (1 / (2 * ga (lf x)) * ∫ (x_1 : Space), (g x) x_1 * ∑ d, ((dd (e3 d)) f) x_1 ^ 2)
  have s5 : ∑ k ≺ (2*nK), lw k * (ip (g k) f^2 / √(π/ga (lf k))^3) = ∑ k ≺ nK, 2 * okw k * (ip (gf (kf k)) f^2 + ip (gf (mi (kf k))) f^2) := by
    refine (lat_sum fun w p => w * (ip (gs (ga p) (gP p)) f^2 / √(π/ga p)^3)).trans (scg fun k hk => ?_)
    --> k : ℕ;  hk : k < nK
    --> ⊢ kw k * ((ip (gs (ga (kf k)) (gP (kf k)))) f ^ 2 / √(π / ga (kf k)) ^ 3) + kw k * ((ip (gs (ga (mi (kf k))) (gP (mi (kf k))))) f ^ 2 / √(π / ga (mi (kf k))) ^ 3) = …
    have l := h.fbox.2.1 k hk; obtain ⟨a,b,-⟩ := h.ffun _ l
    --> l : kf k < nF;  a : 0 < ga (kf k);  b : 0 < gw (kf k)
    simp only [gf, okw, cPi, mirr h l]; bl; /-> ⊢ … + kw k * ((ip (gs (ga (kf k)) (gP (mi (kf k))))) f ^ 2 / √(π / ga (kf k)) ^ 3) = 2 * (kw k / (2 * gw (kf k) ^ 2 * √(π / ga (kf k)) ^ 3)) * ((gw (kf k) * (ip (gs (ga (kf k)) (gP (kf k)))) f) ^ 2 + (gw (kf k) * (ip (gs (ga (kf k)) (gP (mi (kf k))))) f) ^ 2) -/ field_simp
  linarith
end W
end
end

section
set_option autoImplicit false
open MeasureTheory Real Finset Filter Topology SchwartzMap LineDeriv
open scoped RealInnerProductSpace
noncomputable section
namespace W
open Numerics
set_option maxHeartbeats 1000000
def Bf : ℕ → S3 →ₗ[ℝ] S3 →ₗ[ℝ] ℝ
  | 0 => ip | 1 => Tf | 2 => ip.comp Cop | 3 => wf admU | 4 => Gf | 5 => Gf.comp Cop | 6 => Gf.compl₁₂ Cop Cop
  | o+7 => wf (adm_r (Rn (Fin.ofNat 3 o)))
def gt (p : ℕ) (t : ℝ) : S3 := gw p • gs (ga p) (gP p + t • e3 1)
lemma ob_eq {p q} (a : 0 < ga p) (b : 0 < ga q) {o} (ho : o < 10) : Bf o (gf p) (gf q) = ob o p q := by
  have d (t u : ℝ) : ‖gP p + t • e3 1 - (gP q + u • e3 1)‖^2 = ds2 p q (t-u) := by simp only [nsq]; simp [gP, ds2, e3]; /-> ⊢ (gp 1 p + t - (gp 1 q + u)) ^ 2 = (gp 1 p - gp 1 q + (t - u)) ^ 2 -/ ring
  have S (t u) : ip (gt p t) (gt q u) = oS p q (t-u) := by simp only [gt]; bl; rw [ip_gs a b, d, oS, S0, cPi]; /-> ⊢ gw q * (gw p * (rexp (-(ga p * ga q / (ga p + ga q) * ds2 p q (t - u))) * √(π / (ga p + ga q)) ^ 3)) = gw p * gw q * (rexp (-(ga p * ga q / (ga p + ga q) * ds2 p q (t - u))) * √(π / (ga p + ga q)) ^ 3) -/ ring
  have G (t u) : Gf (gt p t) (gt q u) = oG p q (t-u) := by simp only [gt]; bl; rw [Gf_gs a b, d, oG, eF_eq, cPi]; /-> ⊢ gw q * (gw p * (√(π / ga p) ^ 3 * √(π / ga q) ^ 3 / √π ^ 3 * (F0 (ds2 p q (t - u) / (1 / ga p + 1 / ga q)) / √(1 / ga p + 1 / ga q)))) = gw p * gw q * (√(π / ga p) ^ 3 * √(π / ga q) ^ 3 / √π ^ 3 * (F0 (ds2 p q (t - u) / (1 / ga p + 1 / ga q)) / √(1 / ga p + 1 / ga q))) -/ ring
  have z (p) : gf p = gt p 0 := by simp [gf, gt]
  have C (p) : Cop (gt p 0) = (1/2:ℝ) • (gt p (-1.5) + gt p 1.5) := by
    rw [Cop_apply]; simp only [gt, map_smul, sh_gs]; /-> ⊢ (1 / 2) • (gw p • gs (ga p) (gP p + 0 • e3 1 - sv) + gw p • gs (ga p) (gP p + 0 • e3 1 - -sv)) = (1 / 2) • (gw p • gs (ga p) (gP p + -1.5 • e3 1) + gw p • gs (ga p) (gP p + 1.5 • e3 1)) -/ congr 4 <;> ext i <;> fin_cases i <;> simp [sv, e3, sub_eq_add_neg]
  have n (k : Fin 3) : ‖ctr2 (ga p) (ga q) (gP p) (gP q) - Rn k‖^2 / (1/(ga p+ga q)) = dn2 p q k := by simp only [nsq, PiLp.sub_apply, ctr2_eq, Rn_eq, dn2, sum3]; /-> ⊢ ((cen (↑0) p q - nuc ↑k ↑0) ^ 2 + (cen (↑1) p q - nuc ↑k ↑1) ^ 2 + (cen (↑2) p q - nuc ↑k ↑2) ^ 2) / (1 / (ga p + ga q)) = ((cen 0 p q - nuc (↑k) 0) ^ 2 + (cen 1 p q - nuc (↑k) 1) ^ 2 + (cen 2 p q - nuc (↑k) 2) ^ 2) / (1 / (ga p + ga q)) -/ rfl
  have R (k : Fin 3) : wf (adm_r (Rn k)) (gf p) (gf q) = oS p q 0 * (cQ * (eM (dn2 p q k) * √(1/(ga p+ga q)))) := by
    simp only [gf]; bl; rw [R_gs a b, n, ds2_eq, oS, S0, cPi, cQ, eM_eq]; /-> ⊢ gw q * (gw p * (rexp (-(ga p * ga q / (ga p + ga q) * ds2 p q 0)) * √(π / (ga p + ga q)) ^ 3 * (2 / √π * (mF (dn2 p q ↑k) * √(1 / (ga p + ga q)))))) = gw p * gw q * (rexp (-(ga p * ga q / (ga p + ga q) * ds2 p q 0)) * √(π / (ga p + ga q)) ^ 3) * (2 / √π * (mF (dn2 p q ↑k) * √(1 / (ga p + ga q)))) -/ ring
  interval_cases o
  --> ho : 0 < 10  ⊢ ((Bf 0) (gf p)) (gf q) = ob 0 p q
  · exact ip_gf a b
  --> ho : 1 < 10  ⊢ ((Bf 1) (gf p)) (gf q) = ob 1 p q
  · simp only [Bf, ob, gf, Nat.reduceEqDiff, if_true, if_false]; bl; rw [Tf_gs a b, ds2_eq, oS, S0, cPi]; /-> ⊢ gw q * (gw p * (ga p * ga q / (ga p + ga q) * (3 - 2 * (ga p * ga q / (ga p + ga q)) * ds2 p q 0) * (rexp (-(ga p * ga q / (ga p + ga q) * ds2 p q 0)) * √(π / (ga p + ga q)) ^ 3))) = ga p * ga q / (ga p + ga q) * (3 - 2 * (ga p * ga q / (ga p + ga q)) * ds2 p q 0) * (gw p * gw q * (rexp (-(ga p * ga q / (ga p + ga q) * ds2 p q 0)) * √(π / (ga p + ga q)) ^ 3)) -/ ring
  --> ho : 2 < 10  ⊢ ((Bf 2) (gf p)) (gf q) = ob 2 p q
  · simp only [Bf, z, LinearMap.comp_apply, C]; bl; simp [S, ob]; /-> ⊢ 2⁻¹ * (oS p q (-1.5) + oS p q 1.5) = (oS p q (-1.5) + oS p q 1.5) / 2 -/ ring
  --> ho : 3 < 10  ⊢ ((Bf 3) (gf p)) (gf q) = ob 3 p q
  · simp only [Bf, ob, wfU, Nat.reduceEqDiff, if_true, if_false, sum_range, mul_sum]; congr! 1
    --> x✝ : Fin 3;  a✝ : x✝ ∈ univ
    --> ⊢ Zn x✝ * ((wf ⋯) (gf p)) (gf q) = oS p q 0 * (chg ↑x✝ * (cQ * (eF (dn2 p q ↑x✝) / √(1 / (ga p + ga q)))))
    simp only [gf]; bl; rw [U_gs a b, n, ds2_eq, oS, S0, cPi, cQ, eF_eq, Zn_eq]; /-> ⊢ chg ↑x✝ * (gw q * (gw p * (rexp (-(ga p * ga q / (ga p + ga q) * ds2 p q 0)) * √(π / (ga p + ga q)) ^ 3 * (2 / √π * (F0 (dn2 p q ↑x✝) / √(1 / (ga p + ga q))))))) = gw p * gw q * (rexp (-(ga p * ga q / (ga p + ga q) * ds2 p q 0)) * √(π / (ga p + ga q)) ^ 3) * (chg ↑x✝ * (2 / √π * (F0 (dn2 p q ↑x✝) / √(1 / (ga p + ga q))))) -/ ring
  --> ho : 4 < 10  ⊢ ((Bf 4) (gf p)) (gf q) = ob 4 p q
  · simp [Bf, z, G, ob]
  --> ho : 5 < 10  ⊢ ((Bf 5) (gf p)) (gf q) = ob 5 p q
  · simp only [Bf, z, LinearMap.comp_apply, C]; bl; simp [G, ob]; /-> ⊢ 2⁻¹ * (oG p q (-1.5) + oG p q 1.5) = (oG p q (-1.5) + oG p q 1.5) / 2 -/ ring
  --> ho : 6 < 10  ⊢ ((Bf 6) (gf p)) (gf q) = ob 6 p q
  · simp only [Bf, z, LinearMap.compl₁₂_apply, C]; bl; norm_num [G, ob]; /-> ⊢ 1 / 2 * (1 / 2 * (oG p q 0 + oG p q 3) + 1 / 2 * (oG p q (-3) + oG p q 0)) = (oG p q (-3) + oG p q 3 + 2 * oG p q 0) / 4 -/ ring
  --> ho : 7 < 10  ⊢ ((Bf 7) (gf p)) (gf q) = ob 7 p q
  exacts [R 0, R 1, R 2]
lemma ob_mi (h : Facts) {p q} (a : p < nF) (b : q < nF) (o) : ob o (mi p) (mi q) = ob o p q ∧ ob o (mi p) q = ob o p (mi q) := by
  have d1 (t) : ds2 (mi p) (mi q) t = ds2 p q t := by simp only [ds2, mirr h a, mirr h b]; /-> ⊢ (gp 0 p - gp 0 q) ^ 2 + (gp 1 p - gp 1 q + t) ^ 2 + (-gp 2 p - -gp 2 q) ^ 2 = (gp 0 p - gp 0 q) ^ 2 + (gp 1 p - gp 1 q + t) ^ 2 + (gp 2 p - gp 2 q) ^ 2 -/ ring
  have d2 (t) : ds2 (mi p) q t = ds2 p (mi q) t := by simp only [ds2, mirr h a, mirr h b]; /-> ⊢ (gp 0 p - gp 0 q) ^ 2 + (gp 1 p - gp 1 q + t) ^ 2 + (-gp 2 p - gp 2 q) ^ 2 = (gp 0 p - gp 0 q) ^ 2 + (gp 1 p - gp 1 q + t) ^ 2 + (gp 2 p - -gp 2 q) ^ 2 -/ ring
  have z (k) : nuc k 2 = 0 := by simp [nuc]
  have n1 (t) : dn2 (mi p) (mi q) t = dn2 p q t := by simp only [dn2, sum3, cen, z, mirr h a, mirr h b]; congr 2; /-> ⊢ ((ga p * -gp 2 p + ga q * -gp 2 q) / (ga p + ga q) - 0) ^ 2 = ((ga p * gp 2 p + ga q * gp 2 q) / (ga p + ga q) - 0) ^ 2 -/ ring
  have n2 (t) : dn2 (mi p) q t = dn2 p (mi q) t := by simp only [dn2, sum3, cen, z, mirr h a, mirr h b]; congr 2; /-> ⊢ ((ga p * -gp 2 p + ga q * gp 2 q) / (ga p + ga q) - 0) ^ 2 = ((ga p * gp 2 p + ga q * -gp 2 q) / (ga p + ga q) - 0) ^ 2 -/ ring
  simp only [ob, oS, oG, d1, d2, n1, n2, mirr h a, mirr h b, and_self]
def Yf (s i : ℕ) : S3 := gf (ya s i) + ps s • gf (mi (ya s i))
lemma ps_cs (s) : ps s = 1 ∨ ps s = -1 := by unfold ps; split_ifs <;> simp
abbrev EE := S3 × (ℕ → ℝ)
def BE (s o : ℕ) : EE →ₗ[ℝ] EE →ₗ[ℝ] ℝ := (Bf o).compl₁₂ (LinearMap.fst ℝ _ _) (LinearMap.fst ℝ _ _) +
  ∑ i ≺ (nY s), (if o = 4 then oeps s i else 0) • (LinearMap.mul ℝ ℝ).compl₁₂ ((LinearMap.proj i).comp (LinearMap.snd ℝ S3 (ℕ → ℝ))) ((LinearMap.proj i).comp (LinearMap.snd ℝ S3 (ℕ → ℝ)))
lemma BE_apply (s o) (f g : EE) : BE s o f g = Bf o f.1 g.1 + ∑ i ≺ (nY s), (if o = 4 then oeps s i else 0) * (f.2 i * g.2 i) := by rw [BE]; bl; /-> ⊢ (((Bf o).compl₁₂ (LinearMap.fst ℝ S3 (ℕ → ℝ)) (LinearMap.fst ℝ S3 (ℕ → ℝ))) f) g + ∑ x ∈ range (nY s), (if o = 4 then oeps s x else 0) * (((LinearMap.mul ℝ ℝ).compl₁₂ (LinearMap.proj x ∘ₗ LinearMap.snd ℝ S3 (ℕ → ℝ)) (LinearMap.proj x ∘ₗ LinearMap.snd ℝ S3 (ℕ → ℝ))) f) g = … -/ rfl
def YE (s i : ℕ) : EE := (Yf s i, fun j => if j = i then 1 else 0)
lemma oy_eq (h : Facts) {s} (hs : s < 2) {o} (ho : o < 10) {i j} (hi : i < nY s) (hj : j < nY s) : oy s o i j = BE s o (YE s i) (YE s j) := by
  have a := (h.fosz s hs).2.1 i hi; have b := (h.fosz s hs).2.1 j hj
  --> a : ya s i < nF;  b : ya s j < nF
  have p := (h.ffun _ a).1; have q := (h.ffun _ b).1
  --> p : 0 < ga (ya s i);  q : 0 < ga (ya s j)
  have p' := (mirr h a).1.symm ▸ p; have q' := (mirr h b).1.symm ▸ q
  --> p' : 0 < ga (mi (ya s i));  q' : 0 < ga (mi (ya s j))
  rw [BE_apply, oy]; congr 1
  --> ⊢ 2 * (ob o (ya s i) (ya s j) + ps s * ob o (ya s i) (mi (ya s j))) = ((Bf o) (YE s i).1) (YE s j).1
  · simp only [YE, Yf]; bl; simp only [ob_eq p q ho, ob_eq p' q ho, ob_eq p q' ho, ob_eq p' q' ho, ob_mi h a b]; /-> ⊢ … = ob o (ya s i) (ya s j) + ps s * ob o (ya s i) (mi (ya s j)) + ps s * (ob o (ya s i) (mi (ya s j)) + ps s * ob o (ya s i) (ya s j)) -/ rcases ps_cs s with k | k <;> rw [k] <;> ring
  --> ⊢ (if o = 4 ∧ i = j then oeps s i else 0) = ∑ i_1 ∈ range (nY s), (if o = 4 then oeps s i_1 else 0) * ((YE s i).2 i_1 * (YE s j).2 i_1)
  · by_cases k : j = i
    --> k : j = i
    · simp [YE, k, hi]
    --> k : ¬j = i
    · simp [YE, k, Ne.symm k]
def rf : Space ≃ₗᵢ[ℝ] Space := LinearIsometryEquiv.piLpCongrRight 2 fun i : Fin 3 => if i = 2 then .neg ℝ else .refl ℝ ℝ
lemma rf_apply (x : Space) (i) : rf x i = if i = 2 then -x i else x i := by simp only [rf, LinearIsometryEquiv.piLpCongrRight_apply]; split_ifs <;> rfl
def Rf : S3 →ₗ[ℝ] S3 := cmp rf.toContinuousLinearEquiv
lemma Rf_apply (f : S3) (x) : Rf f x = f (rf x) := rfl
lemma Rf_Rf (f : S3) : Rf (Rf f) = f := by ext x; simp only [Rf_apply]; congr 1; ext i; /-> x : Space;  i : Fin 3  ⊢ (rf (rf x)).ofLp i = x.ofLp i -/ fin_cases i <;> simp [rf_apply]
lemma ip_Rf (f g : S3) : ip (Rf f) (Rf g) = ip f g := by simp only [ip_apply]; /-> ⊢ ∫ (x : Space), (Rf f) x * (Rf g) x = ∫ (x : Space), f x * g x -/ exact integral_comp rf fun x => f x * g x
lemma q1_Rf (l μ) (f g : S3) : q1 l μ (Rf f) (Rf g) = q1 l μ f g := by
  have c : Cop (Rf f) = Rf (Cop f) := by
    have : rf sv = sv := by ext i; /-> i : Fin 3  ⊢ (rf sv).ofLp i = sv.ofLp i -/ fin_cases i <;> simp [rf_apply, sv]
    ext x; /-> x : Space  ⊢ (Cop (Rf f)) x = (Rf (Cop f)) x -/ simp [Cop_apply, Rf_apply, this]
  have u : wf admU (Rf f) (Rf g) = wf admU f g := by
    rw [wf_apply, wf_apply, ← integral_comp rf fun x => Un x * (f x * g x)]; congr! 3 with x
    --> x : Space  ⊢ Un x = Un (rf x)
    simp [Un, Fin.sum_univ_three, EuclideanSpace.norm_eq, rf_apply, Rn]
  have t (k) : ip (dd (e3 k) (Rf f)) (dd (e3 k) (Rf g)) = ip (dd (e3 k) f) (dd (e3 k) g) := by
    have d (f) : dd (e3 k) (Rf f) = Rf (dd (rf (e3 k)) f) := dd_cmp ..
    have n (v : Space) (f : S3) : dd (-v) f = -dd v f := by ext; /-> ⊢ ((dd (-v)) f) x✝ = (-(dd v) f) x✝ -/ simp [dd_apply]
    have : rf (e3 k) = if k = 2 then -e3 k else e3 k := by ext i; /-> i : Fin 3  ⊢ (rf (e3 k)).ofLp i = (if k = 2 then -e3 k else e3 k).ofLp i -/ fin_cases k <;> fin_cases i <;> simp [rf_apply, e3]
    rw [d, d, ip_Rf, this]; /-> ⊢ (ip ((dd (if k = 2 then -e3 k else e3 k)) f)) ((dd (if k = 2 then -e3 k else e3 k)) g) = … -/ split_ifs <;> simp [n]
  simp only [q1_apply, c, u, ip_Rf, Tf_apply, t]
lemma Rf_gf (h : Facts) {p} (hp : p < nF) : gf (mi p) = Rf (gf p) := by
  simp only [gf, map_smul, mirr h hp]; congr 1; ext x
  --> x : Space  ⊢ (gs (ga p) (gP (mi p))) x = (Rf (gs (ga p) (gP p))) x
  simp only [Rf_apply, gs_apply (h.ffun p hp).1, nsq]; congr 2; simp [gP, rf_apply, mirr h hp]; /-> ⊢ (x.ofLp 2 + gp 2 p) ^ 2 = (-x.ofLp 2 - gp 2 p) ^ 2 -/ ring
lemma ip_Yf (h : Facts) {s i} (hp : ya s i < nF) (f : S3) : ip (Yf s i) f = ip (gf (ya s i)) (f + ps s • Rf f) := by
  rw [Yf, Rf_gf h hp]; bl; /-> ⊢ (ip (gf (ya s i))) f + ps s * (ip (Rf (gf (ya s i)))) f = (ip (gf (ya s i))) f + ps s * (ip (gf (ya s i))) (Rf f) -/ rw [← ip_Rf (Rf _), Rf_Rf]
lemma Tf_nn (f : S3) : 0 ≤ Tf f f := by rw [Tf_apply]; /-> ⊢ 0 ≤ 1 / 2 * ∑ k, (ip ((dd (e3 k)) f)) ((dd (e3 k)) f) -/ exact mul_nonneg (by norm_num) (sum_nonneg fun _ _ => ip_nn _)
lemma crude2 (h : Facts) {l} (hl : l < 3) (s) (f : S3) (hf : Rf f = ps s • f) :
    oth l * Tf f f + 0.1 * wf admU f f ≤ q1 (lam l) (mu l) f f + ∑ k ≺ nK, okw k * ip (Yf s (nR s + k)) f^2 := by
  have c := crude h f
  --> c : 1.1 * ((wf admU) f) f ≤ 0.43 * (ip f) f + (thP + ∑ k ∈ range 3, thH k) * (Tf f) f + ∑ k ∈ range nK, 2 * okw k * ((ip (gf (kf k))) f ^ 2 + (ip (gf (mi (kf k)))) f ^ 2)
  rw [scg (n := nK) (g := fun k => okw k * ip (Yf s (nR s + k)) f^2) fun k hk => by
    --> k : ℕ;  hk : k < nK
    --> ⊢ 2 * okw k * ((ip (gf (kf k))) f ^ 2 + (ip (gf (mi (kf k)))) f ^ 2) = okw k * (ip (Yf s (nR s + k))) f ^ 2
    have e : ya s (nR s + k) = kf k := by simp [ya]
    rw [Yf, e, Rf_gf h (h.fbox.2.1 k hk)]; bl; rw [← ip_Rf (Rf _), Rf_Rf, hf]; bl; rcases ps_cs s with k | k <;> rw [k] <;> ring] at c
  --> c : 1.1 * ((wf admU) f) f ≤ … + ∑ i ∈ range nK, okw i * (ip (Yf s (nR s + i))) f ^ 2
  obtain ⟨-, a, b⟩ := h.foth l hl; have n := ip_nn f
  --> a : 0.43 < mu l + lam l;  b : 0.43 < mu l + lam l / 2;  n : 0 ≤ (ip f) f
  rw [q1_apply, oth]; rcases le_total (lam l) 0 with k | k
  --> k : lam l ≤ 0
  --> ⊢ (1 - thP - ∑ k ∈ range 3, thH k - 1.125 * max (lam l) 0) * (Tf f) f + 0.1 * ((wf admU) f) f ≤ (Tf f) f + lam l * (ip (Cop f)) f + mu l * (ip f) f - ((wf admU) f) f + …
  · rw [max_eq_right k]; /-> ⊢ (1 - thP - ∑ k ∈ range 3, thH k - 1.125 * 0) * (Tf f) f + 0.1 * ((wf admU) f) f ≤ … -/ linarith [mul_le_mul_of_nonpos_left (Cop_bd f).1 k, mul_le_mul_of_nonneg_left a.le n]
  --> k : 0 ≤ lam l
  --> ⊢ (1 - thP - ∑ k ∈ range 3, thH k - 1.125 * max (lam l) 0) * (Tf f) f + 0.1 * ((wf admU) f) f ≤ (Tf f) f + lam l * (ip (Cop f)) f + mu l * (ip f) f - ((wf admU) f) f + …
  · rw [max_eq_left k]; /-> ⊢ (1 - thP - ∑ k ∈ range 3, thH k - 1.125 * lam l) * (Tf f) f + 0.1 * ((wf admU) f) f ≤ … -/ linarith [mul_le_mul_of_nonneg_left (Cop_bd f).2 k, mul_le_mul_of_nonneg_left b.le n]
lemma solve_pd (n : ℕ) (G : ℕ → ℕ → ℝ) (h : ∀ x, qf n G x = 0 → ∀ i < n, x i = 0) (w : ℕ → ℝ) : ∃ y : ℕ → ℝ, ∀ i < n, ∑ j ≺ n, y j * G i j = w i := by
  let M : Matrix (Fin n) (Fin n) ℝ := .of fun i j => G i j
  let ex (z : Fin n → ℝ) (p : ℕ) := if h : p < n then z ⟨p,h⟩ else 0
  have e (z) (i : Fin n) : ∑ j ≺ n, ex z j * G i j = M.mulVecLin z i := by simp [sum_range, ex, M, Matrix.mulVec, dotProduct, mul_comm]
  obtain ⟨y, hy⟩ := LinearMap.injective_iff_surjective.1 ((injective_iff_map_eq_zero M.mulVecLin).2 fun z hz => funext fun i => by
    --> z : Fin n → ℝ;  hz : M.mulVecLin z = 0;  i : Fin n  ⊢ z i = 0 i
    simpa [ex] using h (ex z) (sum_eq_zero fun i hi => by simp only [mul_assoc, ← mul_sum, mul_comm (G _ _)]; rw [e z ⟨i, mem_range.1 hi⟩, hz]; simp) i i.2) fun i => w i
  --> y : Fin n → ℝ;  hy : M.mulVecLin y = fun i => w ↑i
  exact ⟨ex y, fun i hi => by rw [e y ⟨i,hi⟩, hy]⟩
lemma onepar (h : Facts) {l} (hl : l < 3) {s} (hs : s < 2) (f : S3) (hf : Rf f = ps s • f) :
    qf (nH s) (oMs l s) (fun i => ∑ k ≺ (i+1), oX s i k * ip (Yf s k) f) ≤ q1 (lam l) (mu l) f f := by
  have θ0 := (h.foth l hl).1
  --> θ0 : 0 < oth l
  obtain ⟨hH, hF, -⟩ := h.fosz s hs
  --> hH : nH s ≤ nR s;  hF : ∀ i < nY s, ya s i < nF
  have hY : nY s = nR s + nK := rfl
  have S0 (a b : EE) : BE s 0 a b = ip a.1 b.1 := by simp [BE_apply, Bf]
  have Ss (a b : EE) : BE s 0 a b = BE s 0 b a := by rw [S0, S0, ip_comm]
  have Gs (a b : EE) : BE s 4 a b = BE s 4 b a := by simp only [BE_apply, Bf, Gf_comm a.1, mul_comm (a.2 _)]
  obtain ⟨K, eK⟩ : ∃ K : EE →ₗ[ℝ] EE →ₗ[ℝ] ℝ, ∀ a b, K a b = ∑ k ≺ nK, okw k * BE s 0 a (YE s (nR s+k)) * BE s 0 b (YE s (nR s+k)) :=
    ⟨∑ k ≺ nK, okw k • (LinearMap.mul ℝ ℝ).compl₁₂ ((BE s 0).flip (YE s (nR s+k))) ((BE s 0).flip (YE s (nR s+k))), fun a b => by bl; /-> a b : EE  ⊢ ∑ x ∈ range nK, okw x * (((LinearMap.mul ℝ ℝ).compl₁₂ ((BE s 0).flip (YE s (nR s + x))) ((BE s 0).flip (YE s (nR s + x)))) a) b = ∑ k ∈ range nK, okw k * ((BE s 0) a) (YE s (nR s + k)) * ((BE s 0) b) (YE s (nR s + k)) -/ simp [mul_assoc]⟩
  have Ks (a b) : K a b = K b a := by simp only [eK]; /-> ⊢ ∑ k ∈ range nK, okw k * ((BE s 0) a) (YE s (nR s + k)) * ((BE s 0) b) (YE s (nR s + k)) = ∑ k ∈ range nK, okw k * ((BE s 0) b) (YE s (nR s + k)) * ((BE s 0) a) (YE s (nR s + k)) -/ sp
  let ψ : EE := (f,0)
  obtain ⟨y, hy⟩ := solve_pd (nY s) (fun i j => BE s 4 (YE s i) (YE s j)) (fun x hx i hi => by
    --> x : ℕ → ℝ;  hx : qf (nY s) (fun i j => ((BE s 4) (YE s i)) (YE s j)) x = 0;  i : ℕ;  hi : i < nY s
    --> ⊢ x i = 0
    rw [← linQ, BE_apply] at hx
    --> hx : ((Bf 4) (lin (nY s) x (YE s)).1) (lin (nY s) x (YE s)).1 + ∑ i ∈ range (nY s), (if 4 = 4 then oeps s i else 0) * ((lin (nY s) x (YE s)).2 i * (lin (nY s) x (YE s)).2 i) = 0
    have p : 0 ≤ Bf 4 (lin (nY s) x (YE s)).1 (lin (nY s) x (YE s)).1 := by rw [Bf, Gf_apply]; simp only [real_inner_self_eq_norm_sq]; /-> ⊢ 0 ≤ ∫ (k : Space), 1 / (2 * π ^ 2) * (1 / ‖k‖ ^ 2) * ‖(FT (lin (nY s) x (YE s)).1) k‖ ^ 2 -/ positivity
    have q := single_le_sum (f := fun i => oeps s i * ((lin (nY s) x (YE s)).2 i * (lin (nY s) x (YE s)).2 i)) (fun i _ => mul_nonneg (abs_nonneg _) (mul_self_nonneg _)) (mem_range.2 hi)
    --> q : oeps s i * ((lin (nY s) x (YE s)).2 i * (lin (nY s) x (YE s)).2 i) ≤ ∑ x_1 ∈ range (nY s), oeps s x_1 * ((lin (nY s) x (YE s)).2 x_1 * (lin (nY s) x (YE s)).2 x_1)
    have e : (lin (nY s) x (YE s)).2 i = x i := by simp [lin, Prod.snd_sum, YE, hi]
    simp only [if_true, e] at hx q; by_contra c; linarith [mul_pos (h.foinv s hs i hi) (mul_self_pos.2 c)]) fun i => BE s 0 (YE s i) ψ
  --> y : ℕ → ℝ
  --> hy : ∀ i < nY s, ∑ j ∈ range (nY s), y j * ((BE s 4) (YE s i)) (YE s j) = ((BE s 0) (YE s i)) ψ
  simp only [← linR] at hy
  --> hy : ∀ i < nY s, ((BE s 4) (YE s i)) (lin (nY s) y (YE s)) = ((BE s 0) (YE s i)) ψ
  obtain ⟨Y, eY⟩ : ∃ Y, Y = lin (nY s) y (YE s) := ⟨_, rfl⟩; rw [← eY] at hy
  --> hy : ∀ i < nY s, ((BE s 4) (YE s i)) Y = ((BE s 0) (YE s i)) ψ
  obtain ⟨c, ec⟩ : ∃ c : ℕ → EE, ∀ i, c i = lin (i+1) (oX s i) (YE s) := ⟨_, fun _ => rfl⟩
  have cy {i} (hi : i < nR s) : BE s 4 (c i) Y = BE s 0 (c i) ψ := by rw [ec, linL, linL]; /-> ⊢ ∑ i_1 ∈ range (i + 1), oX s i i_1 * ((BE s 4) (YE s i_1)) Y = ∑ i_1 ∈ range (i + 1), oX s i i_1 * ((BE s 0) (YE s i_1)) ψ -/ exact scg fun k hk => by rw [hy k (by omega)]
  have ly (a) : BE s 4 (lin (nR s) a c) Y = BE s 0 (lin (nR s) a c) ψ := by rw [linL, linL]; /-> ⊢ ∑ i ∈ range (nR s), a i * ((BE s 4) (c i)) Y = ∑ i ∈ range (nR s), a i * ((BE s 0) (c i)) ψ -/ exact scg fun k hk => by rw [cy hk]
  have GG {i j} (hi : i < nY s) (hj : j < nY s) : oGG s i j = BE s 4 (YE s i) (YE s j) := by
    unfold oGG; split_ifs with k
    --> k : j ≤ i  ⊢ oGt s i j = ((BE s 4) (YE s i)) (YE s j)
    · rw [oGt, if_pos ⟨hi,k⟩, oy_eq h hs (by simp) hi hj]
    --> k : ¬j ≤ i  ⊢ oGt s j i = ((BE s 4) (YE s i)) (YE s j)
    · rw [oGt, if_pos ⟨hj, by omega⟩, oy_eq h hs (by simp) hj hi, Gs]
  have XY {o i j} (ho : o < 10) (hi : i < nR s) (hj : j < nY s) {p : ℕ → Prop} [DecidablePred p] (hp : ∀ k < nR s, p k) : ∑ k ≺ (i+1), oX s i k * (if p k then oy s o k j else 0) = BE s o (c i) (YE s j) := by
    rw [ec, linL]; /-> ⊢ … = ∑ i_1 ∈ range (i + 1), oX s i i_1 * ((BE s o) (YE s i_1)) (YE s j) -/ exact scg fun k hk => by rw [if_pos (hp k (by omega)), oy_eq h hs ho (by omega) hj]
  have WW {o i j} (ho : o < 10) (hi : i < nR s) (hj : j < nR s) : oW s o i j = BE s o (c i) (c j) := by
    rw [oW, if_pos ⟨hi,hj⟩, ec j, linR]; refine scg fun k hk => ?_
    --> k : ℕ;  hk : k < j + 1  ⊢ oX s j k * oXB s o i k = oX s j k * ((BE s o) (c i)) (YE s k)
    rw [oXB, if_pos ⟨hi, by omega⟩]; simp only [oB]; /-> ⊢ (oX s j k * ∑ k_1 ∈ range (i + 1), oX s i k_1 * if k_1 < nR s ∧ k < nR s then oy s o k_1 k else 0) = … -/ rw [XY ho hi (by omega) (by omega)]
  have XC (o) {i j} (ho : o < 2) (hi : i < nR s) (hj : j < nY s) : oXC s o i j = BE s (5*o) (c i) (YE s j) := by
    rw [oXC, if_pos ⟨hi,hj⟩]; simp only [oC]; /-> ⊢ (∑ k ∈ range (i + 1), oX s i k * if k < nR s ∧ j < nY s then oy s (5 * o) k j else 0) = ((BE s (5 * o)) (c i)) (YE s j) -/ rw [XY (by omega) hi hj (by omega)]
  have GY {i j} (hi : i < nR s) (hj : j < nY s) : oGY s j i = BE s 4 (c i) (YE s j) := by
    rw [oGY, if_pos ⟨hi,hj⟩, ec, linL]; /-> ⊢ ∑ k ∈ range (i + 1), oX s i k * oGG s j k = ∑ i_1 ∈ range (i + 1), oX s i i_1 * ((BE s 4) (YE s i_1)) (YE s j) -/ exact scg fun k hk => by rw [GG hj (by omega), Gs]
  obtain ⟨fa, ea⟩ : ∃ fa : ℕ → ℕ → EE, ∀ a i, fa a i = lin (nR s) (oF s a i) c := ⟨_, fun _ _ => rfl⟩
  obtain ⟨ft, et⟩ : ∃ ft : ℕ → EE, ∀ i, ft i = lin (nR s) (oFT l s i) c := ⟨_, fun _ => rfl⟩
  have Gm (i) (hi : i < nR s) (j) (hj : j < nR s) : oGm l s j i = 1/oth l * BE s 4 (ft i) (ft j) - 2*lam l/oth l * (BE s 5).flip (ft i) (c j) + (2-2/oth l) * BE s 0 (ft i) (c j)
      + (10 * (∑ a ≺ 3, chg a * (BE s (a+7) (fa a i) (fa a j) - 2.2 * BE s 0 (fa a i) (c j))) + 11 * BE s 3 (c i) (c j) + K (c i) (c j))
      + mu l * BE s 0 (c i) (c j) + (1/oth l-1) * BE s 1 (c i) (c j) + (2/oth l-1) * lam l * BE s 2 (c i) (c j) + lam l^2/oth l * BE s 6 (c i) (c j) := by
    rw [oGm, oGA, if_pos ⟨hi,hj⟩, if_pos ⟨hi,hj⟩]; simp (disch := omega) only [WW]; congr 5
    --> ⊢ ∑ k ∈ range (nR s), oFT l s i k * oWT l s j k = …
    · rw [et i]; simp only [linL, mul_sum, ← sum_sub_distrib, ← sum_add_distrib]; refine scg fun k hk => ?_
      --> k : ℕ;  hk : k < nR s
      --> ⊢ oFT l s i k * oWT l s j k = 1 / oth l * (oFT l s i k * ((BE s 4) (c k)) (ft j)) - 2 * lam l / oth l * (oFT l s i k * ((BE s 5).flip (c k)) (c j)) + (2 - 2 / oth l) * (oFT l s i k * ((BE s 0) (c k)) (c j))
      rw [oWT, if_pos ⟨hk,hj⟩, scg fun m hm => congrArg (oFT l s j m * ·) (WW (o := 4) (by simp) hk hm), ← linR, ← et]; simp (disch := omega) only [WW, LinearMap.flip_apply]; /-> ⊢ oFT l s i k * ((((BE s 4) (c k)) (ft j) - 2 * lam l * ((BE s 5) (c j)) (c k) - 2 * ((BE s 0) (c k)) (c j)) / oth l + 2 * ((BE s 0) (c k)) (c j)) = … - 2 * lam l / oth l * (oFT l s i k * ((BE s 5) (c j)) (c k)) + … -/ ring
    --> ⊢ 10 * ∑ a ∈ range 3, chg a * ∑ k ∈ range (nR s), oF s a i k * oWA s a j k + 11 * ((BE s 3) (c i)) (c j) + ∑ k ∈ range nK, oSK s i k * oXC s 0 j (nR s + k) = … + (K (c i)) (c j)
    · congr 1
      --> ⊢ 10 * ∑ a ∈ range 3, chg a * ∑ k ∈ range (nR s), oF s a i k * oWA s a j k + 11 * ((BE s 3) (c i)) (c j) = 10 * ∑ a ∈ range 3, chg a * (((BE s (a + 7)) (fa a i)) (fa a j) - 2.2 * ((BE s 0) (fa a i)) (c j)) + 11 * ((BE s 3) (c i)) (c j)
      · congr 2; refine scg fun a ha => congrArg _ ?_
        --> a : ℕ;  ha : a < 3  ⊢ … = ((BE s (a + 7)) (fa a i)) (fa a j) - 2.2 * ((BE s 0) (fa a i)) (c j)
        rw [ea a i]; simp only [linL, mul_sum, ← sum_sub_distrib]; refine scg fun k hk => ?_
        --> k : ℕ;  hk : k < nR s
        --> ⊢ oF s a i k * oWA s a j k = oF s a i k * ((BE s (a + 7)) (c k)) (fa a j) - 2.2 * (oF s a i k * ((BE s 0) (c k)) (c j))
        rw [oWA, if_pos ⟨hk,hj⟩, scg fun m hm => congrArg (oF s a j m * ·) (WW (o := a+7) (by omega) hk hm), ← linR, ← ea, WW (by simp) hk hj]; /-> ⊢ oF s a i k * (((BE s (a + 7)) (c k)) (fa a j) - 2.2 * ((BE s 0) (c k)) (c j)) = … -/ ring
      --> ⊢ ∑ k ∈ range nK, oSK s i k * oXC s 0 j (nR s + k) = (K (c i)) (c j)
      · rw [eK]; /-> ⊢ … = ∑ k ∈ range nK, okw k * ((BE s 0) (c i)) (YE s (nR s + k)) * ((BE s 0) (c j)) (YE s (nR s + k)) -/ exact scg fun k hk => by rw [oSK, XC 0 (by simp) hi (by omega), XC 0 (by simp) hj (by omega)]
  have sy {a : EE} {o} {F : ℕ → ℝ} (k : ∀ j < nY s, F j = BE s o a (YE s j)) : dot (nY s) F y = BE s o a Y := by rw [eY, linR]; /-> ⊢ dot (nY s) F y = ∑ i ∈ range (nY s), y i * ((BE s o) a) (YE s i) -/ exact scg fun j hj => by rw [k j hj, mul_comm]
  have gy {i} (hi : i < nR s) : dot (nY s) (oGY s · i) y = BE s 0 (c i) ψ := (sy fun j hj => GY hi hj).trans (cy hi)
  have ky {k} (hk : k < nK) : dot (nY s) (oGG s · (nR s+k)) y = BE s 0 ψ (YE s (nR s+k)) := by
    rw [Ss, ← hy _ (by omega)]; /-> ⊢ dot (nY s) (fun x => oGG s x (nR s + k)) y = ((BE s 4) (YE s (nR s + k))) Y -/ exact sy fun j hj => by rw [GG hj (by omega), Gs]
  have ds (m) (a : ℕ → ℝ) (F : ℕ → ℕ → ℝ) : dot (nY s) (fun j => ∑ k ≺ m, a k * F j k) y = ∑ k ≺ m, a k * dot (nY s) (F · k) y := by unfold dot; /-> ⊢ ∑ i ∈ range (nY s), … i * y i = ∑ k ∈ range m, a k * ∑ i ∈ range (nY s), (fun x => F x k) i * y i -/ sp
  have E1 (i) (hi : i < nR s) : dot (nY s) (oE1 l s · i) y = (1-oth l) * BE s 0 (c i) Y + lam l * BE s 5 (c i) Y + mu l * BE s 0 (c i) ψ + (K (c i) ψ - ∑ a ≺ 3, chg a * BE s 0 (fa a i) ψ) := by
    have a : K (c i) ψ = dot (nY s) (fun j => ∑ k ≺ nK, oSK s i k * oGG s j (nR s+k)) y := by
      rw [ds, eK]; /-> ⊢ ∑ k ∈ range nK, okw k * ((BE s 0) (c i)) (YE s (nR s + k)) * ((BE s 0) ψ) (YE s (nR s + k)) = ∑ k ∈ range nK, oSK s i k * dot (nY s) (fun x => oGG s x (nR s + k)) y -/ exact scg fun k hk => by rw [ky hk, oSK, XC 0 (by simp) hi (by omega)]
    have b : ∑ a ≺ 3, chg a * BE s 0 (fa a i) ψ = dot (nY s) (fun j => ∑ k ≺ (nR s), oFS s i k * oGY s j k) y := by
      rw [ds, scg (n := nR s) fun k hk => congrArg (oFS s i k * ·) (gy hk)]; simp only [ea, linL, oFS]; /-> ⊢ ∑ x ∈ range 3, chg x * ∑ i_1 ∈ range (nR s), oF s x i i_1 * ((BE s 0) (c i_1)) ψ = ∑ i_1 ∈ range (nR s), (∑ a ∈ range 3, chg a * oF s a i i_1) * ((BE s 0) (c i_1)) ψ -/ sp
    rw [a, b, ← gy hi, ← sy fun j hj => XC 0 (by simp) hi hj, ← sy fun j hj => XC 1 (by simp) hi hj]
    --> ⊢ dot (nY s) (fun x => oE1 l s x i) y = (1 - oth l) * dot (nY s) (fun j => oXC s 0 i j) y + lam l * dot (nY s) (fun j => oXC s 1 i j) y + mu l * dot (nY s) (fun x => oGY s x i) y + (dot (nY s) (fun j => ∑ k ∈ range nK, oSK s i k * oGG s j (nR s + k)) y - dot (nY s) (fun j => ∑ k ∈ range (nR s), oFS s i k * oGY s j k) y)
    simp only [dot, mul_sum (range (nY s)), ← sum_add_distrib, ← sum_sub_distrib]
    --> ⊢ ∑ x ∈ range (nY s), oE1 l s x i * y x = ∑ x ∈ range (nY s), ((1 - oth l) * (oXC s 0 i x * y x) + lam l * (oXC s 1 i x * y x) + mu l * (oGY s x i * y x) + ((∑ k ∈ range nK, oSK s i k * oGG s x (nR s + k)) * y x - (∑ k ∈ range (nR s), oFS s i k * oGY s x k) * y x))
    exact scg fun j hj => by rw [oE1, oE0, if_pos ⟨hi,hj⟩]; /-> j : ℕ;  hj : j < nY s  ⊢ ((1 - oth l) * oXC s 0 i j + lam l * oXC s 1 i j + mu l * oGY s j i + (∑ k ∈ range nK, oSK s i k * oGG s j (nR s + k) - ∑ k ∈ range (nR s), oFS s i k * oGY s j k)) * y j = (1 - oth l) * (oXC s 0 i j * y j) + lam l * (oXC s 1 i j * y j) + mu l * (oGY s j i * y j) + ((∑ k ∈ range nK, oSK s i k * oGG s j (nR s + k)) * y j - (∑ k ∈ range (nR s), oFS s i k * oGY s j k) * y j) -/ ring
  obtain ⟨z, ez⟩ : ∃ z : ℕ → ℝ, ∀ i, z i = dot (nY s) (oE l s · i) y / oga l s i := ⟨_, fun _ => rfl⟩
  obtain ⟨ξ, eξ⟩ : ∃ ξ : ℕ → ℝ, ∀ F : ℕ → ℝ, ∑ k ≺ (nR s), ξ k * F k = ∑ i ≺ (nR s), z i * ∑ k ≺ (i+1), oL l s i k * F k :=
    ⟨fun k => ∑ i ∈ Ico k (nR s), z i * oL l s i k, fun F => by simp only [sum_mul, mul_sum, mul_assoc, range_eq_Ico]; /-> F : ℕ → ℝ  ⊢ ∑ x ∈ Ico 0 (nR s), ∑ x_1 ∈ Ico x (nR s), z x_1 * (oL l s x_1 x * F x) = ∑ x ∈ Ico 0 (nR s), ∑ i ∈ Ico 0 (x + 1), z x * (oL l s x i * F i) -/ exact sum_Ico_Ico_comm ..⟩
  obtain ⟨gp, p1⟩ := h.fogam l hl s hs
  --> gp : ∀ i < nR s, 0 < oga l s i
  --> p1 : psd (nR s) fun i j => (if i = j then oga l s i ^ 2 else 0) - ∑ k ∈ range (j + 1), oL l s j k * oLG l s i k
  have p1 := psd_qf p1 z; rw [qf_sub, qf_diag] at p1
  --> p1 : 0 ≤ ∑ i ∈ range (nR s), oga l s i ^ 2 * z i ^ 2 - qf (nR s) (fun i j => …) z
  rw [show qf (nR s) _ z = qf (nR s) (fun i j => oGm l s j i) ξ by
    simp only [qf, mul_assoc, ← mul_sum]; rw [eξ]; refine scg fun i hi => congrArg _ ?_
    --> i : ℕ;  hi : i < nR s
    --> ⊢ ∑ i_1 ∈ range (nR s), (∑ k ∈ range (i_1 + 1), oL l s i_1 k * oLG l s i k) * z i_1 = ∑ k ∈ range (i + 1), oL l s i k * ∑ i ∈ range (nR s), oGm l s i k * ξ i
    trans ∑ j ≺ (nR s), ξ j * oLG l s i j
    --> ⊢ … = ∑ j ∈ range (nR s), ξ j * oLG l s i j
    · rw [eξ]; /-> ⊢ … = ∑ i_1 ∈ range (nR s), z i_1 * ∑ k ∈ range (i_1 + 1), oL l s i_1 k * oLG l s i k -/ exact scg fun _ _ => mul_comm ..
    --> ⊢ ∑ j ∈ range (nR s), ξ j * oLG l s i j = …
    · rw [scg (g := fun j => ξ j * ∑ k ≺ (i+1), oL l s i k * oGm l s j k) fun j hj => by rw [oLG, if_pos ⟨hi,hj⟩]]; sp, qf_cg Gm] at p1
  simp only [sum3, qf_add, qf_sub, qf_mul, ← linQ] at p1
  have z1 : ∑ i ≺ (nR s), oga l s i^2 * z i^2 = ∑ i ≺ (nR s), dot (nY s) (oE l s · i) y^2 := scg fun i hi => by have := gp i hi; rw [ez]; /-> i : ℕ;  hi : i < nR s;  this : 0 < oga l s i  ⊢ oga l s i ^ 2 * (dot (nY s) (fun x => oE l s x i) y / oga l s i) ^ 2 = dot (nY s) (fun x => oE l s x i) y ^ 2 -/ field_simp
  have z2 : ∑ i ≺ (nR s), dot (nY s) (oE l s · i) y^2 = ∑ i ≺ (nR s), ξ i * dot (nY s) (oE1 l s · i) y := by
    rw [eξ]; refine scg fun i hi => ?_
    --> i : ℕ;  hi : i < nR s
    --> ⊢ … = z i * ∑ k ∈ range (i + 1), oL l s i k * dot (nY s) (fun x => oE1 l s x k) y
    rw [ez, ← ds, sq, div_mul_eq_mul_div, mul_div_assoc]; congr 1; rw [dot, dot, sum_div]; /-> ⊢ ∑ i_1 ∈ range (nY s), oE l s i_1 i * y i_1 = ∑ i_1 ∈ range (nY s), (∑ k ∈ range (i + 1), oL l s i k * oE1 l s i_1 k) * y i_1 / oga l s i -/ exact scg fun j hj => by rw [oE, if_pos ⟨hi,hj⟩]; /-> j : ℕ;  hj : j < nY s  ⊢ (∑ k ∈ range (i + 1), oL l s i k * oE1 l s j k) / oga l s i * y j = (∑ k ∈ range (i + 1), oL l s i k * oE1 l s j k) * y j / oga l s i -/ ring
  rw [scg (f := fun i => ξ i * _) fun i hi => congrArg (ξ i * ·) (E1 i hi)] at z2
  --> z2 : … = ∑ i ∈ range (nR s), ξ i * ((1 - oth l) * ((BE s 0) (c i)) Y + lam l * ((BE s 5) (c i)) Y + mu l * ((BE s 0) (c i)) ψ + ((K (c i)) ψ - ∑ a ∈ range 3, chg a * ((BE s 0) (fa a i)) ψ))
  simp only [sum3, mul_add, mul_sub (ξ _), mul_left_comm (ξ _), sum_add_distrib, sum_sub_distrib, ← mul_sum, ← linL] at z2
  --> z2 : … = (1 - oth l) * ((BE s 0) (lin (nR s) ξ c)) Y + lam l * ((BE s 5) (lin (nR s) ξ c)) Y + mu l * ((BE s 0) (lin (nR s) ξ c)) ψ + ((K (lin (nR s) ξ c)) ψ - (chg 0 * ((BE s 0) (lin (nR s) ξ (fa 0))) ψ + chg 1 * ((BE s 0) (lin (nR s) ξ (fa 1))) ψ + chg 2 * ((BE s 0) (lin (nR s) ξ (fa 2))) ψ))
  have Ms (i j) : oMs l s i j = oMs l s j i := by simp only [oMs, max_comm, min_comm]
  have p2 := psd_qf (h.fobig l hl s hs) y
  --> p2 : 0 ≤ qf (nY s) (fun i j => if i < j then 0 else (2 - dlt i j) * (oth l * oGG s i j - oKK s i j + ∑ k ∈ range (nR s), oE l s i k * oE l s j k - ∑ k ∈ range (nH s), oGY s i k * oMG l s j k)) y
  rw [qf_tri (M' := fun i j => oth l * BE s 4 (YE s i) (YE s j) - (∑ k ≺ nK, okw k * (oGG s i (nR s+k) * oGG s j (nR s+k))) + (∑ k ≺ (nR s), oE l s i k * oE l s j k) - ∑ a ≺ (nH s), ∑ b ≺ (nH s), oMs l s a b * (oGY s i a * oGY s j b))
    (fun i hi j hj => by
      --> i : ℕ;  hi : i < nY s;  j : ℕ;  hj : j ≤ i
      --> ⊢ oth l * oGG s i j - oKK s i j + ∑ k ∈ range (nR s), oE l s i k * oE l s j k - ∑ k ∈ range (nH s), oGY s i k * oMG l s j k = oth l * ((BE s 4) (YE s i)) (YE s j) - ∑ k ∈ range nK, okw k * (oGG s i (nR s + k) * oGG s j (nR s + k)) + ∑ k ∈ range (nR s), oE l s i k * oE l s j k - ∑ a ∈ range (nH s), ∑ b ∈ range (nH s), oMs l s a b * (oGY s i a * oGY s j b)
      rw [GG hi (by omega), oKK, if_pos ⟨hi,hj⟩]; simp only [oGK, mul_assoc]; congr 1
      --> ⊢ ∑ k ∈ range (nH s), oGY s i k * oMG l s j k = ∑ a ∈ range (nH s), ∑ b ∈ range (nH s), oMs l s a b * (oGY s i a * oGY s j b)
      refine scg fun a ha => ?_; rw [oMG, if_pos ha]; /-> a : ℕ;  ha : a < nH s  ⊢ oGY s i a * ∑ k ∈ range (nH s), oMs l s a k * oGY s j k = … -/ sp)
    (fun i _ j _ => by
      --> i : ℕ;  x✝¹ : i < nY s;  j : ℕ;  x✝ : j < nY s  ⊢ (long)
      rw [Gs]; congr 1; congr 1; congr 1; sp; /-> ⊢ ∑ k ∈ range (nR s), oE l s i k * oE l s j k = ∑ k ∈ range (nR s), oE l s j k * oE l s i k -/ sp
      --> ⊢ ∑ a ∈ range (nH s), ∑ b ∈ range (nH s), oMs l s a b * (oGY s i a * oGY s j b) = ∑ a ∈ range (nH s), ∑ b ∈ range (nH s), oMs l s a b * (oGY s j a * oGY s i b)
      rw [rot2]; exact scg fun a _ => scg fun b _ => by rw [Ms]; ring)] at p2
  --> p2 : 0 ≤ qf (nY s) (fun i j => oth l * ((BE s 4) (YE s i)) (YE s j) - ∑ k ∈ range nK, okw k * (oGG s i (nR s + k) * oGG s j (nR s + k)) + … - ∑ a ∈ range (nH s), ∑ b ∈ range (nH s), oMs l s a b * (oGY s i a * oGY s j b)) y
  qs at p2; rw [← linQ, ← eY, show ∑ k ≺ nK, _ = K ψ ψ by rw [eK]; exact scg fun k hk => by rw [ky hk]; ring] at p2
  --> p2 : 0 ≤ oth l * ((BE s 4) Y) Y - (K ψ) ψ + ∑ x ∈ range (nR s), dot (nY s) (fun i => oE l s i x) y ^ 2 - ∑ x ∈ range (nH s), ∑ x_1 ∈ range (nH s), oMs l s x x_1 * (dot (nY s) (fun i => oGY s i x) y * dot (nY s) (fun j => oGY s j x_1) y)
  have fin : qf (nH s) (oMs l s) (fun i => ∑ k ≺ (i+1), oX s i k * ip (Yf s k) f) = ∑ a ≺ (nH s), ∑ b ≺ (nH s), oMs l s a b * (dot (nY s) (oGY s · a) y * dot (nY s) (oGY s · b) y) :=
    scg fun a ha => scg fun b hb => by rw [gy (by omega), gy (by omega)]; simp only [ec, linL]; simp only [S0, YE, ψ]; /-> a : ℕ;  ha : a < nH s;  b : ℕ;  hb : b < nH s  ⊢ (∑ k ∈ range (a + 1), oX s a k * (ip (Yf s k)) f) * oMs l s a b * ∑ k ∈ range (b + 1), oX s b k * (ip (Yf s k)) f = oMs l s a b * ((∑ k ∈ range (a + 1), oX s a k * (ip (Yf s k)) f) * ∑ k ∈ range (b + 1), oX s b k * (ip (Yf s k)) f) -/ ring
  have yy : BE s 4 Y Y = BE s 0 Y ψ := by
    have : BE s 4 (lin (nY s) y (YE s)) Y = BE s 0 (lin (nY s) y (YE s)) ψ := by rw [linL, linL]; /-> ⊢ ∑ i ∈ range (nY s), y i * ((BE s 4) (YE s i)) Y = ∑ i ∈ range (nY s), y i * ((BE s 0) (YE s i)) ψ -/ exact scg fun k hk => by rw [hy k hk]
    rwa [← eY] at this
  have ty : BE s 4 (lin (nR s) ξ ft) Y = BE s 0 (lin (nR s) ξ ft) ψ := by rw [linL, linL]; /-> ⊢ ∑ i ∈ range (nR s), ξ i * ((BE s 4) (ft i)) Y = ∑ i ∈ range (nR s), ξ i * ((BE s 0) (ft i)) ψ -/ simp only [et, ly]
  have pl {n a} {v : ℕ → EE} (k : ∀ i < n, Rf (v i).1 = ps s • (v i).1) : Rf (lin n a v).1 = ps s • (lin n a v).1 := by
    simp only [lin, Prod.fst_sum, Prod.smul_fst, map_sum, map_smul, smul_sum]; /-> ⊢ ∑ x ∈ range n, a x • Rf (v x).1 = ∑ x ∈ range n, ps s • a x • (v x).1 -/ exact sum_congr rfl fun i hi => by rw [k i (mem_range.1 hi), smul_comm]
  have px : Rf (lin (nR s) ξ c).1 = ps s • (lin (nR s) ξ c).1 := pl fun i hi => ec i ▸ pl fun k hk => by
    --> i : ℕ;  hi : i < nR s;  k : ℕ;  hk : k < i + 1  ⊢ Rf (YE s k).1 = ps s • (YE s k).1
    simp only [YE, Yf, Rf_gf h (hF k (by omega)), map_add, map_smul, Rf_Rf]; /-> ⊢ Rf (gf (ya s k)) + ps s • gf (ya s k) = ps s • (gf (ya s k) + ps s • Rf (gf (ya s k))) -/ rcases ps_cs s with k | k <;> rw [k] <;> module
  generalize lin (nR s) ξ c = X at p1 z2 px; generalize lin (nR s) ξ ft = T at p1 ty
  --> X : EE
  --> z2 : … = (1 - oth l) * ((BE s 0) X) Y + lam l * ((BE s 5) X) Y + mu l * ((BE s 0) X) ψ + ((K X) ψ - …)
  --> px : Rf X.1 = ps s • X.1;  T : EE;  ty : ((BE s 4) T) Y = ((BE s 0) T) ψ
  have cr := crude2 h hl s (f - X.1) (by rw [map_sub, hf, px, smul_sub])
  --> cr : oth l * (Tf (f - X.1)) (f - X.1) + 0.1 * ((wf admU) (f - X.1)) (f - X.1) ≤ ((q1 (lam l) (mu l)) (f - X.1)) (f - X.1) + ∑ k ∈ range nK, okw k * (ip (Yf s (nR s + k))) (f - X.1) ^ 2
  rw [show ∑ k ≺ nK, _ = K (ψ-X) (ψ-X) by rw [eK]; exact scg fun k _ => by rw [Ss, S0, mul_assoc, sq]; rfl] at cr
  --> cr : … ≤ … + (K (ψ - X)) (ψ - X)
  have bu (A : Fin 3) := bazU (Rn A) (lin (nR s) ξ (fa A)).1 (X.1 - (0.1:ℝ) • (f - X.1))
  --> bu : ∀ (A : Fin 3), 2 * (ip (lin (nR s) ξ (fa ↑A)).1) (X.1 - 0.1 • (f - X.1)) ≤ ((wf ⋯) (lin (nR s) ξ (fa ↑A)).1) (lin (nR s) ξ (fa ↑A)).1 + ((wf ⋯) (X.1 - 0.1 • (f - X.1))) (X.1 - 0.1 • (f - X.1))
  have b0 := bu 0; have b1 := bu 1; have b2 := bu 2
  --> b0 : 2 * (ip (lin (nR s) ξ (fa ↑0)).1) (X.1 - 0.1 • (f - X.1)) ≤ ((wf ⋯) (lin (nR s) ξ (fa ↑0)).1) (lin (nR s) ξ (fa ↑0)).1 + ((wf ⋯) (X.1 - 0.1 • (f - X.1))) (X.1 - 0.1 • (f - X.1))
  --> b1 : 2 * (ip (lin (nR s) ξ (fa ↑1)).1) (X.1 - 0.1 • (f - X.1)) ≤ ((wf ⋯) (lin (nR s) ξ (fa ↑1)).1) (lin (nR s) ξ (fa ↑1)).1 + ((wf ⋯) (X.1 - 0.1 • (f - X.1))) (X.1 - 0.1 • (f - X.1))
  --> b2 : 2 * (ip (lin (nR s) ξ (fa ↑2)).1) (X.1 - 0.1 • (f - X.1)) ≤ ((wf ⋯) (lin (nR s) ξ (fa ↑2)).1) (lin (nR s) ξ (fa ↑2)).1 + ((wf ⋯) (X.1 - 0.1 • (f - X.1))) (X.1 - 0.1 • (f - X.1))
  have bt : 2 * ip ((oth l • Y + T).1 - lam l • Cop X.1) (oth l • (f - X.1) + X.1) ≤ BE s 4 (oth l • Y + T) (oth l • Y + T) - 2 * lam l * Gf (Cop X.1) (oth l • Y + T).1 + lam l^2 * Gf (Cop X.1) (Cop X.1) + Tf (oth l • (f - X.1) + X.1) (oth l • (f - X.1) + X.1) := by
    refine (bazT _ _).trans (add_le_add ?_ le_rfl); generalize oth l • Y + T = V
    --> V : EE
    --> ⊢ (Gf (V.1 - lam l • Cop X.1)) (V.1 - lam l • Cop X.1) ≤ ((BE s 4) V) V - 2 * lam l * (Gf (Cop X.1)) V.1 + …
    have : 0 ≤ ∑ i ≺ (nY s), oeps s i * (V.2 i * V.2 i) := sum_nonneg fun i _ => mul_nonneg (abs_nonneg _) (mul_self_nonneg _)
    simp only [BE_apply, Bf, if_true]; bl; rw [Gf_comm V.1 (Cop _)]; /-> ⊢ (Gf V.1) V.1 - lam l * (Gf (Cop X.1)) V.1 - lam l * ((Gf (Cop X.1)) V.1 - lam l * (Gf (Cop X.1)) (Cop X.1)) ≤ (Gf V.1) V.1 + ∑ x ∈ range (nY s), oeps s x * (V.2 x * V.2 x) - 2 * lam l * (Gf (Cop X.1)) V.1 + … -/ linarith only [this]
  simp only [Prod.fst_add, Prod.smul_fst] at bt; rw [fin, q1_apply]; rw [q1_apply] at cr
  --> cr : … ≤ (Tf (f - X.1)) (f - X.1) + lam l * (ip (Cop (f - X.1))) (f - X.1) + mu l * (ip (f - X.1)) (f - X.1) - ((wf admU) (f - X.1)) (f - X.1) + (K (ψ - X)) (ψ - X)
  --> bt : 2 * (ip (oth l • Y.1 + T.1 - lam l • Cop X.1)) (oth l • (f - X.1) + X.1) ≤ … - 2 * lam l * (Gf (Cop X.1)) (oth l • Y.1 + T.1) + … + …
  --> ⊢ ∑ a ∈ range (nH s), ∑ b ∈ range (nH s), oMs l s a b * (dot (nY s) (fun x => oGY s x a) y * dot (nY s) (fun x => oGY s x b) y) ≤ (Tf f) f + lam l * (ip (Cop f)) f + mu l * (ip f) f - ((wf admU) f) f
  bl at bt b0 b1 b2 cr; rw [Gs Y T, yy, ty] at bt; rw [Ks ψ X, Cop_comm f X.1] at cr
  --> b0 : 2 * ((ip (lin (nR s) ξ (fa ↑0)).1) X.1 - 0.1 * ((ip (lin (nR s) ξ (fa ↑0)).1) f - (ip (lin (nR s) ξ (fa ↑0)).1) X.1)) ≤ … + (((wf ⋯) X.1) X.1 - 0.1 * (((wf ⋯) f) X.1 - ((wf ⋯) X.1) X.1) - 0.1 * (((wf ⋯) X.1) f - 0.1 * (((wf ⋯) f) f - ((wf ⋯) X.1) f) - (((wf ⋯) X.1) X.1 - 0.1 * (((wf ⋯) f) X.1 - ((wf ⋯) X.1) X.1))))
  --> b1 : 2 * ((ip (lin (nR s) ξ (fa ↑1)).1) X.1 - 0.1 * ((ip (lin (nR s) ξ (fa ↑1)).1) f - (ip (lin (nR s) ξ (fa ↑1)).1) X.1)) ≤ … + (((wf ⋯) X.1) X.1 - 0.1 * (((wf ⋯) f) X.1 - ((wf ⋯) X.1) X.1) - 0.1 * (((wf ⋯) X.1) f - 0.1 * (((wf ⋯) f) f - ((wf ⋯) X.1) f) - (((wf ⋯) X.1) X.1 - 0.1 * (((wf ⋯) f) X.1 - ((wf ⋯) X.1) X.1))))
  --> b2 : 2 * ((ip (lin (nR s) ξ (fa ↑2)).1) X.1 - 0.1 * ((ip (lin (nR s) ξ (fa ↑2)).1) f - (ip (lin (nR s) ξ (fa ↑2)).1) X.1)) ≤ … + (((wf ⋯) X.1) X.1 - 0.1 * (((wf ⋯) f) X.1 - ((wf ⋯) X.1) X.1) - 0.1 * (((wf ⋯) X.1) f - 0.1 * (((wf ⋯) f) f - ((wf ⋯) X.1) f) - (((wf ⋯) X.1) X.1 - 0.1 * (((wf ⋯) f) X.1 - ((wf ⋯) X.1) X.1))))
  generalize BE s 4 T T = gT at bt p1
  --> gT : ℝ
  simp only [LinearMap.flip_apply, BE_apply, Bf, Nat.reduceAdd, Nat.reduceEqDiff, if_false, zero_mul, sum_const_zero, add_zero, LinearMap.comp_apply, LinearMap.compl₁₂_apply, ψ, chg, if_true,
    show Fin.ofNat 3 0 = 0 from rfl, show Fin.ofNat 3 1 = 1 from rfl, show Fin.ofNat 3 2 = 2 from rfl] at p1 z2 bt
  --> z2 : … = (1 - oth l) * (ip X.1) Y.1 + lam l * (Gf (Cop X.1)) Y.1 + mu l * (ip X.1) f + ((K X) (f, 0) - (4 * (ip (lin (nR s) ξ (fa 0)).1) f + 1 * (ip (lin (nR s) ξ (fa 1)).1) f + 1 * (ip (lin (nR s) ξ (fa 2)).1) f))
  simp only [wfU, Fin.sum_univ_three, show Zn 0 = 4 from rfl, show Zn 1 = 1 from rfl, show Zn 2 = 1 from rfl, wf_comm _ f X.1, Tf_comm f X.1, ip_comm f X.1, Fin.val_zero, Fin.val_one, Fin.val_two] at p1 bt b0 b1 b2 cr ⊢
  --> b0 : 2 * ((ip (lin (nR s) ξ (fa 0)).1) X.1 - 0.1 * ((ip (lin (nR s) ξ (fa 0)).1) f - (ip (lin (nR s) ξ (fa 0)).1) X.1)) ≤ ((wf ⋯) (lin (nR s) ξ (fa 0)).1) (lin (nR s) ξ (fa 0)).1 + (((wf ⋯) X.1) X.1 - 0.1 * (((wf ⋯) X.1) f - ((wf ⋯) X.1) X.1) - 0.1 * (… - (((wf ⋯) X.1) X.1 - 0.1 * (((wf ⋯) X.1) f - ((wf ⋯) X.1) X.1))))
  --> b1 : 2 * ((ip (lin (nR s) ξ (fa 1)).1) X.1 - 0.1 * ((ip (lin (nR s) ξ (fa 1)).1) f - (ip (lin (nR s) ξ (fa 1)).1) X.1)) ≤ ((wf ⋯) (lin (nR s) ξ (fa 1)).1) (lin (nR s) ξ (fa 1)).1 + (((wf ⋯) X.1) X.1 - 0.1 * (((wf ⋯) X.1) f - ((wf ⋯) X.1) X.1) - 0.1 * (… - (((wf ⋯) X.1) X.1 - 0.1 * (((wf ⋯) X.1) f - ((wf ⋯) X.1) X.1))))
  --> b2 : 2 * ((ip (lin (nR s) ξ (fa 2)).1) X.1 - 0.1 * ((ip (lin (nR s) ξ (fa 2)).1) f - (ip (lin (nR s) ξ (fa 2)).1) X.1)) ≤ ((wf ⋯) (lin (nR s) ξ (fa 2)).1) (lin (nR s) ξ (fa 2)).1 + (((wf ⋯) X.1) X.1 - 0.1 * (((wf ⋯) X.1) f - ((wf ⋯) X.1) X.1) - 0.1 * (… - (((wf ⋯) X.1) X.1 - 0.1 * (((wf ⋯) X.1) f - ((wf ⋯) X.1) X.1))))
  --> ⊢ … ≤ … - (4 * ((wf ⋯) f) f + 1 * ((wf ⋯) f) f + 1 * ((wf ⋯) f) f)
  rw [z1] at p1; rw [yy, S0, show ψ.1 = f from rfl] at p2; rw [ip_comm X.1 Y.1, show ((f,0) : EE) = ψ from rfl] at z2
  --> p2 : 0 ≤ oth l * (ip Y.1) f - (K ψ) ψ + … - …
  --> z2 : … = (1 - oth l) * (ip Y.1) X.1 + lam l * (Gf (Cop X.1)) Y.1 + mu l * (ip X.1) f + ((K X) ψ - …)
  have bt := mul_le_mul_of_nonneg_left bt (one_div_pos.2 θ0).le
  linear_combination (norm := (apply le_of_eq; field_simp; ring)) p2 + p1 + 2*z2 + cr + 40*b0 + 10*b1 + 10*b2 + bt
lemma onebody (h : Facts) {l} (hl : l < 3) (f : S3) (c : ℕ → ℝ) (hc : ∀ p < nP+1, ip (gf p) f = dot (nP+1) (fB l p) c) : qf (nP+1) (fMM l) c ≤ q1 (lam l) (mu l) f f := by
  have k (s) (hs : s < 2) := onepar h hl hs ((1/2:ℝ) • (f + ps s • Rf f)) (by bl; rw [Rf_Rf]; /-> s : ℕ;  hs : s < 2  ⊢ (1 / 2) • (Rf f + ps s • f) = ps s • (1 / 2) • (f + ps s • Rf f) -/ rcases ps_cs s with k | k <;> rw [k] <;> module)
  --> k : ∀ s < 2, (qf (nH s) (oMs l s) fun i => ∑ k ∈ range (i + 1), oX s i k * (ip (Yf s k)) ((1 / 2) • (f + ps s • Rf f))) ≤ ((q1 (lam l) (mu l)) ((1 / 2) • (f + ps s • Rf f))) ((1 / 2) • (f + ps s • Rf f))
  refine le_of_eq_of_le ?_ ((sle' k).trans_eq (by simp only [sum2]; bl; simp [ps, q1_Rf]; /-> ⊢ 2⁻¹ * (2⁻¹ * (((q1 (lam l) (mu l)) f) f + ((q1 (lam l) (mu l)) (Rf f)) f) + 2⁻¹ * (((q1 (lam l) (mu l)) f) (Rf f) + ((q1 (lam l) (mu l)) f) f)) + 2⁻¹ * (2⁻¹ * (((q1 (lam l) (mu l)) f) f + -((q1 (lam l) (mu l)) (Rf f)) f) + -(2⁻¹ * (((q1 (lam l) (mu l)) f) (Rf f) + -((q1 (lam l) (mu l)) f) f))) = ((q1 (lam l) (mu l)) f) f -/ ring))
  --> ⊢ qf (nP + 1) (fMM l) c = ∑ i ∈ range 2, qf (nH i) (oMs l i) fun i_1 => ∑ k ∈ range (i_1 + 1), oX i i_1 k * (ip (Yf i k)) ((1 / 2) • (f + ps i • Rf f))
  unfold fMM; rw [qf_sum]; refine scg fun s hs => ?_
  --> s : ℕ;  hs : s < 2
  --> ⊢ qf (nP + 1) (fun a b => ∑ k ∈ range (nH s), fW l s a k * fMW l s b k) c = qf (nH s) (oMs l s) fun i => ∑ k ∈ range (i + 1), oX s i k * (ip (Yf s k)) ((1 / 2) • (f + ps s • Rf f))
  obtain ⟨hH, hF, hP⟩ := h.fosz s hs
  --> hH : nH s ≤ nR s;  hF : ∀ i < nY s, ya s i < nF
  --> hP : ∀ i < nH s, ya s i < nP + 1 ∧ mi (ya s i) < nP + 1
  have e {i} (hi : i < nH s) : ∑ k ≺ (i+1), oX s i k * ip (Yf s k) ((1/2:ℝ) • (f + ps s • Rf f)) = dot (nP+1) (fW l s · i) c := by
    simp only [fW, if_pos hi, dot, sum_mul]; rw [rot2]; refine scg fun k hk => ?_
    --> k : ℕ;  hk : k < i + 1
    --> ⊢ … = ∑ a ∈ range (nP + 1), oX s i k * (fB l (ya s k) a + ps s * fB l (mi (ya s k)) a) * c a
    have p := hF k (by unfold nY; /-> ⊢ k < nR s + nK -/ omega)
    --> p : ya s k < nF
    rw [ip_Yf h p, show (1/2:ℝ) • (f + ps s • Rf f) + ps s • Rf ((1/2:ℝ) • (f + ps s • Rf f)) = f + ps s • Rf f by bl; rw [Rf_Rf]; rcases ps_cs s with k | k <;> rw [k] <;> module, ← ip_Yf h p, Yf]
    --> ⊢ oX s i k * (ip (gf (ya s k) + ps s • gf (mi (ya s k)))) f = …
    bl; rw [hc _ (hP k (by omega)).1, hc _ (hP k (by omega)).2]; simp only [dot, mul_sum, ← sum_add_distrib]; /-> ⊢ ∑ i_1 ∈ range (nP + 1), oX s i k * (fB l (ya s k) i_1 * c i_1 + ps s * (fB l (mi (ya s k)) i_1 * c i_1)) = … -/ sp
  rw [qf_sum]; refine scg fun a ha => ?_
  --> a : ℕ;  ha : a < nH s
  --> ⊢ qf (nP + 1) (fun a_1 b => fW l s a_1 a * fMW l s b a) c = ∑ j ∈ range (nH s), (fun i => …) a * oMs l s a j * (fun i => ∑ k ∈ range (i + 1), oX s i k * (ip (Yf s k)) ((1 / 2) • (f + ps s • Rf f))) j
  simp only [fMW, if_pos ha, mul_sum (range (nH s)), mul_left_comm (fW ..)]; qs
  --> ⊢ ∑ x ∈ range (nH s), oMs l s a x * (dot (nP + 1) (fun i => fW l s i a) c * dot (nP + 1) (fun j => fW l s j x) c) = ∑ x ∈ range (nH s), (∑ k ∈ range (a + 1), oX s a k * …) * oMs l s a x * ∑ k ∈ range (x + 1), oX s x k * …
  exact scg fun b hb => by rw [e ha, e hb]; /-> b : ℕ;  hb : b < nH s  ⊢ oMs l s a b * (… * dot (nP + 1) (fun j => fW l s j b) c) = dot (nP + 1) (fun x => fW l s x a) c * oMs l s a b * dot (nP + 1) (fun x => fW l s x b) c -/ ring
end W
end
end

section
set_option autoImplicit false
open MeasureTheory Real Finset Filter Topology SchwartzMap LineDeriv
open scoped RealInnerProductSpace
noncomputable section
namespace W
open Numerics
set_option maxHeartbeats 1000000
def Bz {ι : Type} (ok : ι → Prop) (w : ι → ℝ) (R : ι → ι → ℝ) (ε v : ℝ) : Prop :=
  ∀ (κ : Type) (s : Finset κ) (e : κ → ι) (z : κ → ℝ), (∀ k ∈ s, ok (e k)) →
    2 * (∑ k ∈ s, z k * w (e k)) ≤ v + (∑ k ∈ s, z k * ∑ l ∈ s, z l * R (e k) (e l)) + ε * (∑ k ∈ s, |z k|)^2
lemma Bz.map {ι ι' τ : Type} {ok : ι → Prop} {w R ε v} (h : Bz ok w R ε v) (hε : 0 ≤ ε) (ok' : ι' → Prop) (T : ι' → Finset τ) (e : ι' → τ → ι) (X : ι' → τ → ℝ) (C : ℝ) (w' : ι' → ℝ) (R' : ι' → ι' → ℝ)
    (h1 : ∀ i, ok' i → (∀ t ∈ T i, ok (e i t)) ∧ ∑ t ∈ T i, |X i t| ≤ C ∧ w' i = ∑ t ∈ T i, X i t * w (e i t))
    (h2 : ∀ i j, ok' i → ok' j → R' i j = ∑ t ∈ T i, X i t * ∑ u ∈ T j, X j u * R (e i t) (e j u)) : Bz ok' w' R' (ε*C^2) v := by
  intro κ s f z hs
  --> κ : Type;  s : Finset κ;  f : κ → ι';  z : κ → ℝ;  hs : ∀ k ∈ s, ok' (f k)
  --> ⊢ 2 * ∑ k ∈ s, z k * w' (f k) ≤ v + ∑ k ∈ s, z k * ∑ l ∈ s, z l * R' (f k) (f l) + ε * C ^ 2 * (∑ k ∈ s, |z k|) ^ 2
  have k := h (Σ _ : κ, τ) (s.sigma fun k => T (f k)) (fun x => e (f x.1) x.2) (fun x => z x.1 * X (f x.1) x.2) fun x hx => (h1 _ (hs _ (mem_sigma.1 hx).1)).1 _ (mem_sigma.1 hx).2
  --> k : 2 * ∑ k ∈ s.sigma fun k => T (f k), z k.fst * X (f k.fst) k.snd * w (e (f k.fst) k.snd) ≤ v + ∑ k ∈ s.sigma fun k => T (f k), z k.fst * X (f k.fst) k.snd * ∑ l ∈ s.sigma fun k => T (f k), z l.fst * X (f l.fst) l.snd * R (e (f k.fst) k.snd) (e (f l.fst) l.snd) + ε * (∑ k ∈ s.sigma fun k => T (f k), |z k.fst * X (f k.fst) k.snd|) ^ 2
  simp only [sum_sigma, mul_assoc, abs_mul, ← mul_sum] at k
  --> k : 2 * ∑ x ∈ s, z x * ∑ i ∈ T (f x), X (f x) i * w (e (f x) i) ≤ v + ∑ x ∈ s, z x * ∑ i ∈ T (f x), X (f x) i * ∑ x_1 ∈ s, z x_1 * ∑ x_2 ∈ T (f x_1), X (f x_1) x_2 * R (e (f x) i) (e (f x_1) x_2) + ε * (∑ x ∈ s, |z x| * ∑ i ∈ T (f x), |X (f x) i|) ^ 2
  refine le_of_eq_of_le (congrArg _ (sum_congr rfl fun k hk => by rw [(h1 _ (hs k hk)).2.2])) (k.trans (add_le_add (add_le_add le_rfl (le_of_eq ?_)) ?_))
  --> ⊢ ∑ x ∈ s, z x * ∑ i ∈ T (f x), X (f x) i * ∑ x_1 ∈ s, z x_1 * ∑ x_2 ∈ T (f x_1), X (f x_1) x_2 * R (e (f x) i) (e (f x_1) x_2) = …
  · refine sum_congr rfl fun k hk => congrArg _ ?_
    --> k : κ;  hk : k ∈ s
    --> ⊢ ∑ i ∈ T (f k), X (f k) i * ∑ x ∈ s, z x * ∑ x_1 ∈ T (f x), X (f x) x_1 * R (e (f k) i) (e (f x) x_1) = ∑ l ∈ s, z l * R' (f k) (f l)
    simp only [mul_sum s]; rw [sum_comm]; refine sum_congr rfl fun l hl => ?_
    --> l : κ;  hl : l ∈ s
    --> ⊢ ∑ x ∈ T (f k), X (f k) x * (z l * ∑ x_1 ∈ T (f l), X (f l) x_1 * R (e (f k) x) (e (f l) x_1)) = z l * R' (f k) (f l)
    rw [h2 _ _ (hs k hk) (hs l hl), mul_sum]; congr! 1; /-> x✝ : τ;  a✝ : x✝ ∈ T (f k)  ⊢ X (f k) x✝ * (z l * ∑ x ∈ T (f l), X (f l) x * R (e (f k) x✝) (e (f l) x)) = z l * (X (f k) x✝ * ∑ u ∈ T (f l), X (f l) u * R (e (f k) x✝) (e (f l) u)) -/ ring
  --> ⊢ ε * (∑ x ∈ s, |z x| * ∑ i ∈ T (f x), |X (f x) i|) ^ 2 ≤ ε * C ^ 2 * (∑ k ∈ s, |z k|) ^ 2
  · rw [mul_assoc, ← mul_pow, mul_sum]; gcongr _ * (∑ k ∈ s, ?_)^2 with k hk; rw [mul_comm]; /-> k : κ;  hk : k ∈ s  ⊢ (∑ i ∈ T (f k), |X (f k) i|) * |z k| ≤ C * |z k| -/ exact mul_le_mul_of_nonneg_right (h1 _ (hs k hk)).2.1 (abs_nonneg _)
lemma Bz.fin {K : ℕ} {w R v ε} (h : Bz (· < K) w R ε v) (hε : ε ≤ 1e-10) (hK : K < 900) (hR : qf K R w ≤ 0.9999999 * nr K w) : ∑ k ≺ K, w k^2 ≤ v := by
  have k := h ℕ (range K) id w (by simp)
  --> k : 2 * ∑ k ∈ range K, w k * w (id k) ≤ v + ∑ k ∈ range K, w k * ∑ l ∈ range K, w l * R (id k) (id l) + ε * (∑ k ∈ range K, |w k|) ^ 2
  have c := sq_sum_le_card_mul_sum_sq (s := range K) (f := fun k => |w k|)
  --> c : (∑ i ∈ range K, |w i|) ^ 2 ≤ ↑(#(range K)) * ∑ i ∈ range K, |w i| ^ 2
  have e : ∑ k ≺ K, w k * ∑ l ≺ K, w l * R k l = qf K R w := by unfold qf; /-> ⊢ ∑ k ∈ range K, w k * ∑ l ∈ range K, w l * R k l = ∑ i ∈ range K, ∑ j ∈ range K, w i * R i j * w j -/ sp
  have := mul_le_mul_of_nonneg_right (show (K:ℝ) ≤ 900 by exact_mod_cast hK.le) (nr_nn K w)
  --> this : ↑K * nr K w ≤ 900 * nr K w
  have := mul_le_mul_of_nonneg_right hε (sq_nonneg (∑ k ≺ K, |w k|))
  --> this : ε * (∑ k ∈ range K, |w k|) ^ 2 ≤ 1e-10 * (∑ k ∈ range K, |w k|) ^ 2
  have := nr_nn K w
  --> this : 0 ≤ nr K w
  simp only [id, sq_abs, card_range, ← sq, nr] at *; /-> hR : qf K R w ≤ 0.9999999 * ∑ i ∈ range K, w i ^ 2;  this✝¹ : ↑K * ∑ i ∈ range K, w i ^ 2 ≤ 900 * ∑ i ∈ range K, w i ^ 2;  this : 0 ≤ ∑ i ∈ range K, w i ^ 2;  k : 2 * ∑ x ∈ range K, w x ^ 2 ≤ v + ∑ x ∈ range K, w x * ∑ x_1 ∈ range K, w x_1 * R x x_1 + ε * (∑ k ∈ range K, |w k|) ^ 2;  c : (∑ i ∈ range K, |w i|) ^ 2 ≤ ↑K * ∑ x ∈ range K, w x ^ 2 -/ linarith
abbrev okP (x : ℕ × ℕ) : Prop := x.1 < nP+1 ∧ x.2 < nP+1
def pv (l : ℕ) (p : ℕ → ℕ → ℝ) (a b : ℕ) : ℝ := dot (nP+1) (fB l a) fun i => dot (nP+1) (fB l b) (p i)
def Baz (l : ℕ) (p : ℕ → ℕ → ℝ) (v : ℝ) : Prop := Bz okP (fun x => pv l p x.1 x.2) (fun x y => r12 x.1 x.2 y.1 y.2) 1e-21 v
lemma gaP (h : Facts) {p} (hp : p < nP+1) : 0 < ga p := (h.ffun p (by have := h.fsz.1; omega)).1
lemma r12_err (h : Facts) {p q u v : ℕ} (hp : p < nP+1) (hq : q < nP+1) (hu : u < nP+1) (hv : v < nP+1) :
    (Integrable fun x : Cf 2 => ‖x 0-x 1‖ * (gf p (x 0) * gf q (x 1) * (gf u (x 0) * gf v (x 1)))) ∧
    |(∫ x : Cf 2, ‖x 0-x 1‖ * (gf p (x 0) * gf q (x 1) * (gf u (x 0) * gf v (x 1)))) - r12 p q u v| ≤ 1e-21 := by
  have a := gaP h hp; have b := gaP h hq; have c := gaP h hu; have d := gaP h hv
  --> a : 0 < ga p;  b : 0 < ga q;  c : 0 < ga u;  d : 0 < ga v
  have ⟨i, e⟩ := (radN (p := ![ga p+ga u, ga q+ga v]) (fun i => by fin_cases i <;> simp <;> positivity) ![1,-1] (by simp) ![ctr2 (ga p) (ga u) (gP p) (gP u), ctr2 (ga q) (ga v) (gP q) (gP v)] 0).r
  --> i : Integrable (fun x => ‖∑ i, ![1, -1] i • x i + 0‖ * ∏ i, rexp (-![ga p + ga u, ga q + ga v] i * ‖x i - ![ctr2 (ga p) (ga u) (gP p) (gP u), ctr2 (ga q) (ga v) (gP q) (gP v)] i‖ ^ 2)) volume
  simp only [Fin.sum_univ_two, Fin.prod_univ_two, Matrix.cons_val_zero, Matrix.cons_val_one, one_smul, neg_smul, add_zero, ← sub_eq_add_neg, neg_sq, one_pow, ← dW.eq_1] at i e
  --> i : Integrable (fun x => ‖x 0 - x 1‖ * (rexp (-(ga p + ga u) * ‖x 0 - ctr2 (ga p) (ga u) (gP p) (gP u)‖ ^ 2) * rexp (-(ga q + ga v) * ‖x 1 - ctr2 (ga q) (ga v) (gP q) (gP v)‖ ^ 2))) volume
  --> e : ∫ (x : Cf (Nat.succ 0).succ), ‖x 0 - x 1‖ * (rexp (-(ga p + ga u) * ‖x 0 - ctr2 (ga p) (ga u) (gP p) (gP u)‖ ^ 2) * rexp (-(ga q + ga v) * ‖x 1 - ctr2 (ga q) (ga v) (gP q) (gP v)‖ ^ 2)) = √(π / (ga p + ga u)) ^ 3 * √(π / (ga q + ga v)) ^ 3 * (2 / √π * (mF (‖ctr2 (ga p) (ga u) (gP p) (gP u) - ctr2 (ga q) (ga v) (gP q) (gP v)‖ ^ 2 / (dW p u + dW q v)) * √(dW p u + dW q v)))
  let K (p u) := gw p * gw u * exp (-(ga p*ga u/(ga p+ga u)*ds2 p u 0))
  have m {p u} (a : 0 < ga p) (b : 0 < ga u) (x) : gf p x * gf u x = K p u * exp (-(ga p+ga u)*‖x-ctr2 (ga p) (ga u) (gP p) (gP u)‖^2) := by
    change gw p * gs _ _ x * (gw u * gs _ _ x) = _; rw [mul_mul_mul_comm, gs_mul a b, ds2_eq]; simp only [K]; /-> ⊢ gw p * gw u * (rexp (-(ga p * ga u / (ga p + ga u) * ds2 p u 0)) * …) = gw p * gw u * rexp (-(ga p * ga u / (ga p + ga u) * ds2 p u 0)) * rexp (-(ga p + ga u) * ‖x - ctr2 (ga p) (ga u) (gP p) (gP u)‖ ^ 2) -/ ring
  have s (p u) : dS p u = K p u * √(π/(ga p+ga u))^3 := by simp only [dS, oS, cPi, K]; /-> ⊢ gw p * gw u * (rexp (-(ga p * ga u / (ga p + ga u) * ds2 p u 0)) * √(π / (ga p + ga u)) ^ 3) = gw p * gw u * rexp (-(ga p * ga u / (ga p + ga u) * ds2 p u 0)) * √(π / (ga p + ga u)) ^ 3 -/ ring
  simp only [mul_mul_mul_comm (gf p _) (gf q _), m a c, m b d, mul_mul_mul_comm (K p u) (exp _), mul_left_comm ‖(_:Space)‖ (K p u * _)]
  --> ⊢ Integrable (fun x => K p u * K q v * (‖x 0 - x 1‖ * (rexp (-(ga p + ga u) * ‖x 0 - ctr2 (ga p) (ga u) (gP p) (gP u)‖ ^ 2) * rexp (-(ga q + ga v) * ‖x 1 - ctr2 (ga q) (ga v) (gP q) (gP v)‖ ^ 2)))) volume ∧ |(∫ (x : Cf 2), K p u * K q v * (‖x 0 - x 1‖ * (rexp (-(ga p + ga u) * ‖x 0 - ctr2 (ga p) (ga u) (gP p) (gP u)‖ ^ 2) * rexp (-(ga q + ga v) * ‖x 1 - ctr2 (ga q) (ga v) (gP q) (gP v)‖ ^ 2)))) - r12 p q u v| ≤ 1e-21
  refine ⟨i.const_mul _, ?_⟩
  --> ⊢ |(∫ (x : Cf 2), K p u * K q v * (‖x 0 - x 1‖ * (rexp (-(ga p + ga u) * ‖x 0 - ctr2 (ga p) (ga u) (gP p) (gP u)‖ ^ 2) * rexp (-(ga q + ga v) * ‖x 1 - ctr2 (ga q) (ga v) (gP q) (gP v)‖ ^ 2)))) - r12 p q u v| ≤ 1e-21
  have B := h.fsz.2.2.2.2.2.2.2.2; have ⟨b1,b2⟩ := B p hp u hu; have ⟨b3,b4⟩ := B q hq v hv
  --> B : ∀ p < n1, ∀ q < n1, |dS p q| < 1.01 ∧ dW p q < 50;  b1 : |dS p u| < 1.01;  b2 : dW p u < 50
  --> b3 : |dS q v| < 1.01;  b4 : dW q v < 50
  rw [integral_const_mul, e]; simp only [r12, nsq, PiLp.sub_apply, ctr2_eq, dP, Fin.val_zero, Fin.val_one, Fin.val_two]
  --> ⊢ |K p u * K q v * (√(π / (ga p + ga u)) ^ 3 * √(π / (ga q + ga v)) ^ 3 * (2 / √π * (mF (((cen 0 p u - cen 0 q v) ^ 2 + (cen 1 p u - cen 1 q v) ^ 2 + (cen 2 p u - cen 2 q v) ^ 2) / (dW p u + dW q v)) * √(dW p u + dW q v)))) - dS p u * dS q v * (cQ * (fM (((cen 0 p u - cen 0 q v) ^ 2 + (cen 1 p u - cen 1 q v) ^ 2 + (cen 2 p u - cen 2 q v) ^ 2) / (dW p u + dW q v)) * √(dW p u + dW q v)))| ≤ 1e-21
  have x0 : 0 ≤ ((cen 0 p u-cen 0 q v)^2+(cen 1 p u-cen 1 q v)^2+(cen 2 p u-cen 2 q v)^2)/(dW p u+dW q v) := by unfold dW; /-> ⊢ 0 ≤ … / (1 / (ga p + ga u) + 1 / (ga q + ga v)) -/ positivity
  generalize ((cen 0 p u-cen 0 q v)^2+(cen 1 p u-cen 1 q v)^2+(cen 2 p u-cen 2 q v)^2)/(dW p u+dW q v) = x at x0
  --> x : ℝ;  x0 : 0 ≤ x
  --> ⊢ |K p u * K q v * (… * (2 / √π * (mF x * √(dW p u + dW q v)))) - dS p u * dS q v * (cQ * (fM x * √(dW p u + dW q v)))| ≤ 1e-21
  have := cQ_bd.1
  --> this : 0 ≤ cQ
  calc _ = |dS p u * dS q v * cQ * -(fM x - mF x) * √(dW p u+dW q v)| := by rw [s, s, cQ]; congr 1; /-> ⊢ … - K p u * √(π / (ga p + ga u)) ^ 3 * (K q v * √(π / (ga q + ga v)) ^ 3) * (2 / √π * (fM x * √(dW p u + dW q v))) = K p u * √(π / (ga p + ga u)) ^ 3 * (K q v * √(π / (ga q + ga v)) ^ 3) * (2 / √π) * -(fM x - mF x) * √(dW p u + dW q v) -/ ring
    _ ≤ 1.01 * 1.01 * 2 * 3e-23 * 10 := by
      simp only [abs_mul, abs_neg, abs_of_nonneg this, abs_of_nonneg (sqrt_nonneg _)]; gcongr
      --> ⊢ cQ ≤ 2
      exacts [cQ_bd.2, fM_err x0, sqrt_le_iff.2 ⟨by norm_num, by linarith⟩]
    _ ≤ _ := by norm_num
lemma baz0 (h : Facts) (l : ℕ) {f : Cf 2 → ℝ} (hf : Cc f) (hi : Integrable fun x : Cf 2 => 1/‖x 0-x 1‖ * f x^2) (p : ℕ → ℕ → ℝ)
    (hp : ∀ a < nP+1, ∀ b < nP+1, ∫ x : Cf 2, gf a (x 0) * gf b (x 1) * f x = pv l p a b) : Baz l p (∫ x : Cf 2, 1/‖x 0-x 1‖ * f x^2) := by
  intro κ s e z hs
  --> κ : Type;  s : Finset κ;  e : κ → ℕ × ℕ;  z : κ → ℝ;  hs : ∀ k ∈ s, okP (e k)
  --> ⊢ 2 * ∑ k ∈ s, z k * (fun x => pv l p x.1 x.2) (e k) ≤ … + ∑ k ∈ s, z k * ∑ l ∈ s, z l * (fun x y => r12 x.1 x.2 y.1 y.2) (e k) (e l) + 1e-21 * (∑ k ∈ s, |z k|) ^ 2
  let g (k) (x : Cf 2) := gf (e k).1 (x 0) * gf (e k).2 (x 1)
  have r {k l} (a : k ∈ s) (b : l ∈ s) := r12_err h (hs k a).1 (hs k a).2 (hs l b).1 (hs l b).2
  --> r : ∀ {k l : κ}, k ∈ s → l ∈ s → Integrable (fun x => ‖x 0 - x 1‖ * ((gf (e k).1) (x 0) * (gf (e k).2) (x 1) * ((gf (e l).1) (x 0) * (gf (e l).2) (x 1)))) volume ∧ |(∫ (x : Cf 2), ‖x 0 - x 1‖ * ((gf (e k).1) (x 0) * (gf (e k).2) (x 1) * ((gf (e l).1) (x 0) * (gf (e l).2) (x 1)))) - r12 (e k).1 (e k).2 (e l).1 (e l).2| ≤ 1e-21
  have L {F : κ → Cf 2 → ℝ} (h : ∀ k ∈ s, Integrable (F k)) : (Integrable fun x => ∑ k ∈ s, z k * F k x) ∧ ∫ x, ∑ k ∈ s, z k * F k x = ∑ k ∈ s, z k * ∫ x, F k x :=
    ⟨integrable_finsetSum _ fun k a => (h k a).const_mul _, by rw [integral_finsetSum _ fun k a => (h k a).const_mul _]; /-> F : κ → Cf 2 → ℝ;  h : ∀ k ∈ s, Integrable (F k) volume  ⊢ ∑ i ∈ s, ∫ (a : Cf 2), z i * F i a ∂volume = ∑ k ∈ s, z k * ∫ (x : Cf 2), F k x -/ simp only [integral_const_mul]⟩
  have l1 := L (F := fun k x => g k x * f x) fun k _ => (Continuous.mul (by fun_prop) hf.c).integrable_of_hasCompactSupport hf.s.mul_left
  --> l1 : Integrable (fun x => ∑ k ∈ s, z k * (g k x * f x)) volume ∧ ∫ (x : Cf 2), ∑ k ∈ s, z k * (g k x * f x) = ∑ k ∈ s, z k * ∫ (x : Cf 2), g k x * f x
  have l2 (k) (a : k ∈ s) := L fun l b => (r a b).1
  have l3 := L fun k a => (l2 k a).1
  have ne : ∀ᵐ x : Cf 2, x 0 - x 1 ≠ 0 := by
    have := Measure.addHaar_submodule (volume : Measure (Cf 2)) (LinearMap.ker ((LinearMap.proj 0 : Cf 2 →ₗ[ℝ] Space) - (LinearMap.proj 1 : Cf 2 →ₗ[ℝ] Space))) fun k => by
      --> k : (LinearMap.proj 0 - LinearMap.proj 1).ker = ⊤  ⊢ False
      have := Submodule.eq_top_iff'.1 k ![e3 0, 0]
      --> this : ![e3 0, 0] ∈ (LinearMap.proj 0 - LinearMap.proj 1).ker
      rw [LinearMap.mem_ker, LinearMap.sub_apply] at this; /-> this : (LinearMap.proj 0) ![e3 0, 0] - (LinearMap.proj 1) ![e3 0, 0] = 0 -/ simp [e3] at this
    --> this : volume ↑(LinearMap.proj 0 - LinearMap.proj 1).ker = 0
    exact measure_eq_zero_iff_ae_notMem.1 this
  have k := integral_mono_ae (l1.1.const_mul 2) (hi.fun_add l3.1) (ne.mono fun x hx => by
    --> x : Cf 2;  hx : x 0 - x 1 ≠ 0
    --> ⊢ (fun x => 2 * ∑ k ∈ s, z k * (g k x * f x)) x ≤ (fun i => 1 / ‖i 0 - i 1‖ * f i ^ 2 + ∑ k ∈ s, z k * ∑ k_1 ∈ s, z k_1 * (‖i 0 - i 1‖ * ((gf (e k).1) (i 0) * (gf (e k).2) (i 1) * ((gf (e k_1).1) (i 0) * (gf (e k_1).2) (i 1))))) x
    refine le_of_eq_of_le (congrArg _ ?_) ((amgm (norm_pos_iff.2 hx) (f x) (∑ k ∈ s, z k * g k x)).trans_eq (congrArg _ ?_))
    --> ⊢ ∑ k ∈ s, z k * (g k x * f x) = f x * ∑ k ∈ s, z k * g k x
    · rw [mul_sum]; congr! 1; /-> x✝ : κ;  a✝ : x✝ ∈ s  ⊢ z x✝ * (g x✝ x * f x) = f x * (z x✝ * g x✝ x) -/ ring
    --> ⊢ ‖x 0 - x 1‖ * (∑ k ∈ s, z k * g k x) ^ 2 = ∑ k ∈ s, z k * ∑ k_1 ∈ s, z k_1 * (‖x 0 - x 1‖ * ((gf (e k).1) (x 0) * (gf (e k).2) (x 1) * ((gf (e k_1).1) (x 0) * (gf (e k_1).2) (x 1))))
    · rw [sq, sum_mul_sum]; simp only [mul_sum, g]; congr! 2; /-> x✝¹ : κ;  a✝¹ : x✝¹ ∈ s;  x✝ : κ;  a✝ : x✝ ∈ s  ⊢ ‖x 0 - x 1‖ * (z x✝¹ * ((gf (e x✝¹).1) (x 0) * (gf (e x✝¹).2) (x 1)) * (z x✝ * ((gf (e x✝).1) (x 0) * (gf (e x✝).2) (x 1)))) = z x✝¹ * (z x✝ * (‖x 0 - x 1‖ * ((gf (e x✝¹).1) (x 0) * (gf (e x✝¹).2) (x 1) * ((gf (e x✝).1) (x 0) * (gf (e x✝).2) (x 1))))) -/ ring)
  --> k : ∫ (x : Cf 2), 2 * ∑ k ∈ s, z k * (g k x * f x) ≤ ∫ (x : Cf 2), 1 / ‖x 0 - x 1‖ * f x ^ 2 + ∑ k ∈ s, z k * ∑ k_1 ∈ s, z k_1 * (‖x 0 - x 1‖ * ((gf (e k).1) (x 0) * (gf (e k).2) (x 1) * ((gf (e k_1).1) (x 0) * (gf (e k_1).2) (x 1))))
  rw [integral_const_mul, integral_add hi l3.1, l1.2, l3.2] at k
  --> k : 2 * ∑ k ∈ s, z k * ∫ (x : Cf 2), g k x * f x ≤ (∫ (a : Cf 2), 1 / ‖a 0 - a 1‖ * f a ^ 2) + ∑ k ∈ s, z k * ∫ (x : Cf 2), …
  refine le_of_eq_of_le (congrArg _ (sum_congr rfl fun k a => congrArg _ (hp _ (hs k a).1 _ (hs k a).2).symm)) (k.trans ?_)
  --> ⊢ (∫ (a : Cf 2), 1 / ‖a 0 - a 1‖ * f a ^ 2) + ∑ k ∈ s, z k * ∫ (x : Cf 2), ∑ k_1 ∈ s, z k_1 * (‖x 0 - x 1‖ * ((gf (e k).1) (x 0) * (gf (e k).2) (x 1) * ((gf (e k_1).1) (x 0) * (gf (e k_1).2) (x 1)))) ≤ …
  rw [add_assoc, sq (Finset.sum _ _), sum_mul_sum, mul_sum, ← sum_add_distrib]; gcongr with k a
  --> k : κ;  a : k ∈ s  ⊢ … ≤ … + 1e-21 * ∑ j ∈ s, |z k| * |z j|
  rw [(l2 k a).2]; simp only [mul_sum, ← sum_add_distrib]; refine sum_le_sum fun l b => ?_
  --> hp : ∀ a < nP + 1, ∀ b < nP + 1, ∫ (x : Cf 2), (gf a) (x 0) * (gf b) (x 1) * f x = pv l✝ p a b;  l : κ
  --> b : l ∈ s
  --> ⊢ z k * (z l * ∫ (x : Cf 2), ‖x 0 - x 1‖ * (… * ((gf (e l).1) (x 0) * (gf (e l).2) (x 1)))) ≤ z k * (z l * r12 (e k).1 (e k).2 (e l).1 (e l).2) + 1e-21 * (|z k| * |z l|)
  have := (le_abs_self _).trans ((abs_mul _ _).trans_le (mul_le_mul_of_nonneg_left (r a b).2 (abs_nonneg (z k * z l))))
  --> this : z k * z l * ((∫ (x : Cf 2), ‖x 0 - x 1‖ * ((gf (e k).1) (x 0) * (gf (e k).2) (x 1) * ((gf (e l).1) (x 0) * (gf (e l).2) (x 1)))) - r12 (e k).1 (e k).2 (e l).1 (e l).2) ≤ |z k * z l| * 1e-21
  rw [abs_mul] at this; /-> this : … ≤ |z k| * |z l| * 1e-21 -/ linarith
lemma r12_sw (p q u v) : r12 q p v u = r12 p q u v := by
  simp only [r12, add_comm (dW q v), mul_comm (dS q v), sub_sq_comm (dP q v _)]
lemma dS_sym (p u) : dS u p = dS p u := by
  simp only [dS, oS, ds2, add_zero, sub_sq_comm (gp _ u), add_comm (ga u), mul_comm (ga u), mul_comm (gw u)]
lemma r12_tr (p q u v) : r12 u v p q = r12 p q u v := by
  have a (p u) : dW u p = dW p u := by rw [dW, dW, add_comm]
  have b (p u d) : dP u p d = dP p u d := by simp only [dP, cen]; /-> ⊢ (ga u * gp d u + ga p * gp d p) / (ga u + ga p) = (ga p * gp d p + ga u * gp d u) / (ga p + ga u) -/ ring
  simp only [r12]; rw [dS_sym p u, dS_sym q v, a p u, a q v]; /-> ⊢ dS p u * dS q v * (cQ * (fM (((dP u p 0 - dP v q 0) ^ 2 + (dP u p 1 - dP v q 1) ^ 2 + (dP u p 2 - dP v q 2) ^ 2) / (dW p u + dW q v)) * √(dW p u + dW q v))) = dS p u * dS q v * (cQ * (fM (((dP p u 0 - dP q v 0) ^ 2 + (dP p u 1 - dP q v 1) ^ 2 + (dP p u 2 - dP q v 2) ^ 2) / (dW p u + dW q v)) * √(dW p u + dW q v))) -/ simp only [b p u, b q v]
lemma r12_g (h : Facts) {g p q u v} (hg : g < nG) (hp : p < nC) (hq : q < nC) (hu : u < nC) (hv : v < nC) :
    r12 (cS (cPm g p)) (cS (cPm g q)) (cS (cPm g u)) (cS (cPm g v)) = r12 (cS p) (cS q) (cS u) (cS v) := by
  obtain ⟨o, P⟩ := h.fgrp.2 g hg
  --> o : ∀ i < 3, ∀ j < 3, ∑ d ∈ range 3, cM g d i * cM g d j = dlt i j
  --> P : ∀ p < nC, cPm g p < nC ∧ ga (cS (cPm g p)) = ga (cS p) ∧ gw (cS (cPm g p)) = gw (cS p) ∧ (∀ d < 3, gc d (cS (cPm g p)) = ∑ i ∈ range 3, cM g d i * gc i (cS p)) ∧ ∀ q < nC, (cPm g p ≠ cPm g q ∨ p = q) ∧ cOr (cPm g p) (cPm g q) = cOr p q
  have n (x y : ℕ → ℝ) (k : ∀ d < 3, y d = ∑ i ≺ 3, cM g d i * x i) : y 0^2+y 1^2+y 2^2 = x 0^2+x 1^2+x 2^2 := by
    have := qf_cg o x; rw [k 0 (by simp), k 1 (by simp), k 2 (by simp)]; simp [qf, sum3, dlt] at this ⊢; /-> ⊢ (cM g 0 0 * x 0 + cM g 0 1 * x 1 + cM g 0 2 * x 2) ^ 2 + (cM g 1 0 * x 0 + cM g 1 1 * x 1 + cM g 1 2 * x 2) ^ 2 + (cM g 2 0 * x 0 + cM g 2 1 * x 1 + cM g 2 2 * x 2) ^ 2 = x 0 ^ 2 + x 1 ^ 2 + x 2 ^ 2 -/ linear_combination this
  have A {p} (hp : p < nC) := (P p hp).2.1
  --> A : ∀ {p : ℕ}, p < nC → ga (cS (cPm g p)) = ga (cS p)
  have S {p u} (hp : p < nC) (hu : u < nC) : dS (cS (cPm g p)) (cS (cPm g u)) = dS (cS p) (cS u) := by
    simp only [dS, oS, ds2, add_zero, A hp, A hu, (P p hp).2.2.1, (P u hu).2.2.1]
    rw [n (fun d => gp d (cS p) - gp d (cS u)) (fun d => gp d (cS (cPm g p)) - gp d (cS (cPm g u))) fun d hd => by simp only [gp, (P p hp).2.2.2.1 d hd, (P u hu).2.2.2.1 d hd, sum3]; /-> d : ℕ;  hd : d < 3  ⊢ cM g d 0 * gc 0 (cS p) + cM g d 1 * gc 1 (cS p) + cM g d 2 * gc 2 (cS p) + nuc 0 d - (cM g d 0 * gc 0 (cS u) + cM g d 1 * gc 1 (cS u) + cM g d 2 * gc 2 (cS u) + nuc 0 d) = cM g d 0 * (gc 0 (cS p) + nuc 0 0 - (gc 0 (cS u) + nuc 0 0)) + cM g d 1 * (gc 1 (cS p) + nuc 0 1 - (gc 1 (cS u) + nuc 0 1)) + cM g d 2 * (gc 2 (cS p) + nuc 0 2 - (gc 2 (cS u) + nuc 0 2)) -/ ring]
  have C {p u d} (hp : p < nC) (hu : u < nC) (hd : d < 3) : dP (cS (cPm g p)) (cS (cPm g u)) d = nuc 0 d + ∑ i ≺ 3, cM g d i * (dP (cS p) (cS u) i - nuc 0 i) := by
    have := gaP h (h.fgrp.1 p hp); have := gaP h (h.fgrp.1 u hu)
    --> this✝ : 0 < ga (cS p);  this : 0 < ga (cS u)
    simp only [dP, cen, A hp, A hu, gp, (P p hp).2.2.2.1 d hd, (P u hu).2.2.2.1 d hd, sum3]; field_simp; ring
  simp only [r12, S hp hu, S hq hv, dW, A hp, A hq, A hu, A hv]
  rw [n (fun d => dP (cS p) (cS u) d - dP (cS q) (cS v) d) (fun d => dP (cS (cPm g p)) (cS (cPm g u)) d - dP (cS (cPm g q)) (cS (cPm g v)) d) fun d hd => by simp only [C hp hu hd, C hq hv hd, sum3]; /-> d : ℕ;  hd : d < 3  ⊢ (long) -/ ring]
lemma cFF_sym (h : Facts) {p q} (hp : p < nC) (hq : q < nC) : cFF p q = cFF q p := congrArg cF (h.forb p hp q hq).1
lemma cRF_sym (h : Facts) (p q) : cRF p q = cRF q p := rot2.trans (scg fun u hu => scg fun v hv => by rw [cFF_sym h hv hu, r12_sw])
lemma sum_inj {n : ℕ} {f : ℕ → ℕ} (a : ∀ i < n, f i < n) (b : ∀ i < n, ∀ j < n, f i = f j → i = j) {M} [AddCommMonoid M] (F : ℕ → M) : ∑ i ≺ n, F (f i) = ∑ i ≺ n, F i := by
  have i : Set.InjOn f (range n) := fun i hi j hj => b i (by simpa using hi) j (by simpa using hj)
  rw [← sum_image i]; congr 1; /-> ⊢ image f (range n) = range n -/ exact eq_of_subset_of_card_le (by simpa [image_subset_iff] using a) (card_image_of_injOn i).ge
lemma cRo_eq (h : Facts) {p q} (hp : p < nC) (hq : q < nC) : cRo (cOr p q) = cRF (cS p) (cS q) := by
  obtain ⟨-, hg, k⟩ := h.forb p hp q hq
  --> hg : cG p q < nG
  --> k : cPm (cG p q) p = cP (cOr p q) ∧ cPm (cG p q) q = cR (cOr p q) ∨ cPm (cG p q) q = cP (cOr p q) ∧ cPm (cG p q) p = cR (cOr p q)
  have P := (h.fgrp.2 _ hg).2
  --> P : ∀ p_1 < nC, cPm (cG p q) p_1 < nC ∧ ga (cS (cPm (cG p q) p_1)) = ga (cS p_1) ∧ gw (cS (cPm (cG p q) p_1)) = gw (cS p_1) ∧ (∀ d < 3, gc d (cS (cPm (cG p q) p_1)) = ∑ i ∈ range 3, cM (cG p q) d i * gc i (cS p_1)) ∧ ∀ q_1 < nC, (cPm (cG p q) p_1 ≠ cPm (cG p q) q_1 ∨ p_1 = q_1) ∧ cOr (cPm (cG p q) p_1) (cPm (cG p q) q_1) = cOr p_1 q_1
  have I := @sum_inj nC (cPm (cG p q)) (fun i hi => (P i hi).1) (fun i hi j hj e => ((P i hi).2.2.2.2 j hj).1.resolve_left (not_not.2 e)) ℝ _
  --> I : ∀ (F : ℕ → ℝ), ∑ i ∈ range nC, F (cPm (cG p q) i) = ∑ i ∈ range nC, F i
  have : cRF (cS (cPm (cG p q) p)) (cS (cPm (cG p q) q)) = cRF (cS p) (cS q) := (I _).symm.trans (scg fun u hu => (I _).symm.trans (scg fun v hv => by
    --> u : ℕ;  hu : u < nC;  v : ℕ;  hv : v < nC
    --> ⊢ cFF (cPm (cG p q) u) (cPm (cG p q) v) * r12 (cS (cPm (cG p q) p)) (cS (cPm (cG p q) q)) (cS (cPm (cG p q) u)) (cS (cPm (cG p q) v)) = cFF u v * r12 (cS p) (cS q) (cS u) (cS v)
    rw [r12_g h hg hp hq hu hv, cFF, cFF, ((P u hu).2.2.2.2 v hv).2]))
  rcases k with k | k <;> rw [← this, k.1, k.2, cRo]; /-> k : cPm (cG p q) q = cP (cOr p q) ∧ cPm (cG p q) p = cR (cOr p q)  ⊢ cRF (cS (cP (cOr p q))) (cS (cR (cOr p q))) = cRF (cS (cR (cOr p q))) (cS (cP (cOr p q))) -/ exact cRF_sym h ..
def g1 (l : ℕ) (p : ℕ → ℕ → ℝ) (k : ℕ) : ℝ := (∑ a ≺ mE, ∑ b ≺ mE, cX l k a b * pv l p (eS a) (eS b)) + cs1 l k * ∑ a ≺ nC, ∑ b ≺ nC, cFF a b * pv l p (cS a) (cS b)
lemma eS_lt (h : Facts) {u} (hu : u < mE) : eS u < nP+1 := h.fsz.2.2.2.2.2.2.1 u hu
lemma set1 (h : Facts) {l} (hl : l < 3) {p v} (b : Baz l p v) : ∑ k ≺ (nA+1), g1 l p k^2 ≤ v := by
  obtain ⟨l1, P⟩ := h.fcgram.2 l hl
  --> l1 : ∀ k < nA + 1, ∑ p ∈ range mE, ∑ q ∈ range mE, |cX l k p q| + |cs1 l k| * cL1 < 200000
  --> P : psd (nA + 1) fun i j => (if i = j then 0.9999999 else 0) - (∑ p ∈ range mE, ∑ q ∈ range mE, cX l i p q * cRX l j p q + cs1 l i * cFX l j)
  have re (a b) : cRe a b = cRF (eS a) (eS b) := by
    unfold cRe cRt; split_ifs; rfl; exact cRF_sym h ..; /-> h✝¹ : ¬b ≤ a;  h✝ : ¬a ≤ b  ⊢ 0 = cRF (eS a) (eS b) -/ omega
  refine (Bz.map b (by norm_num) (· < nA+1) (fun _ => (range mE ×ˢ range mE).disjSum (range nC ×ˢ range nC)) (fun _ => Sum.elim (fun x => (eS x.1, eS x.2)) fun x => (cS x.1, cS x.2))
    (fun k => Sum.elim (fun x => cX l k x.1 x.2) fun x => cs1 l k * cFF x.1 x.2) 200000 (g1 l p) (fun i j => (∑ a ≺ mE, ∑ b ≺ mE, cX l i a b * cRX l j a b) + cs1 l i * cFX l j)
    (fun k hk => ⟨?_, ?_, ?_⟩) fun i j _ _ => ?_).fin (by norm_num) h.fcgram.1 ?_
  --> k : ℕ;  hk : k < nA + 1
  --> ⊢ ∀ t ∈ (range mE ×ˢ range mE).disjSum (range nC ×ˢ range nC), okP (Sum.elim (fun x => (eS x.1, eS x.2)) (fun x => (cS x.1, cS x.2)) t)
  · rintro (x | x) hx <;> simp at hx
    --> x : ℕ × ℕ;  hx : x.1 < mE ∧ x.2 < mE
    --> ⊢ okP (Sum.elim (fun x => (eS x.1, eS x.2)) (fun x => (cS x.1, cS x.2)) (Sum.inl x))
    exacts [⟨eS_lt h hx.1, eS_lt h hx.2⟩, ⟨h.fgrp.1 _ hx.1, h.fgrp.1 _ hx.2⟩]
  --> k : ℕ;  hk : k < nA + 1
  --> ⊢ ∑ t ∈ (range mE ×ˢ range mE).disjSum (range nC ×ˢ range nC), |Sum.elim (fun x => cX l k x.1 x.2) (fun x => cs1 l k * cFF x.1 x.2) t| ≤ 200000
  · simp only [sum_disjSum, sum_product, Sum.elim_inl, Sum.elim_inr, abs_mul, ← mul_sum]; /-> ⊢ ∑ x ∈ range mE, ∑ x_1 ∈ range mE, |cX l k x x_1| + |cs1 l k| * ∑ x ∈ range nC, ∑ x_1 ∈ range nC, |cFF x x_1| ≤ 200000 -/ exact (l1 k hk).le
  --> k : ℕ;  hk : k < nA + 1
  --> ⊢ g1 l p k = ∑ t ∈ (range mE ×ˢ range mE).disjSum (range nC ×ˢ range nC), Sum.elim (fun x => cX l k x.1 x.2) (fun x => cs1 l k * cFF x.1 x.2) t * pv l p (Sum.elim (fun x => (eS x.1, eS x.2)) (fun x => (cS x.1, cS x.2)) t).1 (Sum.elim (fun x => (eS x.1, eS x.2)) (fun x => (cS x.1, cS x.2)) t).2
  · simp only [sum_disjSum, sum_product, Sum.elim_inl, Sum.elim_inr, mul_assoc, ← mul_sum, g1]
  --> i j : ℕ;  x✝¹ : i < nA + 1;  x✝ : j < nA + 1  ⊢ (long)
  · simp only [sum_disjSum, sum_product, Sum.elim_inl, Sum.elim_inr, mul_assoc, ← mul_sum, ← cRF.eq_1, cRX, cFX, re]; congr 2
    --> ⊢ ∑ x ∈ range mE, ∑ x_1 ∈ range mE, cX l j x x_1 * cRF (eS x) (eS x_1) + cs1 l j * cRR = ∑ x ∈ range nC, ∑ x_1 ∈ range nC, cFF x x_1 * (∑ x_2 ∈ range mE, ∑ x_3 ∈ range mE, cX l j x_2 x_3 * r12 (cS x) (cS x_1) (eS x_2) (eS x_3) + cs1 l j * cRF (cS x) (cS x_1))
    simp only [mul_add, sum_add_distrib]; congr 1
    --> ⊢ … = ∑ x ∈ range nC, ∑ x_1 ∈ range nC, cFF x x_1 * …
    · simp only [cRF, r12_tr (eS _) (eS _) (cS _) (cS _)]; /-> ⊢ ∑ x ∈ range mE, ∑ x_1 ∈ range mE, cX l j x x_1 * ∑ u ∈ range nC, ∑ v ∈ range nC, cFF u v * r12 (eS x) (eS x_1) (cS u) (cS v) = ∑ x ∈ range nC, ∑ x_1 ∈ range nC, cFF x x_1 * ∑ x_2 ∈ range mE, ∑ x_3 ∈ range mE, cX l j x_2 x_3 * r12 (eS x_2) (eS x_3) (cS x) (cS x_1) -/ sp
    --> ⊢ cs1 l j * cRR = ∑ x ∈ range nC, ∑ x_1 ∈ range nC, cFF x x_1 * (cs1 l j * cRF (cS x) (cS x_1))
    · simp only [cRR, mul_sum]; /-> ⊢ ∑ x ∈ range nC, ∑ i ∈ range nC, cs1 l j * (cFF x i * cRo (cOr x i)) = … -/ exact scg fun a ha => scg fun b hb => by rw [cRo_eq h ha hb]; /-> a : ℕ;  ha : a < nC;  b : ℕ;  hb : b < nC  ⊢ cs1 l j * (cFF a b * cRF (cS a) (cS b)) = cFF a b * (cs1 l j * cRF (cS a) (cS b)) -/ ring
  --> ⊢ qf (nA + 1) (fun i j => ∑ a ∈ range mE, ∑ b ∈ range mE, cX l i a b * cRX l j a b + cs1 l i * cFX l j) (g1 l p) ≤ 0.9999999 * nr (nA + 1) (g1 l p)
  · have := psd_qf P (g1 l p); rw [qf_sub, qf_diag, ← mul_sum] at this; /-> this : 0 ≤ 0.9999999 * ∑ i ∈ range (nA + 1), g1 l p i ^ 2 - qf (nA + 1) (fun i j => ∑ p ∈ range mE, ∑ q ∈ range mE, cX l i p q * cRX l j p q + cs1 l i * cFX l j) (g1 l p) -/ exact sub_nonneg.1 this
def g2 (l : ℕ) (p : ℕ → ℕ → ℝ) (H i y : ℕ) : ℝ := ∑ u ≺ (pLn H i), pCf l H i u * (pv l p (pFn H i u) (pQ H i) + tau y * pv l p (pQ H i) (pFn H i u))
def gS2 (l : ℕ) (p : ℕ → ℕ → ℝ) (s k : ℕ) : ℝ := ∑ r ≺ (sRn s k), ∑ t ≺ (rL (sH s) (sR0 s k + r)), sX s k r t * g2 l p (sH s) (sI s k r t) (sTy s k)
lemma set2 (h : Facts) {l} (hl : l < 3) {s} (hs : s < 7) (ls : s < 6 → s/2 = l) {p v} (b : Baz l p v) : ∑ k ≺ (sK s), gS2 l p s k^2 ≤ v := by
  have hH : sH s < 2 := by unfold sH; /-> ⊢ (if s < 6 then 0 else 1) < 2 -/ split_ifs <;> omega
  obtain ⟨P1, P2⟩ := h.fpairs.2 _ hH
  --> P1 : ∀ i < pN (sH s), pP (sH s) i < nP + 1 ∧ pQ (sH s) i < nP + 1
  --> P2 : ∀ r < rN (sH s), ∀ t < rL (sH s) r, rO (sH s) r + t < pN (sH s) ∧ rP (sH s) r = if rO (sH s) r + t < pC (sH s) then nP + 1 else pP (sH s) (rO (sH s) r + t)
  obtain ⟨K, Q⟩ := h.fsets s hs
  --> K : sK s < 900
  --> Q : ∀ k < sK s, sR0 s k + sRn s k ≤ rN (sH s) ∧ (∀ j < k, sEnd s j ≤ sEnd s k) ∧ (∀ r < sRn s k, ∀ t < rL (sH s) (sR0 s k + r), sI s k r t < sEnd s k) ∧ ∑ r ∈ range (sRn s k), ∑ t ∈ range (rL (sH s) (sR0 s k + r)), |sX s k r t| < 50000
  have sy (e i j) : pDE l (sH s) e i j = pDE l (sH s) e j i := by
    simp only [pDE, mul_sum]; rw [rot2]; refine scg fun u _ => scg fun v _ => ?_
    --> b : Baz l p v✝;  u : ℕ;  x✝¹ : u < pLn (sH s) j;  v : ℕ;  x✝ : v < pLn (sH s) i
    --> ⊢ pCf l (sH s) i v * (pCf l (sH s) j u * if e = 0 then r12 (pFn (sH s) i v) (pQ (sH s) i) (pFn (sH s) j u) (pQ (sH s) j) else r12 (pFn (sH s) i v) (pQ (sH s) i) (pQ (sH s) j) (pFn (sH s) j u)) = pCf l (sH s) j u * (pCf l (sH s) i v * if e = 0 then r12 (pFn (sH s) j u) (pQ (sH s) j) (pFn (sH s) i v) (pQ (sH s) i) else r12 (pFn (sH s) j u) (pQ (sH s) j) (pQ (sH s) i) (pFn (sH s) i v))
    rw [mul_left_comm]; congr 2; split_ifs; exact r12_tr ..; /-> h✝ : ¬e = 0  ⊢ r12 (pFn (sH s) i v) (pQ (sH s) i) (pQ (sH s) j) (pFn (sH s) j u) = r12 (pFn (sH s) j u) (pQ (sH s) j) (pQ (sH s) i) (pFn (sH s) i v) -/ rw [r12_tr, r12_sw]
  have pd (e) (he : e < 2) {i j} (ij : i ≤ j) (hj : j < pN (sH s)) : pD (s/2%3) (sH s) e i j = pDE l (sH s) e i j := by
    unfold pD; split_ifs with a b
    --> a : i < pC (sH s)  ⊢ pTC (s / 2 % 3) e i j = pDE l (sH s) e i j
    · have : s < 6 := by by_contra k; /-> k : ¬s < 6  ⊢ False -/ simp [sH, k, h.fpairs.1] at a
      rw [ls this, Nat.mod_eq_of_lt hl, pTC, if_pos ij, sH, if_pos this]
    --> a : ¬i < pC (sH s);  b : e = 0  ⊢ pT (sH s) j i = pDE l (sH s) e i j
    · have c : ¬ j < pC (sH s) := by omega
      rw [pT, if_neg (by omega), if_pos ij, sy]; /-> ⊢ r12 (pP (sH s) j) (pQ (sH s) j) (pP (sH s) i) (pQ (sH s) i) = pDE l (sH s) e j i -/ simp [pDE, pLn, pCf, pFn, a, b, c]
    --> a : ¬i < pC (sH s);  b : ¬e = 0  ⊢ pT (sH s) i (j + 1) = pDE l (sH s) e i j
    · have c : ¬ j < pC (sH s) := by omega
      rw [pT, if_neg (by omega), if_neg (by omega)]; /-> ⊢ r12 (pP (sH s) i) (pQ (sH s) i) (pQ (sH s) (j + 1 - 1)) (pP (sH s) (j + 1 - 1)) = pDE l (sH s) e i j -/ simp [pDE, pLn, pCf, pFn, a, b, c]
  have b1 := Bz.map b (by norm_num) (fun x : ℕ × ℕ => x.1 < pN (sH s)) (fun x => range (pLn (sH s) x.1) ×ˢ (univ : Finset Bool))
    (fun x t => bif t.2 then (pFn (sH s) x.1 t.1, pQ (sH s) x.1) else (pQ (sH s) x.1, pFn (sH s) x.1 t.1)) (fun x t => pCf l (sH s) x.1 t.1 * bif t.2 then 1 else tau x.2) 4
    (fun x => g2 l p (sH s) x.1 x.2) (fun x y => (1 + tau x.2 * tau y.2) * pDE l (sH s) 0 x.1 y.1 + (tau x.2 + tau y.2) * pDE l (sH s) 1 x.1 y.1)
    (fun x hx => ⟨fun t ht => by
      --> x : ℕ × ℕ;  hx : x.1 < pN (sH s);  t : ℕ × Bool;  ht : t ∈ range (pLn (sH s) x.1) ×ˢ univ
      --> ⊢ okP (bif t.2 then (pFn (sH s) x.1 t.1, pQ (sH s) x.1) else (pQ (sH s) x.1, pFn (sH s) x.1 t.1))
      have : pFn (sH s) x.1 t.1 < nP+1 := by
        have := h.fsz.2.2.2.1; have k := mem_range.1 (mem_product.1 ht).1; unfold pFn; unfold pLn at k; split_ifs at k ⊢; /-> this : mC < mE;  h✝ : x.1 < pC (sH s);  k : t.1 < mC + 1  ⊢ eS t.1 < nP + 1 -/ exacts [eS_lt h (by omega), (P1 _ hx).1]
      cases t.2; exacts [⟨(P1 _ hx).2, this⟩, ⟨this, (P1 _ hx).2⟩], by
      --> x : ℕ × ℕ;  hx : x.1 < pN (sH s)
      --> ⊢ ∑ t ∈ range (pLn (sH s) x.1) ×ˢ univ, |pCf l (sH s) x.1 t.1 * bif t.2 then 1 else tau x.2| ≤ 4
      have a : |tau x.2| ≤ 1 := by unfold tau; /-> ⊢ |if x.2 = 0 then 0 else if x.2 = 1 then -1 else 1| ≤ 1 -/ split_ifs <;> simp
      have b : ∑ u ≺ (pLn (sH s) x.1), |pCf l (sH s) x.1 u| ≤ 2 := by unfold pLn pCf; split_ifs; exact (h.fsz.2.2.2.2.2.2.2.1 l hl).2.le; /-> h✝ : ¬x.1 < pC (sH s)  ⊢ ∑ x ∈ range 1, |1| ≤ 2 -/ simp
      simp only [sum_product, Fintype.sum_bool, cond_true, cond_false, abs_mul, abs_one, ← mul_add, ← sum_mul]; nlinarith [abs_nonneg (tau x.2)], by
      --> x : ℕ × ℕ;  hx : x.1 < pN (sH s)
      --> ⊢ g2 l p (sH s) x.1 x.2 = ∑ t ∈ range (pLn (sH s) x.1) ×ˢ univ, (pCf l (sH s) x.1 t.1 * bif t.2 then 1 else tau x.2) * pv l p (bif t.2 then (pFn (sH s) x.1 t.1, pQ (sH s) x.1) else (pQ (sH s) x.1, pFn (sH s) x.1 t.1)).1 (bif t.2 then (pFn (sH s) x.1 t.1, pQ (sH s) x.1) else (pQ (sH s) x.1, pFn (sH s) x.1 t.1)).2
      simp only [sum_product, Fintype.sum_bool, cond_true, cond_false, g2]; /-> ⊢ ∑ u ∈ range (pLn (sH s) x.1), pCf l (sH s) x.1 u * (pv l p (pFn (sH s) x.1 u) (pQ (sH s) x.1) + tau x.2 * pv l p (pQ (sH s) x.1) (pFn (sH s) x.1 u)) = ∑ x_1 ∈ range (pLn (sH s) x.1), (pCf l (sH s) x.1 x_1 * 1 * pv l p (pFn (sH s) x.1 x_1) (pQ (sH s) x.1) + pCf l (sH s) x.1 x_1 * tau x.2 * pv l p (pQ (sH s) x.1) (pFn (sH s) x.1 x_1)) -/ sp⟩)
    fun x y _ _ => by
      --> x y : ℕ × ℕ;  x✝¹ : x.1 < pN (sH s);  x✝ : y.1 < pN (sH s)  ⊢ (long)
      simp only [sum_product, Fintype.sum_bool, cond_true, cond_false, pDE, mul_sum, ← sum_add_distrib, if_true, one_ne_zero, if_false]
      exact scg fun u _ => scg fun v _ => by simp only [r12_sw (pFn ..) (pQ ..)]; /-> b : Baz l p v✝;  u : ℕ;  x✝¹ : u < pLn (sH s) x.1;  v : ℕ;  x✝ : v < pLn (sH s) y.1  ⊢ (long) -/ ring
  --> b1 : Bz (fun x => x.1 < pN (sH s)) (fun x => g2 l p (sH s) x.1 x.2) (fun x y => (1 + tau x.2 * tau y.2) * pDE l (sH s) 0 x.1 y.1 + (tau x.2 + tau y.2) * pDE l (sH s) 1 x.1 y.1) (1e-21 * 4 ^ 2) v
  let G (i j) := ∑ r ≺ (sRn s i), ∑ t ≺ (rL (sH s) (sR0 s i + r)), sX s i r t * ∑ a ≺ (sRn s j), ∑ b ≺ (rL (sH s) (sR0 s j + a)), sX s j a b *
    ((1 + tau (sTy s i) * tau (sTy s j)) * pDE l (sH s) 0 (sI s i r t) (sI s j a b) + (tau (sTy s i) + tau (sTy s j)) * pDE l (sH s) 1 (sI s i r t) (sI s j a b))
  have lt {k r t} (hk : k < sK s) (hr : r < sRn s k) (ht : t < rL (sH s) (sR0 s k + r)) : sI s k r t < pN (sH s) := (P2 _ (by have := (Q k hk).1; omega) t ht).1
  refine (b1.map (by norm_num) (· < sK s) (fun k => (range (sRn s k)).sigma fun r => range (rL (sH s) (sR0 s k + r))) (fun k x => (sI s k x.1 x.2, sTy s k)) (fun k x => sX s k x.1 x.2) 50000 (gS2 l p s) G
    (fun k hk => ⟨fun x hx => lt hk (mem_range.1 (mem_sigma.1 hx).1) (mem_range.1 (mem_sigma.1 hx).2), by rw [sum_sigma]; exact (Q k hk).2.2.2.le, by rw [sum_sigma]; rfl⟩) fun i j _ _ => by simp only [sum_sigma, G]).fin (by norm_num) K ?_
  --> ⊢ qf (sK s) G (gS2 l p s) ≤ 0.9999999 * nr (sK s) (gS2 l p s)
  have Gs (i j) : G i j = G j i := by
    simp only [G, mul_sum]; refine ((scg fun _ _ => rot2).trans rot2).trans (scg fun _ _ => ((scg fun _ _ => rot2).trans rot2).trans (scg fun _ _ => scg fun _ _ => scg fun _ _ => ?_)); rw [sy 0, sy 1]; /-> x✝⁶ : x✝⁷ < sRn s j;  x✝⁴ : x✝⁵ < rL (sH s) (sR0 s j + x✝⁷);  x✝² : x✝³ < sRn s i;  x✝ : x✝¹ < rL (sH s) (sR0 s i + x✝³)  ⊢ (long) -/ ring
  have := psd_qf (h.fsgram s hs) (gS2 l p s)
  --> this : 0 ≤ qf (sK s) (fun i j => if i < j then 0 else (2 - dlt i j) * ((if i = j then 0.9999999 else 0) - (1 + tau (sTy s j) * tau (sTy s i)) * ∑ r ∈ range (sRn s j), ∑ t ∈ range (rL (sH s) (sR0 s j + r)), sX s j r t * sRX s (sI s j r t) i)) (gS2 l p s)
  rw [qf_tri (M' := fun i j => (if i = j then 0.9999999 else 0) - G i j) (fun i hi j ij => ?_) (fun i _ j _ => by simp only [Gs i j, eq_comm]), qf_sub, qf_diag, ← mul_sum] at this
  --> this : 0 ≤ 0.9999999 * ∑ i ∈ range (sK s), gS2 l p s i ^ 2 - qf (sK s) G (gS2 l p s)
  · exact sub_nonneg.1 this
  --> i : ℕ;  hi : i < sK s;  j : ℕ;  ij : j ≤ i
  --> ⊢ (if i = j then 0.9999999 else 0) - (1 + tau (sTy s j) * tau (sTy s i)) * ∑ r ∈ range (sRn s j), ∑ t ∈ range (rL (sH s) (sR0 s j + r)), sX s j r t * sRX s (sI s j r t) i = (if i = j then 0.9999999 else 0) - G i j
  have hj : j < sK s := by omega
  refine congrArg₂ (· - ·) rfl ?_; rw [Gs]; simp only [G]; rw [mul_sum]; refine scg fun r hr => ?_; rw [mul_sum]; refine scg fun t ht => ?_
  --> r : ℕ;  hr : r < sRn s j;  t : ℕ;  ht : t < rL (sH s) (sR0 s j + r)
  --> ⊢ (1 + tau (sTy s j) * tau (sTy s i)) * (sX s j r t * sRX s (sI s j r t) i) = sX s j r t * ∑ a ∈ range (sRn s i), ∑ b ∈ range (rL (sH s) (sR0 s i + a)), sX s i a b * ((1 + tau (sTy s j) * tau (sTy s i)) * pDE l (sH s) 0 (sI s j r t) (sI s i a b) + (tau (sTy s j) + tau (sTy s i)) * pDE l (sH s) 1 (sI s j r t) (sI s i a b))
  rw [mul_left_comm, sRX, if_pos ⟨hi, ((Q j hj).2.2.1 r hr t ht).trans_le (ij.eq_or_lt.elim (fun e => by rw [e]) ((Q i hi).2.1 j))⟩]; refine congrArg (sX s j r t * ·) ?_
  --> ⊢ (1 + tau (sTy s j) * tau (sTy s i)) * ∑ r_1 ∈ range (sRn s i), ∑ t_1 ∈ range (rL (sH s) (sR0 s i + r_1)), sX s i r_1 t_1 * sD (s / 2 % 3) (sH s) (sTy s i) (min (sI s j r t) (sI s i r_1 t_1)) (max (sI s j r t) (sI s i r_1 t_1)) = …
  simp only [mul_sum]; refine scg fun a ha => scg fun b hb => ?_
  --> a : ℕ;  ha : a < sRn s i;  b : ℕ;  hb : b < rL (sH s) (sR0 s i + a)
  --> ⊢ (1 + tau (sTy s j) * tau (sTy s i)) * (sX s i a b * sD (s / 2 % 3) (sH s) (sTy s i) (min (sI s j r t) (sI s i a b)) (max (sI s j r t) (sI s i a b))) = …
  have e (e) (he : e < 2) : pD (s/2%3) (sH s) e (min (sI s j r t) (sI s i a b)) (max (sI s j r t) (sI s i a b)) = pDE l (sH s) e (sI s j r t) (sI s i a b) := by
    rw [pd e he min_le_max (max_lt (lt hj hr ht) (lt hi ha hb))]; rcases le_total (sI s j r t) (sI s i a b) with k | k <;> simp only [k, min_eq_left, min_eq_right, max_eq_left, max_eq_right]; /-> k : sI s i a b ≤ sI s j r t  ⊢ pDE l (sH s) e (sI s i a b) (sI s j r t) = pDE l (sH s) e (sI s j r t) (sI s i a b) -/ exact sy ..
  rw [sD, e 0 (by simp), e 1 (by simp)]
  --> ⊢ (1 + tau (sTy s j) * tau (sTy s i)) * (sX s i a b * if sTy s i = 0 then … else if sTy s i = 1 then pDE l (sH s) 0 (sI s j r t) (sI s i a b) - … else pDE l (sH s) 0 (sI s j r t) (sI s i a b) + pDE l (sH s) 1 (sI s j r t) (sI s i a b)) = sX s i a b * ((1 + tau (sTy s j) * tau (sTy s i)) * pDE l (sH s) 0 (sI s j r t) (sI s i a b) + (tau (sTy s j) + tau (sTy s i)) * pDE l (sH s) 1 (sI s j r t) (sI s i a b))
  have : (sTy s i = 0 ∧ sTy s j = 0) ∨ (sTy s i = 1 ∨ sTy s i = 2) ∧ (sTy s j = 1 ∨ sTy s j = 2) := by
    unfold sTy; unfold sK at hi hj; split_ifs at hi hj ⊢; omega; /-> h✝ : ¬s < 6;  hi : i < nT;  hj : j < nT  ⊢ vTy i = 0 ∧ vTy j = 0 ∨ (vTy i = 1 ∨ vTy i = 2) ∧ (vTy j = 1 ∨ vTy j = 2) -/ exact .inr ⟨h.fvty i hi, h.fvty j hj⟩
  rcases this with ⟨x,y⟩ | ⟨x|x, y|y⟩ <;> simp only [x, y, tau, if_true, if_false, Nat.reduceEqDiff] <;> ring
end W
end
end

section
set_option autoImplicit false
open MeasureTheory Real Finset Filter Topology SchwartzMap LineDeriv
open scoped RealInnerProductSpace
noncomputable section
namespace W
open Numerics
set_option maxHeartbeats 1000000
def cs (x : ℝ) (f : ℕ → ℝ) : ℕ → ℝ | 0 => x | a+1 => f a
def blk (p : ℝ) (L R : ℕ → ℝ) (V : ℕ → ℕ → ℝ) : ℕ → ℕ → ℝ | 0 => cs p L | a+1 => cs (R a) (V a)
def bf (n : ℕ) (p : ℕ → ℕ → ℝ) (x y : ℕ → ℝ) : ℝ := ∑ a ≺ n, ∑ b ≺ n, x a * y b * p a b
def tr (n : ℕ) (f : ℕ → ℝ) (a : ℕ) : ℝ := if a < n then f a else 0
lemma sum_tr {n N : ℕ} (h : n ≤ N) {f : ℕ → ℝ} (z : ∀ a < N, n ≤ a → f a = 0) : ∑ a ≺ N, f a = ∑ a ≺ n, f a :=
  (sum_subset (range_mono h) fun a ha hb => z a (mem_range.1 ha) (by simpa using hb)).symm
lemma dot_tr {n N : ℕ} (h : n ≤ N) (f x) : dot N (tr n f) x = dot n f x := (sum_tr h fun a _ k => by simp [tr, k.not_gt]).trans (scg fun a k => by rw [tr, if_pos k])
lemma pv_bf (l m n : ℕ) (p) (x y : ℕ → ℝ) (P Q : ℕ → ℕ) : ∑ a ≺ m, ∑ b ≺ n, x a * y b * pv l p (P a) (Q b) = bf (nP+1) p (fun i => ∑ a ≺ m, x a * fB l (P a) i) fun i => ∑ b ≺ n, y b * fB l (Q b) i := by
  simp only [pv, dot, bf]; /-> ⊢ ∑ a ∈ range m, ∑ b ∈ range n, x a * y b * ∑ i ∈ range (nP + 1), fB l (P a) i * ∑ i_1 ∈ range (nP + 1), fB l (Q b) i_1 * p i i_1 = ∑ x_1 ∈ range (nP + 1), ∑ x_2 ∈ range (nP + 1), ((∑ a ∈ range m, x a * fB l (P a) x_1) * ∑ b ∈ range n, y b * fB l (Q b) x_2) * p x_1 x_2 -/ sp
lemma bf_blk (n p L R V a x b y) : bf (n+1) (blk p L R V) (cs a x) (cs b y) = a*b*p + a * dot n y L + b * dot n x R + bf n V x y := by
  simp only [bf, sum_range_succ', blk, cs, sum_add_distrib, dot]; simp only [mul_comm (x _) b]; simp only [mul_assoc, ← mul_sum]; /-> ⊢ ∑ x_1 ∈ range n, x x_1 * ∑ i ∈ range n, y i * V x_1 i + a * ∑ i ∈ range n, y i * L i + (b * ∑ i ∈ range n, x i * R i + a * (b * p)) = a * (b * p) + a * ∑ i ∈ range n, y i * L i + b * ∑ i ∈ range n, x i * R i + ∑ x_1 ∈ range n, x x_1 * ∑ i ∈ range n, y i * V x_1 i -/ ring
lemma corev (h : Facts) {l} (hl : l < 3) (a) : ∑ u ≺ (mC+1), cl l u * fB l (eS u) a = dlt a 0 := by
  obtain ⟨-,-,-,-,e,k,-,c,-⟩ := h.fsz; have := (c l hl).1
  --> e : eS 0 = 0;  k : ∀ u < mC, eS (u + 1) ≠ 0
  --> c : ∀ l < 3, 0 < cl l 0 ∧ ∑ u ∈ range (mC + 1), |cl l u| < 2;  this : 0 < cl l 0
  rw [sum_range_succ', scg (g := fun u => cl l (u+1) * fB0 l (eS (u+1)) a) fun u hu => by rw [fB, if_neg (k u hu)], fB, if_pos e]; field_simp; /-> ⊢ ∑ x ∈ range mC, cl l (x + 1) * fB0 l (eS (x + 1)) a + (dlt a 0 - ∑ x ∈ range mC, cl l (x + 1) * fB0 l (eS (x + 1)) a) = dlt a 0 -/ ring
lemma dlt0 : (fun a => dlt a 0) = cs 1 fun _ => 0 := by funext a; /-> a : ℕ  ⊢ dlt a 0 = cs 1 (fun x => 0) a -/ cases a <;> simp [dlt, cs]
lemma cclv (h : Facts) {l} (hl : l < 3) (a) : ∑ u ≺ mE, ccl l u * fB l (eS u) a = dlt a 0 := (dot_tr (n := mC+1) h.fsz.2.2.2.1 (cl l) _).trans (corev h hl a)
lemma cUv (h : Facts) {l} (hl : l < 3) (i) : (fun a => ∑ u ≺ mE, cU l i u * fB l (eS u) a) = cs 0 (cV l i) := by
  funext a; cases a
  --> ⊢ ∑ u ∈ range mE, cU l i u * fB l (eS u) 0 = cs 0 (cV l i) 0
  · simp only [cU, sub_mul, mul_assoc]; sn; rw [cclv h hl]; /-> ⊢ ∑ x ∈ range mE, cU0 l i x * fB l (eS x) 0 - (∑ q ∈ range mE, cU0 l i q * fB l (eS q) 0) * dlt 0 0 = cs 0 (cV l i) 0 -/ simp [dlt, cs]
  --> ⊢ ∑ u ∈ range mE, cU l i u * fB l (eS u) (n✝ + 1) = cs 0 (cV l i) (n✝ + 1)
  · rfl
lemma zero_dot (n x) : dot n (fun _ => 0) x = 0 := by simp [dot]
lemma sum_dm (m n : ℕ) (f : ℕ → ℕ → ℝ) : ∑ k ≺ (m*n), f (k/n) (k%n) = ∑ i ≺ m, ∑ j ≺ n, f i j := by
  simp only [sum_range]; rw [← Fintype.sum_prod_type', ← finProdFinEquiv.symm.sum_comp]; rfl
def eI (l : ℕ) (f : ℕ → ℝ) : ℝ := ∑ i ≺ nI, dot nP (cV l i) f^2
def inS (l : ℕ) (V : ℕ → ℕ → ℝ) : ℝ := ∑ i ≺ nI, ∑ j ≺ nI, bf nP V (cV l i) (cV l j)^2
lemma nr_mono {n N : ℕ} (h : n ≤ N) (f) : nr n f ≤ nr N f := sum_le_sum_of_subset_of_nonneg (range_mono h) fun _ _ _ => sq_nonneg _
lemma psd_sq {n : ℕ} {M : ℕ → ℕ → ℝ} (s : ∀ i j, M i j = M j i) (h : ∀ x, 0 ≤ qf n M x) : ∃ (m : ℕ) (v : ℕ → ℕ → ℝ), ∀ x, qf n M x = ∑ k ≺ m, dot n (v k) x^2 := by
  obtain ⟨m, v, e⟩ := Matrix.posSemidef_iff_eq_sum_vecMulVec.1 (Matrix.PosSemidef.of_dotProduct_mulVec_nonneg (M := Matrix.of fun i j : Fin n => M i j) (by ext i j; exact s j i) fun z => by
    --> z : Fin n → ℝ  ⊢ 0 ≤ star z ⬝ᵥ (Matrix.of fun i j => M ↑i ↑j).mulVec z
    simpa [qf, sum_range, dotProduct, Matrix.mulVec, mul_sum, mul_assoc] using h fun p => if h : p < n then z ⟨p,h⟩ else 0)
  --> m : ℕ;  v : Fin m → Fin n → ℝ
  --> e : (Matrix.of fun i j => M ↑i ↑j) = ∑ i, Matrix.vecMulVec (v i) (star (v i))
  let u (k i : ℕ) : ℝ := if a : k < m then if b : i < n then v ⟨k,a⟩ ⟨i,b⟩ else 0 else 0
  refine ⟨m, u, fun x => ?_⟩
  --> x : ℕ → ℝ  ⊢ qf n M x = ∑ k ∈ range m, dot n (u k) x ^ 2
  rw [qf_cg (M' := fun i j => ∑ k ≺ m, u k i * u k j) fun i a j b => by simpa [u, sum_range, a, b, Matrix.sum_apply, Matrix.vecMulVec] using congr($e ⟨i,a⟩ ⟨j,b⟩)]; /-> ⊢ qf n (fun i j => ∑ k ∈ range m, u k i * u k j) x = ∑ k ∈ range m, dot n (u k) x ^ 2 -/ qs
lemma inS_le (h : Facts) {l} (hl : l < 3) {N} (hN : nP ≤ N) (V : ℕ → ℕ → ℝ) : (∑ b ≺ N, eI l (V · b)) + (∑ a ≺ N, eI l (V a ·)) ≤ inS l V + ∑ a ≺ N, ∑ b ≺ N, V a b^2 := by
  have B (f) : eI l f ≤ nr N f := by
    have := psd_qf (h.fbes l hl) f; simp only [dlt] at this; qs at this; simp only [one_mul] at this; /-> this : 0 ≤ ∑ x ∈ range nP, f x ^ 2 - ∑ x ∈ range nI, dot nP (cV l x) f ^ 2 -/ exact (sub_nonneg.1 this).trans (nr_mono hN f)
  have q (x) : qf N (fun i j => (if i = j then 1 else 0) - ∑ k ≺ nI, tr nP (cV l k) i * tr nP (cV l k) j) x = nr N x - eI l x := by qs; /-> ⊢ ∑ i ∈ range N, 1 * x i ^ 2 - ∑ x_1 ∈ range nI, dot N (tr nP (cV l x_1)) x ^ 2 = nr N x - eI l x -/ simp only [one_mul, dot_tr hN, nr, eI]
  obtain ⟨m, v, e⟩ := psd_sq (fun i j => by simp only [eq_comm, mul_comm]) fun x => (q x).symm ▸ sub_nonneg.2 (B x)
  --> m : ℕ;  v : ℕ → ℕ → ℝ
  --> e : ∀ (x : ℕ → ℝ), qf N (fun i j => (if i = j then 1 else 0) - ∑ k ∈ range nI, tr nP (cV l k) i * tr nP (cV l k) j) x = ∑ k ∈ range m, dot N (v k) x ^ 2
  simp only [q] at e
  --> e : ∀ (x : ℕ → ℝ), nr N x - eI l x = ∑ k ∈ range m, dot N (v k) x ^ 2
  have k := sle m fun k => B fun b => dot N (v k) (V · b)
  --> k : (∑ i ∈ range m, eI l fun b => dot N (v i) fun x => V x b) ≤ ∑ i ∈ range m, nr N fun b => dot N (v i) fun x => V x b
  rw [show ∑ k ≺ m, eI l _ = ∑ j ≺ nI, ∑ k ≺ m, dot N (v k) (fun a => dot nP (cV l j) (V a ·))^2 from rot2.trans (scg fun j _ => scg fun k _ => congrArg (·^2) (by unfold dot; /-> j : ℕ;  x✝¹ : j < nI;  k : ℕ;  x✝ : k < m  ⊢ ∑ i ∈ range nP, cV l j i * (fun b => ∑ i ∈ range N, v k i * (fun x => V x b) i) i = ∑ i ∈ range N, v k i * (fun a => ∑ i ∈ range nP, cV l j i * (fun x => V a x) i) i -/ sp)),
    show ∑ k ≺ m, nr N _ = ∑ b ≺ N, ∑ k ≺ m, dot N (v k) (V · b)^2 from rot2] at k
  --> k : ∑ j ∈ range nI, ∑ k ∈ range m, (dot N (v k) fun a => dot nP (cV l j) fun x => V a x) ^ 2 ≤ ∑ b ∈ range N, ∑ k ∈ range m, (dot N (v k) fun x => V x b) ^ 2
  simp only [← e, sum_sub_distrib] at k
  --> k : ((∑ x ∈ range nI, nr N fun a => dot nP (cV l x) fun x => V a x) - ∑ x ∈ range nI, eI l fun a => dot nP (cV l x) fun x => V a x) ≤ (∑ x ∈ range N, nr N fun x_1 => V x_1 x) - ∑ x ∈ range N, eI l fun x_1 => V x_1 x
  have a : ∑ j ≺ nI, eI l (fun a => dot nP (cV l j) (V a ·)) = inS l V := rot2.trans (scg fun j _ => scg fun k _ => congrArg (·^2) (by unfold dot bf; /-> j : ℕ;  x✝¹ : j < nI;  k : ℕ;  x✝ : k < nI  ⊢ ∑ i ∈ range nP, cV l j i * (fun a => ∑ i ∈ range nP, cV l k i * (fun x => V a x) i) i = ∑ a ∈ range nP, ∑ b ∈ range nP, cV l j a * cV l k b * V a b -/ sp))
  have b : ∑ j ≺ nI, nr N (fun a => dot nP (cV l j) (V a ·)) = ∑ a ≺ N, eI l (V a ·) := rot2
  have c : ∑ b ≺ N, nr N (V · b) = ∑ a ≺ N, ∑ b ≺ N, V a b^2 := rot2
  linarith
lemma d2_blk (n F p L R V) : d2 (n+1) F (blk p L R V) = F 0 0 * p + dot n (fun b => F 0 (b+1)) L + dot n (fun a => F (a+1) 0) R + d2 n (fun a b => F (a+1) (b+1)) V := by
  simp only [d2, sum_range_succ', blk, cs, sum_add_distrib, dot]; /-> ⊢ ∑ k ∈ range n, ∑ k_1 ∈ range n, F (k + 1) (k_1 + 1) * V k k_1 + ∑ k ∈ range n, F 0 (k + 1) * L k + (∑ k ∈ range n, F (k + 1) 0 * R k + F 0 0 * p) = F 0 0 * p + ∑ k ∈ range n, F 0 (k + 1) * L k + ∑ k ∈ range n, F (k + 1) 0 * R k + ∑ k ∈ range n, ∑ k_1 ∈ range n, F (k + 1) (k_1 + 1) * V k k_1 -/ ring
lemma cH_sym (h : Facts) (l a b) : cH l a b = cH l b a := by
  have s (p q) : cX l nA p q = cX l nA q p := by simp only [cX, show ¬ nA < nI*nI by unfold nA; omega, show ¬ nA < nI*nI+nJ by unfold nA; omega, lt_irrefl, if_false, max_comm, min_comm]
  simp only [cH, cY1, cY2, mul_sum]; refine congrArg₂ _ ?_ ?_ <;> refine rot2.trans (scg fun p hp => scg fun q hq => ?_)
  --> p : ℕ;  hp : p < mE;  q : ℕ;  hq : q < mE
  --> ⊢ fB l (eS q) a * (cX l nA q p * fB l (eS p) b) = fB l (eS p) b * (cX l nA p q * fB l (eS q) a)
  · rw [s]; /-> ⊢ fB l (eS q) a * (cX l nA p q * fB l (eS p) b) = fB l (eS p) b * (cX l nA p q * fB l (eS q) a) -/ ring
  --> p : ℕ;  hp : p < nC;  q : ℕ;  hq : q < nC
  --> ⊢ cfs l * (fB l (cS q) a * (cFF q p * fB l (cS p) b)) = cfs l * (fB l (cS p) b * (cFF p q * fB l (cS q) a))
  · rw [cFF_sym h hp hq]; /-> ⊢ cfs l * (fB l (cS q) a * (cFF q p * fB l (cS p) b)) = cfs l * (fB l (cS p) b * (cFF q p * fB l (cS q) a)) -/ ring
def jY (l : ℕ) (f : ℕ → ℝ) : ℝ := ∑ k ≺ nJ, dot nP (cV l (nI+k)) f^2
lemma w1_eq (h : Facts) {l} (hl : l < 3) (p L R V) : ∑ k ≺ (nA+1), g1 l (blk p L R V) k^2 = cJ l^2 * inS l V + jY l L + jY l R + d2 (nP+1) (cH l) (blk p L R V)^2 := by
  rw [sum_range_succ]; refine congrArg₂ _ ?_ (congrArg (·^2) ?_); swap
  --> ⊢ g1 l (blk p L R V) nA = d2 (nP + 1) (cH l) (blk p L R V)
  · simp only [g1, cs1, lt_irrefl, if_false, d2, cH, add_mul, sum_add_distrib, cY1, cY2, pv, dot]; refine congrArg₂ _ ?_ ?_ <;> sp
  --> ⊢ ∑ x ∈ range nA, g1 l (blk p L R V) x ^ 2 = cJ l ^ 2 * inS l V + jY l L + jY l R
  have e : nA = nI*nI+nJ+nJ := rfl
  rw [e, sum_range_add, sum_range_add, inS, ← sum_dm, mul_sum]
  --> ⊢ ∑ x ∈ range (nI * nI), g1 l (blk p L R V) x ^ 2 + ∑ x ∈ range nJ, g1 l (blk p L R V) (nI * nI + x) ^ 2 + ∑ x ∈ range nJ, g1 l (blk p L R V) (nI * nI + nJ + x) ^ 2 = ∑ i ∈ range (nI * nI), cJ l ^ 2 * bf nP V (cV l (i / nI)) (cV l (i % nI)) ^ 2 + jY l L + jY l R
  refine congrArg₂ _ (congrArg₂ _ ?_ ?_) ?_ <;> refine scg fun k hk => ?_ <;> simp (disch := omega) only [g1, cs1, cX, if_pos, if_neg, zero_mul, add_zero, Nat.add_sub_cancel_left]
  --> k : ℕ;  hk : k < nI * nI
  --> ⊢ (∑ x ∈ range mE, ∑ x_1 ∈ range mE, cJ l * cU l (k / nI) x * cU l (k % nI) x_1 * pv l (blk p L R V) (eS x) (eS x_1)) ^ 2 = cJ l ^ 2 * bf nP V (cV l (k / nI)) (cV l (k % nI)) ^ 2
  · simp only [mul_assoc (cJ l), ← mul_sum]; rw [pv_bf, cUv h hl, cUv h hl, bf_blk]; /-> ⊢ (cJ l * (0 * 0 * p + 0 * dot nP (cV l (k % nI)) L + 0 * dot nP (cV l (k / nI)) R + …)) ^ 2 = cJ l ^ 2 * bf nP V (cV l (k / nI)) (cV l (k % nI)) ^ 2 -/ ring
  --> k : ℕ;  hk : k < nJ
  --> ⊢ (∑ x ∈ range mE, ∑ x_1 ∈ range mE, ccl l x * cU l (nI + k) x_1 * pv l (blk p L R V) (eS x) (eS x_1)) ^ 2 = dot nP (cV l (nI + k)) L ^ 2
  all_goals rw [pv_bf, cUv h hl]; simp only [cclv h hl]; rw [dlt0, bf_blk]; simp [bf]
lemma g2_row (h : Facts) {l} (hl : l < 3) (p) {H r t} (hH : H < 2) (hr : r < rN H) (ht : t < rL H r) (y) :
    g2 l p H (rO H r+t) y = bf (nP+1) (fun a b => p a b + tau y * p b a) (rB l H · r) (fB l (pQ H (rO H r+t))) := by
  obtain ⟨a, b⟩ := (h.fpairs.2 H hH).2 r hr t ht; generalize rO H r+t = i at *
  --> i : ℕ;  a : i < pN H;  b : rP H r = if i < pC H then nP + 1 else pP H i
  --> ⊢ g2 l p H i y = bf (nP + 1) (fun a b => p a b + tau y * p b a) (fun x => rB l H x r) (fB l (pQ H i))
  have e (x) : rB l H x r = ∑ u ≺ (pLn H i), pCf l H i u * fB l (pFn H i u) x := by
    have := ((h.fpairs.2 H hH).1 i a).1.ne
    --> this : pP H i ≠ nP + 1
    by_cases c : i < pC H <;> simp [rB, fBx, b, pLn, pCf, pFn, c, corev h hl, this]
  simp only [g2, e, bf, pv, dot, mul_add, sum_add_distrib]; refine congrArg₂ _ ?_ ?_ <;> sp
lemma gS2_eq (h : Facts) {l} (hl : l < 3) (p) {s k} (hs : s < 7) (hk : k < sK s) :
    gS2 l p s k = ∑ r ≺ (sRn s k), bf (nP+1) (fun a b => p a b + tau (sTy s k) * p b a) (rB l (sH s) · (sR0 s k+r)) (sYf l s k r) := scg fun r hr => by
  --> ⊢ ∑ t ∈ range (rL (sH s) (sR0 s k + r)), sX s k r t * g2 l p (sH s) (sI s k r t) (sTy s k) = bf (nP + 1) (fun a b => p a b + tau (sTy s k) * p b a) (fun x => rB l (sH s) x (sR0 s k + r)) (sYf l s k r)
  rw [scg fun t ht => congrArg (sX s k r t * ·) (show g2 l p _ (sI s k r t) _ = _ from g2_row h hl p (by unfold sH; split_ifs <;> omega) (by have := ((h.fsets s hs).2 k hk).1; omega) ht _)]
  --> ⊢ ∑ i ∈ range (rL (sH s) (sR0 s k + r)), sX s k r i * bf (nP + 1) … … (fB l (pQ (sH s) (rO (sH s) (sR0 s k + r) + i))) = bf (nP + 1) (fun a b => p a b + tau (sTy s k) * p b a) (fun x => rB l (sH s) x (sR0 s k + r)) (sYf l s k r)
  simp only [bf, sYf, sI]; sp
lemma bf_d2 (n m) (p : ℕ → ℕ → ℝ) (τ : ℝ) (x y : ℕ → ℕ → ℝ) : ∑ r ≺ m, bf n (fun a b => p a b + τ * p b a) (x r) (y r) = d2 n (fun a b => (∑ r ≺ m, x r a * y r b) + τ * ∑ r ≺ m, x r b * y r a) p := by
  simp only [bf, d2, mul_add, add_mul, sum_add_distrib]; /-> ⊢ ∑ x_1 ∈ range m, ∑ x_2 ∈ range n, ∑ x_3 ∈ range n, x x_1 x_2 * y x_1 x_3 * p x_2 x_3 + ∑ x_1 ∈ range m, ∑ x_2 ∈ range n, ∑ x_3 ∈ range n, x x_1 x_2 * y x_1 x_3 * (τ * p x_3 x_2) = ∑ x_1 ∈ range n, ∑ x_2 ∈ range n, (∑ r ∈ range m, x r x_1 * y r x_2) * p x_1 x_2 + ∑ x_1 ∈ range n, ∑ x_2 ∈ range n, (τ * ∑ r ∈ range m, x r x_2 * y r x_1) * p x_1 x_2 -/ refine congrArg₂ _ ?_ ?_ <;> sp
def w2 (l s : ℕ) (p : ℕ → ℕ → ℝ) : ℝ := ∑ k ≺ (sK s), gS2 l p s k^2
lemma w2_eq (h : Facts) {s} (hs : s < 6) (L : ℕ → ℝ) (V : ℕ → ℕ → ℝ) (hV : s%2 = 1 → ∀ a b, V b a = -V a b) :
    w2 (s/2) s (blk 0 L (fun a => tau (s%2) * L a) V) = cJb (s/2)^2 * inS (s/2) V + (∑ k ≺ (pC 0), dot nP (sCr s · k) L^2) + ∑ k ≺ (nX (s%2)), d2 (nP+1) (sF s k) (blk 0 L (fun a => tau (s%2) * L a) V)^2 := by
  have hl : s/2 < 3 := by omega
  have K : sK s = nI*nI + pC 0 + nX (s%2) := if_pos hs
  have P (x y) : bf (nP+1) (fun a b => blk 0 L (fun a => tau (s%2) * L a) V a b + tau (s%2) * blk 0 L (fun a => tau (s%2) * L a) V b a) x y = (1+s%2 : ℕ) * bf (nP+1) (blk 0 L (fun a => tau (s%2) * L a) V) x y := by
    simp only [bf, mul_sum]; refine scg fun a _ => scg fun b _ => ?_
    --> a : ℕ;  x✝¹ : a < nP + 1;  b : ℕ;  x✝ : b < nP + 1
    --> ⊢ x a * y b * (… + …) = ↑(1 + s % 2) * (x a * y b * blk 0 L (fun a => tau (s % 2) * L a) V a b)
    rcases Nat.mod_two_eq_zero_or_one s with k | k; /-> k : s % 2 = 0 -/ simp [k, tau]
    --> k : s % 2 = 1
    rcases a with _ | a <;> rcases b with _ | b <;> simp [k, tau, blk, cs] <;> (try rw [hV k a b]) <;> ring
  rw [w2, scg fun k hk => congrArg (·^2) (gS2_eq h hl _ (by omega) hk), K, sum_range_add, sum_range_add, inS, ← sum_dm, mul_sum]
  refine congrArg₂ _ (congrArg₂ _ ?_ ?_) ?_ <;> refine scg fun k hk => ?_ <;> simp (disch := omega) only [sRn, sR0, sTy, sH, if_pos, if_neg, zero_add]
  --> k : ℕ;  hk : k < nI * nI
  --> ⊢ (∑ x ∈ range mE, bf (nP + 1) (fun a b => blk 0 L (fun a => tau (s % 2) * L a) V a b + tau (s % 2) * blk 0 L (fun a => tau (s % 2) * L a) V b a) (fun x_1 => rB (s / 2) 0 x_1 (1 + x)) (sYf (s / 2) s k x)) ^ 2 = cJb (s / 2) ^ 2 * bf nP V (cV (s / 2) (k / nI)) (cV (s / 2) (k % nI)) ^ 2
  · rw [← mul_pow]; refine congrArg (·^2) (Eq.trans ?_ (b := cJb (s/2) * bf (nP+1) (blk 0 L (fun a => tau (s%2) * L a) V) (cs 0 (cV (s/2) (k/nI))) (cs 0 (cV (s/2) (k%nI)))) (by simp [bf_blk]))
    --> ⊢ ∑ x ∈ range mE, … = cJb (s / 2) * bf (nP + 1) (blk 0 L (fun a => tau (s % 2) * L a) V) (cs 0 (cV (s / 2) (k / nI))) (cs 0 (cV (s / 2) (k % nI)))
    rw [← cUv h hl, ← cUv h hl, ← pv_bf, mul_sum]; refine scg fun r hr => ?_
    --> r : ℕ;  hr : r < mE
    --> ⊢ bf (nP + 1) … (fun x => rB (s / 2) 0 x (1 + r)) (sYf (s / 2) s k r) = cJb (s / 2) * ∑ b ∈ range mE, cU (s / 2) (k / nI) r * cU (s / 2) (k % nI) b * pv (s / 2) … (eS r) (eS b)
    obtain ⟨a, b, c⟩ := h.frows.2 r hr
    --> a : rP 0 (1 + r) = eS r;  b : rL 0 (1 + r) = mE;  c : ∀ t < mE, pQ 0 (rO 0 (1 + r) + t) = eS t
    rw [P]; simp (disch := omega) only [bf, sYf, sX, sI, sR0, sH, if_pos, rB, a, b, fBx, if_neg (eS_lt h hr).ne, pv, dot, mul_sum, sum_mul]
    refine rot3.trans (scg fun t ht => scg fun x _ => scg fun y _ => ?_); rw [c t ht]; /-> t : ℕ;  ht : t < mE;  x : ℕ;  x✝¹ : x < nP + 1;  y : ℕ;  x✝ : y < nP + 1  ⊢ ↑(1 + s % 2) * (fB (s / 2) (eS r) x * (cJb (s / 2) / ↑(1 + s % 2) * cU (s / 2) (k / nI) r * cU (s / 2) (k % nI) t * fB (s / 2) (eS t) y) * blk 0 L (fun a => tau (s % 2) * L a) V x y) = cJb (s / 2) * (cU (s / 2) (k / nI) r * cU (s / 2) (k % nI) t * (fB (s / 2) (eS r) x * (fB (s / 2) (eS t) y * blk 0 L (fun a => tau (s % 2) * L a) V x y))) -/ field_simp
  --> k : ℕ;  hk : k < pC 0
  --> ⊢ (∑ x ∈ range 1, bf (nP + 1) (fun a b => blk 0 L (fun a => tau (s % 2) * L a) V a b + tau (s % 2) * blk 0 L (fun a => tau (s % 2) * L a) V b a) (fun x_1 => rB (s / 2) 0 x_1 x) (sYf (s / 2) s (nI * nI + k) x)) ^ 2 = dot nP (fun x => sCr s x k) L ^ 2
  · rw [sum_range_one, P]; simp only [rB, h.frows.1, fBx, if_true]
    --> ⊢ (↑(1 + s % 2) * bf (nP + 1) (blk 0 L (fun a => tau (s % 2) * L a) V) (fun x => dlt x 0) (sYf (s / 2) s (nI * nI + k) 0)) ^ 2 = dot nP (fun x => sCr s x k) L ^ 2
    rw [dlt0, show sYf (s/2) s (nI*nI+k) 0 = cs (sYf (s/2) s (nI*nI+k) 0 0) fun a => sYf (s/2) s (nI*nI+k) 0 (a+1) from funext fun a => by cases a <;> rfl, bf_blk]
    --> ⊢ (↑(1 + s % 2) * ((1 * sYf (s / 2) s (nI * nI + k) 0 0 * 0 + 1 * dot nP (fun a => sYf (s / 2) s (nI * nI + k) 0 (a + 1)) L + sYf (s / 2) s (nI * nI + k) 0 0 * dot nP (fun x => 0) fun a => tau (s % 2) * L a) + bf nP V (fun x => 0) fun a => sYf (s / 2) s (nI * nI + k) 0 (a + 1))) ^ 2 = dot nP (fun x => sCr s x k) L ^ 2
    simp only [dot, bf, sCr, mul_assoc, ← mul_sum, zero_mul, mul_zero, sum_const_zero]; /-> ⊢ (↑(1 + s % 2) * (0 + 1 * ∑ x ∈ range nP, sYf (s / 2) s (nI * nI + k) 0 (x + 1) * L x + 0 + 0)) ^ 2 = (↑(1 + s % 2) * ∑ i ∈ range nP, sYf (s / 2) s (nI * nI + k) 0 (i + 1) * L i) ^ 2 -/ ring
  --> k : ℕ;  hk : k < nX (s % 2)
  --> ⊢ (∑ x ∈ range (rN 0), bf (nP + 1) (fun a b => blk 0 L (fun a => tau (s % 2) * L a) V a b + tau (s % 2) * blk 0 L (fun a => tau (s % 2) * L a) V b a) (fun x_1 => rB (s / 2) 0 x_1 x) (sYf (s / 2) s (nI * nI + pC 0 + k) x)) ^ 2 = …
  · rw [bf_d2]; refine congrArg (fun F => d2 _ F _^2) ?_; funext a b; /-> a b : ℕ  ⊢ ∑ r ∈ range (rN 0), rB (s / 2) 0 a r * sYf (s / 2) s (nI * nI + pC 0 + k) r b + tau (s % 2) * ∑ r ∈ range (rN 0), rB (s / 2) 0 b r * sYf (s / 2) s (nI * nI + pC 0 + k) r a = sF s k a b -/ simp only [sF, sG, if_pos hk, sY2]
def Kf (l : ℕ) (x : ℝ) (f : ℕ → ℝ) : ℝ := ∑ a ≺ nP, ad l a * (f a + ag l a * x)^2
lemma omg_pos (h : Facts) (g b : ℕ) : 0 < omg chi g b := by
  have ⟨a,b,_⟩ := h.facon; have : 0 ≤ chi * g := by positivity
  --> a : 0 < chi;  b : chi < 2 / 3
  --> right✝ : ∀ l < 3, 0 < aDe l ∧ 0 < axp l ∧ 0 < acO l ∧ 1.5 * cJb l ^ 2 < acX l ∧ ∑ a ∈ range nP, az l a ^ 2 < 1 ∧ (∀ a < nP, 0 < ad l a ∧ 0 < aw l a) ∧ 2 * aDe l * ∑ a ∈ range nP, ∑ b ∈ range nP, at3 l a b ^ 2 / aw l b < 1 ∧ aei l < -2 * (2 * ak1 l + 3 * ak2 l)
  --> ⊢ 0 < omg chi (↑g) b✝
  unfold omg s0; /-> ⊢ 0 < (1 / 3 - chi / 2 * if b✝ = 0 then 1 else 0) + chi * ↑g -/ split_ifs <;> linarith
lemma ad_pos (h : Facts) {l a} (hl : l < 3) (ha : a < nP) : 0 < ad l a ∧ 0 < aw l a := (h.facon.2.2 l hl).2.2.2.2.2.1 a ha
def gD (l N g : ℕ) (L : ℕ → ℝ) : ℝ := ∑ b ≺ N, (2 * ak1 l + ak2 l / omg chi g b) * L b^2
lemma slot (h : Facts) {l} (hl : l < 3) {N} (hN : nP ≤ N) (g : ℕ) (L : ℕ → ℝ) (V X : ℕ → ℕ → ℝ) :
    0 ≤ (∑ b ≺ N, omg chi g b * Kf l (L b) (V · b)) + 2 * (∑ b ≺ N, L b * dot nP (ag2 l) (V · b)) + gD l N g L +
      ∑ b ≺ nP, ∑ a ≺ nP, ((2*X a b*V a b + X a b^2) * (ad l a * omg chi g b) + 2*X a b*(ad l a * omg chi g b * ag l a + ag2 l a)*L b) := by
  let F (b a) := (ad l a * omg chi g b * (V a b + ag l a * L b) + ag2 l a * L b)^2 / (ad l a * omg chi g b)
  have e : (∑ b ≺ N, omg chi g b * Kf l (L b) (V · b)) + 2 * (∑ b ≺ N, L b * dot nP (ag2 l) (V · b)) + gD l N g L = ∑ b ≺ N, ∑ a ≺ nP, F b a := by
    simp only [Kf, gD, ak1, ak2, dot, mul_sum, sum_div, sum_mul, ← sum_add_distrib]; refine scg fun b _ => scg fun a ha => ?_
    --> b : ℕ;  x✝ : b < N;  a : ℕ;  ha : a < nP
    --> ⊢ omg chi (↑g) b * (ad l a * (V a b + ag l a * L b) ^ 2) + 2 * (L b * (ag2 l a * V a b)) + (2 * (ag2 l a * ag l a) + ag2 l a ^ 2 / ad l a / omg chi (↑g) b) * L b ^ 2 = F b a
    have := omg_pos h g b; have := (ad_pos h hl ha).1; simp only [F]; field_simp; /-> this✝ : 0 < omg chi (↑g) b;  this : 0 < ad l a  ⊢ omg chi (↑g) b * ad l a * (omg chi (↑g) b * ad l a * (V a b + ag l a * L b) ^ 2 + V a b * L b * 2 * ag2 l a) + L b ^ 2 * ag2 l a * (omg chi (↑g) b * ad l a * ag l a * 2 + ag2 l a) = (omg chi (↑g) b * ad l a * (V a b + ag l a * L b) + L b * ag2 l a) ^ 2 -/ ring
  rw [e]; refine le_trans ?_ (add_le_add (sum_le_sum_of_subset_of_nonneg (range_mono hN) fun b _ _ => sum_nonneg fun a ha => ?_) le_rfl)
  --> ⊢ 0 ≤ ∑ i ∈ range nP, ∑ a ∈ range nP, F i a + …
  · simp only [← sum_add_distrib]; refine sum_nonneg fun b _ => sum_nonneg fun a ha => ?_
    --> b : ℕ;  x✝ : b ∈ range nP;  a : ℕ;  ha : a ∈ range nP  ⊢ 0 ≤ F b a + …
    have := omg_pos h g b; have := (ad_pos h hl (mem_range.1 ha)).1
    --> this✝ : 0 < omg chi (↑g) b;  this : 0 < ad l a
    refine (show 0 ≤ (ad l a * omg chi g b * (V a b + ag l a * L b + X a b) + ag2 l a * L b)^2 / (ad l a * omg chi g b) by positivity).trans_eq ?_
    --> ⊢ (ad l a * omg chi (↑g) b * (V a b + ag l a * L b + X a b) + ag2 l a * L b) ^ 2 / (ad l a * omg chi (↑g) b) = …
    simp only [F]; field_simp; /-> ⊢ (… + L b * ag2 l a) ^ 2 = (ad l a * omg chi (↑g) b * (V a b + ag l a * L b) + L b * ag2 l a) ^ 2 + ad l a * omg chi (↑g) b * X a b * (ad l a * omg chi (↑g) b * (V a b * 2 + X a b) + L b * 2 * …) -/ ring
  --> b : ℕ;  x✝¹ : b ∈ range N;  x✝ : b ∉ range nP;  a : ℕ;  ha : a ∈ range nP  ⊢ 0 ≤ F b a
  · have := omg_pos h g b; have := (ad_pos h hl (mem_range.1 ha)).1; /-> this✝ : 0 < omg chi (↑g) b;  this : 0 < ad l a -/ positivity
def jJ (s N g : ℕ) (L : ℕ → ℝ) : ℝ := (∑ k ≺ (pC 0), dot nP (sCr s · k) L^2) + (∑ k ≺ (nX (s%2)), dot nP (aLW s g · k) L^2) - (1+s%2 : ℕ) * gD (s/2) N g L
lemma class2 (h : Facts) {s} (hs : s < 6) {N} (hN : nP ≤ N) {g : ℕ} (hg : g < 2) (L : ℕ → ℝ) (V : ℕ → ℕ → ℝ) (hV : s%2 = 1 → ∀ a b, V b a = -V a b) :
    jJ s N g L + cJb (s/2)^2 * inS (s/2) V ≤ w2 (s/2) s (blk 0 L (fun a => tau (s%2) * L a) V) + (∑ b ≺ N, omg chi g b * Kf (s/2) (L b) (V · b)) + 2 * (∑ b ≺ N, L b * dot nP (ag2 (s/2)) (V · b))
      + (∑ a ≺ N, omg chi g a * Kf (s/2) (tau (s%2) * L a) (V a ·)) + 2 * ∑ a ≺ N, tau (s%2) * L a * dot nP (ag2 (s/2)) (V a ·) := by
  have hl : s/2 < 3 := by omega
  rw [w2_eq h hs L V hV, jJ]
  --> ⊢ ∑ k ∈ range (pC 0), dot nP (fun x => sCr s x k) L ^ 2 + ∑ k ∈ range (nX (s % 2)), dot nP (fun x => aLW s g x k) L ^ 2 - ↑(1 + s % 2) * gD (s / 2) N g L + cJb (s / 2) ^ 2 * inS (s / 2) V ≤ (((cJb (s / 2) ^ 2 * inS (s / 2) V + ∑ k ∈ range (pC 0), dot nP (fun x => sCr s x k) L ^ 2 + ∑ k ∈ range (nX (s % 2)), d2 (nP + 1) (sF s k) … ^ 2 + …) + …) + …) + …
  obtain ⟨y, ey⟩ : ∃ y : ℕ → ℝ, ∀ k, dot nP (aLW s g · k) L = y k := ⟨_, fun _ => rfl⟩
  obtain ⟨z, ez⟩ : ∃ z : ℕ → ℝ, ∀ k, z k = ∑ i ≺ (nX (s%2)), y i * aL s g i k := ⟨_, fun _ => rfl⟩
  obtain ⟨T, eT⟩ : ∃ T : ℕ → ℕ → ℝ, ∀ a b, T a b = ∑ k ≺ (nX (s%2)), z k * sF s k a b := ⟨_, fun _ _ => rfl⟩
  have s1 := slot h hl hN g L V fun a b => T (a+1) (b+1) * aiD (s/2) g a b
  have s2 := slot h hl hN g (fun a => tau (s%2) * L a) (fun a b => V b a) fun a b => T (b+1) (a+1) * aiD (s/2) g a b
  have e0 : gD (s/2) N g L + gD (s/2) N g (fun a => tau (s%2) * L a) = (1+s%2 : ℕ) * gD (s/2) N g L := by
    rcases Nat.mod_two_eq_zero_or_one s with k | k <;> simp [k, tau, gD]; /-> k : s % 2 = 1  ⊢ ∑ b ∈ range N, (2 * ak1 (s / 2) + ak2 (s / 2) / omg chi (↑g) b) * L b ^ 2 + ∑ b ∈ range N, (2 * ak1 (s / 2) + ak2 (s / 2) / omg chi (↑g) b) * L b ^ 2 = 2 * ∑ b ∈ range N, (2 * ak1 (s / 2) + ak2 (s / 2) / omg chi (↑g) b) * L b ^ 2 -/ ring
  have p := psd_qf (h.fag s hs g hg) y
  --> p : 0 ≤ qf (nX (s % 2)) (fun i j => dlt i j - ∑ p ∈ range (nX (s % 2)), ∑ q ∈ range (nX (s % 2)), aL s g i p * aG s g p q * aL s g j q) y
  rw [qf_sub, show qf _ (fun i j => ∑ p ≺ (nX (s%2)), _) y = qf (nX (s%2)) (fun i j => aG s g i j) z by simp only [qf, ez]; sp] at p
  --> p : 0 ≤ qf (nX (s % 2)) dlt y - qf (nX (s % 2)) (fun i j => aG s g i j) z
  rw [show dlt = fun i j => if i = j then 1 else 0 from rfl] at p; simp only [aG, dlt, qf_add, qf_diag, one_mul] at p
  --> p : 0 ≤ ∑ x ∈ range (nX (s % 2)), y x ^ 2 - (∑ x ∈ range (nX (s % 2)), z x ^ 2 + qf (nX (s % 2)) (fun i j => ∑ a ∈ range nP, ∑ b ∈ range nP, sF s i (a + 1) (b + 1) * sF s j (a + 1) (b + 1) * aiD (s / 2) g a b) z)
  rw [show qf _ _ z = ∑ a ≺ nP, ∑ b ≺ nP, T (a+1) (b+1)^2 * aiD (s/2) g a b by simp only [qf, eT]; sp] at p
  --> p : 0 ≤ ∑ x ∈ range (nX (s % 2)), y x ^ 2 - (∑ x ∈ range (nX (s % 2)), z x ^ 2 + ∑ a ∈ range nP, ∑ b ∈ range nP, T (a + 1) (b + 1) ^ 2 * aiD (s / 2) g a b)
  have q := sle (nX (s%2)) fun k => two_mul_le_add_sq (z k) (d2 (nP+1) (sF s k) (blk 0 L (fun a => tau (s%2) * L a) V))
  --> q : ∑ i ∈ range (nX (s % 2)), 2 * z i * d2 (nP + 1) (sF s i) (blk 0 L (fun a => tau (s % 2) * L a) V) ≤ ∑ i ∈ range (nX (s % 2)), (z i ^ 2 + d2 (nP + 1) (sF s i) (blk 0 L (fun a => tau (s % 2) * L a) V) ^ 2)
  rw [sum_add_distrib, show ∑ k ≺ (nX (s%2)), 2 * z k * _ = 2 * d2 (nP+1) T (blk 0 L (fun a => tau (s%2) * L a) V) by simp only [d2, eT]; sp, d2_blk] at q
  --> q : 2 * ((T 0 0 * 0 + dot nP (fun b => T 0 (b + 1)) L + dot nP (fun a => T (a + 1) 0) fun a => tau (s % 2) * L a) + d2 nP (fun a b => T (a + 1) (b + 1)) V) ≤ ∑ x ∈ range (nX (s % 2)), z x ^ 2 + ∑ x ∈ range (nX (s % 2)), d2 (nP + 1) (sF s x) … ^ 2
  have e1 : ∑ k ≺ (nX (s%2)), y k^2 = ∑ b ≺ nP, (∑ k ≺ (nX (s%2)), z k * aW s g k b) * L b := by
    rw [scg (g := fun k => y k * dot nP (aLW s g · k) L) fun k _ => by rw [ey, sq]]; simp only [ez, dot, aLW]; /-> ⊢ ∑ i ∈ range (nX (s % 2)), y i * ∑ i_1 ∈ range nP, (∑ k ∈ range (nX (s % 2)), aL s g i k * aW s g k i_1) * L i_1 = ∑ x ∈ range nP, (∑ x_1 ∈ range (nX (s % 2)), (∑ i ∈ range (nX (s % 2)), y i * aL s g i x_1) * aW s g x_1 x) * L x -/ sp
  have e2 (b) : ∑ k ≺ (nX (s%2)), z k * aW s g k b = T 0 (b+1) + tau (s%2) * T (b+1) 0 - ∑ a ≺ nP, (T (a+1) (b+1) + tau (s%2) * T (b+1) (a+1)) * aiD (s/2) g a b * (ad (s/2) a * omg chi g b * ag (s/2) a + ag2 (s/2) a) := by
    simp only [aW, eT, mul_sub, sum_sub_distrib, show aom g b = omg chi g b from rfl]; refine congrArg₂ _ ?_ ?_ <;> simp only [mul_sum, ← sum_add_distrib] <;> sp
  simp only [sum_add_distrib] at s1 s2; simp only [ey]; simp only [e2] at e1
  --> e1 : ∑ k ∈ range (nX (s % 2)), y k ^ 2 = ∑ x ∈ range nP, (T 0 (x + 1) + tau (s % 2) * T (x + 1) 0 - ∑ a ∈ range nP, (T (a + 1) (x + 1) + tau (s % 2) * T (x + 1) (a + 1)) * aiD (s / 2) g a x * (ad (s / 2) a * omg chi (↑g) x * ag (s / 2) a + ag2 (s / 2) a)) * L x
  --> ⊢ … + ∑ x ∈ range (nX (s % 2)), y x ^ 2 - ↑(1 + s % 2) * gD (s / 2) N g L + cJb (s / 2) ^ 2 * inS (s / 2) V ≤ …
  have e3 : (∑ b ≺ nP, ∑ a ≺ nP, (2*(T (a+1) (b+1) * aiD (s/2) g a b)*V a b + (T (a+1) (b+1) * aiD (s/2) g a b)^2) * (ad (s/2) a * omg chi g b)) +
      (∑ b ≺ nP, ∑ a ≺ nP, (2*(T (b+1) (a+1) * aiD (s/2) g a b)*V b a + (T (b+1) (a+1) * aiD (s/2) g a b)^2) * (ad (s/2) a * omg chi g b)) =
      2 * d2 nP (fun a b => T (a+1) (b+1)) V + ∑ a ≺ nP, ∑ b ≺ nP, T (a+1) (b+1)^2 * aiD (s/2) g a b := by
    rw [rot2]; simp only [d2, mul_sum, ← sum_add_distrib]; refine scg fun a ha => scg fun b hb => ?_
    --> a : ℕ;  ha : a < nP;  b : ℕ;  hb : b < nP
    --> ⊢ … + (2 * (T (a + 1) (b + 1) * aiD (s / 2) g b a) * V a b + (T (a + 1) (b + 1) * aiD (s / 2) g b a) ^ 2) * (ad (s / 2) b * omg chi (↑g) a) = 2 * (T (a + 1) (b + 1) * V a b) + …
    have := omg_pos h g b; have := (ad_pos h hl ha).1; have := omg_pos h g a; have := (ad_pos h hl hb).1
    --> this✝² : 0 < omg chi (↑g) b;  this✝¹ : 0 < ad (s / 2) a;  this✝ : 0 < omg chi (↑g) a
    --> this : 0 < ad (s / 2) b
    simp only [aiD, show ∀ b, aom g b = omg chi g b from fun _ => rfl]; field_simp; ring
  have e4 : 2 * (∑ k ≺ (nX (s%2)), y k^2) + (∑ b ≺ nP, ∑ a ≺ nP, 2*(T (a+1) (b+1) * aiD (s/2) g a b)*(ad (s/2) a * omg chi g b * ag (s/2) a + ag2 (s/2) a)*L b)
      + (∑ b ≺ nP, ∑ a ≺ nP, 2*(T (b+1) (a+1) * aiD (s/2) g a b)*(ad (s/2) a * omg chi g b * ag (s/2) a + ag2 (s/2) a)*(tau (s%2) * L b)) = 2 * dot nP (fun b => T 0 (b+1)) L + 2 * dot nP (fun a => T (a+1) 0) (fun a => tau (s%2) * L a) := by
    rw [e1]; simp only [dot, mul_sum, ← sum_add_distrib]; refine scg fun b _ => ?_
    --> b : ℕ;  x✝ : b < nP  ⊢ (long)
    rw [add_assoc, ← sum_add_distrib, show ∑ a ≺ nP, (_ + _ : ℝ) = 2 * ((∑ a ≺ nP, (T (a+1) (b+1) + tau (s%2) * T (b+1) (a+1)) * aiD (s/2) g a b * (ad (s/2) a * omg chi g b * ag (s/2) a + ag2 (s/2) a)) * L b) by sp]; /-> ⊢ 2 * ((T 0 (b + 1) + tau (s % 2) * T (b + 1) 0 - ∑ a ∈ range nP, (T (a + 1) (b + 1) + tau (s % 2) * T (b + 1) (a + 1)) * aiD (s / 2) g a b * …) * L b) + 2 * ((∑ a ∈ range nP, (T (a + 1) (b + 1) + tau (s % 2) * T (b + 1) (a + 1)) * aiD (s / 2) g a b * …) * L b) = 2 * (T 0 (b + 1) * L b) + 2 * (T (b + 1) 0 * (tau (s % 2) * L b)) -/ ring
  linarith only [s1, s2, e0, p, q, e3, e4]
def wM (l : ℕ) (p : ℕ → ℕ → ℝ) : ℝ := max (max (∑ k ≺ (nA+1), g1 l p k^2) (w2 l 6 p)) (max (max (w2 l (2*l) p) (w2 l (2*l) fun a b => p b a)) (w2 l (2*l+1) p))
lemma wM_le (h : Facts) {l} (hl : l < 3) {p v} (b : Baz l p v) : wM l p ≤ v := by
  have t : Baz l (fun a b => p b a) v := fun κ s e z k => by
    --> κ : Type;  s : Finset κ;  e : κ → ℕ × ℕ;  z : κ → ℝ;  k : ∀ k ∈ s, okP (e k)
    --> ⊢ 2 * ∑ k ∈ s, z k * (fun x => pv l (fun a b => p b a) x.1 x.2) (e k) ≤ v + ∑ k ∈ s, z k * ∑ l ∈ s, z l * (fun x y => r12 x.1 x.2 y.1 y.2) (e k) (e l) + 1e-21 * (∑ k ∈ s, |z k|) ^ 2
    have := b κ s (fun k => (e k).swap) z fun i hi => (k i hi).symm
    --> this : 2 * ∑ k ∈ s, z k * (fun x => pv l p x.1 x.2) (e k).swap ≤ v + ∑ k ∈ s, z k * ∑ l ∈ s, z l * (fun x y => r12 x.1 x.2 y.1 y.2) (e k).swap (e l).swap + 1e-21 * (∑ k ∈ s, |z k|) ^ 2
    have e (a b) : pv l (fun a b => p b a) a b = pv l p b a := by simp only [pv, dot]; /-> ⊢ ∑ x ∈ range (nP + 1), fB l a x * ∑ x_1 ∈ range (nP + 1), fB l b x_1 * p x_1 x = ∑ i ∈ range (nP + 1), fB l b i * ∑ i_1 ∈ range (nP + 1), fB l a i_1 * p i i_1 -/ sp
    --> ⊢ 2 * ∑ k ∈ s, z k * … (e✝ k) ≤ v + ∑ k ∈ s, z k * ∑ l ∈ s, z l * (fun x y => r12 x.1 x.2 y.1 y.2) (e✝ k) (e✝ l) + 1e-21 * (∑ k ∈ s, |z k|) ^ 2
    simpa only [e, Prod.fst_swap, Prod.snd_swap, r12_sw (Prod.fst _) (Prod.snd _)] using this
  refine max_le (max_le (set1 h hl b) ?_) (max_le (max_le ?_ ?_) ?_) <;> exact set2 h hl (by omega) (by omega) (by with_reducible assumption)
lemma wM_neg (l) (p : ℕ → ℕ → ℝ) : wM l (fun a b => -p a b) = wM l p := by
  have e (p : ℕ → ℕ → ℝ) (a b) : pv l (fun a b => -p a b) a b = -pv l p a b := by simp only [pv, dot_neg]
  simp only [wM, w2, g1, gS2, g2, e, mul_neg, ← neg_add, sum_neg_distrib, neg_sq]
lemma qf_cs (n M x f) : qf (n+1) M (cs x f) = M 0 0 * x^2 + x * dot n (fun a => M 0 (a+1)) f + x * dot n (fun a => M (a+1) 0) f + qf n (fun a b => M (a+1) (b+1)) f := by
  have e (a : ℕ) : f a * M (a+1) 0 * x = x * (M (a+1) 0 * f a) := by ring
  simp only [qf, sum_range_succ', cs, sum_add_distrib, dot, e, mul_assoc x, ← mul_sum]; /-> ⊢ ∑ x ∈ range n, ∑ x_1 ∈ range n, f x * M (x + 1) (x_1 + 1) * f x_1 + x * ∑ i ∈ range n, M 0 (i + 1) * f i + (x * ∑ i ∈ range n, M (i + 1) 0 * f i + x * (M 0 0 * x)) = M 0 0 * x ^ 2 + x * ∑ x ∈ range n, M 0 (x + 1) * f x + x * ∑ i ∈ range n, M (i + 1) 0 * f i + ∑ x ∈ range n, ∑ x_1 ∈ range n, f x * M (x + 1) (x_1 + 1) * f x_1 -/ ring
def w3 (l : ℕ) (V : ℕ → ℕ → ℝ) : ℝ := w2 l 6 (blk 0 (fun _ => 0) (fun _ => 0) V)
set_option maxHeartbeats 4000000 in
theorem coreout (h : Facts) {l} (hl : l < 3) {N} (hN : nP ≤ N) {c} (hc : A5 c) :
    6 * ((∑ a ≺ N, ∑ b ≺ N, ∑ j ≺ N, vD l a b j * Ph c a b j^2) + (∑ r ≺ 4, dot nV (ax l r) (Ph c · 0 0)^2) + 2 * (∑ d ≺ N, w3 l (Ph c · d ·)) + ∑ j ≺ N, w3 l (Ph c · · j)) ≤
      Tot (N+1) (qf (nP+1) (fMM l)) (wM l) c - aE l * n5 (N+1) c := by
  obtain ⟨k1,k2,k3,k4,k5,-,k7,k8⟩ := h.facon.2.2 l hl
  --> k1 : 0 < aDe l;  k2 : 0 < axp l;  k3 : 0 < acO l;  k4 : 1.5 * cJb l ^ 2 < acX l
  --> k5 : ∑ a ∈ range nP, az l a ^ 2 < 1
  --> k7 : 2 * aDe l * ∑ a ∈ range nP, ∑ b ∈ range nP, at3 l a b ^ 2 / aw l b < 1
  --> k8 : aei l < -2 * (2 * ak1 l + 3 * ak2 l)
  obtain ⟨-,v0,v1,-⟩ := h.fsz
  --> v0 : nV < nP;  v1 : 0 < nV
  let t (a b) := tr nP (fun a => tr nP (at3 l a) b) a
  have t1 {r} (hr : r < nP) : t r = tr nP (at3 l r) := funext fun b => if_pos hr
  have t0 {r} (hr : nP ≤ r) : t r = fun _ => 0 := funext fun b => if_neg hr.not_gt
  --> t0 : ∀ {r : ℕ}, nP ≤ r → t r = fun x => 0
  have td (V) : d2 N t V = d2 nP (at3 l) V := (sum_tr hN fun a _ k => by simp [t0 k]).trans (scg fun a k => by rw [t1 k]; /-> V : ℕ → ℕ → ℝ;  a : ℕ;  k : a < nP  ⊢ ∑ j ∈ range N, tr nP (at3 l a) j * V a j = ∑ j ∈ range nP, at3 l a j * V a j -/ exact dot_tr hN ..)
  have tt : d2 N t t = ∑ a ≺ nP, ∑ b ≺ nP, at3 l a b * at3 l a b := (td t).trans (scg fun a k => scg fun b m => by rw [t1 k, tr, if_pos m])
  have nt (f) : nr N (tr nP f) = nr nP f := (sum_tr hN fun a _ k => by simp [tr, k.not_gt]).trans (scg fun a k => by rw [tr, if_pos k])
  have I2 (V : ℕ → ℕ → ℝ) : (∑ b ≺ N, cJb l^2 * (eI l (V · b) - 1/2 * nr N (V · b))) + (∑ a ≺ N, cJb l^2 * (eI l (V a ·) - 1/2 * nr N (V a ·))) ≤ cJb l^2 * inS l V := by
    have := mul_le_mul_of_nonneg_left (inS_le h hl hN V) (sq_nonneg (cJb l)); simp only [nr]; sn; rw [rot2 (f := fun b a => V a b^2)]; /-> this : cJb l ^ 2 * ((∑ b ∈ range N, eI l fun x => V x b) + ∑ a ∈ range N, eI l fun x => V a x) ≤ cJb l ^ 2 * (inS l V + ∑ a ∈ range N, ∑ b ∈ range N, V a b ^ 2)  ⊢ cJb l ^ 2 * ((∑ x ∈ range N, eI l fun x_1 => V x_1 x) - 1 / 2 * ∑ b ∈ range N, ∑ a ∈ range N, V b a ^ 2) + cJb l ^ 2 * ((∑ x ∈ range N, eI l fun x_1 => V x x_1) - 1 / 2 * ∑ i ∈ range N, ∑ x ∈ range N, V i x ^ 2) ≤ cJb l ^ 2 * inS l V -/ linarith only [this]
  have en (f : ℕ → ℝ) : eI l (fun a => -f a) = eI l f := by simp only [eI, dot_neg, neg_sq]
  have nn (f : ℕ → ℝ) : nr N (fun a => -f a) = nr N f := by simp only [nr, neg_sq]
  have Kn (x) (f : ℕ → ℝ) : Kf l (-x) (fun a => -f a) = Kf l x f := scg fun _ _ => by ring
  have sw {V : ℕ → ℕ → ℝ} (hV : ∀ a b, V b a = -V a b) (F : (ℕ → ℝ) → ℝ) (e : ∀ f : ℕ → ℝ, F (fun a => -f a) = F f) (a) : F (V a ·) = F (V · a) := (congrArg F (funext fun b => hV b a)).trans (e _)
  have a1 : 2*l/2 = l := by omega
  have a2 : (2*l+1)/2 = l := by omega
  have a3 : 2*l%2 = 0 := by omega
  have a4 : (2*l+1)%2 = 1 := by omega
  have τ0 : tau 0 = 0 := by simp [tau]
  have τ1 : tau 1 = -1 := by simp [tau]
  have G {g : ℝ} (k : g = 0 ∨ g = 1) : ∃ n < 2, g = (n:ℕ) ∧ ∀ F : ℕ → ℝ, F 0 + g * (F 1 - F 0) = F n := by rcases k with rfl | rfl; /-> ⊢ ∃ n < 2, 0 = ↑n ∧ ∀ (F : ℕ → ℝ), F 0 + 0 * (F 1 - F 0) = F n -/ exacts [⟨0, by simp⟩, ⟨1, by simp⟩]
  obtain ⟨m, eN⟩ := Nat.exists_eq_add_of_le hN
  --> m : ℕ;  eN : N = nP + m
  have gs (g f) : gD l N g f = gD l nP g f + (2 * ak1 l + ak2 l / (1/3 + chi*g)) * ∑ a ≺ m, f (nP+a)^2 := by
    rw [gD, eN, sum_range_add, mul_sum]; /-> ⊢ ∑ x ∈ range nP, (2 * ak1 l + ak2 l / omg chi (↑g) x) * f x ^ 2 + ∑ x ∈ range m, (2 * ak1 l + ak2 l / omg chi (↑g) (nP + x)) * f (nP + x) ^ 2 = gD l nP g f + ∑ i ∈ range m, … * f (nP + i) ^ 2 -/ exact congrArg _ (scg fun a _ => by rw [omg, s0, if_neg (by omega), mul_zero, sub_zero])
  have qJ (s g f) : qf nP (fun i j => aJ s g i j) f = (∑ k ≺ (nX (s%2)), dot nP (aLW s g · k) f^2) - (1+s%2 : ℕ) * gD (s/2) nP g f := by
    simp only [aJ]; qs; simp only [mul_assoc, ← mul_sum]; /-> ⊢ ∑ x ∈ range (nX (s % 2)), dot nP (fun i => aLW s g i x) f ^ 2 - ↑(1 + s % 2) * ∑ i ∈ range nP, (2 * ak1 (s / 2) + ak2 (s / 2) / aom g i) * f i ^ 2 = ∑ x ∈ range (nX (s % 2)), dot nP (fun i => aLW s g i x) f ^ 2 - ↑(1 + s % 2) * gD (s / 2) nP g f -/ rfl
  have dl (a b f : ℕ → ℝ) : dot nP (fun i => a i - b i) f = dot nP a f - dot nP b f := by simp only [dot, sub_mul, sum_sub_distrib]
  have dm (c : ℝ) (a f : ℕ → ℝ) : dot nP (fun i => c * a i) f = c * dot nP a f := by unfold dot; /-> ⊢ ∑ i ∈ range nP, (fun i => c * a i) i * f i = c * ∑ i ∈ range nP, a i * f i -/ sp
  have ds (a : ℕ → ℕ → ℝ) (f) : dot nP (fun i => ∑ r ≺ nP, a r i) f = ∑ r ≺ nP, dot nP (a r) f := by unfold dot; /-> ⊢ ∑ i ∈ range nP, (fun i => ∑ r ∈ range nP, a r i) i * f i = ∑ r ∈ range nP, ∑ i ∈ range nP, a r i * f i -/ sp
  have S := stepA N nP hc (fun x f => qf (nP+1) (fMM l) (cs x f)) (Kf l) (fun p L R V => wM l (blk p L R V)) (jY l) (fun f => cJ l^2 * eI l f) (fun f => cJb l^2 * (eI l f - 1/2 * nr N f))
    (jJ (2*l) N 0) (jJ (2*l+1) N 0) (fun f => jJ (2*l) N 1 f - jJ (2*l) N 0 f) (fun f => jJ (2*l+1) N 1 f - jJ (2*l+1) N 0 f)
    (fun f => ∑ a ≺ N, (eUp l a + tr nP (fun a => if a < nV then 0 else aw l a) a) * f a^2) (tr nP fun a => cz l * cH l 0 (a+1)) (tr nP (ag2 l)) (tr nP (az l)) (aa0 l) (fun r => tr nP (aat l · r)) (fun r => tr nP (abe l · r)) t
    (2*cz l*cH l 0 0 - cz l^2) (cJ l^2) (acO l) (acX l) (axp l) (am0 l) (am1 l) (aDe l) (aE l) chi
    (fun x f => by simp only [qf_cs, dot_neg]; simp [qf]) (by simp only [qf_cs]; simp [qf]) Kn (by simp [Kf])
    (fun x f => sum_nonneg fun a ha => mul_nonneg (ad_pos h hl (mem_range.1 ha)).1.le (sq_nonneg _))
    (fun p L R V => by rw [← wM_neg]; refine congrArg _ ?_; funext a b; cases a <;> cases b <;> simp [blk, cs]) ?w0
    (by rw [show blk 0 (fun _ => 0) (fun _ => 0) (fun _ _ => 0) = fun _ _ => 0 by funext a b; cases a <;> cases b <;> rfl]; /-> ⊢ (wM l fun x x_1 => 0) = 0 -/ simp [wM, w2, g1, gS2, g2, pv, dot_zero])
    (fun f => by simp only [jY, dot_neg, neg_sq]) (fun f => by rw [en])
    (fun a b => by simp only [t, tr, at3, cH_sym h l (a+1) (b+1)]; split_ifs <;> ring) h.facon.1.le h.facon.2.1.le ((nt _).trans_le k5.le) k2.le k1.le (by rw [acX]; ring) (by rw [aDe]; ring) ?hI ?hO ?hX ?hA ?hB ?hH
  case w0 =>
    --> ⊢ ∀ (V : ℕ → ℕ → ℝ), (∀ (a b : ℕ), V b a = -V a b) → 2 * ∑ b ∈ range N, cJb l ^ 2 * ((eI l fun x => V x b) - 1 / 2 * nr N fun x => V x b) ≤ wM l (blk 0 (fun x => 0) (fun x => 0) V)
    intro V hV; have i := I2 V; have e := w2_eq h (s := 2*l+1) (by omega) (fun _ => 0) V fun _ => hV
    --> V : ℕ → ℕ → ℝ;  hV : ∀ (a b : ℕ), V b a = -V a b
    --> i : ∑ b ∈ range N, cJb l ^ 2 * ((eI l fun x => V x b) - 1 / 2 * nr N fun x => V x b) + ∑ a ∈ range N, cJb l ^ 2 * ((eI l fun x => V a x) - 1 / 2 * nr N fun x => V a x) ≤ cJb l ^ 2 * inS l V
    --> e : w2 ((2 * l + 1) / 2) (2 * l + 1) (blk 0 (fun x => 0) (fun a => tau ((2 * l + 1) % 2) * 0) V) = cJb ((2 * l + 1) / 2) ^ 2 * inS ((2 * l + 1) / 2) V + ∑ k ∈ range (pC 0), (dot nP (fun x => sCr (2 * l + 1) x k) fun x => 0) ^ 2 + ∑ k ∈ range (nX ((2 * l + 1) % 2)), d2 (nP + 1) (sF (2 * l + 1) k) (blk 0 (fun x => 0) (fun a => tau ((2 * l + 1) % 2) * 0) V) ^ 2
    simp only [sw hV _ en, sw hV _ nn] at i
    --> i : … + ∑ b ∈ range N, cJb l ^ 2 * ((eI l fun x => V x b) - 1 / 2 * nr N fun x => V x b) ≤ cJb l ^ 2 * inS l V
    simp only [a2, mul_zero] at e
    --> e : w2 l (2 * l + 1) (blk 0 (fun x => 0) (fun a => 0) V) = cJb l ^ 2 * inS l V + … + ∑ x ∈ range (nX ((2 * l + 1) % 2)), d2 (nP + 1) (sF (2 * l + 1) x) (blk 0 (fun x => 0) (fun a => 0) V) ^ 2
    refine le_trans ?_ ((le_max_right _ _).trans (le_max_right _ _)); rw [e, add_assoc]; /-> ⊢ … ≤ cJb l ^ 2 * inS l V + (∑ k ∈ range (pC 0), (dot nP (fun x => sCr (2 * l + 1) x k) fun x => 0) ^ 2 + ∑ x ∈ range (nX ((2 * l + 1) % 2)), d2 (nP + 1) (sF (2 * l + 1) x) (blk 0 (fun x => 0) (fun a => 0) V) ^ 2) -/ exact le_add_of_le_of_nonneg (by linarith only [i]) (by positivity)
  case hI =>
    intro p L R V; have i := mul_le_mul_of_nonneg_left (inS_le h hl hN V) (sq_nonneg (cJ l))
    --> p : ℝ;  L R : ℕ → ℝ;  V : ℕ → ℕ → ℝ
    --> i : cJ l ^ 2 * ((∑ b ∈ range N, eI l fun x => V x b) + ∑ a ∈ range N, eI l fun x => V a x) ≤ cJ l ^ 2 * (inS l V + ∑ a ∈ range N, ∑ b ∈ range N, V a b ^ 2)
    --> ⊢ (long)
    have w : _ ≤ wM l (blk p L R V) := (le_max_left _ _).trans (le_max_left _ _)
    --> w : ∑ k ∈ range (nA + 1), g1 l (blk p L R V) k ^ 2 ≤ wM l (blk p L R V)  ⊢ (long)
    rw [w1_eq h hl] at w; have q := two_mul_le_add_sq (cz l * p) (d2 (nP+1) (cH l) (blk p L R V))
    --> w : cJ l ^ 2 * inS l V + jY l L + jY l R + d2 (nP + 1) (cH l) (blk p L R V) ^ 2 ≤ wM l (blk p L R V)
    --> q : 2 * (cz l * p) * d2 (nP + 1) (cH l) (blk p L R V) ≤ (cz l * p) ^ 2 + d2 (nP + 1) (cH l) (blk p L R V) ^ 2
    --> ⊢ (long)
    conv_lhs at q => rw [d2_blk]; simp only [cH_sym h l (_+1) 0]
    --> q : 2 * (cz l * p) * (cH l 0 0 * p + dot nP (fun b => cH l 0 (b + 1)) L + dot nP (fun b => cH l 0 (b + 1)) R + d2 nP (fun a b => cH l (a + 1) (b + 1)) V) ≤ …
    --> ⊢ (long)
    have e : aDe l * d2 nP (at3 l) V = cz l * d2 nP (fun a b => cH l (a+1) (b+1)) V - (∑ r ≺ nP, dot nP (abe l · r) fun b => dot nP (aat l · r) (V · b)) - ∑ r ≺ nP, dot nP (abe l · r) fun a => dot nP (aat l · r) (V a ·) := by
      simp only [d2, at3, div_mul_eq_mul_div, ← sum_div]; rw [mul_div_cancel₀ _ k1.ne']; simp only [sub_mul, sum_sub_distrib, dot, aab]; refine congrArg₂ _ (congrArg₂ _ ?_ ?_) ?_ <;> sp
    simp only [dot_tr hN, td, dm]; sn; linear_combination i + w + q + 2*p*e
  case hO =>
    --> ⊢ ∀ (x : ℝ) (f : ℕ → ℝ), am1 l * x ^ 2 + ∑ r ∈ range nP, (aa0 l r * x + dot N (tr nP fun x => aat l x r) f) ^ 2 ≤ qf (nP + 1) (fMM l) (cs x f) + 4 * (cJ l ^ 2 * eI l f) + acO l * nr N f
    intro x f; have p := psd_qf (h.faO l hl) (cs x f); rw [qf_add, n1, qf_cs _ fun i j => ite ..] at p
    --> x : ℝ;  f : ℕ → ℝ
    simp only [if_true, Nat.add_one_ne_zero, if_false, Nat.add_sub_cancel, aOv, ah0, dm, ds, zero_dot] at p; qs at p
    --> p : 0 ≤ qf (nP + 1) (fMM l) (cs x f) + ((-am1 l - ∑ r ∈ range nP, aa0 l r ^ 2) * x ^ 2 + x * (-2 * ∑ x ∈ range nP, aa0 l x * dot nP (fun i => aat l i x) f) + x * 0 + (4 * cJ l ^ 2 * ∑ x ∈ range nI, dot nP (cV l x) f ^ 2 + ∑ i ∈ range nP, acO l * f i ^ 2 - ∑ x ∈ range nP, dot nP (fun i => aat l i x) f ^ 2))
    have i := mul_le_mul_of_nonneg_left (nr_mono hN f) k3.le
    --> i : acO l * nr nP f ≤ acO l * nr N f
    simp only [dot_tr hN, show ∀ a b : ℝ, (a*x+b)^2 = x^2*a^2 + 2*x*(a*b) + b^2 from fun _ _ => by ring, eI]; sn; sn at p; rw [nr] at i; linarith only [p, i]
  case hX =>
    --> ⊢ ∀ (x : ℝ) (f : ℕ → ℝ), am0 l * x ^ 2 + Kf l x f + 2 * ∑ r ∈ range nP, aa0 l r * (x * dot N (tr nP fun x => abe l x r) f) + 6 * (x * dot N (tr nP (ag2 l)) f) ≤ qf (nP + 1) (fMM l) (cs x f) + 2 * (x * dot N (tr nP fun a => cz l * cH l 0 (a + 1)) f) + jY l f + acX l * nr N f + axp l * dot N (tr nP (az l)) f ^ 2 + 3 * (cJb l ^ 2 * (eI l f - 1 / 2 * nr N f))
    intro x f; have p := psd_qf (h.faX l hl) (cs x f); rw [qf_add, n1, qf_cs _ fun i j => ite ..] at p
    --> x : ℝ;  f : ℕ → ℝ
    simp only [if_true, Nat.add_one_ne_zero, if_false, Nat.add_sub_cancel, aXv, ahh, dm, dl, ds, zero_dot] at p; qs at p
    have i := mul_le_mul_of_nonneg_left (nr_mono hN f) (sub_pos.2 k4).le
    --> i : (acX l - 1.5 * cJb l ^ 2) * nr nP f ≤ (acX l - 1.5 * cJb l ^ 2) * nr N f
    have e : Kf l x f + ∑ a ≺ nP, (acX l - 1.5 * cJb l^2 - ad l a) * f a^2 = (acX l - 1.5 * cJb l^2) * nr nP f + 2*x*dot nP (fun a => ad l a * ag l a) f + x^2 * ∑ a ≺ nP, ad l a * ag l a^2 := by
      simp only [Kf, nr, dot, mul_sum, ← sum_add_distrib]; /-> ⊢ ∑ x_1 ∈ range nP, (ad l x_1 * (f x_1 + ag l x_1 * x) ^ 2 + (acX l - 1.5 * cJb l ^ 2 - ad l x_1) * f x_1 ^ 2) = ∑ x_1 ∈ range nP, ((acX l - 1.5 * cJb l ^ 2) * f x_1 ^ 2 + 2 * x * (ad l x_1 * ag l x_1 * f x_1) + x ^ 2 * (ad l x_1 * ag l x_1 ^ 2)) -/ sp
    simp only [dot_tr hN, dm, mul_left_comm (aa0 l _) x, eI, jY]; sn; /-> ⊢ am0 l * x ^ 2 + Kf l x f + 2 * (x * ∑ i ∈ range nP, aa0 l i * dot nP (fun x => abe l x i) f) + 6 * (x * dot nP (ag2 l) f) ≤ qf (nP + 1) (fMM l) (cs x f) + 2 * (x * (cz l * dot nP (fun i => cH l 0 (i + 1)) f)) + ∑ k ∈ range nJ, dot nP (cV l (nI + k)) f ^ 2 + acX l * nr N f + axp l * dot nP (az l) f ^ 2 + 3 * (cJb l ^ 2 * (∑ i ∈ range nI, dot nP (cV l i) f ^ 2 - 1 / 2 * nr N f)) -/ linarith only [p, i, e]
  case hA =>
    intro g hg L V; obtain ⟨n, hn, e, F⟩ := G hg; rw [F fun g => jJ (2*l) N g L, e]
    --> g : ℝ;  hg : g = 0 ∨ g = 1;  L : ℕ → ℝ;  V : ℕ → ℕ → ℝ;  n : ℕ;  hn : n < 2;  e : g = ↑n
    --> F : ∀ (F : ℕ → ℝ), F 0 + g * (F 1 - F 0) = F n  ⊢ (long)
    have k := class2 h (s := 2*l) (by omega) hN hn L V (by omega); simp only [a1, a3, τ0, zero_mul, sum_const_zero] at k
    --> k : jJ (2 * l) N n L + cJb l ^ 2 * inS l V ≤ (((w2 l (2 * l) (blk 0 L (fun a => 0) V) + ∑ x ∈ range N, omg chi (↑n) x * Kf l (L x) fun x_1 => V x_1 x) + 2 * ∑ x ∈ range N, L x * dot nP (ag2 l) fun x_1 => V x_1 x) + ∑ x ∈ range N, omg chi (↑n) x * Kf l 0 fun x_1 => V x x_1) + 2 * 0
    --> ⊢ (long)
    have : w2 l (2*l) (blk 0 L (fun _ => 0) V) ≤ min (wM l (blk 0 L (fun _ => 0) V)) (wM l (blk 0 (fun _ => 0) L fun a b => V b a)) :=
      le_min ((le_max_left _ _).trans ((le_max_left _ _).trans (le_max_right _ _))) (le_of_eq_of_le (congrArg _ (by funext a b; cases a <;> cases b <;> rfl)) ((le_max_right _ _).trans ((le_max_left _ _).trans (le_max_right _ _))))
    --> this : w2 l (2 * l) (blk 0 L (fun x => 0) V) ≤ min (wM l (blk 0 L (fun x => 0) V)) (wM l (blk 0 (fun x => 0) L fun a b => V b a))
    --> ⊢ (long)
    simp only [dot_tr hN]; linarith only [k, this, I2 V]
  case hB =>
    --> ⊢ ∀ (g : ℝ), g = 0 ∨ g = 1 → ∀ (L : ℕ → ℝ) (V : ℕ → ℕ → ℝ), (∀ (a b : ℕ), V b a = -V a b) → jJ (2 * l + 1) N 0 L + g * (jJ (2 * l + 1) N 1 L - jJ (2 * l + 1) N 0 L) + 2 * ∑ b ∈ range N, cJb l ^ 2 * ((eI l fun x => V x b) - 1 / 2 * nr N fun x => V x b) ≤ (wM l (blk 0 L (fun a => -L a) V) + 2 * ∑ b ∈ range N, omg chi g b * Kf l (L b) fun x => V x b) + 4 * ∑ b ∈ range N, L b * dot N (tr nP (ag2 l)) fun x => V x b
    intro g hg L V hV; obtain ⟨n, hn, e, F⟩ := G hg; rw [F fun g => jJ (2*l+1) N g L, e]
    --> g : ℝ;  hg : g = 0 ∨ g = 1;  L : ℕ → ℝ;  V : ℕ → ℕ → ℝ;  hV : ∀ (a b : ℕ), V b a = -V a b;  n : ℕ
    --> hn : n < 2;  e : g = ↑n;  F : ∀ (F : ℕ → ℝ), F 0 + g * (F 1 - F 0) = F n
    --> ⊢ jJ (2 * l + 1) N n L + … ≤ (wM l (blk 0 L (fun a => -L a) V) + 2 * ∑ b ∈ range N, omg chi (↑n) b * Kf l (L b) fun x => V x b) + …
    have k := class2 h (s := 2*l+1) (by omega) hN hn L V fun _ => hV; have i := I2 V
    --> i : ∑ b ∈ range N, cJb l ^ 2 * ((eI l fun x => V x b) - 1 / 2 * nr N fun x => V x b) + ∑ a ∈ range N, cJb l ^ 2 * ((eI l fun x => V a x) - 1 / 2 * nr N fun x => V a x) ≤ cJb l ^ 2 * inS l V
    simp only [a2, a4, τ1, neg_one_mul, sw hV _ en, sw hV _ nn, show ∀ a, Kf l (-L a) (V a ·) = Kf l (L a) (V · a) from fun a => by rw [funext fun b => hV b a, Kn], show ∀ a, dot nP (ag2 l) (V a ·) = -dot nP (ag2 l) (V · a) from fun a => by rw [funext fun b => hV b a, dot_neg], neg_mul_neg] at k i
    --> k : jJ (2 * l + 1) N n L + cJb l ^ 2 * inS l V ≤ (((w2 l (2 * l + 1) (blk 0 L (fun a => -L a) V) + ∑ x ∈ range N, omg chi (↑n) x * Kf l (L x) fun x_1 => V x_1 x) + 2 * ∑ x ∈ range N, L x * dot nP (ag2 l) fun x_1 => V x_1 x) + ∑ x ∈ range N, omg chi (↑n) x * Kf l (L x) fun x_1 => V x_1 x) + 2 * ∑ x ∈ range N, L x * dot nP (ag2 l) fun x_1 => V x_1 x
    --> i : … + ∑ b ∈ range N, cJb l ^ 2 * ((eI l fun x => V x b) - 1 / 2 * nr N fun x => V x b) ≤ cJb l ^ 2 * inS l V
    have : _ ≤ wM l (blk 0 L (-L ·) V) := (le_max_right _ _).trans (le_max_right _ _)
    --> this : w2 l (2 * l + 1) (blk 0 L (fun x => -L x) V) ≤ wM l (blk 0 L (fun x => -L x) V)
    simp only [dot_tr hN]; /-> ⊢ … ≤ … + 4 * ∑ x ∈ range N, L x * dot nP (ag2 l) fun x_1 => V x_1 x -/ linarith only [k, this, i]
  case hH =>
    --> ⊢ ∀ (f : ℕ → ℝ), ∑ a ∈ range N, (eUp l a + tr nP (fun a => if a < nV then 0 else aw l a) a) * f a ^ 2 ≤ qf (nP + 1) (fMM l) (cs 0 f) + jJ (2 * l) N 0 f + 1 / 2 * jJ (2 * l + 1) N 0 f + ∑ r ∈ range nP, dot N (tr nP fun x => abe l x r) f ^ 2 + aDe l * ∑ r ∈ range N, dot N (t r) f ^ 2
    intro f; have p := psd_qf (h.faH l hl) f
    --> f : ℕ → ℝ
    --> p : 0 ≤ qf nP (fun i j => (fMM l (i + 1) (j + 1) + aJ (2 * l) 0 i j + 1 / 2 * aJ (2 * l + 1) 0 i j + if i < j then 0 else (2 - dlt i j) * aHs l i j) - if i = j then eUp l i + if i < nV then 0 else aw l i else 0) f
    rw [qf_sub, qf_add, qf_add, qf_add, qf_mul, qJ, qJ, qf_diag, qf_tri (M' := fun i j => aHs l i j) (fun _ _ _ _ => rfl) fun i _ j _ => by simp only [aHs, aC, mul_comm]] at p
    --> p : 0 ≤ qf nP (fun i j => fMM l (i + 1) (j + 1)) f + (∑ k ∈ range (nX (2 * l % 2)), dot nP (fun x => aLW (2 * l) 0 x k) f ^ 2 - ↑(1 + 2 * l % 2) * gD (2 * l / 2) nP 0 f) + 1 / 2 * (∑ k ∈ range (nX ((2 * l + 1) % 2)), dot nP (fun x => aLW (2 * l + 1) 0 x k) f ^ 2 - ↑(1 + (2 * l + 1) % 2) * gD ((2 * l + 1) / 2) nP 0 f) + qf nP (fun i j => aHs l i j) f - ∑ i ∈ range nP, (eUp l i + if i < nV then 0 else aw l i) * f i ^ 2
    simp only [aHs, aC] at p; qs at p
    --> p : 0 ≤ … + (∑ x ∈ range (pC 0), dot nP (fun i => sCr (2 * l) i x) f ^ 2 + 1 / 2 * ∑ x ∈ range (pC 0), dot nP (fun i => sCr (2 * l + 1) i x) f ^ 2 + ∑ x ∈ range nP, dot nP (fun i => abe l i x) f ^ 2 + aDe l * ∑ x ∈ range nP, dot nP (fun i => at3 l i x) f ^ 2) - …
    have e : ∑ r ≺ N, dot N (t r) f^2 = ∑ r ≺ nP, dot nP (at3 l · r) f^2 := (sum_tr hN fun a _ k => by simp [t0 k, zero_dot]).trans (scg fun a k => by
      --> a : ℕ;  k : a < nP  ⊢ dot N (t a) f ^ 2 = dot nP (fun x => at3 l x a) f ^ 2
      rw [t1 k, dot_tr hN]; refine congrArg (dot nP · f^2) (funext fun b => ?_); simp only [at3, cH_sym h l (a+1) (b+1)]; /-> b : ℕ  ⊢ (cz l * cH l (b + 1) (a + 1) - aab l a b - aab l b a) / aDe l = (cz l * cH l (b + 1) (a + 1) - aab l b a - aab l a b) / aDe l -/ ring)
    have e2 : ∑ a ≺ N, (eUp l a + tr nP (fun a => if a < nV then 0 else aw l a) a) * f a^2 = (∑ a ≺ nP, (eUp l a + if a < nV then 0 else aw l a) * f a^2) + aei l * ∑ a ≺ m, f (nP+a)^2 := by
      rw [eN, sum_range_add, mul_sum]; /-> ⊢ ∑ x ∈ range nP, (eUp l x + tr nP … x) * f x ^ 2 + ∑ x ∈ range m, (eUp l (nP + x) + tr nP (fun a => if a < nV then 0 else aw l a) (nP + x)) * f (nP + x) ^ 2 = … + ∑ i ∈ range m, aei l * f (nP + i) ^ 2 -/ exact congrArg₂ _ (scg fun a k => by rw [tr, if_pos k]) (scg fun a _ => by rw [tr, eUp, if_neg (by omega), if_neg (by omega), add_zero])
    have i := mul_le_mul_of_nonneg_right k8.le (by positivity : 0 ≤ ∑ a ≺ m, f (nP+a)^2)
    --> i : aei l * ∑ a ∈ range m, f (nP + a) ^ 2 ≤ -2 * (2 * ak1 l + 3 * ak2 l) * ∑ a ∈ range m, f (nP + a) ^ 2
    rw [e, e2]; simp only [dot_tr hN, jJ, a1, a2, a3, a4, gs, qf_cs] at p ⊢; push_cast at p ⊢; simp only [mul_zero, add_zero]; /-> p : 0 ≤ … + (∑ x ∈ range (nX 0), dot nP (fun x_1 => aLW (2 * l) 0 x_1 x) f ^ 2 - 1 * gD l nP 0 f) + 1 / 2 * (∑ x ∈ range (nX 1), dot nP (fun x_1 => aLW (2 * l + 1) 0 x_1 x) f ^ 2 - 2 * gD l nP 0 f) + … - …  ⊢ (long) -/ linarith only [p, i]
  rw [show ap2 (fun x f => qf (nP+1) (fMM l) (cs x f)) = qf (nP+1) (fMM l) from funext fun f => congrArg (qf (nP+1) (fMM l)) (funext fun a => by cases a <;> rfl),
    show ap4 (fun p L R V => wM l (blk p L R V)) = wM l from funext fun p => congrArg (wM l) (by funext a b; cases a <;> cases b <;> rfl)] at S
  refine le_trans ?_ S; clear S
  have z : Ph c 0 0 0 = 0 := by have := hc.b 0 1 1 0 1; unfold Ph; /-> this : c 0 1 1 0 1 = -c 0 1 1 0 1  ⊢ c 0 (0 + 1) (0 + 1) 0 (0 + 1) = 0 -/ linarith only [this]
  have aP (a b j) : Ph c b a j = -Ph c a b j := hc.b ..
  generalize Ph c = P at z aP ⊢
  --> P : ℕ → ℕ → ℕ → ℝ;  z : P 0 0 0 = 0;  aP : ∀ (a b j : ℕ), P b a j = -P a b j  ⊢ (long)
  have w (V) : w3 l V ≤ wM l (blk 0 (fun _ => 0) (fun _ => 0) V) := (le_max_right _ _).trans (le_max_left _ _)
  --> w : ∀ (V : ℕ → ℕ → ℝ), w3 l V ≤ wM l (blk 0 (fun x => 0) (fun x => 0) V)  ⊢ (long)
  have ss (F : ℕ → ℕ → ℝ) : ∑ d ≺ N, ∑ k ≺ N, s0 d * s0 k * F d k = F 0 0 := by simp [s0, show 0 < N by omega]
  have x (f : ℕ → ℝ) (z : f 0 = 0) : ∑ r ≺ 4, dot nV (ax l r) f^2 ≤ 2*(jJ (2*l) N 1 f - jJ (2*l) N 0 f) + (jJ (2*l+1) N 1 f - jJ (2*l+1) N 0 f) := by
    have p := psd_qf (h.faT l hl) f; qs at p
    --> p : 0 ≤ 2 * (qf nP (aJ (2 * l) 1) f - qf nP (aJ (2 * l) 0) f) + (qf nP (aJ (2 * l + 1) 1) f - qf nP (aJ (2 * l + 1) 0) f) - ∑ x ∈ range 4, dot nP (axr l x) f ^ 2 + ∑ i ∈ range nP, 10000 * dlt i 0 * f i ^ 2
    rw [sum_eq_zero (f := fun i => 10000 * dlt i 0 * f i^2) fun i _ => by cases i <;> simp [z, dlt]] at p
    --> p : 0 ≤ 2 * (qf nP (aJ (2 * l) 1) f - qf nP (aJ (2 * l) 0) f) + (qf nP (aJ (2 * l + 1) 1) f - qf nP (aJ (2 * l + 1) 0) f) - ∑ x ∈ range 4, dot nP (axr l x) f ^ 2 + 0
    have k2 : 0 ≤ ak2 l := sum_nonneg fun a ha => div_nonneg (sq_nonneg _) (ad_pos h hl (mem_range.1 ha)).1.le
    have i := mul_le_mul_of_nonneg_right (div_le_div_of_nonneg_left k2 (by norm_num : (0:ℝ) < 1/3) (le_add_of_nonneg_right h.facon.1.le)) (by positivity : 0 ≤ ∑ a ≺ m, f (nP+a)^2)
    --> i : ak2 l / (1 / 3 + chi) * ∑ a ∈ range m, f (nP + a) ^ 2 ≤ ak2 l / (1 / 3) * ∑ a ∈ range m, f (nP + a) ^ 2
    simp only [qJ, show ∀ r, dot nP (axr l r) f = dot nV (ax l r) f from fun r => dot_tr v0.le _ f, jJ, a1, a2, a3, a4, gs] at p ⊢; push_cast at p ⊢; simp only [mul_zero, add_zero, mul_one]; linarith only [p, i]
  have y (V : ℕ → ℕ → ℝ) : 2 * aDe l * d2 N t V^2 ≤ ∑ a ≺ N, ∑ b ≺ N, tr nP (aw l) b * V a b^2 := by
    have p {x : ℕ × ℕ} (k : x ∈ range nP ×ˢ range nP) := (ad_pos h hl (mem_range.1 (mem_product.1 k).2)).2
    --> p : ∀ {x : ℕ × ℕ}, x ∈ range nP ×ˢ range nP → 0 < aw l x.2
    have k := sum_sq_le_sum_mul_sum_of_sq_le_mul (range nP ×ˢ range nP) (r := fun x => at3 l x.1 x.2 * V x.1 x.2) (f := fun x => at3 l x.1 x.2^2 / aw l x.2) (g := fun x => aw l x.2 * V x.1 x.2^2)
      (fun x k => by have := p k; positivity) (fun x k => by have := p k; positivity) fun x k => le_of_eq (by have := p k; /-> x : ℕ × ℕ;  k : x ∈ range nP ×ˢ range nP;  this : 0 < aw l x.2  ⊢ (at3 l x.1 x.2 * V x.1 x.2) ^ 2 = at3 l x.1 x.2 ^ 2 / aw l x.2 * (aw l x.2 * V x.1 x.2 ^ 2) -/ field_simp)
    --> k : (∑ i ∈ range nP ×ˢ range nP, at3 l i.1 i.2 * V i.1 i.2) ^ 2 ≤ (∑ i ∈ range nP ×ˢ range nP, at3 l i.1 i.2 ^ 2 / aw l i.2) * ∑ i ∈ range nP ×ˢ range nP, aw l i.2 * V i.1 i.2 ^ 2
    have n (a) : 0 ≤ ∑ b ≺ nP, aw l b * V a b^2 := sum_nonneg fun b hb => mul_nonneg (ad_pos h hl (mem_range.1 hb)).2.le (sq_nonneg _)
    simp only [sum_product] at k; rw [td, d2, scg (n := N) fun a _ => show ∑ b ≺ N, _ = ∑ b ≺ nP, _ from dot_tr hN (aw l) fun b => V a b^2]
    --> k : (∑ x ∈ range nP, ∑ x_1 ∈ range nP, at3 l x x_1 * V x x_1) ^ 2 ≤ (∑ x ∈ range nP, ∑ x_1 ∈ range nP, at3 l x x_1 ^ 2 / aw l x_1) * ∑ x ∈ range nP, ∑ x_1 ∈ range nP, aw l x_1 * V x x_1 ^ 2
    --> ⊢ 2 * aDe l * (∑ i ∈ range nP, ∑ j ∈ range nP, at3 l i j * V i j) ^ 2 ≤ ∑ i ∈ range N, ∑ b ∈ range nP, aw l b * (fun b => V i b ^ 2) b
    linarith only [mul_le_mul_of_nonneg_left k k1.le, mul_le_mul_of_nonneg_right k7.le (sum_nonneg (s := range nP) fun a _ => n a), sum_le_sum_of_subset_of_nonneg (range_mono hN) fun a _ _ => n a]
  have y := sle N fun d => y (P · d ·); rw [← mul_sum, rot2] at y
  --> y : 2 * aDe l * ∑ i ∈ range N, (d2 N t fun x1 x2 => P x1 i x2) ^ 2 ≤ ∑ b ∈ range N, ∑ a ∈ range N, ∑ b_1 ∈ range N, tr nP (aw l) b_1 * P b a b_1 ^ 2
  --> ⊢ (long)
  obtain ⟨e, ee⟩ : ∃ e : ℕ → ℝ, ∀ a, eUp l a + tr nP (fun a => if a < nV then 0 else aw l a) a = e a := ⟨_, fun _ => rfl⟩
  have u (a) : eUp l a ≤ e a := by rw [← ee, le_add_iff_nonneg_right, tr]; split_ifs with k; rfl; exact (ad_pos h hl k).2.le; /-> k : ¬a < nP  ⊢ 0 ≤ 0 -/ rfl
  have d (a) : eDn l a + tr nP (aw l) a = e a := by rw [← ee]; simp only [eDn, eUp, tr]; /-> ⊢ ((if a < nV then Numerics.ae l a - aw l a else aei l) + if a < nP then aw l a else 0) = (if a < nV then Numerics.ae l a else aei l) + if a < nP then if a < nV then 0 else aw l a else 0 -/ split_ifs <;> first | omega | ring
  have k := sle N fun a => sle N fun b => sle N fun j => show vD l a b j * P a b j^2 + tr nP (aw l) j * P a b j^2 + vE l * P a b j^2 ≤ 2 * (e a * P a b j^2) + e j * P a b j^2 + (e b * P a b j^2 - e a * P a b j^2) by
    rw [vD, ← d j]; /-> ⊢ (eUp l a + eUp l b + eDn l j - vE l) * P a b j ^ 2 + tr nP (aw l) j * P a b j ^ 2 + vE l * P a b j ^ 2 ≤ 2 * (e a * P a b j ^ 2) + (eDn l j + tr nP (aw l) j) * P a b j ^ 2 + … -/ linarith only [mul_le_mul_of_nonneg_right (add_le_add (u a) (u b)) (sq_nonneg (P a b j))]
  --> k : ∑ i ∈ range N, ∑ i_1 ∈ range N, ∑ i_2 ∈ range N, (vD l i i_1 i_2 * P i i_1 i_2 ^ 2 + tr nP (aw l) i_2 * P i i_1 i_2 ^ 2 + vE l * P i i_1 i_2 ^ 2) ≤ ∑ i ∈ range N, ∑ i_1 ∈ range N, ∑ i_2 ∈ range N, (2 * (e i * P i i_1 i_2 ^ 2) + e i_2 * P i i_1 i_2 ^ 2 + (e i_1 * P i i_1 i_2 ^ 2 - e i * P i i_1 i_2 ^ 2))
  --> ⊢ (long)
  have r1 : ∑ a ≺ N, ∑ b ≺ N, ∑ j ≺ N, e b * P a b j^2 = ∑ a ≺ N, ∑ b ≺ N, ∑ j ≺ N, e a * P a b j^2 := rot2.trans (scg fun a _ => scg fun b _ => scg fun j _ => by rw [aP a b j, neg_sq])
  have r2 : ∑ b ≺ N, ∑ j ≺ N, ∑ a ≺ N, e a * P a b j^2 = _ := rot3
  --> r2 : ∑ b ∈ range N, ∑ j ∈ range N, ∑ a ∈ range N, e a * P a b j ^ 2 = ∑ c ∈ range N, ∑ a ∈ range N, ∑ b ∈ range N, e c * P c a b ^ 2
  --> ⊢ (long)
  simp only [ss, ee, tt, nt]; rw [r2]; sn at k r1; simp only [n3, nr]; sn; rw [vE] at k
  --> r1 : ∑ x ∈ range N, ∑ x_1 ∈ range N, e x_1 * ∑ i ∈ range N, P x x_1 i ^ 2 = ∑ x ∈ range N, e x * ∑ i ∈ range N, ∑ i_1 ∈ range N, P x i i_1 ^ 2
  --> ⊢ (long)
  linarith only [k, r1, y, x (P · 0 0) z, sle N fun d => w (P · d ·), sle N fun j => w (P · · j)]
end W
end
end

section
set_option autoImplicit false
open MeasureTheory Real Finset Filter Topology SchwartzMap LineDeriv
open scoped RealInnerProductSpace
noncomputable section
namespace W
open Numerics
set_option maxHeartbeats 1000000
def d3 (n : ℕ) (x y : ℕ → ℕ → ℕ → ℝ) : ℝ := ∑ a ≺ n, ∑ b ≺ n, ∑ j ≺ n, x a b j * y a b j
lemma vD_sym (l a b j) : vD l b a j = vD l a b j := by unfold vD; /-> ⊢ eUp l b + eUp l a + eDn l j - vE l = eUp l a + eUp l b + eDn l j - vE l -/ ring
lemma vI_sym (l a b j) : vI l b a j = vI l a b j := by simp only [vI, vD_sym l a b]
lemma vI_pos (l a b j) : 0 < vI l a b j := by simp only [vI]; split_ifs; simp; /-> h✝ : ¬vD l a b j < 3e-2  ⊢ 0 < 1 / vD l a b j -/ exact one_div_pos.2 (by linarith)
def Gm (l : ℕ) (x y : ℕ → ℕ → ℕ → ℝ) : ℝ := d3 v1 x fun a b j => (y a b j - y b a j)/2 * vI l a b j
lemma Gm_eq (l x y) : Gm l x y = ((∑ a ≺ v1, ∑ b ≺ v1, ∑ j ≺ v1, x a b j * y a b j * vI l a b j) - ∑ a ≺ v1, ∑ b ≺ v1, ∑ j ≺ v1, x a b j * y b a j * vI l a b j)/2 := by
  simp only [Gm, d3, ← sum_sub_distrib]; /-> ⊢ ∑ x_1 ∈ range v1, ∑ x_2 ∈ range v1, ∑ x_3 ∈ range v1, x x_1 x_2 x_3 * ((y x_1 x_2 x_3 - y x_2 x_1 x_3) / 2 * vI l x_1 x_2 x_3) = (∑ x_1 ∈ range v1, ∑ x_2 ∈ range v1, ∑ x_3 ∈ range v1, (x x_1 x_2 x_3 * y x_1 x_2 x_3 * vI l x_1 x_2 x_3 - x x_1 x_2 x_3 * y x_2 x_1 x_3 * vI l x_1 x_2 x_3)) / 2 -/ sp
lemma Gm_sym (l x y) : Gm l x y = Gm l y x := by
  rw [Gm_eq, Gm_eq]; /-> ⊢ (∑ a ∈ range v1, ∑ b ∈ range v1, ∑ j ∈ range v1, x a b j * y a b j * vI l a b j - ∑ a ∈ range v1, ∑ b ∈ range v1, ∑ j ∈ range v1, x a b j * y b a j * vI l a b j) / 2 = (∑ a ∈ range v1, ∑ b ∈ range v1, ∑ j ∈ range v1, y a b j * x a b j * vI l a b j - ∑ a ∈ range v1, ∑ b ∈ range v1, ∑ j ∈ range v1, y a b j * x b a j * vI l a b j) / 2 -/ refine congrArg (·/2) (congrArg₂ _ (by sp) (rot2.trans (scg fun a _ => scg fun b _ => scg fun j _ => by rw [vI_sym]; /-> a : ℕ;  x✝² : a < v1;  b : ℕ;  x✝¹ : b < v1;  j : ℕ;  x✝ : j < v1  ⊢ x b a j * y a b j * vI l a b j = y a b j * x b a j * vI l a b j -/ ring)))
lemma vF_sym (h : Facts) (l k a b) : vF l k b a = tau (vT k) * vF l k a b := by
  unfold vF vT; split_ifs with c
  --> c : k < nT
  --> ⊢ vG l k b a + tau (vTy k) * vG l k a b = tau (vTy k) * (vG l k a b + tau (vTy k) * vG l k b a)
  · rcases h.fvty k c with e | e <;> simp [e, tau]; /-> e : vTy k = 2  ⊢ vG l k b a + vG l k a b = vG l k a b + vG l k b a -/ ring
  --> c : ¬k < nT
  --> ⊢ (axr l (k - nT) b * dlt a 0 - axr l (k - nT) a * dlt b 0) / 2 = tau 1 * ((axr l (k - nT) a * dlt b 0 - axr l (k - nT) b * dlt a 0) / 2)
  · simp [tau]; /-> ⊢ (axr l (k - nT) b * dlt a 0 - axr l (k - nT) a * dlt b 0) / 2 = -((axr l (k - nT) a * dlt b 0 - axr l (k - nT) b * dlt a 0) / 2) -/ ring
lemma half (n : ℕ) (f : ℕ → ℕ → ℝ) (s : ∀ a b, f a b = f b a) (z : ∀ a, f a a = 0) : ∑ a ≺ n, ∑ b ≺ n, f a b = 2 * ∑ a ≺ n, ∑ b ≺ a, f a b := by
  induction n with
  | zero => simp
  | succ n ih => simp only [sum_range_succ, sum_add_distrib, ih, z]; rw [scg fun a _ => s a n]; ring
macro "dsum" "[" a:term "," b:term "]" : tactic => `(tactic| simp only [ite_mul, mul_ite, zero_mul, mul_zero, Finset.sum_ite_irrel, Finset.sum_const_zero, Finset.sum_ite_eq', Finset.mem_range, $a:term, $b:term, if_true, ite_self])
lemma vGt_eq (h : Facts) {l} (hl : l < 3) {i j} (hi : i < wT l) (ij : j ≤ i) : vGt l i j = Gm l (vV l i) (vV l j) := by
  have V0 {i} (a : i < wN l) (b : wY l i = 0) : vV l i = fun a b j => if a = wS l i then vF l (wK l i) b j else 0 := by funext _ _ _; /-> ⊢ vV l i x✝² x✝¹ x✝ = if x✝² = wS l i then vF l (wK l i) x✝¹ x✝ else 0 -/ rw [vV, if_pos a, vSl, if_pos b]
  have V1 {i} (a : i < wN l) (b : wY l i = 1) : vV l i = fun a b j => if j = wS l i then vF l (wK l i) a b else 0 := by funext _ _ _; /-> ⊢ vV l i x✝² x✝¹ x✝ = if x✝ = wS l i then vF l (wK l i) x✝² x✝¹ else 0 -/ rw [vV, if_pos a, vSl, if_neg (by omega)]
  have V2 {i} (a : ¬ i < wN l) (b : i < wN l + nN) : vV l i = fun a b j => vS l a * vU l (i-wN l) b * vS l j := by funext _ _ _; /-> ⊢ vV l i x✝² x✝¹ x✝ = vS l x✝² * vU l (i - wN l) x✝¹ * vS l x✝ -/ rw [vV, if_neg a, if_pos b]
  have an {k} (e : vT k = 1) (a b) : vF l k b a = -vF l k a b := by rw [vF_sym h l k a b, e]; /-> ⊢ tau 1 * vF l k a b = -vF l k a b -/ simp [tau]
  have G01 {s t} (k) {m} (hs : s < v1) (ht : t < v1) (e : vT m = 1) : v01 l s k t m = Gm l (fun a b j => if a = s then vF l k b j else 0) fun a b j => if j = t then vF l m a b else 0 := by
    rw [Gm_eq, v01]; dsum [hs, ht]; rw [← sum_sub_distrib, sum_div, mul_sum]; /-> ⊢ ∑ i ∈ range v1, tau (vT k) * (vF l k t i * vF l m s i * vI l s i t) = ∑ i ∈ range v1, (vF l k i t * vF l m s i * vI l s i t - vF l k i t * vF l m i s * vI l s i t) / 2 -/ exact scg fun b _ => by rw [an e s b, vF_sym h l k t b]; /-> b : ℕ;  x✝ : b < v1  ⊢ tau (vT k) * (vF l k t b * vF l m s b * vI l s b t) = (tau (vT k) * vF l k t b * vF l m s b * vI l s b t - tau (vT k) * vF l k t b * -vF l m s b * vI l s b t) / 2 -/ ring
  rw [vGt, if_neg (by omega)]; split_ifs with a b c
  --> a : i < wN l  ⊢ vSS l (wY l i) (wS l i) (wK l i) (wY l j) (wS l j) (wK l j) = Gm l (vV l i) (vV l j)
  · have c : j < wN l := by omega
    obtain ⟨hs, x, -⟩ := h.fvsel l hl i a; obtain ⟨ht, y, -⟩ := h.fvsel l hl j c
    --> hs : wS l i < v1
    --> x : wY l i = 0 ∧ wK l i < nT ∨ wY l i = 1 ∧ vT (wK l i) = 1 ∧ wK l i < nT + 4 ∧ (wK l i < nT ∨ wS l i = 0)
    --> ht : wS l j < v1
    --> y : wY l j = 0 ∧ wK l j < nT ∨ wY l j = 1 ∧ vT (wK l j) = 1 ∧ wK l j < nT + 4 ∧ (wK l j < nT ∨ wS l j = 0)
    rcases x with ⟨x,-⟩ | ⟨x,x',-⟩ <;> rcases y with ⟨y,-⟩ | ⟨y,y',-⟩ <;> simp only [vSS, x, y, if_true, one_ne_zero, if_false]
    --> x : wY l i = 0;  y : wY l j = 0  ⊢ v00 l (wS l i) (wK l i) (wS l j) (wK l j) = Gm l (vV l i) (vV l j)
    · rw [V0 a x, V0 c y, Gm_eq, v00]; dsum [hs, ht]; by_cases e : wS l i = wS l j; simp [e]; /-> e : ¬wS l i = wS l j  ⊢ (long) -/ simp [e, Ne.symm e]
    --> x : wY l i = 0;  y : wY l j = 1;  y' : vT (wK l j) = 1
    --> ⊢ v01 l (wS l i) (wK l i) (wS l j) (wK l j) = Gm l (vV l i) (vV l j)
    · rw [V0 a x, V1 c y, G01 _ hs ht y']
    --> x : wY l i = 1;  x' : vT (wK l i) = 1;  y : wY l j = 0
    --> ⊢ v01 l (wS l j) (wK l j) (wS l i) (wK l i) = Gm l (vV l i) (vV l j)
    · rw [V1 a x, V0 c y, Gm_sym, G01 _ ht hs x']
    --> x : wY l i = 1;  x' : vT (wK l i) = 1;  y : wY l j = 1;  y' : vT (wK l j) = 1
    --> ⊢ v11 l (wS l i) (wK l i) (wS l j) (wK l j) = Gm l (vV l i) (vV l j)
    · rw [V1 a x, V1 c y, Gm_eq, v11]; dsum [hs, ht]; by_cases e : wS l i = wS l j; swap; /-> e : ¬wS l i = wS l j  ⊢ (if wS l i = wS l j then 2 * ∑ a ∈ range v1, ∑ b ∈ range a, vF l (wK l i) a b * vF l (wK l j) a b * vI l a b (wS l i) else 0) = ((if wS l j = wS l i then ∑ x ∈ range v1, ∑ x_1 ∈ range v1, vF l (wK l i) x x_1 * vF l (wK l j) x x_1 * vI l x x_1 (wS l j) else 0) - if wS l j = wS l i then ∑ x ∈ range v1, ∑ x_1 ∈ range v1, vF l (wK l i) x x_1 * vF l (wK l j) x_1 x * vI l x x_1 (wS l j) else 0) / 2 -/ simp [e, Ne.symm e]
      --> e : wS l i = wS l j
      --> ⊢ (if wS l i = wS l j then 2 * ∑ a ∈ range v1, ∑ b ∈ range a, vF l (wK l i) a b * vF l (wK l j) a b * vI l a b (wS l i) else 0) = ((if wS l j = wS l i then ∑ x ∈ range v1, ∑ x_1 ∈ range v1, vF l (wK l i) x x_1 * vF l (wK l j) x x_1 * vI l x x_1 (wS l j) else 0) - if wS l j = wS l i then ∑ x ∈ range v1, ∑ x_1 ∈ range v1, vF l (wK l i) x x_1 * vF l (wK l j) x_1 x * vI l x x_1 (wS l j) else 0) / 2
      simp only [e, if_true]; rw [← half _ _ (fun a b => by rw [an x' a b, an y' a b, vI_sym]; ring) fun a => by rw [show vF l (wK l i) a a = 0 by linarith only [an x' a a]]; /-> a : ℕ  ⊢ 0 * vF l (wK l j) a a * vI l a a (wS l j) = 0 -/ ring]
      --> ⊢ ∑ a ∈ range v1, ∑ b ∈ range v1, … * vI l a b (wS l j) = (… - …) / 2
      simp only [← sum_sub_distrib, sum_div]; /-> ⊢ … = ∑ x ∈ range v1, ∑ i_1 ∈ range v1, (vF l (wK l i) x i_1 * vF l (wK l j) x i_1 * vI l x i_1 (wS l j) - vF l (wK l i) x i_1 * vF l (wK l j) i_1 x * vI l x i_1 (wS l j)) / 2 -/ exact scg fun a _ => scg fun b _ => by rw [an y' a b]; /-> a : ℕ;  x✝¹ : a < v1;  b : ℕ;  x✝ : b < v1  ⊢ … = (vF l (wK l i) a b * vF l (wK l j) a b * vI l a b (wS l j) - vF l (wK l i) a b * -vF l (wK l j) a b * vI l a b (wS l j)) / 2 -/ ring
  --> a : ¬i < wN l;  b : i < wN l + nN;  c : j < wN l  ⊢ vSN l j (i - wN l) = Gm l (vV l i) (vV l j)
  · obtain ⟨ht, y, -⟩ := h.fvsel l hl j c
    --> ht : wS l j < v1
    --> y : wY l j = 0 ∧ wK l j < nT ∨ wY l j = 1 ∧ vT (wK l j) = 1 ∧ wK l j < nT + 4 ∧ (wK l j < nT ∨ wS l j = 0)
    rw [Gm_sym, V2 a b, vSN]; rcases y with ⟨y,-⟩ | ⟨y,y',-⟩ <;> simp only [vH, y, if_true, one_ne_zero, if_false]
    --> y : wY l j = 0
    --> ⊢ ∑ x ∈ range v1, (∑ a ∈ range v1, vF l (wK l j) x a * vS l a * vI l (wS l j) x a) * ((vS l (wS l j) * vU l (i - wN l) x - vS l x * vU l (i - wN l) (wS l j)) / 2) = Gm l (vV l j) fun a b j => vS l a * vU l (i - wN l) b * vS l j
    · rw [V0 c y, Gm, d3]; dsum [ht, ht]; /-> ⊢ … = ∑ x ∈ range v1, ∑ x_1 ∈ range v1, vF l (wK l j) x x_1 * ((vS l (wS l j) * vU l (i - wN l) x * vS l x_1 - vS l x * vU l (i - wN l) (wS l j) * vS l x_1) / 2 * vI l (wS l j) x x_1) -/ sp
    --> y : wY l j = 1;  y' : vT (wK l j) = 1
    --> ⊢ ∑ x ∈ range v1, (∑ a ∈ range v1, vF l (wK l j) x a * vS l a * vI l x a (wS l j)) * -(vS l (wS l j) * vU l (i - wN l) x) = Gm l (vV l j) fun a b j => vS l a * vU l (i - wN l) b * vS l j
    · rw [V1 c y, Gm_eq]; dsum [ht, ht]; simp only [sum_mul]
      --> ⊢ ∑ x ∈ range v1, ∑ i_1 ∈ range v1, vF l (wK l j) x i_1 * vS l i_1 * vI l x i_1 (wS l j) * … = (∑ x ∈ range v1, ∑ x_1 ∈ range v1, vF l (wK l j) x x_1 * (vS l x * vU l (i - wN l) x_1 * vS l (wS l j)) * vI l x x_1 (wS l j) - ∑ x ∈ range v1, ∑ x_1 ∈ range v1, vF l (wK l j) x x_1 * (vS l x_1 * vU l (i - wN l) x * vS l (wS l j)) * vI l x x_1 (wS l j)) / 2
      exact (show ∀ x a b : ℝ, x = a → -x = b → x = (a-b)/2 from fun _ _ _ _ _ => by linarith) _ _ _ (rot2.trans (scg fun a _ => scg fun b _ => by rw [an y' a b, vI_sym]; ring)) (by sp)
  --> a : ¬i < wN l;  b : i < wN l + nN;  c : ¬j < wN l
  --> ⊢ vNN l (i - wN l) (j - wN l) = Gm l (vV l i) (vV l j)
  · rw [V2 a b, V2 c (by omega)]; simp only [vNN, vHd, Gm, d3]; /-> ⊢ ∑ a ∈ range v1, ∑ b ∈ range v1, vS l a * vU l (i - wN l) b * (vS l a * vU l (j - wN l) b - vS l b * vU l (j - wN l) a) / 2 * ∑ j ∈ range v1, vS l j * vS l j * vI l a b j = ∑ x ∈ range v1, ∑ x_1 ∈ range v1, ∑ x_2 ∈ range v1, vS l x * vU l (i - wN l) x_1 * vS l x_2 * ((vS l x * vU l (j - wN l) x_1 * vS l x_2 - vS l x_1 * vU l (j - wN l) x * vS l x_2) / 2 * vI l x x_1 x_2) -/ sp
  --> a : ¬i < wN l;  b : ¬i < wN l + nN
  --> ⊢ vAt l j (wD l (i - (wN l + nN)) 0) (wD l (i - (wN l + nN)) 1) (wD l (i - (wN l + nN)) 2) = Gm l (vV l i) (vV l j)
  · have d := ((h.fvlow l hl).1 (i-(wN l+nN)) (by unfold wT at hi; omega)).2
    --> d : ∀ d < 3, wD l (i - (wN l + nN)) d < v1
    simp only [Gm, d3, ← vAt.eq_1]; simp only [vV, if_neg a, if_neg b, dlt]; /-> ⊢ … = ∑ x ∈ range v1, ∑ x_1 ∈ range v1, ∑ x_2 ∈ range v1, (((if x = wD l (i - (wN l + nN)) 0 then 1 else 0) * if x_1 = wD l (i - (wN l + nN)) 1 then 1 else 0) * if x_2 = wD l (i - (wN l + nN)) 2 then 1 else 0) * vAt l j x x_1 x_2 -/ simp [d 0, d 1, d 2]
lemma wa (h : Facts) {l} (hl : l < 3) (P : ℕ → ℕ → ℕ → ℝ) (aP : ∀ a b j, P b a j = -P a b j) :
    0 ≤ (∑ a ≺ v1, ∑ b ≺ v1, ∑ j ≺ v1, 1/vI l a b j * P a b j^2) + ∑ i ≺ (wT l), vWt l i * d3 v1 (vV l i) P^2 := by
  obtain ⟨c1, c2, c3, c4⟩ := h.fvcert l hl
  --> c1 : wP l ≤ wT l;  c2 : ∀ i < wP l, 0 < vWt l i
  --> c3 : ∀ t < wT l - wP l, vWt l (wP l + t) < 0 ∧ ∀ k < zO l (t + 1) - zO l t, zI l (zO l t + k) < wP l
  --> c4 : psd (wT l - wP l) fun i j => -(vGZ l (wP l + i) j + ∑ k ∈ range (zO l (i + 1) - zO l i), zV l (zO l i + k) * vGZ l (zI l (zO l i + k)) j)
  obtain ⟨u, eu⟩ : ∃ u : ℕ → ℝ, ∀ i, d3 v1 (vV l i) P = u i := ⟨_, fun _ => rfl⟩
  let C (t) (F : ℕ → ℝ) := F (wP l+t) + ∑ k ≺ (zO l (t+1) - zO l t), zV l (zO l t+k) * F (zI l (zO l t+k))
  obtain ⟨β, eβ⟩ : ∃ β : ℕ → ℝ, ∀ t, β t = -(vWt l (wP l+t) * u (wP l+t)) := ⟨_, fun _ => rfl⟩
  obtain ⟨z, ez⟩ : ∃ z : ℕ → ℝ, ∀ i, z i = ∑ t ≺ (wT l - wP l), β t * C t fun j => if i = j then 1 else 0 := ⟨_, fun _ => rfl⟩
  have Z (F : ℕ → ℝ) : ∑ i ≺ (wT l), z i * F i = ∑ t ≺ (wT l - wP l), β t * C t F := by
    simp only [ez, sum_mul]; refine rot2.trans (scg fun t ht => ?_)
    --> t : ℕ;  ht : t < wT l - wP l
    --> ⊢ ∑ a ∈ range (wT l), (β t * C t fun j => if a = j then 1 else 0) * F a = β t * C t F
    simp only [mul_assoc, ← mul_sum, C, add_mul, sum_add_distrib, sum_mul]; refine congrArg _ (congrArg₂ _ ?_ (rot2.trans (scg fun k hk => ?_)))
    --> ⊢ ∑ x ∈ range (wT l), (if x = wP l + t then 1 else 0) * F x = F (wP l + t)
    · simp [show wP l + t < wT l by omega]
    --> k : ℕ;  hk : k < zO l (t + 1) - zO l t
    --> ⊢ ∑ a ∈ range (wT l), zV l (zO l t + k) * ((if a = zI l (zO l t + k) then 1 else 0) * F a) = zV l (zO l t + k) * F (zI l (zO l t + k))
    · simp [((c3 t ht).2 k hk).trans_le c1]
  have p := psd_qf c4 β
  --> p : 0 ≤ qf (wT l - wP l) (fun i j => -(vGZ l (wP l + i) j + ∑ k ∈ range (zO l (i + 1) - zO l i), zV l (zO l i + k) * vGZ l (zI l (zO l i + k)) j)) β
  rw [qf_cg (M' := fun s t => -C s fun i => C t (vGG l i)) fun s hs t ht => by exact congrArg Neg.neg (congrArg₂ (· + ·) (by rw [vGZ, if_pos ⟨by omega, ht⟩]) (scg fun k hk => by rw [vGZ, if_pos ⟨((c3 s hs).2 k hk).trans_le c1, ht⟩])), qf_neg,
    show qf _ _ β = qf (wT l) (vGG l) z by
      simp only [qf, mul_assoc, ← mul_sum]; simp only [mul_comm (vGG ..), Z]; refine scg fun s _ => congrArg _ ?_
      --> s : ℕ;  x✝ : s < wT l - wP l
      --> ⊢ ∑ i ∈ range (wT l - wP l), (C s fun i_1 => C i (vGG l i_1)) * β i = C s fun i => ∑ t ∈ range (wT l - wP l), β t * C t (vGG l i)
      generalize hG : (fun t i => C t (vGG l i)) = G; simp only [show ∀ t i, C t (vGG l i) = G t i from fun t i => by rw [← hG]]
      --> G : ℕ → ℕ → ℝ;  hG : (fun t i => C t (vGG l i)) = G
      --> ⊢ ∑ x ∈ range (wT l - wP l), (C s fun i => G x i) * β x = C s fun i => ∑ x ∈ range (wT l - wP l), β x * G x i
      simp only [C, add_mul, sum_add_distrib]; /-> ⊢ ∑ x ∈ range (wT l - wP l), G x (wP l + s) * β x + ∑ x ∈ range (wT l - wP l), (∑ x_1 ∈ range (zO l (s + 1) - zO l s), zV l (zO l s + x_1) * G x (zI l (zO l s + x_1))) * β x = ∑ x ∈ range (wT l - wP l), β x * G x (wP l + s) + ∑ x ∈ range (zO l (s + 1) - zO l s), zV l (zO l s + x) * ∑ x_1 ∈ range (wT l - wP l), β x_1 * G x_1 (zI l (zO l s + x)) -/ refine congrArg₂ _ ?_ ?_ <;> sp,
    qf_cg (M' := fun i j => Gm l (vV l i) (vV l j) + if i = j then 1/vWt l i else 0) fun i hi j hj => by
      --> p : 0 ≤ -qf (wT l) (vGG l) z;  i : ℕ;  hi : i < wT l;  j : ℕ;  hj : j < wT l
      --> ⊢ vGG l i j = Gm l (vV l i) (vV l j) + if i = j then 1 / vWt l i else 0
      rw [vGG]; split_ifs with e; /-> e : i = j  ⊢ vGt l i i + 1 / vWt l i = Gm l (vV l i) (vV l j) + 1 / vWt l i -/ rw [← e, vGt_eq h hl hi le_rfl]
      --> e : ¬i = j  ⊢ vGt l (max i j) (min i j) = Gm l (vV l i) (vV l j) + 0
      rw [vGt_eq h hl (max_lt hi hj) min_le_max, add_zero]; rcases le_total i j with k | k <;> simp only [k, min_eq_left, min_eq_right, max_eq_left, max_eq_right]; exact Gm_sym .., qf_add, qf_diag] at p
  --> p : 0 ≤ -(qf (wT l) (fun i j => Gm l (vV l i) (vV l j)) z + ∑ i ∈ range (wT l), 1 / vWt l i * z i ^ 2)
  obtain ⟨X, eX⟩ : ∃ X : ℕ → ℕ → ℕ → ℝ, ∀ a b j, X a b j = ∑ i ≺ (wT l), z i * vV l i a b j := ⟨_, fun _ _ _ => rfl⟩
  have dX (Y) : d3 v1 X Y = ∑ i ≺ (wT l), z i * d3 v1 (vV l i) Y := by simp only [d3, eX]; /-> ⊢ ∑ x ∈ range v1, ∑ x_1 ∈ range v1, ∑ x_2 ∈ range v1, (∑ i ∈ range (wT l), z i * vV l i x x_1 x_2) * Y x x_1 x_2 = ∑ i ∈ range (wT l), z i * ∑ a ∈ range v1, ∑ b ∈ range v1, ∑ j ∈ range v1, vV l i a b j * Y a b j -/ sp
  have gX (Y) : Gm l X Y = ∑ i ≺ (wT l), z i * Gm l (vV l i) Y := dX _
  rw [show qf _ _ z = Gm l X X by rw [gX]; refine scg fun i _ => ?_; rw [Gm_sym l _ X, gX, mul_sum]; exact scg fun j _ => by dsimp only; rw [Gm_sym]; ring] at p
  --> p : 0 ≤ -(Gm l X X + ∑ i ∈ range (wT l), 1 / vWt l i * z i ^ 2)
  have k := sle v1 fun a => sle v1 fun b => sle v1 fun j => show X a b j * P a b j + X b a j * P b a j ≤ 1/vI l a b j * P a b j^2 + 1/2 * (X a b j * ((X a b j - X b a j)/2 * vI l a b j)) + 1/2 * (X b a j * ((X b a j - X a b j)/2 * vI l b a j)) by
    rw [aP a b, vI_sym l a b]; /-> ⊢ X a b j * P a b j + X b a j * -P a b j ≤ … + 1 / 2 * (X b a j * ((X b a j - X a b j) / 2 * vI l a b j)) -/ linarith only [amgm (vI_pos l a b j) (P a b j) ((X a b j - X b a j)/2)]
  --> k : ∑ i ∈ range v1, ∑ i_1 ∈ range v1, ∑ i_2 ∈ range v1, (X i i_1 i_2 * P i i_1 i_2 + X i_1 i i_2 * P i_1 i i_2) ≤ ∑ i ∈ range v1, ∑ i_1 ∈ range v1, ∑ i_2 ∈ range v1, (1 / vI l i i_1 i_2 * P i i_1 i_2 ^ 2 + 1 / 2 * (X i i_1 i_2 * ((X i i_1 i_2 - X i_1 i i_2) / 2 * vI l i i_1 i_2)) + 1 / 2 * (X i_1 i i_2 * ((X i_1 i i_2 - X i i_1 i_2) / 2 * vI l i_1 i i_2)))
  sn at k; rw [rot2 (f := fun a b => ∑ j ≺ v1, X b a j * P b a j), rot2 (f := fun a b => ∑ j ≺ v1, X b a j * ((X b a j - X a b j)/2 * vI l b a j))] at k
  have q := sle' (n := wT l) fun i hi => show 0 ≤ 1/vWt l i * z i^2 + 2*(z i * u i) + vWt l i * u i^2 by
    by_cases c : i < wP l; /-> c : i < wP l -/ linarith only [amgm (c2 i c) (z i) (-u i)]
    --> c : ¬i < wP l
    obtain ⟨t, rfl⟩ := Nat.exists_eq_add_of_le (not_lt.1 c)
    --> t : ℕ;  hi : wP l + t < wT l;  c : ¬wP l + t < wP l
    --> ⊢ 0 ≤ 1 / vWt l (wP l + t) * z (wP l + t) ^ 2 + 2 * (z (wP l + t) * u (wP l + t)) + vWt l (wP l + t) * u (wP l + t) ^ 2
    have : z (wP l+t) = β t := by
      rw [ez, scg (g := fun s => if t = s then β s else 0) fun s hs => by simp only [C]; rw [sum_eq_zero fun k hk => by have := (c3 s hs).2 k (mem_range.1 hk); rw [if_neg (by omega), mul_zero]]; /-> s : ℕ;  hs : s < wT l - wP l  ⊢ β s * ((if wP l + t = wP l + s then 1 else 0) + 0) = if t = s then β s else 0 -/ simp]
      --> ⊢ (∑ i ∈ range (wT l - wP l), if t = i then β i else 0) = β t
      simp [show t < wT l - wP l by omega]
    have n := (c3 t (by omega)).1.ne; rw [this, eβ]; apply le_of_eq; field_simp; /-> n : vWt l (wP l + t) ≠ 0  ⊢ 0 = vWt l (wP l + t) * u (wP l + t) ^ 2 * (1 + -2 + 1) -/ ring
  --> q : ∑ i ∈ range (wT l), 0 ≤ ∑ i ∈ range (wT l), (1 / vWt l i * z i ^ 2 + 2 * (z i * u i) + vWt l i * u i ^ 2)
  have d := dX P; simp only [eu] at d ⊢; sn at q; simp only [Gm, d3] at p d; /-> d : ∑ a ∈ range v1, ∑ b ∈ range v1, ∑ j ∈ range v1, X a b j * P a b j = ∑ x ∈ range (wT l), z x * u x;  q : 0 ≤ ∑ x ∈ range (wT l), 1 / vWt l x * z x ^ 2 + 2 * ∑ i ∈ range (wT l), z i * u i + ∑ x ∈ range (wT l), vWt l x * u x ^ 2;  p : 0 ≤ -(∑ x ∈ range v1, ∑ x_1 ∈ range v1, ∑ x_2 ∈ range v1, X x x_1 x_2 * ((X x x_1 x_2 - X x_1 x x_2) / 2 * vI l x x_1 x_2) + …)  ⊢ 0 ≤ … + ∑ x ∈ range (wT l), vWt l x * u x ^ 2 -/ linarith only [p, k, q, d]
def wv (l n : ℕ) (V : ℕ → ℕ → ℝ) : ℝ := ∑ k ≺ nT, d2 n (vF l k) V^2
def Xv (l n : ℕ) (P : ℕ → ℕ → ℕ → ℝ) : ℝ := (∑ r ≺ 4, dot nV (ax l r) (P · 0 0)^2) + ∑ k ≺ nN, nu l k * d3 n (fun a b j => vS l a * vU l k b * vS l j) P^2
def Val (l n N : ℕ) (P : ℕ → ℕ → ℕ → ℝ) : ℝ := (∑ a ≺ N, ∑ b ≺ N, ∑ j ≺ N, vD l a b j * P a b j^2) + Xv l n P + 2 * (∑ d ≺ N, wv l n (P · d ·)) + ∑ j ≺ N, wv l n (P · · j)
lemma val1 (h : Facts) {l} (hl : l < 3) (P : ℕ → ℕ → ℕ → ℝ) (aP : ∀ a b j, P b a j = -P a b j) : 0 ≤ Val l v1 v1 P := by
  have w := wa h hl P aP; rw [wT, sum_range_add, sum_range_add] at w
  --> w : 0 ≤ ∑ a ∈ range v1, ∑ b ∈ range v1, ∑ j ∈ range v1, 1 / vI l a b j * P a b j ^ 2 + (∑ x ∈ range (wN l), vWt l x * d3 v1 (vV l x) P ^ 2 + ∑ x ∈ range nN, vWt l (wN l + x) * d3 v1 (vV l (wN l + x)) P ^ 2 + ∑ x ∈ range (wL l), vWt l (wN l + nN + x) * d3 v1 (vV l (wN l + nN + x)) P ^ 2)
  obtain ⟨L1, L2⟩ := h.fvlow l hl
  --> L1 : ∀ t < wL l, 0 < vRho l t ∧ ∀ d < 3, wD l t d < v1
  --> L2 : ∀ b < v1, 0 < vD l b nV nV ∧ 0 < vD l nV nV b ∧ ∀ a < b, ∀ j < v1, 3e-2 < vD l a b j ∨ 0 < ∑ t ∈ range (wL l), if wD l t 0 = a ∧ wD l t 1 = b ∧ wD l t 2 = j then 1 else 0
  have e1 : ∑ k ≺ nN, vWt l (wN l+k) * d3 v1 (vV l (wN l+k)) P^2 = ∑ k ≺ nN, nu l k * d3 v1 (fun a b j => vS l a * vU l k b * vS l j) P^2 := scg fun k hk => by
    --> k : ℕ;  hk : k < nN
    --> ⊢ vWt l (wN l + k) * d3 v1 (vV l (wN l + k)) P ^ 2 = nu l k * d3 v1 (fun a b j => vS l a * vU l k b * vS l j) P ^ 2
    simp (disch := omega) only [d3, vWt, vV, if_pos, if_neg, Nat.add_sub_cancel_left]
  obtain ⟨R, eR⟩ : ∃ R : ℕ → ℕ → ℕ → ℝ, ∀ a b j, R a b j = ∑ t ≺ (wL l), vRho l t * (dlt a (wD l t 0) * dlt b (wD l t 1) * dlt j (wD l t 2)) := ⟨_, fun _ _ _ => rfl⟩
  have e2 : ∑ t ≺ (wL l), vWt l (wN l+nN+t) * d3 v1 (vV l (wN l+nN+t)) P^2 = -∑ a ≺ v1, ∑ b ≺ v1, ∑ j ≺ v1, R a b j * P a b j^2 := by
    simp only [eR, sum_mul]; rw [rot4, ← sum_neg_distrib]; refine scg fun t ht => ?_
    --> t : ℕ;  ht : t < wL l
    --> ⊢ … = -∑ a ∈ range v1, ∑ b ∈ range v1, ∑ c ∈ range v1, vRho l t * (dlt a (wD l t 0) * dlt b (wD l t 1) * dlt c (wD l t 2)) * P a b c ^ 2
    have d := (L1 t ht).2
    --> d : ∀ d < 3, wD l t d < v1
    simp (disch := omega) only [d3, vWt, vV, if_neg, Nat.add_sub_cancel_left]; /-> ⊢ -vRho l t * (∑ x ∈ range v1, ∑ x_1 ∈ range v1, ∑ x_2 ∈ range v1, dlt x (wD l t 0) * dlt x_1 (wD l t 1) * dlt x_2 (wD l t 2) * P x x_1 x_2) ^ 2 = … -/ simp [dlt, d 0, d 1, d 2]
  have n (a b j) : ∀ t ∈ range (wL l), 0 ≤ vRho l t * (dlt a (wD l t 0) * dlt b (wD l t 1) * dlt j (wD l t 2)) := fun t ht => by have := (L1 t (mem_range.1 ht)).1; unfold dlt; /-> a b j t : ℕ;  ht : t ∈ range (wL l);  this : 0 < vRho l t  ⊢ 0 ≤ vRho l t * (((if a = wD l t 0 then 1 else 0) * if b = wD l t 1 then 1 else 0) * if j = wD l t 2 then 1 else 0) -/ positivity
  have R0 (a b j) : 0 ≤ R a b j := eR a b j ▸ sum_nonneg (n a b j)
  have R1 {a b j} (ab : a < b) (hb : b < v1) (hj : j < v1) : 1/vI l a b j ≤ vD l a b j + 1/2 * R a b j := by
    simp only [vI]; split_ifs with c; swap; /-> c : ¬vD l a b j < 3e-2  ⊢ 1 / (1 / vD l a b j) ≤ vD l a b j + 1 / 2 * R a b j -/ simp [R0]
    --> c : vD l a b j < 3e-2  ⊢ 1 / 1 ≤ vD l a b j + 1 / 2 * R a b j
    obtain ⟨t, ht, k⟩ := exists_ne_zero_of_sum_ne_zero (((L2 b hb).2.2 a ab j hj).resolve_left c.not_gt).ne'
    --> t : ℕ;  ht : t ∈ range (wL l);  k : (if wD l t 0 = a ∧ wD l t 1 = b ∧ wD l t 2 = j then 1 else 0) ≠ 0
    obtain ⟨x,y,z⟩ := (ite_ne_right_iff.1 k).1
    --> x : wD l t 0 = a;  y : wD l t 1 = b;  z : wD l t 2 = j
    have := single_le_sum (n a b j) ht; rw [← eR] at this; simp only [vRho, x, y, z, dlt, if_true] at this; /-> this : 2 * (1 - vD l a b j) * (1 * 1 * 1) ≤ R a b j -/ linarith only [this]
  have k := sle' (n := v1) fun a ha => sle' (n := v1) fun b hb => sle' (n := v1) fun j hj => show 1/vI l a b j * P a b j^2 ≤ vD l a b j * P a b j^2 + 1/2 * (R a b j * P a b j^2) + 1/2 * (R b a j * P b a j^2) by
    have s := sq_nonneg (P a b j); rw [aP a b]
    --> s : 0 ≤ P a b j ^ 2  ⊢ 1 / vI l a b j * P a b j ^ 2 ≤ … + 1 / 2 * (R b a j * (-P a b j) ^ 2)
    rcases lt_trichotomy a b with c | rfl | c
    --> c : a < b
    · linarith only [mul_le_mul_of_nonneg_right (R1 c hb hj) s, mul_nonneg (R0 b a j) s]
    --> hb : a < v1;  s : 0 ≤ P a a j ^ 2
    --> ⊢ 1 / vI l a a j * P a a j ^ 2 ≤ vD l a a j * P a a j ^ 2 + 1 / 2 * (R a a j * P a a j ^ 2) + 1 / 2 * (R a a j * (-P a a j) ^ 2)
    · simp [show P a a j = 0 by linarith only [aP a a j]]
    --> c : b < a
    · rw [vI_sym, vD_sym]; /-> ⊢ 1 / vI l b a j * P a b j ^ 2 ≤ vD l b a j * P a b j ^ 2 + 1 / 2 * (R a b j * P a b j ^ 2) + 1 / 2 * (R b a j * (-P a b j) ^ 2) -/ linarith only [mul_le_mul_of_nonneg_right (R1 c ha hj) s, mul_nonneg (R0 a b j) s]
  --> k : ∑ i ∈ range v1, ∑ i_1 ∈ range v1, ∑ i_2 ∈ range v1, 1 / vI l i i_1 i_2 * P i i_1 i_2 ^ 2 ≤ ∑ i ∈ range v1, ∑ i_1 ∈ range v1, ∑ i_2 ∈ range v1, (vD l i i_1 i_2 * P i i_1 i_2 ^ 2 + 1 / 2 * (R i i_1 i_2 * P i i_1 i_2 ^ 2) + 1 / 2 * (R i_1 i i_2 * P i_1 i i_2 ^ 2))
  sn at k; rw [rot2 (f := fun a b => ∑ j ≺ v1, R b a j * P b a j^2)] at k
  --> k : … ≤ ∑ x ∈ range v1, ∑ x_1 ∈ range v1, ∑ x_2 ∈ range v1, vD l x x_1 x_2 * P x x_1 x_2 ^ 2 + 1 / 2 * ∑ i ∈ range v1, ∑ i_1 ∈ range v1, ∑ i_2 ∈ range v1, R i i_1 i_2 * P i i_1 i_2 ^ 2 + 1 / 2 * ∑ b ∈ range v1, ∑ a ∈ range v1, ∑ j ∈ range v1, R b a j * P b a j ^ 2
  let F (x : ℕ × ℕ × ℕ) : ℝ := if x.1 = 0 then (if x.2.2 < nT then 2 * d2 v1 (vF l x.2.2) (P · x.2.1 ·)^2 else 0) else if x.2.2 < nT ∨ x.2.1 = 0 then d2 v1 (vF l x.2.2) (P · · x.2.1)^2 else 0
  have S := h.fvsel l hl
  --> S : ∀ i < wN l, wS l i < v1 ∧ (wY l i = 0 ∧ wK l i < nT ∨ wY l i = 1 ∧ vT (wK l i) = 1 ∧ wK l i < nT + 4 ∧ (wK l i < nT ∨ wS l i = 0)) ∧ ∀ j < i, wY l i ≠ wY l j ∨ wS l i ≠ wS l j ∨ wK l i ≠ wK l j
  have e3 : ∑ i ≺ (wN l), vWt l i * d3 v1 (vV l i) P^2 ≤ ∑ x ∈ range 2 ×ˢ range v1 ×ˢ range (nT+4), F x := by
    refine le_of_eq_of_le ((scg fun i hi => ?_).trans (sum_image (f := F) (g := fun i => (wY l i, wS l i, wK l i)) fun i hi j hj e => ?_).symm) (sum_le_sum_of_subset_of_nonneg (image_subset_iff.2 fun i hi => ?_) fun _ _ _ => by simp only [F]; /-> x✝² : ℕ × ℕ × ℕ;  x✝¹ : x✝² ∈ range 2 ×ˢ range v1 ×ˢ range (nT + 4);  x✝ : x✝² ∉ image (fun i => (wY l i, wS l i, wK l i)) (range (wN l))  ⊢ 0 ≤ if x✝².1 = 0 then if x✝².2.2 < nT then 2 * (d2 v1 (vF l x✝².2.2) fun x1 x2 => P x1 x✝².2.1 x2) ^ 2 else 0 else if x✝².2.2 < nT ∨ x✝².2.1 = 0 then (d2 v1 (vF l x✝².2.2) fun x1 x2 => P x1 x2 x✝².2.1) ^ 2 else 0 -/ positivity)
    --> i : ℕ;  hi : i < wN l  ⊢ vWt l i * d3 v1 (vV l i) P ^ 2 = F (wY l i, wS l i, wK l i)
    · obtain ⟨hs, x, -⟩ := S i hi
      --> hs : wS l i < v1
      --> x : wY l i = 0 ∧ wK l i < nT ∨ wY l i = 1 ∧ vT (wK l i) = 1 ∧ wK l i < nT + 4 ∧ (wK l i < nT ∨ wS l i = 0)
      rcases x with ⟨x,y⟩ | ⟨x,-,-,y⟩ <;> simp only [F, vWt, d3, d2, vV, vSl, hi, x, y, if_true, one_ne_zero, if_false] <;> dsum [hs, hs]; swap; /-> x : wY l i = 1;  y : wK l i < nT ∨ wS l i = 0  ⊢ 1 * (∑ x ∈ range v1, ∑ x_1 ∈ range v1, vF l (wK l i) x x_1 * P x x_1 (wS l i)) ^ 2 = (∑ x ∈ range v1, ∑ x_1 ∈ range v1, vF l (wK l i) x x_1 * P x x_1 (wS l i)) ^ 2 -/ exact one_mul _
      --> x : wY l i = 0;  y : wK l i < nT
      --> ⊢ 2 * (∑ x ∈ range v1, ∑ x_1 ∈ range v1, vF l (wK l i) x x_1 * P (wS l i) x x_1) ^ 2 = 2 * (∑ x ∈ range v1, ∑ x_1 ∈ range v1, vF l (wK l i) x x_1 * P x (wS l i) x_1) ^ 2
      rw [← neg_sq]; refine congrArg (2 * ·^2) ?_; simp only [← sum_neg_distrib]; /-> ⊢ ∑ x ∈ range v1, ∑ x_1 ∈ range v1, -(vF l (wK l i) x x_1 * P (wS l i) x x_1) = ∑ x ∈ range v1, … -/ exact scg fun a _ => scg fun b _ => by rw [aP]; /-> a : ℕ;  x✝¹ : a < v1;  b : ℕ;  x✝ : b < v1  ⊢ -(vF l (wK l i) a b * -P a (wS l i) b) = vF l (wK l i) a b * P a (wS l i) b -/ ring
    --> i : ℕ;  hi : i ∈ ↑(range (wN l));  j : ℕ;  hj : j ∈ ↑(range (wN l))
    --> e : (fun i => (wY l i, wS l i, wK l i)) i = (fun i => (wY l i, wS l i, wK l i)) j  ⊢ i = j
    · simp only [coe_range, Set.mem_Iio, Prod.mk.injEq] at hi hj e; have := (S i hi).2.2 j; have := (S j hj).2.2 i; /-> hi : i < wN l;  hj : j < wN l;  e : wY l i = wY l j ∧ wS l i = wS l j ∧ wK l i = wK l j;  this✝ : j < i → wY l i ≠ wY l j ∨ wS l i ≠ wS l j ∨ wK l i ≠ wK l j;  this : i < j → wY l j ≠ wY l i ∨ wS l j ≠ wS l i ∨ wK l j ≠ wK l i -/ omega
    --> i : ℕ;  hi : i ∈ range (wN l)  ⊢ (wY l i, wS l i, wK l i) ∈ range 2 ×ˢ range v1 ×ˢ range (nT + 4)
    · obtain ⟨a,b,-⟩ := S i (mem_range.1 hi); simp only [mem_product, mem_range]; /-> a : wS l i < v1;  b : wY l i = 0 ∧ wK l i < nT ∨ wY l i = 1 ∧ vT (wK l i) = 1 ∧ wK l i < nT + 4 ∧ (wK l i < nT ∨ wS l i = 0)  ⊢ wY l i < 2 ∧ wS l i < v1 ∧ wK l i < nT + 4 -/ omega
  have x (r) : d2 v1 (vF l (nT+r)) (P · · 0) = dot nV (ax l r) (P · 0 0) := by
    rw [← dot_tr (N := v1) (Nat.le_succ _)]; simp only [d2, vF, if_neg (Nat.not_lt.2 (Nat.le_add_right nT r)), Nat.add_sub_cancel_left, div_mul_eq_mul_div, ← sum_div, sub_mul, sum_sub_distrib, dlt]
    --> ⊢ (∑ x ∈ range v1, ∑ x_1 ∈ range v1, (axr l r x * if x_1 = 0 then 1 else 0) * P x x_1 0 - ∑ x ∈ range v1, ∑ x_1 ∈ range v1, (axr l r x_1 * if x = 0 then 1 else 0) * P x x_1 0) / 2 = dot v1 (tr nV (ax l r)) fun x => P x 0 0
    dsum [show 0 < v1 from Nat.succ_pos _, mul_one]; rw [← sum_sub_distrib, sum_div]; /-> ⊢ ∑ i ∈ range v1, (axr l r i * P i 0 0 - axr l r i * P 0 i 0) / 2 = dot v1 (tr nV (ax l r)) fun x => P x 0 0 -/ exact scg fun a _ => by rw [aP a 0]; simp only [axr, tr]; /-> a : ℕ;  x✝ : a < v1  ⊢ ((if a < nV then ax l r a else 0) * P a 0 0 - (if a < nV then ax l r a else 0) * -P a 0 0) / 2 = (if a < nV then ax l r a else 0) * P a 0 0 -/ ring
  simp only [sum_product, sum2, sum_range_add _ nT, F, if_true, one_ne_zero, if_false, Nat.not_lt.2 (Nat.le_add_right nT _), false_or, sum_const_zero, add_zero] at e3
  --> e3 : … ≤ (∑ x ∈ range v1, ∑ x_1 ∈ range nT, if x_1 < nT then 2 * (d2 v1 (vF l x_1) fun x1 x2 => P x1 x x2) ^ 2 else 0) + ∑ x ∈ range v1, ((∑ x_1 ∈ range nT, if x_1 < nT ∨ x = 0 then (d2 v1 (vF l x_1) fun x1 x2 => P x1 x2 x) ^ 2 else 0) + ∑ x_1 ∈ range 4, if x = 0 then (d2 v1 (vF l (nT + x_1)) fun x1 x2 => P x1 x2 x) ^ 2 else 0)
  simp +contextual only [← mem_range (n := nT), if_true, true_or, sum_add_distrib, sum_ite_irrel, sum_const_zero, sum_ite_eq', mem_range.2 (show 0 < v1 from Nat.succ_pos _), x, ← mul_sum] at e3
  --> e3 : … ≤ 2 * ∑ i ∈ range v1, ∑ i_1 ∈ range nT, (d2 v1 (vF l i_1) fun x1 x2 => P x1 i x2) ^ 2 + (∑ x ∈ range v1, ∑ x_1 ∈ range nT, … + ∑ x ∈ range 4, (dot nV (ax l x) fun x => P x 0 0) ^ 2)
  simp only [Val, Xv, wv]; /-> ⊢ 0 ≤ ∑ a ∈ range v1, ∑ b ∈ range v1, ∑ j ∈ range v1, vD l a b j * P a b j ^ 2 + (∑ r ∈ range 4, (dot nV (ax l r) fun x => P x 0 0) ^ 2 + ∑ k ∈ range nN, nu l k * d3 v1 (fun a b j => vS l a * vU l k b * vS l j) P ^ 2) + 2 * ∑ d ∈ range v1, ∑ k ∈ range nT, (d2 v1 (vF l k) fun x1 x2 => P x1 d x2) ^ 2 + ∑ j ∈ range v1, ∑ k ∈ range nT, (d2 v1 (vF l k) fun x1 x2 => P x1 x2 j) ^ 2 -/ linarith only [w, e1, e2, e3, k]
lemma vF_zero (h : Facts) {l k a b} (hl : l < 3) (hk : k < nT) (ha : a < nP) (hb : b < nP) (c : nV ≤ a ∨ nV ≤ b) : vF l k a b = 0 := by
  obtain ⟨s1, s2, s3, s4, -⟩ := h.fvsup
  --> s1 : ∀ l < 3, ∀ p < nW, ∀ a < nP, a < nV ∨ fB l p (a + 1) = 0;  s2 : nW ≤ nP
  --> s3 : ∀ r < rN 1, rP 1 r < nW;  s4 : ∀ i < pN 1, pQ 1 i < nW
  have G {a b} (ha : a < nP) (hb : b < nP) (c : nV ≤ a ∨ nV ≤ b) : vG l k a b = 0 := sum_eq_zero fun r hr => by
    --> ha✝ : a✝ < nP;  hb✝ : b✝ < nP;  c✝ : nV ≤ a✝ ∨ nV ≤ b✝;  r : ℕ;  hr : r ∈ range (vRw k)
    --> ⊢ rB l 1 (a + 1) r * vY l k b r = 0
    rw [mem_range] at hr
    --> hr : r < vRw k
    have rr : r < rN 1 := hr.trans_le (by simpa [sR0, sRn, sH] using ((h.fsets 6 (by simp)).2 k hk).1)
    rcases c with c | c
    --> c : nV ≤ a
    · have := s3 r rr; /-> this : rP 1 r < nW -/ rw [rB, fBx, if_neg (by omega), (s1 l hl _ this a ha).resolve_left c.not_gt, zero_mul]
    --> c : nV ≤ b
    · rw [vY, if_pos hr]; simp only [sYf, sI, sR0, sH, lt_irrefl, false_and, if_false, zero_add]
      --> ⊢ rB l 1 (a + 1) r * ∑ x ∈ range (rL 1 r), sX 6 k r x * fB l (pQ 1 (rO 1 r + x)) (b + 1) = 0
      rw [sum_eq_zero fun t ht => by rw [(s1 l hl _ (s4 _ ((h.fpairs.2 1 (by simp)).2 r rr t (mem_range.1 ht)).1) b hb).resolve_left c.not_gt, mul_zero], mul_zero]
  rw [vF, if_pos hk, G ha hb c, G hb ha c.symm]; /-> ⊢ 0 + tau (vTy k) * 0 = 0 -/ ring
lemma Val_n (h : Facts) {l n} (hl : l < 3) (a : nV ≤ n) (b : n ≤ nP) (N P) : Val l n N P = Val l nV N P := by
  obtain ⟨s1, -, -, -, s2, s3⟩ := h.fvsup
  --> s1 : ∀ l < 3, ∀ p < nW, ∀ a < nP, a < nV ∨ fB l p (a + 1) = 0;  s2 : ∀ u < nU, uS u < nW
  --> s3 : ∀ u < nS, gS u < nW
  have w (V) : wv l n V = wv l nV V := scg fun k hk => congrArg (·^2) ((sum_tr a fun i hi c => sum_eq_zero fun j hj => by rw [mem_range] at hj; rw [vF_zero h hl hk (by omega) (by omega) (.inl c), zero_mul]).trans
    (scg fun i hi => sum_tr a fun j hj c => by rw [vF_zero h hl hk (by omega) (by omega) (.inr c), zero_mul]))
  have S {i} (hi : i < n) (c : nV ≤ i) : vS l i = 0 := sum_eq_zero fun u hu => by rw [(s1 l hl _ (s3 u (mem_range.1 hu)) i (by omega)).resolve_left c.not_gt, mul_zero]
  have U {i} (hi : i < n) (c : nV ≤ i) (k) : vU l k i = 0 := sum_eq_zero fun u hu => by rw [(s1 l hl _ (s2 u (mem_range.1 hu)) i (by omega)).resolve_left c.not_gt, mul_zero]
  have x (k) : d3 n (fun a b j => vS l a * vU l k b * vS l j) P = d3 nV (fun a b j => vS l a * vU l k b * vS l j) P :=
    (sum_tr a fun i hi c => by simp [S hi c]).trans (scg fun _ _ => (sum_tr a fun i hi c => by simp [U hi c]).trans (scg fun _ _ => sum_tr a fun i hi c => by simp [S hi c]))
  simp only [Val, Xv, w, x]
def Q1 (l : ℕ) (p r : ℕ → ℕ → ℝ) : ℝ := 2 * ((∑ a ≺ nV, ∑ j ≺ nV, vD l a nV j * p a j^2) + wv l nV p) + ((∑ a ≺ nV, ∑ b ≺ nV, vD l a b nV * r a b^2) + wv l nV r)
lemma Val_split (l m : ℕ) (P : ℕ → ℕ → ℕ → ℝ) (aP : ∀ a b j, P b a j = -P a b j) : Val l nV (nV+m) P = Val l nV nV P + (∑ q ≺ m, Q1 l (P · (nV+q) ·) (P · · (nV+q))) +
    ∑ q ≺ m, ∑ r ≺ m, ((∑ a ≺ nV, (2 * (vD l a nV nV * P a (nV+q) (nV+r)^2) + vD l nV nV a * P (nV+q) (nV+r) a^2)) + ∑ s ≺ m, vD l nV nV nV * P (nV+q) (nV+r) (nV+s)^2) := by
  have a (q b j) : vD l (nV+q) b j = vD l nV b j := by simp [vD, eUp]
  have b (q b j) : vD l b (nV+q) j = vD l b nV j := by simp [vD, eUp]
  have c (q b j) : vD l b j (nV+q) = vD l b j nV := by simp [vD, eDn]
  simp only [Val, Q1, sum_range_add, a, b, c, sum_add_distrib, ← mul_sum _ _ (2:ℝ)]
  have s (n) (f : ℕ → ℕ) (g : ℕ → ℕ) : ∑ q ≺ m, ∑ a ≺ nV, ∑ j ≺ n, vD l nV a (f j) * P (nV+q) a (g j)^2 = ∑ a ≺ nV, ∑ q ≺ m, ∑ j ≺ n, vD l a nV (f j) * P a (nV+q) (g j)^2 :=
    rot2.trans (scg fun _ _ => scg fun _ _ => scg fun _ _ => by rw [vD_sym, aP, neg_sq])
  have r1 : ∑ a ≺ nV, ∑ q ≺ m, ∑ j ≺ nV, vD l a nV j * P a (nV+q) j^2 = _ := rot2
  --> r1 : ∑ a ∈ range nV, ∑ q ∈ range m, ∑ j ∈ range nV, vD l a nV j * P a (nV + q) j ^ 2 = ∑ b ∈ range m, ∑ a ∈ range nV, ∑ j ∈ range nV, vD l a nV j * P a (nV + b) j ^ 2
  --> ⊢ (long)
  have r2 : ∑ a ≺ nV, ∑ b ≺ nV, ∑ q ≺ m, vD l a b nV * P a b (nV+q)^2 = _ := rot3
  --> r2 : ∑ a ∈ range nV, ∑ b ∈ range nV, ∑ q ∈ range m, vD l a b nV * P a b (nV + q) ^ 2 = ∑ c ∈ range m, ∑ a ∈ range nV, ∑ b ∈ range nV, vD l a b nV * P a b (nV + c) ^ 2
  --> ⊢ (long)
  have r3 : ∑ q ≺ m, ∑ r ≺ m, ∑ a ≺ nV, vD l a nV nV * P a (nV+q) (nV+r)^2 = _ := rot3
  --> r3 : ∑ q ∈ range m, ∑ r ∈ range m, ∑ a ∈ range nV, vD l a nV nV * P a (nV + q) (nV + r) ^ 2 = ∑ c ∈ range nV, ∑ a ∈ range m, ∑ b ∈ range m, vD l c nV nV * P c (nV + a) (nV + b) ^ 2
  --> ⊢ (long)
  have r4 : ∑ q ≺ m, ∑ r ≺ m, ∑ a ≺ nV, vD l nV nV a * P (nV+q) (nV+r) a^2 = _ := rot3
  --> r4 : ∑ q ∈ range m, ∑ r ∈ range m, ∑ a ∈ range nV, vD l nV nV a * P (nV + q) (nV + r) a ^ 2 = ∑ c ∈ range nV, ∑ a ∈ range m, ∑ b ∈ range m, vD l nV nV c * P (nV + a) (nV + b) c ^ 2
  --> ⊢ (long)
  linarith only [r1, r2, r3, r4, s nV (·) (·), s m (fun _ => nV) (nV + ·)]
lemma valN (h : Facts) {l} (hl : l < 3) {N} (hN : nV ≤ N) (P : ℕ → ℕ → ℕ → ℝ) (aP : ∀ a b j, P b a j = -P a b j) : 0 ≤ Val l nP N P := by
  have v0 := h.fsz.2.1
  --> v0 : nV < nP
  obtain ⟨m, rfl⟩ := Nat.exists_eq_add_of_le hN
  --> m : ℕ;  hN : nV ≤ nV + m  ⊢ 0 ≤ Val l nP (nV + m) P
  have V (P) (aP : ∀ a b j, P b a j = -P a b j) := (val1 h hl P aP).trans_eq ((Val_n h hl (Nat.le_succ _) v0 _ _).trans (Val_split l 1 P aP))
  --> V : ∀ (P : ℕ → ℕ → ℕ → ℝ), (∀ (a b j : ℕ), P b a j = -P a b j) → 0 ≤ (Val l nV nV P + ∑ q ∈ range 1, Q1 l (fun x1 x2 => P x1 (nV + q) x2) fun x1 x2 => P x1 x2 (nV + q)) + ∑ q ∈ range 1, ∑ r ∈ range 1, (∑ a ∈ range nV, (2 * (vD l a nV nV * P a (nV + q) (nV + r) ^ 2) + vD l nV nV a * P (nV + q) (nV + r) a ^ 2) + ∑ s ∈ range 1, vD l nV nV nV * P (nV + q) (nV + r) (nV + s) ^ 2)
  rw [Val_n h hl v0.le le_rfl, Val_split l m P aP]
  --> ⊢ 0 ≤ (Val l nV nV P + ∑ q ∈ range m, Q1 l (fun x1 x2 => P x1 (nV + q) x2) fun x1 x2 => P x1 x2 (nV + q)) + ∑ q ∈ range m, ∑ r ∈ range m, (∑ a ∈ range nV, (2 * (vD l a nV nV * P a (nV + q) (nV + r) ^ 2) + vD l nV nV a * P (nV + q) (nV + r) a ^ 2) + ∑ s ∈ range m, vD l nV nV nV * P (nV + q) (nV + r) (nV + s) ^ 2)
  have L (b) (hb : b ≤ nV) := (h.fvlow l hl).2 b (Nat.lt_succ_of_le hb)
  --> L : ∀ b ≤ nV, 0 < vD l b nV nV ∧ 0 < vD l nV nV b ∧ ∀ a < b, ∀ j < v1, 3e-2 < vD l a b j ∨ 0 < ∑ t ∈ range (wL l), if wD l t 0 = a ∧ wD l t 1 = b ∧ wD l t 2 = j then 1 else 0
  refine add_nonneg (add_nonneg ?_ (sum_nonneg fun q _ => ?_)) (sum_nonneg fun q _ => sum_nonneg fun r _ => add_nonneg (sum_nonneg fun a ha => ?_) ?_)
  --> ⊢ 0 ≤ Val l nV nV P
  · have := V (fun a b j => if a < nV ∧ b < nV ∧ j < nV then P a b j else 0) fun a b j => by simp only [aP a b]; /-> a b j : ℕ  ⊢ (if b < nV ∧ a < nV ∧ j < nV then -P a b j else 0) = -if a < nV ∧ b < nV ∧ j < nV then P a b j else 0 -/ split_ifs <;> first | omega | simp
    simpa [Val, Xv, Q1, wv, d2, d3, dot, sum_range (n := nV), h.fsz.2.2.1] using this
  --> q : ℕ;  x✝ : q ∈ range m  ⊢ 0 ≤ Q1 l (fun x1 x2 => P x1 (nV + q) x2) fun x1 x2 => P x1 x2 (nV + q)
  · let o (a) := if a < nV then 0 else 1
    let f (a) := if a < nV then a else nV+q
    have := V (fun a b j => if o a + o b + o j = 1 then P (f a) (f b) (f j) else 0) fun a b j => by simp only [aP (f a) (f b), add_comm (o b) (o a)]; /-> a b j : ℕ  ⊢ (if o a + o b + o j = 1 then -P (f a) (f b) (f j) else 0) = -if o a + o b + o j = 1 then P (f a) (f b) (f j) else 0 -/ split_ifs <;> simp
    simpa [Val, Xv, Q1, wv, d2, d3, dot, sum_range (n := nV), h.fsz.2.2.1, o, f, show ∀ x : Fin nV, ¬ nV ≤ x from fun x => x.2.not_ge] using this
  --> q : ℕ;  x✝¹ : q ∈ range m;  r : ℕ;  x✝ : r ∈ range m;  a : ℕ;  ha : a ∈ range nV
  --> ⊢ 0 ≤ 2 * (vD l a nV nV * P a (nV + q) (nV + r) ^ 2) + vD l nV nV a * P (nV + q) (nV + r) a ^ 2
  · obtain ⟨_,_,-⟩ := L a (mem_range.1 ha).le; /-> left✝¹ : 0 < vD l a nV nV;  left✝ : 0 < vD l nV nV a -/ positivity
  --> q : ℕ;  x✝¹ : q ∈ range m;  r : ℕ;  x✝ : r ∈ range m
  --> ⊢ 0 ≤ ∑ s ∈ range m, vD l nV nV nV * P (nV + q) (nV + r) (nV + s) ^ 2
  · have := (L nV le_rfl).1; /-> this : 0 < vD l nV nV nV -/ positivity
lemma w3_eq (h : Facts) {l} (hl : l < 3) (V) : w3 l V = wv l nP V := scg (n := nT) fun k hk => by
  --> ⊢ gS2 l (blk 0 (fun x => 0) (fun x => 0) V) 6 k ^ 2 = d2 nP (vF l k) V ^ 2
  rw [gS2_eq h hl _ (by simp) hk, bf_d2, d2_blk]; simp only [mul_zero, dot_zero, zero_add, sRn, sR0, sH, sTy, lt_irrefl, false_and, if_false]
  --> ⊢ d2 nP (fun a b => ∑ x ∈ range (vRw k), rB l 1 (a + 1) x * sYf l 6 k x (b + 1) + tau (vTy k) * ∑ x ∈ range (vRw k), rB l 1 (b + 1) x * sYf l 6 k x (a + 1)) V ^ 2 = d2 nP (vF l k) V ^ 2
  refine congrArg (d2 nP · V^2) ?_; funext a b; /-> a b : ℕ  ⊢ … = vF l k a b -/ simp +contextual only [vF, if_pos hk, vG, vY, ← mem_range (n := vRw k), if_true]
theorem finite (h : Facts) {l} (hl : l < 3) {N} (hN : nP ≤ N) {c} (hc : A5 c) :
    aE l * n5 (N+1) c ≤ Tot (N+1) (qf (nP+1) (fMM l)) (wM l) c + 6 * ∑ k ≺ nN, nu l k * d3 nP (fun a b j => vS l a * vU l k b * vS l j) (Ph c)^2 := by
  have a := coreout h hl hN hc; have b := valN h hl (h.fsz.2.1.le.trans hN) (Ph c) fun _ _ _ => hc.b ..
  --> a : 6 * ((∑ a ∈ range N, ∑ b ∈ range N, ∑ j ∈ range N, vD l a b j * Ph c a b j ^ 2 + ∑ r ∈ range 4, (dot nV (ax l r) fun x => Ph c x 0 0) ^ 2 + 2 * ∑ d ∈ range N, w3 l fun x1 x2 => Ph c x1 d x2) + ∑ j ∈ range N, w3 l fun x1 x2 => Ph c x1 x2 j) ≤ Tot (N + 1) (qf (nP + 1) (fMM l)) (wM l) c - aE l * n5 (N + 1) c
  --> b : 0 ≤ Val l nP N (Ph c)
  simp only [w3_eq h hl] at a; simp only [Val, Xv] at b; linarith only [a, b]
end W
end
end

section
set_option autoImplicit false
open MeasureTheory Real Finset Filter Topology SchwartzMap LineDeriv
open scoped RealInnerProductSpace
noncomputable section
namespace W
open Numerics
set_option maxHeartbeats 1000000
abbrev M5 := Fin 5 → Fin 5 → ℝ
def eq5 (A : M5) (b x : Cf 5) : ℝ := 2 * (∑ i, ⟪b i, x i⟫) - ∑ i, ∑ j, A i j * ⟪x i, x j⟫
def EG (A : M5) (b : Cf 5) : S5 := mkS fun x => exp (eq5 A b x)
structure PD (A : M5) : Prop where
  s : ∀ i j, A i j = A j i
  p : ∀ x : Fin 5 → ℝ, 0.0001 * ∑ i, x i^2 ≤ ∑ i, ∑ j, x i * A i j * x j
lemma PD.add {A B} (a : PD A) (s : ∀ i j, B i j = B j i) (b : ∀ x : Fin 5 → ℝ, 0 ≤ ∑ i, ∑ j, x i * B i j * x j) : PD (A+B) :=
  ⟨fun i j => congrArg₂ (· + ·) (a.s i j) (s i j), fun x => by simp only [Pi.add_apply, mul_add, add_mul, sum_add_distrib]; /-> ⊢ 1e-4 * ∑ i, x i ^ 2 ≤ ∑ x_1, ∑ x_2, x x_1 * A x_1 x_2 * x x_2 + ∑ x_1, ∑ x_2, x x_1 * B x_1 x_2 * x x_2 -/ linarith [a.p x, b x]⟩
lemma EG_apply {A} (h : PD A) (b x) : EG A b x = exp (eq5 A b x) := by
  have t (i : Fin 5) : Function.HasTemperateGrowth fun x : Cf 5 => x i := (ContinuousLinearMap.proj i : Cf 5 →L[ℝ] Space).hasTemperateGrowth
  have I {f g : Cf 5 → Space} (a : f.HasTemperateGrowth) (b : g.HasTemperateGrowth) : Function.HasTemperateGrowth fun x => ⟪f x, g x⟫ := (innerSL ℝ : Space →L[ℝ] Space →L[ℝ] ℝ).bilinear_hasTemperateGrowth a b
  rw [EG, expS (q := eq5 A b) (((Function.HasTemperateGrowth.const (2:ℝ)).mul (.sum fun i _ => I (.const _) (t i))).sub (.sum fun i _ => .sum fun j _ => (Function.HasTemperateGrowth.const (A i j)).mul (I (t i) (t j)))) (∑ i, (2*‖b i‖+1)^2/(4*0.0001)) fun x => ?_]
  --> ⊢ eq5 A b x ≤ ∑ i, (2 * ‖b i‖ + 1) ^ 2 / (4 * 1e-4) - ‖x‖
  have a : 0.0001 * ∑ i, ‖x i‖^2 ≤ ∑ i, ∑ j, A i j * ⟪x i, x j⟫ := by
    have := add_le_add (add_le_add (h.p (x · 0)) (h.p (x · 1))) (h.p (x · 2)); simp only [← mul_add, ← sum_add_distrib] at this
    --> this : 1e-4 * ∑ x_1, ((x x_1).ofLp 0 ^ 2 + (x x_1).ofLp 1 ^ 2 + (x x_1).ofLp 2 ^ 2) ≤ ∑ x_1, ∑ x_2, ((x x_1).ofLp 0 * A x_1 x_2 * (x x_2).ofLp 0 + (x x_1).ofLp 1 * A x_1 x_2 * (x x_2).ofLp 1 + (x x_1).ofLp 2 * A x_1 x_2 * (x x_2).ofLp 2)
    simp only [nsq, inn3]; refine this.trans_eq ?_; congr! 2; /-> x✝¹ : Fin 5;  a✝¹ : x✝¹ ∈ univ;  x✝ : Fin 5;  a✝ : x✝ ∈ univ  ⊢ (x x✝¹).ofLp 0 * A x✝¹ x✝ * (x x✝).ofLp 0 + (x x✝¹).ofLp 1 * A x✝¹ x✝ * (x x✝).ofLp 1 + (x x✝¹).ofLp 2 * A x✝¹ x✝ * (x x✝).ofLp 2 = A x✝¹ x✝ * ((x x✝¹).ofLp 0 * (x x✝).ofLp 0 + (x x✝¹).ofLp 1 * (x x✝).ofLp 1 + (x x✝¹).ofLp 2 * (x x✝).ofLp 2) -/ ring
  have n : ‖x‖ ≤ ∑ i, ‖x i‖ := (pi_norm_le_iff_of_nonneg (by positivity)).2 fun i => single_le_sum (fun i _ => norm_nonneg (x i)) (mem_univ i)
  have k := sum_le_sum fun i (_ : i ∈ univ) => show 2*⟪b i, x i⟫ + ‖x i‖ - 0.0001*‖x i‖^2 ≤ (2*‖b i‖+1)^2/(4*0.0001) by linarith [quad_le (a := 0.0001) (by norm_num) (2*‖b i‖+1) ‖x i‖, real_inner_le_norm (b i) (x i)]
  --> k : ∑ i, (2 * ⟪b i, x i⟫ + ‖x i‖ - 1e-4 * ‖x i‖ ^ 2) ≤ ∑ i, (2 * ‖b i‖ + 1) ^ 2 / (4 * 1e-4)
  sn at k; rw [eq5]; /-> k : 2 * ∑ i, ⟪b i, x i⟫ + ∑ x_1, ‖x x_1‖ - 1e-4 * ∑ i, ‖x i‖ ^ 2 ≤ ∑ i, (2 * ‖b i‖ + 1) ^ 2 / (4 * 1e-4)  ⊢ 2 * ∑ i, ⟪b i, x i⟫ - ∑ i, ∑ j, A i j * ⟪x i, x j⟫ ≤ ∑ i, (2 * ‖b i‖ + 1) ^ 2 / (4 * 1e-4) - ‖x‖ -/ linarith
structure LD (C N : M5) (iv : Fin 5 → ℝ) : Prop where
  p : ∀ k, 0 < iv k
  d : (Matrix.of N).det = 1
  e : ∀ k m, ∑ i, ∑ j, N k i * C i j * N m j = if k = m then (iv k)⁻¹ else 0
def ap (N : M5) (b : Cf 5) : Cf 5 := fun k => ∑ i, N k i • b i
lemma int_ap {N : M5} (h : (Matrix.of N).det = 1) (F : Cf 5 → ℝ) : ∫ y, F (ap (fun i k => N k i) y) = ∫ x, F x := by
  let e : (Fin 3 → Fin 5 → ℝ) ≃ₗ[ℝ] Cf 5 := ⟨⟨⟨fun x i => WithLp.toLp 2 (x · i), fun _ _ => rfl⟩, fun _ _ => rfl⟩, fun x d i => x i d, fun _ => rfl, fun _ => rfl⟩
  let L : Cf 5 →ₗ[ℝ] Cf 5 := (e : _ →ₗ[ℝ] _) ∘ₗ (LinearMap.pi fun d : Fin 3 => (Matrix.toLin' (Matrix.of N).transpose).comp (LinearMap.proj d)) ∘ₗ (e.symm : _ →ₗ[ℝ] _)
  have d : LinearMap.det L = 1 := by simp only [L]; rw [LinearMap.det_conj, LinearMap.det_pi]; /-> ⊢ ∏ i, LinearMap.det (Matrix.toLin' (Matrix.of N).transpose) = 1 -/ simp [h]
  have a (y) : ap (fun i k => N k i) y = L y := by ext i d; simp [ap]; /-> i : Fin 5;  d : Fin 3  ⊢ ∑ x, N x i * (y x).ofLp d = (L y i).ofLp d -/ rfl
  simp only [a]
  --> ⊢ ∫ (y : Cf 5), F (L y) = ∫ (x : Cf 5), F x
  refine MeasurePreserving.integral_comp ⟨L.continuous_of_finiteDimensional.measurable, ?_⟩ (L.equivOfDetNeZero (by simp [d])).toContinuousLinearEquiv.toHomeomorph.measurableEmbedding F
  --> ⊢ Measure.map (⇑L) volume = volume
  change Measure.map L volume = volume; rw [Measure.map_linearMap_addHaar_eq_smul_addHaar _ (by simp [d])]; /-> ⊢ ENNReal.ofReal |(LinearMap.det L)⁻¹| • volume = volume -/ simp [d]
def Z5 (N : M5) (iv : Fin 5 → ℝ) (b : Cf 5) : ℝ := exp (∑ k, ‖ap N b k‖^2 * iv k) * ∏ k, √(π/(iv k)⁻¹)^3
section
variable {C N : M5} {iv : Fin 5 → ℝ} (h : LD C N iv) (b : Cf 5)
include h
lemma LD.ex (y) : exp (eq5 C b (ap (fun i k => N k i) y)) = exp (∑ k, ‖ap N b k‖^2 * iv k) * ∏ k, exp (-(iv k)⁻¹ * ‖y k - iv k • ap N b k‖^2) := by
  rw [← exp_sum, ← exp_add, eq5]; congr 1
  --> ⊢ 2 * ∑ i, ⟪b i, ap (fun i k => N k i) y i⟫ - ∑ i, ∑ j, C i j * ⟪ap (fun i k => N k i) y i, ap (fun i k => N k i) y j⟫ = ∑ k, ‖ap N b k‖ ^ 2 * iv k + ∑ x, -(iv x)⁻¹ * ‖y x - iv x • ap N b x‖ ^ 2
  have a : ∑ i, ⟪b i, ap (fun i k => N k i) y i⟫ = ∑ k, ⟪ap N b k, y k⟫ := by simp only [ap, inner_sum, sum_inner, real_inner_smul_left, real_inner_smul_right]; /-> ⊢ ∑ x, ∑ x_1, N x_1 x * ⟪b x, y x_1⟫ = ∑ k, ∑ x, N k x * ⟪b x, y k⟫ -/ exact sum_comm
  have c : ∑ i, ∑ j, C i j * ⟪ap (fun i k => N k i) y i, ap (fun i k => N k i) y j⟫ = ∑ k, ∑ m, (∑ i, ∑ j, N k i * C i j * N m j) * ⟪y k, y m⟫ := by
    simp only [ap, sum_inner]; simp only [inner_sum, real_inner_smul_left, real_inner_smul_right, mul_sum, sum_mul]
    --> ⊢ ∑ x, ∑ x_1, ∑ x_2, ∑ i, C x x_1 * (N i x_1 * (N x_2 x * ⟪y x_2, y i⟫)) = ∑ x, ∑ x_1, ∑ x_2, ∑ i, N x x_2 * C x_2 i * N x_1 i * ⟪y x, y x_1⟫
    refine ((sum_congr rfl fun _ _ => sum_comm).trans sum_comm).trans (sum_congr rfl fun _ _ => ((sum_congr rfl fun _ _ => sum_comm).trans sum_comm).trans ?_); congr! 3; /-> x✝⁴ : Fin 5;  x✝³ : x✝⁴ ∈ univ;  x✝² : Fin 5;  a✝² : x✝² ∈ univ;  x✝¹ : Fin 5;  a✝¹ : x✝¹ ∈ univ;  x✝ : Fin 5;  a✝ : x✝ ∈ univ  ⊢ C x✝¹ x✝ * (N x✝² x✝ * (N x✝⁴ x✝¹ * ⟪y x✝⁴, y x✝²⟫)) = N x✝⁴ x✝¹ * C x✝¹ x✝ * N x✝² x✝ * ⟪y x✝⁴, y x✝²⟫ -/ ring
  rw [a, c]; simp only [h.e, ite_mul, zero_mul, sum_ite_eq, mem_univ, if_true, mul_sum, ← sum_sub_distrib, ← sum_add_distrib]; congr! 1 with k
  --> k : Fin 5;  a✝ : k ∈ univ
  --> ⊢ 2 * ⟪ap N b k, y k⟫ - (iv k)⁻¹ * ⟪y k, y k⟫ = ‖ap N b k‖ ^ 2 * iv k + -(iv k)⁻¹ * ‖y k - iv k • ap N b k‖ ^ 2
  have := h.p k; generalize ap N b k = v; simp only [nsq, inn3]; simp; field_simp; /-> this : 0 < iv k;  v : Space  ⊢ 2 * (v.ofLp 0 * (y k).ofLp 0 + v.ofLp 1 * (y k).ofLp 1 + v.ofLp 2 * (y k).ofLp 2) * iv k - ((y k).ofLp 0 ^ 2 + (y k).ofLp 1 ^ 2 + (y k).ofLp 2 ^ 2) = iv k ^ 2 * (v.ofLp 0 ^ 2 + v.ofLp 1 ^ 2 + v.ofLp 2 ^ 2) + -(((y k).ofLp 0 - v.ofLp 0 * iv k) ^ 2 + ((y k).ofLp 1 - v.ofLp 1 * iv k) ^ 2 + ((y k).ofLp 2 - v.ofLp 2 * iv k) ^ 2) -/ ring
lemma LD.int : ∫ x, exp (eq5 C b x) = Z5 N iv b := by
  rw [← int_ap h.d]; simp only [h.ex]; /-> ⊢ ∫ (y : Cf 5), rexp (∑ k, ‖ap N b k‖ ^ 2 * iv k) * ∏ k, rexp (-(iv k)⁻¹ * ‖y k - iv k • ap N b k‖ ^ 2) = Z5 N iv b -/ rw [integral_const_mul, gprod (fun k => inv_pos.2 (h.p k)) fun k => iv k • ap N b k, Z5]
lemma LD.cou (w : Fin 5 → ℝ) (hw : w ≠ 0) (R : Space) : ∫ x : Cf 5, 1/‖∑ i, w i • x i + R‖ * exp (eq5 C b x) =
    Z5 N iv b * (cQ * (F0 (‖∑ k, (∑ i, N k i * w i) • iv k • ap N b k + R‖^2 / ∑ k, (∑ i, N k i * w i)^2/(iv k)⁻¹) / √(∑ k, (∑ i, N k i * w i)^2/(iv k)⁻¹))) := by
  have e (y) : ∑ i, w i • ap (fun i k => N k i) y i = ∑ k, (∑ i, N k i * w i) • y k := by simp only [ap, smul_sum, sum_smul, smul_smul, mul_comm (w _)]; /-> ⊢ ∑ x, ∑ x_1, (N x_1 x * w x) • y x_1 = ∑ x, ∑ i, (N x i * w i) • y x -/ exact sum_comm
  rw [← int_ap h.d]; simp only [h.ex, e, mul_left_comm (1/‖(_:Space)‖)]
  --> ⊢ ∫ (y : Cf 5), rexp (∑ k, ‖ap N b k‖ ^ 2 * iv k) * (1 / ‖∑ k, (∑ i, N k i * w i) • y k + R‖ * ∏ k, rexp (-(iv k)⁻¹ * ‖y k - iv k • ap N b k‖ ^ 2)) = …
  rw [integral_const_mul, (radN (fun k => inv_pos.2 (h.p k)) (fun k => ∑ i, N k i * w i) (fun z => hw (Matrix.eq_zero_of_mulVec_eq_zero (M := .of N) (by simp [h.d]) z)) (fun k => iv k • ap N b k) R).inv, Z5, cQ, mul_assoc]
end
def schur (C : ℕ → ℕ → ℝ) : ℕ → ℕ → ℕ → ℝ
  | 0, i, j => C i j
  | s+1, i, j => schur C s i j - schur C s i s * (1/schur C s s s) * schur C s j s
def ivS (C : ℕ → ℕ → ℝ) (s : ℕ) : ℝ := 1/schur C s s s
def lS (C : ℕ → ℕ → ℝ) (i s : ℕ) : ℝ := schur C s i s * ivS C s
def nS5 (l : ℕ → ℕ → ℝ) (i j : ℕ) : ℝ :=
  let n10 := -l 1 0; let n20 := -l 2 0 - l 2 1 * n10; let n21 := -l 2 1
  let n30 := -l 3 0 - l 3 1 * n10 - l 3 2 * n20; let n31 := -l 3 1 - l 3 2 * n21; let n32 := -l 3 2
  let n40 := -l 4 0 - l 4 1 * n10 - l 4 2 * n20 - l 4 3 * n30; let n41 := -l 4 1 - l 4 2 * n21 - l 4 3 * n31; let n42 := -l 4 2 - l 4 3 * n32; let n43 := -l 4 3
  if i = 0 then (if j = 0 then 1 else 0) else if i = 1 then (if j = 0 then n10 else if j = 1 then 1 else 0) else if i = 2 then (if j = 0 then n20 else if j = 1 then n21 else if j = 2 then 1 else 0)
  else if i = 3 then (if j = 0 then n30 else if j = 1 then n31 else if j = 2 then n32 else if j = 3 then 1 else 0) else (if j = 0 then n40 else if j = 1 then n41 else if j = 2 then n42 else if j = 3 then n43 else if j = 4 then 1 else 0)
def gsv (C : ℕ → ℕ → ℝ) : ℕ → ℕ → Fin 5 → ℝ
  | 0, i => fun j => if i = j then 1 else 0
  | s+1, i => gsv C s i - lS C i s • gsv C s s
lemma ldl (C : ℕ → ℕ → ℝ) (h : PD fun i j => C i j) : LD (fun i j => C i j) (fun i j => nS5 (lS C) i j) fun k => ivS C k := by
  let B := Matrix.toLinearMap₂' ℝ (S₁ := ℝ) (S₂ := ℝ) (Matrix.of fun i j : Fin 5 => C i j)
  have eB (x y : Fin 5 → ℝ) : ∑ i : Fin 5, ∑ j : Fin 5, x i * C i j * y j = B x y := by simp only [B, Matrix.toLinearMap₂'_apply, smul_eq_mul, Matrix.of_apply]; congr! 2; /-> x✝¹ : Fin 5;  a✝¹ : x✝¹ ∈ univ;  x✝ : Fin 5;  a✝ : x✝ ∈ univ  ⊢ x x✝¹ * C ↑x✝¹ ↑x✝ * y x✝ = x x✝¹ * (y x✝ * C ↑x✝¹ ↑x✝) -/ ring
  have sB (x y) : B x y = B y x := by rw [← eB, ← eB, sum_comm]; congr! 2 with i _ j; rw [show C i j = C j i from h.s i j]; /-> i : Fin 5;  a✝¹ : i ∈ univ;  j : Fin 5;  a✝ : j ∈ univ  ⊢ x j * C ↑j ↑i * y i = y i * C ↑j ↑i * x j -/ ring
  clear_value B
  have eN (k : Fin 5) : (fun j : Fin 5 => nS5 (lS C) k j) = gsv C k k := by
    funext j; /-> j : Fin 5  ⊢ nS5 (lS C) ↑k ↑j = gsv C (↑k) (↑k) j -/ fin_cases k <;> fin_cases j <;> simp [gsv, nS5]
  have pos (k : Fin 5) : 0 < B (gsv C k k) (gsv C k k) := by
    rw [← eB, ← eN]; /-> ⊢ 0 < ∑ i, ∑ j, (fun j => nS5 (lS C) ↑k ↑j) i * C ↑i ↑j * (fun j => nS5 (lS C) ↑k ↑j) j -/ exact lt_of_lt_of_le (mul_pos (by norm_num) (sum_pos' (fun _ _ => sq_nonneg _) ⟨k, mem_univ _, by fin_cases k <;> simp [nS5]⟩)) (h.p _)
  have key (s) (hs : s < 5) : (∀ i < 5, ∀ j < 5, B (gsv C s i) (gsv C s j) = schur C s i j) ∧ ∀ i < 5, ∀ t < s, B (gsv C s i) (gsv C t t) = 0 := by
    induction s with
    --> hs : 0 < 5
    --> ⊢ (∀ i < 5, ∀ j < 5, (B (gsv C 0 i)) (gsv C 0 j) = schur C 0 i j) ∧ ∀ i < 5, ∀ t < 0, (B (gsv C 0 i)) (gsv C t t) = 0
    | zero => exact ⟨fun i hi j hj => by lift i to Fin 5 using hi; lift j to Fin 5 using hj; simp [← eB, gsv, schur, Fin.val_inj], by simp⟩
    | succ s ih =>
      --> ih : s < 5 → (∀ i < 5, ∀ j < 5, (B (gsv C s i)) (gsv C s j) = schur C s i j) ∧ ∀ i < 5, ∀ t < s, (B (gsv C s i)) (gsv C t t) = 0
      --> hs : s + 1 < 5
      --> ⊢ (∀ i < 5, ∀ j < 5, (B (gsv C (s + 1) i)) (gsv C (s + 1) j) = schur C (s + 1) i j) ∧ ∀ i < 5, ∀ t < s + 1, (B (gsv C (s + 1) i)) (gsv C t t) = 0
      have s5 : s < 5 := by omega
      obtain ⟨a, b⟩ := ih s5; have p := pos ⟨s, s5⟩; simp only [a s s5 s s5] at p
      --> a : ∀ i < 5, ∀ j < 5, (B (gsv C s i)) (gsv C s j) = schur C s i j
      --> b : ∀ i < 5, ∀ t < s, (B (gsv C s i)) (gsv C t t) = 0;  p : 0 < schur C s s s
      refine ⟨fun i hi j hj => ?_, fun i hi t ht => ?_⟩
      --> i : ℕ;  hi : i < 5;  j : ℕ;  hj : j < 5
      --> ⊢ (B (gsv C (s + 1) i)) (gsv C (s + 1) j) = schur C (s + 1) i j
      · simp only [gsv]; bl; rw [sB (gsv C s s) (gsv C s j)]; simp only [a, hi, hj, s5, schur, lS, ivS]; field_simp; /-> ⊢ schur C s i j * schur C s s s - schur C s i s * schur C s j s - schur C s i s * schur C s j s * (1 - 1) = schur C s i j * schur C s s s - schur C s i s * schur C s j s -/ ring
      --> i : ℕ;  hi : i < 5;  t : ℕ;  ht : t < s + 1
      · rw [gsv]; bl; rcases (Nat.le_of_lt_succ ht).eq_or_lt with rfl | c
        --> ih : t < 5 → (∀ i < 5, ∀ j < 5, (B (gsv C t i)) (gsv C t j) = schur C t i j) ∧ ∀ i < 5, ∀ t_1 < t, (B (gsv C t i)) (gsv C t_1 t_1) = 0
        --> hs : t + 1 < 5;  s5 : t < 5;  a : ∀ i < 5, ∀ j < 5, (B (gsv C t i)) (gsv C t j) = schur C t i j
        --> b : ∀ i < 5, ∀ t_1 < t, (B (gsv C t i)) (gsv C t_1 t_1) = 0;  p : 0 < schur C t t t;  ht : t < t + 1
        --> ⊢ (B (gsv C t i)) (gsv C t t) - lS C i t * (B (gsv C t t)) (gsv C t t) = 0
        · simp only [a, hi, s5, lS, ivS]; field_simp; /-> ⊢ schur C t i t * (1 - 1) = 0 -/ ring
        --> c : t < s  ⊢ (B (gsv C s i)) (gsv C t t) - lS C i s * (B (gsv C s s)) (gsv C t t) = 0
        · simp [b i hi t c, b s s5 t c]
  have dg (k : Fin 5) := (key k k.2).1 k k.2 k k.2
  --> dg : ∀ (k : Fin 5), (B (gsv C ↑k ↑k)) (gsv C ↑k ↑k) = schur C ↑k ↑k ↑k
  refine ⟨fun k => one_div_pos.2 (dg k ▸ pos k), ?_, fun k m => ?_⟩
  --> ⊢ (Matrix.of fun i j => nS5 (lS C) ↑i ↑j).det = 1
  · rw [Matrix.det_of_lowerTriangular _ fun i j (c : i < j) => by fin_cases i <;> fin_cases j <;> first | rfl | simp at c]; /-> ⊢ ∏ i, Matrix.of (fun i j => nS5 (lS C) ↑i ↑j) i i = 1 -/ simp [Fin.prod_univ_five, nS5]
  --> k m : Fin 5
  --> ⊢ ∑ i, ∑ j, nS5 (lS C) ↑k ↑i * C ↑i ↑j * nS5 (lS C) ↑m ↑j = if k = m then (ivS C ↑k)⁻¹ else 0
  · rw [eB, eN, eN]; rcases lt_trichotomy k m with c | rfl | c
    --> c : k < m  ⊢ (B (gsv C ↑k ↑k)) (gsv C ↑m ↑m) = if k = m then (ivS C ↑k)⁻¹ else 0
    · rw [if_neg c.ne, sB]; /-> ⊢ (B (gsv C ↑m ↑m)) (gsv C ↑k ↑k) = 0 -/ exact (key m m.2).2 m m.2 k c
    --> ⊢ (B (gsv C ↑k ↑k)) (gsv C ↑k ↑k) = if k = k then (ivS C ↑k)⁻¹ else 0
    · simp [dg, ivS]
    --> c : m < k  ⊢ (B (gsv C ↑k ↑k)) (gsv C ↑m ↑m) = if k = m then (ivS C ↑k)⁻¹ else 0
    · rw [if_neg c.ne']; /-> ⊢ (B (gsv C ↑k ↑k)) (gsv C ↑m ↑m) = 0 -/ exact (key k k.2).2 k k.2 m c
lemma eq5_add (A B : M5) (a b x : Cf 5) : exp (eq5 A a x) * exp (eq5 B b x) = exp (eq5 (A+B) (a+b) x) := by
  rw [← exp_add]; simp only [eq5, Pi.add_apply, inner_add_left, add_mul, sum_add_distrib]; congr 1; /-> ⊢ 2 * ∑ i, ⟪a i, x i⟫ - ∑ i, ∑ j, A i j * ⟪x i, x j⟫ + (2 * ∑ i, ⟪b i, x i⟫ - ∑ i, ∑ j, B i j * ⟪x i, x j⟫) = 2 * (∑ x_1, ⟪a x_1, x x_1⟫ + ∑ x_1, ⟪b x_1, x x_1⟫) - (∑ i, ∑ j, A i j * ⟪x i, x j⟫ + ∑ i, ∑ j, B i j * ⟪x i, x j⟫) -/ ring
def Wm (A N : M5) (iv : Fin 5 → ℝ) (a b : Fin 5) : ℝ := A a b - ∑ k, (∑ j, N k j * A j a) * (∑ j, N k j * A j b) * iv k
def Um (A N : M5) (iv : Fin 5 → ℝ) (a c : Cf 5) (i : Fin 5) (d : Fin 3) : ℝ := a i d - ∑ k, (∑ j, N k j * A j i) * (ap N c k d * iv k)
section
variable {A B N : M5} {iv : Fin 5 → ℝ} (hA : PD A) (hB : PD B) (h : LD (A+B) N iv) (a b : Cf 5)
include hA hB h
lemma EG_ip : ip (EG A a) (EG B b) = Z5 N iv (a+b) := by simp only [ip_apply, EG_apply hA, EG_apply hB, eq5_add, h.int]
lemma EG_sh (d : Fin 3) (i j : Fin 5) (s t : ℝ) : ip (sh (Pi.single i (s • e3 d) + Pi.single j (t • e3 d)) (EG A a)) (EG B b) =
    Z5 N iv (a+b) * exp (2*s*Um A N iv a (a+b) i d + 2*t*Um A N iv a (a+b) j d - s^2*Wm A N iv i i - t^2*Wm A N iv j j - 2*s*t*Wm A N iv i j) := by
  have ie (v : Space) : ⟪v, e3 d⟫ = v d := by simp [e3, EuclideanSpace.inner_single_right]
  have ei (v : Space) : ⟪e3 d, v⟫ = v d := by rw [real_inner_comm, ie]
  have ee : e3 d d = 1 := by simp [e3]
  have e (a x : Cf 5) (i) (s : ℝ) : eq5 A a (x + Pi.single i (s • e3 d)) = (2*s*a i d - s^2*A i i) + eq5 A (fun k => a k - (s*A k i) • e3 d) x := by
    have p (k) : (Pi.single i (s • e3 d) : Cf 5) k = (if k = i then s else 0) • e3 d := by simp [Pi.single_apply]
    simp only [eq5, Pi.add_apply, p, inner_add_left, inner_add_right, inner_sub_left, real_inner_smul_left, real_inner_smul_right, ie, ei, ee, PiLp.smul_apply, smul_eq_mul]
    --> ⊢ 2 * ∑ x_1, (⟪a x_1, x x_1⟫ + (if x_1 = i then s else 0) * (a x_1).ofLp d) - ∑ x_1, ∑ x_2, A x_1 x_2 * (⟪x x_1, x x_2⟫ + (if x_1 = i then s else 0) * (x x_2).ofLp d + ((if x_2 = i then s else 0) * (x x_1).ofLp d + (if x_2 = i then s else 0) * ((if x_1 = i then s else 0) * 1))) = … + (2 * ∑ x_1, (⟪a x_1, x x_1⟫ - s * A x_1 i * (x x_1).ofLp d) - ∑ i, ∑ j, A i j * ⟪x i, x j⟫)
    simp only [mul_add, ite_mul, mul_ite, zero_mul, mul_zero, sum_add_distrib, sum_sub_distrib, sum_ite_irrel, sum_const_zero, sum_ite_eq', mem_univ, if_true]
    --> ⊢ 2 * ∑ x_1, ⟪a x_1, x x_1⟫ + 2 * (s * (a i).ofLp d) - (∑ x_1, ∑ x_2, A x_1 x_2 * ⟪x x_1, x x_2⟫ + ∑ x_1, A i x_1 * (s * (x x_1).ofLp d) + (∑ x_1, A x_1 i * (s * (x x_1).ofLp d) + A i i * (s * (s * 1)))) = … + (2 * (∑ x_1, ⟪a x_1, x x_1⟫ - ∑ x_1, s * A x_1 i * (x x_1).ofLp d) - ∑ i, ∑ j, A i j * ⟪x i, x j⟫)
    rw [show ∑ k, A i k * (s * x k d) = ∑ k, s * A k i * x k d from sum_congr rfl fun k _ => by rw [hA.s]; ring, show ∑ k, A k i * (s * x k d) = ∑ k, s * A k i * x k d from sum_congr rfl fun k _ => by ring]; /-> ⊢ … - (… + ∑ k, s * A k i * (x k).ofLp d + (∑ k, s * A k i * (x k).ofLp d + A i i * (s * (s * 1)))) = … -/ ring
  simp only [ip_apply, sh_apply, EG_apply hA, EG_apply hB, ← add_assoc, e]; simp only [exp_add _ (eq5 ..), mul_assoc (exp _), eq5_add]
  --> ⊢ ∫ (x : Cf 5), rexp (2 * t * (a j).ofLp d - t ^ 2 * A j j + (2 * s * (a i - (t * A i j) • e3 d).ofLp d - s ^ 2 * A i i)) * rexp (eq5 (A + B) ((fun k => a k - (t * A k j) • e3 d - (s * A k i) • e3 d) + b) x) = …
  rw [integral_const_mul, h.int, Z5, Z5, mul_right_comm (exp _) (Finset.prod _ _), ← mul_assoc, ← exp_add, ← exp_add]; congr 2
  --> ⊢ … + … + ∑ k, ‖ap N … k‖ ^ 2 * iv k = ∑ k, ‖ap N (a + b) k‖ ^ 2 * iv k + …
  have n (k) : ‖ap N ((fun k => a k - (t*A k j) • e3 d - (s*A k i) • e3 d) + b) k‖^2 = ‖ap N (a+b) k‖^2 - 2*(t*(∑ m, N k m*A m j) + s*∑ m, N k m*A m i)*ap N (a+b) k d + (t*(∑ m, N k m*A m j) + s*∑ m, N k m*A m i)^2 := by
    rw [show ap N _ k = ap N (a+b) k - (t*(∑ m, N k m*A m j) + s*∑ m, N k m*A m i) • e3 d by simp only [ap, Pi.add_apply, Fin.sum_univ_five]; module, norm_sub_sq_real, real_inner_smul_right, ie]
    --> ⊢ ‖ap N (a + b) k‖ ^ 2 - 2 * (… * (ap N (a + b) k).ofLp d) + ‖… • e3 d‖ ^ 2 = ‖ap N (a + b) k‖ ^ 2 - 2 * (t * ∑ m, N k m * A m j + s * ∑ m, N k m * A m i) * (ap N (a + b) k).ofLp d + (t * ∑ m, N k m * A m j + s * ∑ m, N k m * A m i) ^ 2
    simp [norm_smul, e3]; /-> ⊢ 2 * ((t * ∑ m, N k m * A m j + s * ∑ m, N k m * A m i) * (ap N (a + b) k).ofLp d) = 2 * (t * ∑ m, N k m * A m j + s * ∑ m, N k m * A m i) * (ap N (a + b) k).ofLp d -/ ring
  simp only [n, Um, Wm, PiLp.sub_apply, PiLp.smul_apply, ee, smul_eq_mul]; generalize ap N (a+b) = v
  --> v : Cf 5  ⊢ (long)
  obtain ⟨z, ez⟩ : ∃ z : M5, ∀ k i, ∑ m, N k m*A m i = z k i := ⟨_, fun _ _ => rfl⟩
  simp only [ez]; simp only [Fin.sum_univ_five]; ring
lemma EG_sh1 (d : Fin 3) (i : Fin 5) (s : ℝ) : ip (sh (Pi.single i (s • e3 d)) (EG A a)) (EG B b) = Z5 N iv (a+b) * exp (2*s*Um A N iv a (a+b) i d - s^2*Wm A N iv i i) := by
  simpa using EG_sh hA hB h a b d i i s 0
lemma EG_T (i) : Ti i (EG A a) (EG B b) = Z5 N iv (a+b) * (3*Wm A N iv i i - 2 * ∑ d, Um A N iv a (a+b) i d^2) := by
  have k (d) := kin_of_sh (Pi.single i (e3 d)) (EG B b) (EG A a) (Z5 N iv (a+b)) (2*Um A N iv a (a+b) i d) (Wm A N iv i i) fun t => by
    --> d : Fin 3;  t : ℝ
    --> ⊢ (ip (EG B b)) ((sh (t • Pi.single i (e3 d))) (EG A a)) = Z5 N iv (a + b) * rexp (2 * Um A N iv a (a + b) i d * t - Wm A N iv i i * t ^ 2)
    rw [ip_comm, ← Pi.single_smul, EG_sh1 hA hB h]; congr 2; /-> ⊢ 2 * t * Um A N iv a (a + b) i d - t ^ 2 * Wm A N iv i i = 2 * Um A N iv a (a + b) i d * t - Wm A N iv i i * t ^ 2 -/ ring
  --> k : ∀ (d : Fin 3), (ip ((dd (Pi.single i (e3 d))) (EG B b))) ((dd (Pi.single i (e3 d))) (EG A a)) = Z5 N iv (a + b) * (2 * Wm A N iv i i - (2 * Um A N iv a (a + b) i d) ^ 2)
  simp only [Ti_apply, ip_comm (dd _ (EG A a)) (dd _ (EG B b)), k, Fin.sum_univ_three]; /-> ⊢ 1 / 2 * (Z5 N iv (a + b) * (2 * Wm A N iv i i - (2 * Um A N iv a (a + b) i 0) ^ 2) + Z5 N iv (a + b) * (2 * Wm A N iv i i - (2 * Um A N iv a (a + b) i 1) ^ 2) + Z5 N iv (a + b) * (2 * Wm A N iv i i - (2 * Um A N iv a (a + b) i 2) ^ 2)) = Z5 N iv (a + b) * (3 * Wm A N iv i i - 2 * (Um A N iv a (a + b) i 0 ^ 2 + Um A N iv a (a + b) i 1 ^ 2 + Um A N iv a (a + b) i 2 ^ 2)) -/ ring
end
def qAt (k t : ℕ) : M5 := fun i j => qA k (pm t i) (pm t j)
def qbt (k t : ℕ) : Cf 5 := fun i => !₂[qb k 0 (pm t i), qb k 1 (pm t i), 0]
def Gt (k t : ℕ) : S5 := EG (qAt k t) (qbt k t)
lemma pm_perm (h : Facts) {t} (ht : t < 120) : ∃ σ : Equiv.Perm (Fin 5), ∀ i : Fin 5, pm t i = σ i := by
  have P := (h.fperm t ht).1
  --> P : ∀ i < 5, pm t i < 5 ∧ ∀ j < i, pm t i ≠ pm t j
  exact ⟨Equiv.ofBijective (fun i : Fin 5 => (⟨pm t i, (P i i.2).1⟩ : Fin 5)) (Finite.injective_iff_bijective.1 fun i j e => by
    --> i j : Fin 5;  e : ⟨pm t ↑i, ⋯⟩ = ⟨pm t ↑j, ⋯⟩  ⊢ i = j
    have := (P i i.2).2 j; have := (P j j.2).2 i; simp only [Fin.mk.injEq] at e; omega), fun _ => rfl⟩
lemma PD.perm {A} (h : PD A) (σ : Equiv.Perm (Fin 5)) : PD fun i j => A (σ i) (σ j) := ⟨fun _ _ => h.s .., fun x => by
  --> ⊢ 1e-4 * ∑ i, x i ^ 2 ≤ ∑ i, ∑ j, x i * A (σ i) (σ j) * x j
  have := h.p fun i => x (σ.symm i)
  --> this : 1e-4 * ∑ i, x ((Equiv.symm σ) i) ^ 2 ≤ ∑ i, ∑ j, x ((Equiv.symm σ) i) * A i j * x ((Equiv.symm σ) j)
  rw [Equiv.sum_comp σ.symm (x ·^2)] at this; refine this.trans_eq ?_; rw [← Equiv.sum_comp σ]; congr! 1; rw [← Equiv.sum_comp σ]; /-> this : 1e-4 * ∑ i, x i ^ 2 ≤ ∑ i, ∑ j, x ((Equiv.symm σ) i) * A i j * x ((Equiv.symm σ) j);  x✝ : Fin 5;  a✝ : x✝ ∈ univ  ⊢ ∑ i, x ((Equiv.symm σ) (σ x✝)) * A (σ x✝) (σ i) * x ((Equiv.symm σ) (σ i)) = ∑ j, x x✝ * A (σ x✝) (σ j) * x j -/ simp⟩
lemma qA_sym (k i j) : qA k i j = qA k j i := by simp only [qA, max_comm, min_comm]
lemma qAt_pd (h : Facts) {k t} (hk : k < nE) (ht : t < 120) : PD (qAt k t) := by
  obtain ⟨σ, e⟩ := pm_perm h ht; unfold qAt; simp only [e]
  --> σ : Equiv.Perm (Fin 5);  e : ∀ (i : Fin 5), pm t ↑i = ↑(σ i)  ⊢ PD fun i j => qA k ↑(σ i) ↑(σ j)
  refine PD.perm (A := fun i j => qA k i j) ⟨fun _ _ => qA_sym .., fun x => ?_⟩ σ
  --> x : Fin 5 → ℝ  ⊢ 1e-4 * ∑ i, x i ^ 2 ≤ ∑ i, ∑ j, x i * qA k ↑i ↑j * x j
  have := psd_qf (h.fqpd k hk) fun i => if h : i < 5 then x ⟨i,h⟩ else 0
  --> this : 0 ≤ qf 5 (fun i j => qA k i j - if i = j then 1e-4 else 0) fun i => if h : i < 5 then x ⟨i, h⟩ else 0
  rw [qf_sub, qf_diag, ← mul_sum, sub_nonneg] at this; /-> this : 1e-4 * ∑ i ∈ range 5, (if h : i < 5 then x ⟨i, h⟩ else 0) ^ 2 ≤ qf 5 (qA k) … -/ simpa only [qf, sum_range, Fin.is_lt, dif_pos] using this
def B5 : ℕ → S5 →ₗ[ℝ] S5 →ₗ[ℝ] ℝ | 0 => ip | 1 => Hf | 2 => ip.comp Aop | _ => ip.compl₁₂ Aop Aop
lemma cou_err (s x y : ℝ) : |cou s x y - F0 ((x*x+y*y)/s)/√s| ≤ 5e-21 := by
  rw [cou, ← sub_div]; split_ifs with c; swap; simp [boys0]; /-> c : ¬1e-8 < s  ⊢ 0 ≤ 5e-21 -/ norm_num
  --> c : 1e-8 < s  ⊢ |(fF ((x * x + y * y) / s) - F0 ((x * x + y * y) / s)) / √s| ≤ 5e-21
  rw [abs_div, abs_of_nonneg (sqrt_nonneg _)]; /-> ⊢ |fF ((x * x + y * y) / s) - F0 ((x * x + y * y) / s)| / √s ≤ 5e-21 -/ exact (div_le_div₀ (by norm_num) (fF_err _) (by norm_num : (0:ℝ) < 0.0001) (le_sqrt_of_sq_le (by linarith))).trans (by norm_num)
lemma sum5 (f : ℕ → ℝ) : ∑ i ≺ 5, f i = ∑ i : Fin 5, f i := sum_range f
lemma sym5 (F : M5) (G : ℕ → ℕ → ℝ) (s : ∀ i j, F i j = F j i) (e : ∀ i j, j < i → F i j = G i j) : ∑ i, ∑ j, F i j = ∑ i : Fin 5, (F i i + 2 * ∑ j ≺ i, G i j) := by
  have k (i j : Fin 5) (c : j < i) : F j i = G i j := (s ..).trans (e i j c)
  simp (disch := decide) only [Fin.sum_univ_five, e, k]; simp [sum_range_succ]; /-> ⊢ F 0 0 + G 1 0 + G 2 0 + G 3 0 + G 4 0 + (G 1 0 + F 1 1 + G 2 1 + G 3 1 + G 4 1) + (G 2 0 + G 2 1 + F 2 2 + G 3 2 + G 4 2) + (G 3 0 + G 3 1 + G 3 2 + F 3 3 + G 4 3) + (G 4 0 + G 4 1 + G 4 2 + G 4 3 + F 4 4) = F 0 0 + (F 1 1 + 2 * G 1 0) + (F 2 2 + 2 * (G 2 0 + G 2 1)) + (F 3 3 + 2 * (G 3 0 + G 3 1 + G 3 2)) + (F 4 4 + 2 * (G 4 0 + G 4 1 + G 4 2 + G 4 3)) -/ ring
set_option maxHeartbeats 4000000 in
lemma qel_eq (h : Facts) {k m t} (hk : k < nE) (hm : m < nE) (ht : t < 120) (o) : |B5 o (Gt k 0) (Gt m t) - qel o k m t| ≤ if o = 1 then 1e-18 * ip (Gt k 0) (Gt m t) else 0 := by
  have hA := qAt_pd h hk (t := 0) (by simp); have hB := qAt_pd h hm ht
  --> hA : PD (qAt k 0);  hB : PD (qAt m t)
  have p0 (i : Fin 5) := h.fqerr.1 i i.2
  --> p0 : ∀ (i : Fin 5), pm 0 ↑i = ↑i
  let C (i j) := qA k i j + qA m (pm t i) (pm t j)
  have eC : qAt k 0 + qAt m t = fun i j : Fin 5 => C i j := by funext i j; /-> i j : Fin 5  ⊢ (qAt k 0 + qAt m t) i j = C ↑i ↑j -/ simp [qAt, p0, C]
  have L := ldl C (eC ▸ hA.add hB.s fun x => le_trans (by positivity) (hB.p x)); rw [← eC] at L
  --> L : LD (qAt k 0 + qAt m t) (fun i j => nS5 (lS C) ↑i ↑j) fun k => ivS C ↑k
  unfold qel; extract_lets
  --> c000✝ c010✝ c011✝ c020✝ c021✝ c022✝ c030✝ c031✝ c032✝ c033✝ c040✝ c041✝ c042✝ c043✝ c044✝ i0✝ l10✝ l20✝ l30✝ l40✝ c111✝ c121✝ c122✝ c131✝ c132✝ c133✝ c141✝ c142✝ c143✝ c144✝ i1✝ l21✝ l31✝ l41✝ c222✝ c232✝ c233✝ c242✝ c243✝ c244✝ i2✝ l32✝ l42✝ c333✝ c343✝ c344✝ i3✝ l43✝ c444✝ i4✝ n10✝ n20✝ n21✝ n30✝ n31✝ n32✝ n40✝ n41✝ n42✝ n43✝ : ℝ
  --> iv✝ : ℕ → ℝ;  ss✝ : ℝ;  cd✝ : ℕ → ℝ;  ham✝ : ℝ;  ea✝ eu✝ ei✝ : ℕ → ℝ;  two✝ : ℕ → ℕ → ℝ → ℝ
  --> aut✝ rest✝ : ℝ  ⊢ |((B5 o) (Gt k 0)) (Gt m t) - if o = 0 then ss✝ else ss✝ * rest✝| ≤ …
  rename_i nn iv bb be pc ss zz ww uu ci cd mm ham ea eu ei two aut rest
  --> nn : ℕ → ℕ → ℝ;  iv : ℕ → ℝ;  bb be pc : ℕ → ℕ → ℝ;  ss : ℝ;  zz ww uu ci : ℕ → ℕ → ℝ;  cd : ℕ → ℝ
  --> mm : ℕ → ℕ → ℝ;  ham : ℝ;  ea eu ei : ℕ → ℝ;  two : ℕ → ℕ → ℝ → ℝ;  aut rest : ℝ
  --> ⊢ |((B5 o) (Gt k 0)) (Gt m t) - if o = 0 then ss else ss * rest| ≤ …
  have e1 : nS5 (lS C) = nn := rfl
  have e2 : (fun i : Fin 5 => ivS C i) = fun i : Fin 5 => iv i := by funext i; /-> i : Fin 5  ⊢ ivS C ↑i = iv ↑i -/ fin_cases i <;> rfl
  have n1 (i : Fin 5) (f : ℕ → ℝ) : f i + ∑ j ≺ i, nn i j * f j = ∑ j : Fin 5, nn i j * f j := by
    rw [← e1]; generalize lS C = l; /-> l : ℕ → ℕ → ℝ  ⊢ f ↑i + ∑ j ∈ range ↑i, nS5 l (↑i) j * f j = ∑ j, nS5 l ↑i ↑j * f ↑j -/ fin_cases i <;> simp [nS5, Fin.sum_univ_five, sum_range_succ] <;> ring
  have n2 (a : Fin 5) (f : ℕ → ℝ) : ∑ i ≺ (5-a), nn (a+i) a * f (a+i) = ∑ j : Fin 5, nn j a * f j := by
    rw [← e1]; generalize lS C = l; /-> l : ℕ → ℕ → ℝ  ⊢ ∑ i ∈ range (5 - ↑a), nS5 l (↑a + i) ↑a * f (↑a + i) = ∑ j, nS5 l ↑j ↑a * f ↑j -/ fin_cases a <;> simp [nS5, Fin.sum_univ_five, sum_range_succ]
  rw [e1, e2] at L
  --> L : LD (qAt k 0 + qAt m t) (fun i j => nn ↑i ↑j) fun i => iv ↑i
  have ess : ss = exp (∑ d ≺ 2, ∑ i ≺ 5, be d i * pc d i) * √(cP5 * (iv 0 * iv 1 * iv 2 * iv 3 * iv 4))^3 := rfl
  clear_value ss nn iv
  have eb (i : Fin 5) : ap (fun i j => nn i j) (qbt k 0 + qbt m t) i = !₂[be 0 i, be 1 i, 0] := by
    simp only [be, n1]; ext d; /-> d : Fin 3  ⊢ (ap (fun i j => nn ↑i ↑j) (qbt k 0 + qbt m t) i).ofLp d = !₂[∑ j, nn ↑i ↑j * bb 0 ↑j, ∑ j, nn ↑i ↑j * bb 1 ↑j, 0].ofLp d -/ fin_cases d <;> simp [ap, qbt, p0, bb, mul_add]
  have eZ : Z5 (fun i j => nn i j) (fun i => iv i) (qbt k 0 + qbt m t) = ss := by
    rw [ess, Z5, prod_pow, ← sqrt_prod _ fun i _ => by have := L.p i; positivity]; simp only [eb, nsq, sum2, sum5, ← sum_add_distrib, pc]; congr 3
    --> ⊢ (fun x => (![be 0 ↑x, be 1 ↑x, 0] 0 ^ 2 + ![be 0 ↑x, be 1 ↑x, 0] 1 ^ 2 + ![be 0 ↑x, be 1 ↑x, 0] 2 ^ 2) * iv ↑x) = fun x => be 0 ↑x * (be 0 ↑x * iv ↑x) + be 1 ↑x * (be 1 ↑x * iv ↑x)
    · ext i; simp; /-> i : Fin 5  ⊢ (be 0 ↑i ^ 2 + be 1 ↑i ^ 2) * iv ↑i = be 0 ↑i * (be 0 ↑i * iv ↑i) + be 1 ↑i * (be 1 ↑i * iv ↑i) -/ ring
    --> ⊢ ∏ i, π / (iv ↑i)⁻¹ = cP5 * (iv 0 * iv 1 * iv 2 * iv 3 * iv 4)
    · simp [Fin.prod_univ_five, cP5, cPi]; /-> ⊢ π * iv 0 * (π * iv 1) * (π * iv 2) * (π * iv 3) * (π * iv 4) = π ^ 5 * (iv 0 * iv 1 * iv 2 * iv 3 * iv 4) -/ ring
  have n3 (i : Fin 5) (a) := n1 i (qA k · a)
  --> n3 : ∀ (i : Fin 5) (a : ℕ), qA k (↑i) a + ∑ j ∈ range ↑i, nn (↑i) j * qA k j a = ∑ j, nn ↑i ↑j * qA k (↑j) a
  have eW (a b : Fin 5) : Wm (qAt k 0) (fun i j => nn i j) (fun i => iv i) a b = ww a b := by simp only [Wm, ww, zz, sum5, n3, qAt, p0]
  have eU (a : Fin 5) : Um (qAt k 0) (fun i j => nn i j) (fun i => iv i) (qbt k 0) (qbt k 0 + qbt m t) a = ![uu 0 a, uu 1 a, 0] := by
    funext d; simp only [Um, eb, uu, zz, sum5, n3, qAt, p0, pc]; /-> d : Fin 3  ⊢ (qbt k 0 a).ofLp d - ∑ x, (∑ x_1, nn ↑x ↑x_1 * qA k ↑x_1 ↑a) * (![be 0 ↑x, be 1 ↑x, 0] d * iv ↑x) = ![qb k 0 ↑a - ∑ x, (∑ j, nn ↑x ↑j * qA k ↑j ↑a) * (be 0 ↑x * iv ↑x), qb k 1 ↑a - ∑ x, (∑ j, nn ↑x ↑j * qA k ↑j ↑a) * (be 1 ↑x * iv ↑x), 0] d -/ fin_cases d <;> simp [qbt, p0]
  have S : ip (Gt k 0) (Gt m t) = ss := (EG_ip hA hB L _ _).trans eZ
  have v1 : sv = (1.5:ℝ) • e3 1 := by ext i; /-> i : Fin 3  ⊢ sv.ofLp i = (1.5 • e3 1).ofLp i -/ fin_cases i <;> simp [sv, e3]
  rcases o with _ | _ | _ | o
  --> ⊢ |((B5 0) (Gt k 0)) (Gt m t) - if 0 = 0 then ss else ss * rest| ≤ if 0 = 1 then 1e-18 * (ip (Gt k 0)) (Gt m t) else 0
  · simp [B5, S]
  --> ⊢ |((B5 (0 + 1)) (Gt k 0)) (Gt m t) - if 0 + 1 = 0 then ss else ss * rest| ≤ if 0 + 1 = 1 then 1e-18 * (ip (Gt k 0)) (Gt m t) else 0
  · simp only [B5, S, zero_add, one_ne_zero, if_false, if_true, rest]
    --> ⊢ |(Hf (Gt k 0)) (Gt m t) - ss * ham| ≤ 1e-18 * ss
    have s0 : 0 ≤ ss := by rw [ess]; /-> ⊢ 0 ≤ rexp (∑ d ∈ range 2, ∑ i ∈ range 5, be d i * pc d i) * √(cP5 * (iv 0 * iv 1 * iv 2 * iv 3 * iv 4)) ^ 3 -/ positivity
    let co (s x y : ℝ) := F0 ((x*x+y*y)/s)/√s
    have ec (a b : Fin 5) : ci a b = ∑ j : Fin 5, nn j a * (nn j b * iv j) := by simp only [ci, mul_assoc]; /-> ⊢ ∑ x ∈ range (5 - ↑a), nn (↑a + x) ↑a * (nn (↑a + x) ↑b * iv (↑a + x)) = ∑ j, nn ↑j ↑a * (nn ↑j ↑b * iv ↑j) -/ exact n2 a fun j => nn j b * iv j
    have em (d) (a : Fin 5) : mm d a = ∑ j : Fin 5, nn j a * (iv j * be d j) := by simp only [mm, n2]; /-> ⊢ ∑ j, nn ↑j ↑a * pc d ↑j = ∑ j, nn ↑j ↑a * (iv ↑j * be d ↑j) -/ simp only [pc, mul_comm]
    have U (i : Fin 5) (A : Fin 3) : wf (adm_nuc i (Rn A)) (Gt k 0) (Gt m t) = ss * (cQ * co (cd i) (mm 0 i - nuc A 0) (mm 1 i - nuc A 1)) := by
      have := L.cou (qbt k 0 + qbt m t) (Pi.single i 1) (by simp) (-Rn A)
      simp only [eZ, eb, Pi.single_apply, ite_smul, one_smul, zero_smul, mul_ite, mul_one, mul_zero, sum_ite_eq', mem_univ, if_true, ← sub_eq_add_neg] at this
      --> this : ∫ (x : Cf 5), 1 / ‖x i - Rn A‖ * rexp (eq5 (qAt k 0 + qAt m t) (qbt k 0 + qbt m t) x) = ss * (cQ * (F0 (‖∑ x, nn ↑x ↑i • iv ↑x • !₂[be 0 ↑x, be 1 ↑x, 0] - Rn A‖ ^ 2 / ∑ x, nn ↑x ↑i ^ 2 / (iv ↑x)⁻¹) / √(∑ x, nn ↑x ↑i ^ 2 / (iv ↑x)⁻¹)))
      simp only [wf_apply, Gt, EG_apply hA, EG_apply hB, eq5_add, this, co, cd, ec, em, nsq]
      simp [Rn_eq, sq, mul_assoc, show nuc A 2 = 0 from rfl]
    have V (i j : Fin 5) (c : j < i) : 1/2 * wf (adm_ee i j) (Gt k 0) (Gt m t) = 1/2 * (ss * (cQ * co (cd i + cd j - 2*ci i j) (mm 0 i - mm 0 j) (mm 1 i - mm 1 j))) := by
      have := L.cou (qbt k 0 + qbt m t) (Pi.single i 1 - Pi.single j 1) (fun e => by simpa [c.ne'] using congrFun e i) 0
      simp only [eZ, eb, Pi.sub_apply, sub_smul, mul_sub, sum_sub_distrib, Pi.single_apply, ite_smul, one_smul, zero_smul, mul_ite, mul_one, mul_zero, sum_ite_eq', mem_univ, if_true, add_zero] at this
      --> this : ∫ (x : Cf 5), 1 / ‖x i - x j‖ * rexp (eq5 (qAt k 0 + qAt m t) (qbt k 0 + qbt m t) x) = ss * (cQ * (F0 (‖∑ x, nn ↑x ↑i • iv ↑x • !₂[be 0 ↑x, be 1 ↑x, 0] - ∑ x, nn ↑x ↑j • iv ↑x • !₂[be 0 ↑x, be 1 ↑x, 0]‖ ^ 2 / ∑ x, (nn ↑x ↑i - nn ↑x ↑j) ^ 2 / (iv ↑x)⁻¹) / √(∑ x, (nn ↑x ↑i - nn ↑x ↑j) ^ 2 / (iv ↑x)⁻¹)))
      rw [show cd i + cd j - 2*ci i j = ∑ k : Fin 5, (nn k i - nn k j)^2/(iv k)⁻¹ by simp only [cd, ec, div_inv_eq_mul, Fin.sum_univ_five]; ring]
      --> ⊢ 1 / 2 * ((wf ⋯) (Gt k 0)) (Gt m t) = 1 / 2 * (ss * (cQ * co (∑ k, (nn ↑k ↑i - nn ↑k ↑j) ^ 2 / (iv ↑k)⁻¹) (mm 0 ↑i - mm 0 ↑j) (mm 1 ↑i - mm 1 ↑j)))
      simp only [wf_apply, Gt, EG_apply hA, EG_apply hB, eq5_add, this, co, em, nsq]; simp [sq]
    have T (i : Fin 5) : Ti i (Gt k 0) (Gt m t) = ss * (3*ww i i - 2*(uu 0 i^2 + uu 1 i^2)) := by
      rw [Gt, Gt, EG_T hA hB L, eZ, eW, eU]; /-> ⊢ ss * (3 * ww ↑i ↑i - 2 * ∑ d, ![uu 0 ↑i, uu 1 ↑i, 0] d ^ 2) = … -/ simp [Fin.sum_univ_three]
    have z (i) : wf (adm_ee i i) (Gt k 0) (Gt m t) = 0 := by rw [wf_apply]; /-> ⊢ ∫ (x : Cf 5), 1 / ‖x i - x i‖ * ((Gt k 0) x * (Gt m t) x) = 0 -/ simp
    rw [Hf_apply, sym5 _ (fun i j => 1/2 * (ss * (cQ * co (cd i + cd j - 2*ci i j) (mm 0 i - mm 0 j) (mm 1 i - mm 1 j)))) (fun i j => by simp only [wf_apply, norm_sub_rev]) V]
    --> ⊢ |∑ i, (((Ti i) (Gt k 0)) (Gt m t) - ((wf ⋯) (Gt k 0)) (Gt m t)) + ∑ i, (1 / 2 * ((wf ⋯) (Gt k 0)) (Gt m t) + 2 * ∑ j ∈ range ↑i, 1 / 2 * (ss * (cQ * co (cd ↑i + cd j - 2 * ci (↑i) j) (mm 0 ↑i - mm 0 j) (mm 1 ↑i - mm 1 j)))) + EN * (ip (Gt k 0)) (Gt m t) - ss * ham| ≤ 1e-18 * ss
    obtain ⟨er, ee, eb⟩ : ∃ er : ℝ → ℝ → ℝ → ℝ, (∀ s x y, cou s x y = co s x y - er s x y) ∧ ∀ s x y, |er s x y| ≤ 5e-21 := ⟨fun s x y => co s x y - cou s x y, by simp, fun s x y => by rw [abs_sub_comm]; /-> s x y : ℝ  ⊢ |cou s x y - co s x y| ≤ 5e-21 -/ exact cou_err ..⟩
    calc _ = |ss * (cQ * ∑ i : Fin 5, ((∑ j ≺ i, er (cd i + cd j - 2*ci i j) (mm 0 i - mm 0 j) (mm 1 i - mm 1 j)) - ∑ A : Fin 3, chg A * er (cd i) (mm 0 i - nuc A 0) (mm 1 i - nuc A 1)))| := by
          congr 1; simp only [ham, S, T, z, wfUi, U, EN_eq, ee, sum5, sum_range (n := 3), Zn_eq, sum_sub_distrib (s := range _), ← mul_sum (range _)]
          simp only [Fin.sum_univ_five, Fin.sum_univ_three]; ring
      _ ≤ ss * (2 * ∑ i : Fin 5, ((∑ j ≺ i, (5e-21:ℝ)) + ∑ A : Fin 3, chg A * 5e-21)) := by
          rw [abs_mul, abs_mul, abs_of_nonneg s0, abs_of_nonneg cQ_bd.1]
          --> ⊢ ss * (cQ * |…|) ≤ …
          refine mul_le_mul_of_nonneg_left (mul_le_mul cQ_bd.2 ((abs_sum_le_sum_abs _ _).trans (sum_le_sum fun i _ => (abs_sub _ _).trans (add_le_add ?_ ?_))) (abs_nonneg _) two_pos.le) s0 <;>
            refine (abs_sum_le_sum_abs _ _).trans (sum_le_sum fun j _ => ?_)
          --> i : Fin 5;  x✝¹ : i ∈ univ;  j : ℕ;  x✝ : j ∈ range ↑i
          --> ⊢ |er (cd ↑i + cd j - 2 * ci (↑i) j) (mm 0 ↑i - mm 0 j) (mm 1 ↑i - mm 1 j)| ≤ 5e-21
          exact eb ..; rw [abs_mul, abs_of_pos (chg_pos _)]; /-> i : Fin 5;  x✝¹ : i ∈ univ;  j : Fin 3;  x✝ : j ∈ univ  ⊢ chg ↑j * |er (cd ↑i) (mm 0 ↑i - nuc (↑j) 0) (mm 1 ↑i - nuc (↑j) 1)| ≤ chg ↑j * 5e-21 -/ exact mul_le_mul_of_nonneg_left (eb ..) (chg_pos _).le
      _ ≤ _ := by simp [Fin.sum_univ_five, Fin.sum_univ_three, chg]; /-> ⊢ ss * (2 * (4 * 5e-21 + 5e-21 + 5e-21 + (5e-21 + (4 * 5e-21 + 5e-21 + 5e-21)) + (2 * 5e-21 + (4 * 5e-21 + 5e-21 + 5e-21)) + (3 * 5e-21 + (4 * 5e-21 + 5e-21 + 5e-21)) + (4 * 5e-21 + (4 * 5e-21 + 5e-21 + 5e-21)))) ≤ 1e-18 * ss -/ linarith only [s0]
  --> ⊢ |((B5 (0 + 1 + 1)) (Gt k 0)) (Gt m t) - if 0 + 1 + 1 = 0 then ss else ss * rest| ≤ if 0 + 1 + 1 = 1 then 1e-18 * (ip (Gt k 0)) (Gt m t) else 0
  · simp only [B5, Nat.reduceAdd, Nat.reduceEqDiff, if_false, if_true, rest, aut, abs_nonpos_iff, sub_eq_zero, LinearMap.comp_apply, Aop_apply, v1, ← neg_smul, Gt]; bl
    --> ⊢ ∑ x, 1 / 2 * ((ip ((sh (Pi.single x (1.5 • e3 1))) (EG (qAt k 0) (qbt k 0)))) (EG (qAt m t) (qbt m t)) + (ip ((sh (Pi.single x (-1.5 • e3 1))) (EG (qAt k 0) (qbt k 0)))) (EG (qAt m t) (qbt m t))) = ss * ((∑ a ∈ range 5, ea a * (eu a + ei a)) / 2)
    simp only [EG_sh1 hA hB L, eZ, eW, eU, sum5, sum_div, mul_sum, ea, ei, eu, one_div (exp _), ← exp_neg, mul_add (exp _), ← exp_add, Matrix.cons_val_one, Matrix.cons_val_zero]; congr! 1; /-> x✝ : Fin 5;  a✝ : x✝ ∈ univ  ⊢ 1 / 2 * (ss * rexp (2 * 1.5 * uu 1 ↑x✝ - 1.5 ^ 2 * ww ↑x✝ ↑x✝) + ss * rexp (2 * -1.5 * uu 1 ↑x✝ - (-1.5) ^ 2 * ww ↑x✝ ↑x✝)) = ss * ((rexp (-2.25 * ww ↑x✝ ↑x✝ + 3 * uu 1 ↑x✝) + rexp (-2.25 * ww ↑x✝ ↑x✝ + -(3 * uu 1 ↑x✝))) / 2) -/ ring_nf
  --> ⊢ |((B5 (o + 1 + 1 + 1)) (Gt k 0)) (Gt m t) - if o + 1 + 1 + 1 = 0 then ss else ss * rest| ≤ if o + 1 + 1 + 1 = 1 then 1e-18 * (ip (Gt k 0)) (Gt m t) else 0
  · simp (disch := omega) only [B5, rest, aut, if_neg, abs_nonpos_iff, sub_eq_zero, LinearMap.compl₁₂_apply, ← Aop_comm]
    --> ⊢ (ip (Aop (Aop (Gt k 0)))) (Gt m t) = ss * ((∑ a ∈ range 5, (two a a (1 / (ea a * ea a)) + 2 * ∑ b ∈ range a, two a b (rexp (4.5 * ww a b)))) / 4)
    have F (i j : Fin 5) : ip (Ai i (Ai j (Gt k 0))) (Gt m t) = ss/4 * two i j (exp (4.5*ww i j)) := by
      simp only [Ai, v1, ← neg_smul, Gt]; bl; simp only [sh_sh, EG_sh hA hB L, eZ, eW, eU, two, ea, ei, eu, div_eq_mul_inv _ (exp _), one_mul, ← exp_neg, mul_add (exp _), add_mul (exp _), ← exp_add, Matrix.cons_val_one, Matrix.cons_val_zero]; ring_nf
    rw [show ip (Aop (Aop (Gt k 0))) (Gt m t) = ∑ i, ∑ j, ip (Ai i (Ai j (Gt k 0))) (Gt m t) by rw [Aop, LinearMap.sum_apply]; /-> ⊢ (ip (∑ d, (Ai d) ((∑ i, Ai i) (Gt k 0)))) (Gt m t) = ∑ i, ∑ j, (ip ((Ai i) ((Ai j) (Gt k 0)))) (Gt m t) -/ bl,
      sym5 _ (fun i j => ss/4 * two i j (exp (4.5*ww i j))) (fun i j => by rw [F, F, show ww i j = ww j i by simp only [ww, qA_sym k i j, mul_comm (zz _ i) (zz _ j)]]; simp only [two]; ring) fun i j _ => F i j]
    --> ⊢ ∑ i, ((ip ((Ai i) ((Ai i) (Gt k 0)))) (Gt m t) + 2 * ∑ j ∈ range ↑i, ss / 4 * two (↑i) j (rexp (4.5 * ww (↑i) j))) = …
    simp only [F, sum5, sum_div, mul_sum univ, ← mul_sum (range _)]; congr! 1 with i
    --> i : Fin 5;  a✝ : i ∈ univ
    --> ⊢ ss / 4 * two (↑i) (↑i) (rexp (4.5 * ww ↑i ↑i)) + 2 * (ss / 4 * ∑ i_1 ∈ range ↑i, two (↑i) i_1 (rexp (4.5 * ww (↑i) i_1))) = ss * ((two (↑i) (↑i) (1 / (ea ↑i * ea ↑i)) + 2 * ∑ b ∈ range ↑i, two (↑i) b (rexp (4.5 * ww (↑i) b))) / 4)
    rw [show 1/(ea i*ea i) = exp (4.5*ww i i) by simp only [ea, ← exp_add, one_div, ← exp_neg]; congr 1; ring]; /-> ⊢ … = ss * ((two (↑i) (↑i) (rexp (4.5 * ww ↑i ↑i)) + …) / 4) -/ ring
end W
end
end

section
set_option autoImplicit false
open MeasureTheory Real Finset Filter Topology SchwartzMap LineDeriv
open scoped RealInnerProductSpace
noncomputable section
namespace W
open Numerics
set_option maxHeartbeats 1000000
lemma pr_EG {A} (h : PD A) (b : Cf 5) (σ : Equiv.Perm (Fin 5)) : pr σ.symm (EG A b) = EG (fun i j => A (σ i) (σ j)) fun i => b (σ i) := by
  ext x; rw [pr_apply, EG_apply h, EG_apply (h.perm σ), eq5, eq5]; congr 2
  --> x : Cf 5  ⊢ 2 * ∑ i, ⟪b i, (x ∘ ⇑(Equiv.symm σ)) i⟫ = 2 * ∑ i, ⟪b (σ i), x i⟫
  · rw [← Equiv.sum_comp σ]; /-> ⊢ 2 * ∑ i, ⟪b (σ i), (x ∘ ⇑(Equiv.symm σ)) (σ i)⟫ = 2 * ∑ i, ⟪b (σ i), x i⟫ -/ simp
  --> x : Cf 5
  --> ⊢ ∑ i, ∑ j, A i j * ⟪(x ∘ ⇑(Equiv.symm σ)) i, (x ∘ ⇑(Equiv.symm σ)) j⟫ = ∑ i, ∑ j, A (σ i) (σ j) * ⟪x i, x j⟫
  · rw [← Equiv.sum_comp σ]; congr! 1; rw [← Equiv.sum_comp σ]; /-> x✝ : Fin 5;  a✝ : x✝ ∈ univ  ⊢ ∑ i, A (σ x✝) (σ i) * ⟪(x ∘ ⇑(Equiv.symm σ)) (σ x✝), (x ∘ ⇑(Equiv.symm σ)) (σ i)⟫ = ∑ j, A (σ x✝) (σ j) * ⟪x x✝, x j⟫ -/ simp
lemma pr_Gt (h : Facts) {t} (ht : t < 120) {σ : Equiv.Perm (Fin 5)} (e : ∀ i : Fin 5, pm t i = σ i) {k u} (hk : k < nE) (hu : u < 120) : pr σ.symm (Gt k u) = Gt k (pmul t u) := by
  have p (i : Fin 5) := ((h.fperm t ht).2 u hu).2.1 i i.2
  --> p : ∀ (i : Fin 5), pm (pmul t u) ↑i = pm u (pm t ↑i)
  rw [Gt, pr_EG (qAt_pd h hk hu), Gt]; unfold qAt qbt; /-> ⊢ (EG (fun i j => qA k (pm u ↑(σ i)) (pm u ↑(σ j))) fun i => !₂[qb k 0 (pm u ↑(σ i)), qb k 1 (pm u ↑(σ i)), 0]) = EG (fun i j => qA k (pm (pmul t u) ↑i) (pm (pmul t u) ↑j)) fun i => !₂[qb k 0 (pm (pmul t u) ↑i), qb k 1 (pm (pmul t u) ↑i), 0] -/ simp only [p, e]
lemma sum_pm (h : Facts) {t} (ht : t < 120) {M} [AddCommMonoid M] (F : ℕ → M) : ∑ u ≺ 120, F (pmul t u) = ∑ u ≺ 120, F u :=
  sum_inj (fun u hu => ((h.fperm t ht).2 u hu).1) (fun u hu v hv e => by have := ((h.fperm t ht).2 u hu).2.2 v; have := ((h.fperm t ht).2 v hv).2.2 u; omega) F
def PS : Submodule ℝ S5 where
  carrier := {f | Pauli 3 f}
  add_mem' {f g} a b i j c d x := by change f _ + g _ = -(f x + g x); /-> ⊢ f (x ∘ ⇑(Equiv.swap i j)) + g (x ∘ ⇑(Equiv.swap i j)) = -(f x + g x) -/ rw [a i j c d, b i j c d, neg_add]
  zero_mem' _ _ _ _ _ := neg_zero.symm
  smul_mem' r f a i j c d x := by change r * f _ = -(r * f x); /-> ⊢ r * f (x ∘ ⇑(Equiv.swap i j)) = -(r * f x) -/ rw [a i j c d, mul_neg]
lemma lin_PS {n a} {v : ℕ → S5} (h : ∀ i < n, v i ∈ PS) : lin n a v ∈ PS := sum_mem fun i hi => PS.smul_mem _ (h i (mem_range.1 hi))
def Yk (k : ℕ) : S5 := lin 120 py (Gt k)
def tst (a : ℕ) : S5 := lin nE (qc a) Yk
lemma tst_PS (h : Facts) (a) : tst a ∈ PS := lin_PS fun k hk i j c d x => by
  --> ⊢ (Yk k) (x ∘ ⇑(Equiv.swap i j)) = -(Yk k) x
  obtain ⟨ht, e, y⟩ := ((h.fpauli i i.2 j j.2).resolve_left (by omega)).resolve_left (by omega)
  --> ht : ptr ↑i ↑j < 120;  e : ∀ k < 5, pm (ptr ↑i ↑j) k = if k = ↑i then ↑j else if k = ↑j then ↑i else k
  --> y : ∀ u < 120, py (pmul (ptr ↑i ↑j) u) = -py u
  have : pr (Equiv.swap i j).symm (Yk k) = -Yk k := by
    rw [Yk, lin_map, lin, lin, ← sum_neg_distrib]; conv_rhs => rw [← sum_pm h ht]
    --> ⊢ ∑ i_1 ∈ range 120, py i_1 • (pr (Equiv.symm (Equiv.swap i j))) (Gt k i_1) = ∑ u ∈ range 120, -(py (pmul (ptr ↑i ↑j) u) • Gt k (pmul (ptr ↑i ↑j) u))
    refine sum_congr rfl fun u hu => ?_; rw [mem_range] at hu
    --> u : ℕ;  hu : u < 120
    --> ⊢ py u • (pr (Equiv.symm (Equiv.swap i j))) (Gt k u) = -(py (pmul (ptr ↑i ↑j) u) • Gt k (pmul (ptr ↑i ↑j) u))
    rw [pr_Gt h ht (fun m => by rw [e m m.2, Equiv.swap_apply_def]; split_ifs <;> omega) hk hu, y u hu, neg_smul, neg_neg]
  rw [Equiv.symm_swap] at this; /-> this : (pr (Equiv.swap i j)) (Yk k) = -Yk k -/ rw [← pr_apply, this, SchwartzMap.neg_apply]
lemma B5_sym (o) (f g : S5) : B5 o f g = B5 o g f := by
  rcases o with _ | _ | _ | o; /-> ⊢ ((B5 0) f) g = ((B5 0) g) f -/ exacts [ip_comm f g, Hf_comm f g, (Aop_comm f g).trans (ip_comm _ _), ip_comm (Aop f) (Aop g)]
lemma B5_Gt (h : Facts) (o) {k m g t} (hk : k < nE) (hm : m < nE) (hg : g < 120) (ht : t < 120) : B5 o (Gt k g) (Gt m (pmul g t)) = B5 o (Gt k 0) (Gt m t) ∧ ip (Gt k g) (Gt k g) = ip (Gt k 0) (Gt k 0) := by
  obtain ⟨σ, e⟩ := pm_perm h hg
  --> σ : Equiv.Perm (Fin 5);  e : ∀ (i : Fin 5), pm g ↑i = ↑(σ i)
  have : Gt k g = pr σ.symm (Gt k 0) := by rw [Gt, Gt, pr_EG (qAt_pd h hk (by simp))]; unfold qAt qbt; /-> ⊢ (EG (fun i j => qA k (pm g ↑i) (pm g ↑j)) fun i => !₂[qb k 0 (pm g ↑i), qb k 1 (pm g ↑i), 0]) = EG (fun i j => qA k (pm 0 ↑(σ i)) (pm 0 ↑(σ j))) fun i => !₂[qb k 0 (pm 0 ↑(σ i)), qb k 1 (pm 0 ↑(σ i)), 0] -/ simp only [e, h.fqerr.1 _ (Fin.is_lt _)]
  rw [← pr_Gt h hg e hm ht, this]; /-> ⊢ ((B5 o) ((pr (Equiv.symm σ)) (Gt k 0))) ((pr (Equiv.symm σ)) (Gt m t)) = ((B5 o) (Gt k 0)) (Gt m t) ∧ (ip ((pr (Equiv.symm σ)) (Gt k 0))) ((pr (Equiv.symm σ)) (Gt k 0)) = (ip (Gt k 0)) (Gt k 0) -/ rcases o with _ | _ | _ | o <;> simp only [B5, LinearMap.comp_apply, LinearMap.compl₁₂_apply, Aop_pr, ip_pr, Hf_pr, and_self]
lemma err_sum {n : ℕ} {a x y e : ℕ → ℝ} (h : ∀ i < n, |x i - y i| ≤ e i) : |(∑ i ≺ n, a i * x i) - ∑ i ≺ n, a i * y i| ≤ ∑ i ≺ n, |a i| * e i := by
  rw [← sum_sub_distrib]; exact (abs_sum_le_sum_abs _ _).trans (sle' fun i hi => by rw [← mul_sub, abs_mul]; gcongr; exact h i hi)
lemma qM_err (h : Facts) (o) {a b} (ha : a < nD) (hb : b < nD) : |B5 o (tst a) (tst b) - qM o a b| ≤ if o = 1 then 1e-8 else 0 := by
  obtain ⟨ε, eε⟩ : ∃ ε : ℝ, ε = if o = 1 then 1e-18 else 0 := ⟨_, rfl⟩
  have ε0 : 0 ≤ ε := by rw [eε]; /-> ⊢ 0 ≤ if o = 1 then 1e-18 else 0 -/ positivity
  have N0 (k) : 0 ≤ qN k := sqrt_nonneg _
  obtain ⟨-, q1, q2, -⟩ := h.fqerr
  --> q1 : ∑ t ∈ range 120, |pw t| ≤ 10000;  q2 : ∀ a < nD, ∑ k ∈ range nE, |qc a k| * qN k < 1000
  have T {k m} (hk : k < nE) (hm : m < nE) : |B5 o (Yk k) (Yk m) - qT o (max k m) (min k m)| ≤ qN m * (qN k * (10000*ε)) := by
    wlog c : m ≤ k generalizing k m
    --> this : ∀ {k m : ℕ}, k < nE → m < nE → m ≤ k → |((B5 o) (Yk k)) (Yk m) - qT o (max k m) (min k m)| ≤ qN m * (qN k * (10000 * ε))
    --> c : ¬m ≤ k
    · rw [B5_sym, max_comm, min_comm, mul_left_comm]; /-> ⊢ |((B5 o) (Yk m)) (Yk k) - qT o (max m k) (min m k)| ≤ qN k * (qN m * (10000 * ε)) -/ exact this hm hk (by omega)
    --> c : m ≤ k
    have n {k} (hk : k < nE) : qN k = √(ip (Gt k 0) (Gt k 0)) := congrArg Real.sqrt (sub_eq_zero.1 (abs_nonpos_iff.1 (qel_eq h hk hk (t := 0) (by simp) 0))).symm
    have e : B5 o (Yk k) (Yk m) = ∑ t ≺ 120, pw t * B5 o (Gt k 0) (Gt m t) := by
      simp only [pw, sum_mul]; rw [rot2, Yk, linL]; refine scg fun g hg => ?_
      --> g : ℕ;  hg : g < 120
      --> ⊢ py g * ((B5 o) (Gt k g)) (Yk m) = ∑ a ∈ range 120, py g * py (pmul g a) * ((B5 o) (Gt k 0)) (Gt m a)
      rw [Yk, linR, ← sum_pm h hg, mul_sum]; /-> ⊢ ∑ i ∈ range 120, py g * (py (pmul g i) * ((B5 o) (Gt k g)) (Gt m (pmul g i))) = … -/ exact scg fun t ht => by rw [(B5_Gt h o hk hm hg ht).1, mul_assoc]
    rw [max_eq_left c, min_eq_right c, qT, if_pos c, e]; have := N0 k; have := N0 m
    --> this✝ : 0 ≤ qN k;  this : 0 ≤ qN m
    --> ⊢ |∑ t ∈ range 120, pw t * ((B5 o) (Gt k 0)) (Gt m t) - ∑ t ∈ range 120, pw t * qel o k m t| ≤ qN m * (qN k * (10000 * ε))
    refine (err_sum (e := fun _ => ε * (qN k * qN m)) fun t ht => (qel_eq h hk hm ht o).trans ?_).trans ?_
    --> t : ℕ;  ht : t < 120  ⊢ (if o = 1 then 1e-18 * (ip (Gt k 0)) (Gt m t) else 0) ≤ ε * (qN k * qN m)
    · rw [eε]; split_ifs; swap; /-> h✝ : ¬o = 1  ⊢ 0 ≤ 0 * (qN k * qN m) -/ simp
      --> h✝ : o = 1  ⊢ 1e-18 * (ip (Gt k 0)) (Gt m t) ≤ 1e-18 * (qN k * qN m)
      gcongr; rw [n hk, n hm, ← (B5_Gt h 0 hm hm ht ht).2, ← sqrt_mul (ip_nn _)]; apply le_sqrt_of_sq_le
      --> ⊢ (ip (Gt k 0)) (Gt m t) ^ 2 ≤ (ip (Gt k 0)) (Gt k 0) * (ip (Gt m t)) (Gt m t)
      have := discrim_le_zero (a := ip (Gt k 0) (Gt k 0)) (b := 2 * ip (Gt k 0) (Gt m t)) (c := ip (Gt m t) (Gt m t)) fun x => (ip_nn (x • Gt k 0 + Gt m t)).trans_eq (by bl; rw [ip_comm (Gt m t) (Gt k 0)]; /-> x : ℝ  ⊢ x * (x * (ip (Gt k 0)) (Gt k 0) + (ip (Gt k 0)) (Gt m t)) + (x * (ip (Gt k 0)) (Gt m t) + (ip (Gt m t)) (Gt m t)) = (ip (Gt k 0)) (Gt k 0) * (x * x) + 2 * (ip (Gt k 0)) (Gt m t) * x + (ip (Gt m t)) (Gt m t) -/ ring)
      --> this : discrim ((ip (Gt k 0)) (Gt k 0)) (2 * (ip (Gt k 0)) (Gt m t)) ((ip (Gt m t)) (Gt m t)) ≤ 0
      rw [discrim] at this; /-> this : (2 * (ip (Gt k 0)) (Gt m t)) ^ 2 - 4 * (ip (Gt k 0)) (Gt k 0) * (ip (Gt m t)) (Gt m t) ≤ 0 -/ linarith only [this]
    --> ⊢ ∑ i ∈ range 120, |pw i| * (ε * (qN k * qN m)) ≤ qN m * (qN k * (10000 * ε))
    · rw [← sum_mul]; /-> ⊢ (∑ i ∈ range 120, |pw i|) * (ε * (qN k * qN m)) ≤ qN m * (qN k * (10000 * ε)) -/ exact (mul_le_mul_of_nonneg_right q1 (by positivity)).trans_eq (by ring)
  have S {a} (ha : a < nD) {c : ℝ} (c0 : 0 ≤ c) : ∑ k ≺ nE, |qc a k| * (qN k * c) ≤ c * 1000 := by simp only [← mul_assoc, ← sum_mul]; rw [mul_comm]; /-> ⊢ c * ∑ i ∈ range nE, |qc a i| * qN i ≤ c * 1000 -/ exact mul_le_mul_of_nonneg_left (q2 a ha).le c0
  rw [tst, linL, qM]; refine (err_sum (e := fun k => qN k * (10000*ε*1000)) fun k hk => ?_).trans ((S ha (by positivity)).trans (by rw [eε]; /-> ⊢ (10000 * if o = 1 then 1e-18 else 0) * 1000 * 1000 ≤ if o = 1 then 1e-8 else 0 -/ split_ifs <;> norm_num))
  --> k : ℕ;  hk : k < nE  ⊢ |((B5 o) (Yk k)) (tst b) - qTc o b k| ≤ qN k * (10000 * ε * 1000)
  have := N0 k; rw [tst, linR, qTc]; /-> this : 0 ≤ qN k  ⊢ |∑ i ∈ range nE, qc b i * ((B5 o) (Yk k)) (Yk i) - ∑ m ∈ range nE, qc b m * qT o (max k m) (min k m)| ≤ qN k * (10000 * ε * 1000) -/ exact (err_sum fun m hm => T hk hm).trans ((S hb (by positivity)).trans_eq (by ring))
def npr (p : Fin 5 → ℕ) : S5 := (∏ e, gw (p e) * exp (-ga (p e) * ‖gP (p e)‖^2)) • EG (fun i j => if i = j then ga (p i) else 0) fun i => ga (p i) • gP (p i)
lemma npr_pd (h : Facts) {p : Fin 5 → ℕ} (hp : ∀ e, p e < nP+1) : PD fun i j => if i = j then ga (p i) else 0 := ⟨fun i j => by by_cases c : i = j; rw [c]; simp [c, Ne.symm c], fun x => by
  --> ⊢ 1e-4 * ∑ i, x i ^ 2 ≤ ∑ i, ∑ j, (x i * if i = j then ga (p i) else 0) * x j
  rw [mul_sum]; refine sum_le_sum fun i _ => ?_
  --> i : Fin 5;  x✝ : i ∈ univ  ⊢ 1e-4 * x i ^ 2 ≤ ∑ j, (x i * if i = j then ga (p i) else 0) * x j
  have a := gaP h (hp i); have b := (h.fsz.2.2.2.2.2.2.2.2 _ (hp i) _ (hp i)).2; rw [dW, div_lt_iff₀ (by positivity)] at b; simp; /-> a : 0 < ga (p i);  b : 1 < 50 * (ga (p i) + ga (p i))  ⊢ 1e-4 * x i ^ 2 ≤ x i * ga (p i) * x i -/ nlinarith [sq_nonneg (x i)]⟩
lemma npr_apply (h : Facts) {p : Fin 5 → ℕ} (hp : ∀ e, p e < nP+1) (x) : npr p x = ∏ e, gf (p e) (x e) := by
  change _ * EG _ _ x = ∏ e, gw (p e) * gs _ _ (x e)
  --> ⊢ (∏ e, gw (p e) * rexp (-ga (p e) * ‖gP (p e)‖ ^ 2)) * (EG (fun i j => if i = j then ga (p i) else 0) fun i => ga (p i) • gP (p i)) x = ∏ e, gw (p e) * (gs (ga (p e)) (gP (p e))) (x e)
  simp only [EG_apply (npr_pd h hp), eq5, ite_mul, zero_mul, sum_ite_eq, mem_univ, if_true, mul_sum, ← sum_sub_distrib, exp_sum, ← prod_mul_distrib, gs_apply (gaP h (hp _)), mul_assoc, ← exp_add, norm_sub_sq_real]
  --> ⊢ ∏ x_1, gw (p x_1) * rexp (-ga (p x_1) * ‖gP (p x_1)‖ ^ 2 + (2 * ⟪ga (p x_1) • gP (p x_1), x x_1⟫ - ga (p x_1) * ⟪x x_1, x x_1⟫)) = ∏ x_1, gw (p x_1) * rexp (-ga (p x_1) * (‖x x_1‖ ^ 2 - 2 * ⟪x x_1, gP (p x_1)⟫ + ‖gP (p x_1)‖ ^ 2))
  congr! 3 with e; rw [real_inner_smul_left, real_inner_self_eq_norm_sq, real_inner_comm]; /-> e : Fin 5;  a✝ : e ∈ univ  ⊢ -ga (p e) * ‖gP (p e)‖ ^ 2 + (2 * (ga (p e) * ⟪x e, gP (p e)⟫) - ga (p e) * ‖x e‖ ^ 2) = -ga (p e) * (‖x e‖ ^ 2 - 2 * ⟪x e, gP (p e)⟫ + ‖gP (p e)‖ ^ 2) -/ ring
def sc2 (A : ℕ → ℕ → ℝ) (g : ℕ → ℝ) : ℕ → ℕ → ℕ → ℝ
  | 0, i, j => A i j
  | s+1, i, j => sc2 A g s i j - sc2 A g s i s * (1/(sc2 A g s s s + g s)) * sc2 A g s j s
def xs2 (A : ℕ → ℕ → ℝ) (g b c : ℕ → ℝ) : ℕ → ℕ → ℝ
  | 0, i => b i
  | s+1, i => xs2 A g b c s i - sc2 A g s i s * (1/(sc2 A g s s s + g s)) * (xs2 A g b c s s + c s)
def f5 (a b c d e : ℕ) : ℕ → ℕ | 0 => a | 1 => b | 2 => c | 3 => d | _ => e
def ofac (k t : ℕ) (p : ℕ → ℕ) (s : ℕ) : ℝ :=
  let A (i j) := nA0 k t (f5 2 1 4 0 3 i) (f5 2 1 4 0 3 j)
  let X (d) (b : ℕ → ℝ) := xs2 A (fun i => ga (p i)) b (fun i => gab d (p i)) s s + gab d (p s)
  gk (p s) * gfac (1/(sc2 A (fun i => ga (p i)) s s s + ga (p s))) (X 0 fun i => qb k 0 (pm t (f5 2 1 4 0 3 i))) (X 1 fun i => qb k 1 (pm t (f5 2 1 4 0 3 i))) (X 2 fun _ => 0)
lemma npr_Gt (h : Facts) {k t} (hk : k < nE) (ht : t < 120) (p : ℕ → ℕ) (hp : ∀ e : Fin 5, p e < nP+1) : ip (npr ![p 3, p 1, p 0, p 4, p 2]) (Gt k t) = ∏ s : Fin 5, ofac k t p s := by
  obtain ⟨σ, e⟩ : ∃ σ : Equiv.Perm (Fin 5), ∀ i, (σ i : ℕ) = f5 2 1 4 0 3 i ∧ ![p 3, p 1, p 0, p 4, p 2] (σ i) = p i :=
    ⟨⟨![2,1,4,0,3], ![3,1,0,4,2], by decide, by decide⟩, fun i => by fin_cases i <;> exact ⟨rfl, rfl⟩⟩
  have n : pr σ.symm (npr ![p 3, p 1, p 0, p 4, p 2]) = npr fun i => p i := by
    ext x; rw [pr_apply, npr_apply h hp, npr_apply h (σ.forall_congr_right.1 fun i => by rw [(e i).2]; exact hp i), ← Equiv.prod_comp σ]; /-> x : Cf 5  ⊢ ∏ i, (gf (![p 3, p 1, p 0, p 4, p 2] (σ i))) ((x ∘ ⇑(Equiv.symm σ)) (σ i)) = ∏ e, (gf (p ↑e)) (x e) -/ simp [(e _).2]
  let A (i j) := nA0 k t (f5 2 1 4 0 3 i) (f5 2 1 4 0 3 j)
  let C (i j) := (if i = j then ga (p i) else 0) + A i j
  have hB := (qAt_pd h hk ht).perm σ
  --> hB : PD fun i j => qAt k t (σ i) (σ j)
  have eC : ((fun i j : Fin 5 => if i = j then ga (p i) else 0) + fun i j => qAt k t (σ i) (σ j)) = fun i j : Fin 5 => C i j := by funext i j; /-> i j : Fin 5  ⊢ ((fun i j => if i = j then ga (p ↑i) else 0) + fun i j => qAt k t (σ i) (σ j)) i j = C ↑i ↑j -/ simp only [Pi.add_apply, qAt, (e _).1, C, A, nA0, Fin.val_inj]
  have L := ldl C (eC ▸ (npr_pd h hp).add hB.s fun x => le_trans (by positivity) (hB.p x)); rw [← eC] at L
  --> L : LD ((fun i j => if i = j then ga (p ↑i) else 0) + fun i j => qAt k t (σ i) (σ j)) (fun i j => nS5 (lS C) ↑i ↑j) fun k => ivS C ↑k
  have S (s) : ∀ i j, s ≤ i → s ≤ j → schur C s i j = sc2 A (fun i => ga (p i)) s i j + if i = j then ga (p i) else 0 := by
    induction s with
    --> ⊢ ∀ (i j : ℕ), 0 ≤ i → 0 ≤ j → schur C 0 i j = sc2 A (fun i => ga (p i)) 0 i j + if i = j then ga (p i) else 0
    | zero => exact fun _ _ _ _ => add_comm _ _
    --> ih : ∀ (i j : ℕ), s ≤ i → s ≤ j → schur C s i j = sc2 A (fun i => ga (p i)) s i j + if i = j then ga (p i) else 0
    --> ⊢ ∀ (i j : ℕ), s + 1 ≤ i → s + 1 ≤ j → schur C (s + 1) i j = sc2 A (fun i => ga (p i)) (s + 1) i j + if i = j then ga (p i) else 0
    | succ s ih => intro i j a b; simp (disch := omega) only [schur, sc2, ih, if_neg (show i ≠ s by omega), if_neg (show j ≠ s by omega), if_true]; ring
  have X (b c : ℕ → ℝ) (s) : ∀ i, s ≤ i → i < 5 → ∑ j : Fin 5, gsv C s i j * (c j + b j) = xs2 A (fun i => ga (p i)) b c s i + c i := by
    induction s with
    --> ⊢ ∀ (i : ℕ), 0 ≤ i → i < 5 → ∑ j, gsv C 0 i j * (c ↑j + b ↑j) = xs2 A (fun i => ga (p i)) b c 0 i + c i
    | zero => intro i _ hi; lift i to Fin 5 using hi; /-> i : Fin 5;  a✝ : 0 ≤ ↑i  ⊢ ∑ j, gsv C 0 (↑i) j * (c ↑j + b ↑j) = xs2 A (fun i => ga (p i)) b c 0 ↑i + c ↑i -/ simp [gsv, xs2, Fin.val_inj, add_comm]
    | succ s ih =>
      --> ih : ∀ (i : ℕ), s ≤ i → i < 5 → ∑ j, gsv C s i j * (c ↑j + b ↑j) = xs2 A (fun i => ga (p i)) b c s i + c i
      --> ⊢ ∀ (i : ℕ), s + 1 ≤ i → i < 5 → ∑ j, gsv C (s + 1) i j * (c ↑j + b ↑j) = xs2 A (fun i => ga (p i)) b c (s + 1) i + c i
      intro i a b; simp only [gsv, Pi.sub_apply, Pi.smul_apply, smul_eq_mul, sub_mul, mul_assoc]; sn
      --> ih : ∀ (i : ℕ), s ≤ i → i < 5 → ∑ j, gsv C s i j * (c ↑j + b✝ ↑j) = xs2 A (fun i => ga (p i)) b✝ c s i + c i
      --> i : ℕ;  a : s + 1 ≤ i;  b : i < 5
      --> ⊢ ∑ x, gsv C s i x * (c ↑x + b✝ ↑x) - lS C i s * ∑ i, gsv C s s i * (c ↑i + b✝ ↑i) = xs2 A (fun i => ga (p i)) b✝ c (s + 1) i + c i
      simp (disch := omega) only [ih, xs2, lS, ivS, S, if_neg (show i ≠ s by omega), if_true]; /-> ⊢ xs2 A (fun i => ga (p i)) b✝ c s i + c i - (sc2 A (fun i => ga (p i)) s i s + 0) * (1 / (sc2 A (fun i => ga (p i)) s s s + ga (p s))) * (xs2 A (fun i => ga (p i)) b✝ c s s + c s) = xs2 A (fun i => ga (p i)) b✝ c s i - sc2 A (fun i => ga (p i)) s i s * (1 / (sc2 A (fun i => ga (p i)) s s s + ga (p s))) * (xs2 A (fun i => ga (p i)) b✝ c s s + c s) + c i -/ ring
  have eN (k j : Fin 5) : nS5 (lS C) k j = gsv C k k j := by clear * -; fin_cases k <;> fin_cases j <;> simp [gsv, nS5]
  rw [← ip_pr σ.symm, n, Gt, pr_EG (qAt_pd h hk ht), npr]; bl; rw [EG_ip (npr_pd h hp) hB L, Z5, exp_sum]; simp only [← prod_mul_distrib]; refine prod_congr rfl fun s _ => ?_
  --> s : Fin 5;  x✝ : s ∈ univ
  --> ⊢ gw (p ↑s) * rexp (-ga (p ↑s) * ‖gP (p ↑s)‖ ^ 2) * (rexp (‖ap (fun i j => nS5 (lS C) ↑i ↑j) ((fun i => ga (p ↑i) • gP (p ↑i)) + fun i => qbt k t (σ i)) s‖ ^ 2 * ivS C ↑s) * √(π / (ivS C ↑s)⁻¹) ^ 3) = ofac k t p ↑s
  have ip := L.p s
  --> ip : 0 < ivS C ↑s
  have ei : 1/(sc2 A (fun i => ga (p i)) s s s + ga (p s)) = ivS C s := by rw [ivS, S s s s le_rfl le_rfl, if_pos rfl]
  have X (d b) := X b (fun i => gab d (p i)) s s le_rfl s.2
  --> X : ∀ (d : ℕ) (b : ℕ → ℝ), ∑ j, gsv C (↑s) (↑s) j * (gab d (p ↑j) + b ↑j) = xs2 A (fun i => ga (p i)) b (fun i => gab d (p i)) ↑s ↑s + gab d (p ↑s)
  simp only [A] at X ei; simp only [ofac, ← X, ei, gk, gfac, div_inv_eq_mul, sqrt_mul pi_pos.le, mul_pow, nsq, sum3, cPi]
  --> ei : 1 / (sc2 (fun i j => nA0 k t (f5 2 1 4 0 3 i) (f5 2 1 4 0 3 j)) (fun i => ga (p i)) ↑s ↑s ↑s + ga (p ↑s)) = ivS C ↑s
  --> X : ∀ (d : ℕ) (b : ℕ → ℝ), … = xs2 (fun i j => nA0 k t (f5 2 1 4 0 3 i) (f5 2 1 4 0 3 j)) (fun i => ga (p i)) b (fun i => gab d (p i)) ↑s ↑s + gab d (p ↑s)
  --> ⊢ (long)
  rw [pow_succ √(ivS C s) 2, sq_sqrt ip.le]; simp [ap, eN, qbt, (e _).1, gP, gab, sq, mul_add (gsv ..)]; ring
def orb (i e : ℕ) : S3 := lin (dLn e) (dCf i e) fun u => gf (dFn e u)
def nraw (i : ℕ) : S5 := lin nU (dCf i 2) fun c => lin nS gC fun b => lin nS gC fun e => lin (mC+1) (cl (i/nN)) fun a => lin (mC+1) (cl (i/nN)) fun d => npr ![eS a, gS b, uS c, eS d, gS e]
lemma lin_app {X : Type} [NormedAddCommGroup X] [NormedSpace ℝ X] (n a) (v : ℕ → 𝓢(X,ℝ)) (x) : lin n a v x = ∑ i ≺ n, a i * v i x := by simp [lin]
lemma dFn_lt (h : Facts) (e) {u} (hu : u < dLn e) : dFn e u < nP+1 := by
  obtain ⟨-,a,-,-,b,c⟩ := h.fvsup; have := h.fsz.2.2.2.1; unfold dLn at hu; unfold dFn; split_ifs at hu ⊢
  --> a : nW ≤ nP;  b : ∀ u < nU, uS u < nW;  c : ∀ u < nS, gS u < nW;  this : mC < mE;  h✝ : e = 2
  --> hu : u < nU  ⊢ uS u < nP + 1
  · have := b u hu; /-> this : uS u < nW -/ omega
  --> a : nW ≤ nP;  b : ∀ u < nU, uS u < nW;  c : ∀ u < nS, gS u < nW;  this : mC < mE;  h✝¹ : ¬e = 2
  --> h✝ : e = 1 ∨ e = 4;  hu : u < nS  ⊢ gS u < nP + 1
  · have := c u hu; /-> this : gS u < nW -/ omega
  --> a : nW ≤ nP;  b : ∀ u < nU, uS u < nW;  c : ∀ u < nS, gS u < nW;  this : mC < mE;  h✝¹ : ¬e = 2
  --> h✝ : ¬(e = 1 ∨ e = 4);  hu : u < mC + 1  ⊢ eS u < nP + 1
  · exact eS_lt h (by omega)
lemma nraw_apply (h : Facts) (i x) : nraw i x = ∏ e : Fin 5, orb i e (x e) := by
  trans orb i 2 (x 2) * (orb i 1 (x 1) * (orb i 4 (x 4) * (orb i 0 (x 0) * orb i 3 (x 3)))); swap
  --> ⊢ (orb i 2) (x 2) * ((orb i 1) (x 1) * ((orb i 4) (x 4) * ((orb i 0) (x 0) * (orb i 3) (x 3)))) = ∏ e, (orb i ↑e) (x e)
  · rw [Fin.prod_univ_five]; change _ = orb i 0 _ * orb i 1 _ * orb i 2 _ * orb i 3 _ * orb i 4 _; /-> ⊢ … = (orb i 0) (x 0) * (orb i 1) (x 1) * (orb i 2) (x 2) * (orb i 3) (x 3) * (orb i 4) (x 4) -/ ring
  --> ⊢ (nraw i) x = (orb i 2) (x 2) * ((orb i 1) (x 1) * ((orb i 4) (x 4) * ((orb i 0) (x 0) * (orb i 3) (x 3))))
  simp only [nraw, orb, lin_app, sum_mul]; simp only [mul_sum]
  refine scg fun c hc => scg fun b hb => scg fun e he => scg fun a ha => scg fun d hd => ?_
  --> c : ℕ;  hc : c < nU;  b : ℕ;  hb : b < nS;  e : ℕ;  he : e < nS;  a : ℕ;  ha : a < mC + 1;  d : ℕ
  --> hd : d < mC + 1
  --> ⊢ dCf i 2 c * (gC b * (gC e * (cl (i / nN) a * (cl (i / nN) d * (npr ![eS a, gS b, uS c, eS d, gS e]) x)))) = dCf i 2 c * (gf (dFn 2 c)) (x 2) * (dCf i 1 b * (gf (dFn 1 b)) (x 1) * (dCf i 4 e * (gf (dFn 4 e)) (x 4) * (dCf i 0 a * (gf (dFn 0 a)) (x 0) * (dCf i 3 d * (gf (dFn 3 d)) (x 3)))))
  rw [npr_apply h fun k => by fin_cases k; exacts [dFn_lt h 0 ha, dFn_lt h 1 hb, dFn_lt h 2 hc, dFn_lt h 3 hd, dFn_lt h 4 he], Fin.prod_univ_five]; simp [dCf, dFn]; /-> ⊢ uC (i / nN) (i % nN) c * (gC b * (gC e * (cl (i / nN) a * (cl (i / nN) d * ((gf (eS a)) (x 0) * (gf (gS b)) (x 1) * (gf (uS c)) (x 2) * (gf (eS d)) (x 3) * (gf (gS e)) (x 4)))))) = uC (i / nN) (i % nN) c * (gf (uS c)) (x 2) * (gC b * (gf (gS b)) (x 1) * (gC e * (gf (gS e)) (x 4) * (cl (i / nN) a * (gf (eS a)) (x 0) * (cl (i / nN) d * (gf (eS d)) (x 3))))) -/ ring
lemma qov_eq (l p k t) : qov l p k t = ofac k t (f5 p 0 0 0 0) 0 * ∑ b ≺ nS, gC b * (ofac k t (f5 p (gS b) 0 0 0) 1 * ∑ e ≺ nS, gC e * (ofac k t (f5 p (gS b) (gS e) 0 0) 2 *
    ∑ a ≺ (mC+1), cl l a * (ofac k t (f5 p (gS b) (gS e) (eS a) 0) 3 * ∑ d ≺ (mC+1), cl l d * ofac k t (f5 p (gS b) (gS e) (eS a) (eS d)) 4))) := rfl
lemma nraw_tst (h : Facts) (i a) : ip (nraw i) (tst a) = qON (i/nN) (i%nN) a := by
  rw [nraw, linL]; refine scg fun c hc => congrArg (uC _ _ c * ·) ?_
  --> c : ℕ;  hc : c < nU
  --> ⊢ (ip (lin nS gC fun b => lin nS gC fun e => lin (mC + 1) (cl (i / nN)) fun a => lin (mC + 1) (cl (i / nN)) fun d => npr ![eS a, gS b, uS c, eS d, gS e])) (tst a) = ∑ k ∈ range nE, qc a k * qO (i / nN) c k
  rw [tst, linR]; refine scg fun k hk => congrArg _ ?_
  --> k : ℕ;  hk : k < nE  ⊢ … (Yk k) = qO (i / nN) c k
  rw [Yk, linR]; refine scg fun t ht => ?_; split_ifs with z; /-> t : ℕ;  ht : t < 120;  z : py t = 0  ⊢ py t * … (Gt k t) = 0 -/ rw [z, zero_mul]
  --> t : ℕ;  ht : t < 120;  z : ¬py t = 0  ⊢ py t * … (Gt k t) = py t * qov (i / nN) (uS c) k t
  refine congrArg _ ?_; rw [qov_eq]; simp only [linL, mul_sum]
  refine scg fun b hb => scg fun e he => scg fun a ha => scg fun d hd => ?_
  --> b : ℕ;  hb : b < nS;  e : ℕ;  he : e < nS;  ha : a < mC + 1;  d : ℕ;  hd : d < mC + 1
  --> ⊢ gC b * (gC e * (cl (i / nN) a * (cl (i / nN) d * (ip (npr ![eS a, gS b, uS c, eS d, gS e])) (Gt k t)))) = ofac k t (f5 (uS c) 0 0 0 0) 0 * (gC b * (ofac k t (f5 (uS c) (gS b) 0 0 0) 1 * (gC e * (ofac k t (f5 (uS c) (gS b) (gS e) 0 0) 2 * (cl (i / nN) a * (ofac k t (f5 (uS c) (gS b) (gS e) (eS a) 0) 3 * (cl (i / nN) d * ofac k t (f5 (uS c) (gS b) (gS e) (eS a) (eS d)) 4)))))))
  have := npr_Gt h hk ht (f5 (uS c) (gS b) (gS e) (eS a) (eS d)) fun k => by fin_cases k; /-> ⊢ f5 (uS c) (gS b) (gS e) (eS a) (eS d) ↑((fun i => i) ⟨0, ⋯⟩) < nP + 1 -/ exacts [dFn_lt h 2 hc, dFn_lt h 1 hb, dFn_lt h 4 he, dFn_lt h 0 ha, dFn_lt h 3 hd]
  --> this : (ip (npr ![f5 (uS c) (gS b) (gS e) (eS a) (eS d) 3, f5 (uS c) (gS b) (gS e) (eS a) (eS d) 1, f5 (uS c) (gS b) (gS e) (eS a) (eS d) 0, f5 (uS c) (gS b) (gS e) (eS a) (eS d) 4, f5 (uS c) (gS b) (gS e) (eS a) (eS d) 2])) (Gt k t) = ∏ s, ofac k t (f5 (uS c) (gS b) (gS e) (eS a) (eS d)) ↑s
  rw [Fin.prod_univ_five] at this
  --> this : … = ofac k t … ↑0 * ofac k t (f5 (uS c) (gS b) (gS e) (eS a) (eS d)) ↑1 * ofac k t (f5 (uS c) (gS b) (gS e) (eS a) (eS d)) ↑2 * ofac k t (f5 (uS c) (gS b) (gS e) (eS a) (eS d)) ↑3 * ofac k t (f5 (uS c) (gS b) (gS e) (eS a) (eS d)) ↑4
  rw [show ip (npr ![eS a, gS b, uS c, eS d, gS e]) (Gt k t) = ofac k t (f5 (uS c) 0 0 0 0) 0 * ofac k t (f5 (uS c) (gS b) 0 0 0) 1 * ofac k t (f5 (uS c) (gS b) (gS e) 0 0) 2 * ofac k t (f5 (uS c) (gS b) (gS e) (eS a) 0) 3 * ofac k t (f5 (uS c) (gS b) (gS e) (eS a) (eS d)) 4 from this]; /-> ⊢ gC b * (gC e * (cl (i / nN) a * (cl (i / nN) d * (ofac k t (f5 (uS c) 0 0 0 0) 0 * ofac k t (f5 (uS c) (gS b) 0 0 0) 1 * … * … * …)))) = ofac k t (f5 (uS c) 0 0 0 0) 0 * (gC b * (ofac k t (f5 (uS c) (gS b) 0 0 0) 1 * (gC e * (ofac k t (f5 (uS c) (gS b) (gS e) 0 0) 2 * (cl (i / nN) a * (ofac k t (f5 (uS c) (gS b) (gS e) (eS a) 0) 3 * (cl (i / nN) d * ofac k t (f5 (uS c) (gS b) (gS e) (eS a) (eS d)) 4))))))) -/ ring
def As (f : S5) : S5 :=
  let g := f - pr (.swap 3 4) f; let k := g - pr (.swap 0 1) g
  (1/12:ℝ) • (k - pr (.swap 0 2) k - pr (.swap 1 2) k)
lemma As_PS (f) : As f ∈ PS := fun i j a b x => by
  --> ⊢ (As f) (x ∘ ⇑(Equiv.swap i j)) = -(As f) x
  have e (x : Cf 5) (σ : Equiv.Perm (Fin 5)) : x ∘ σ = ![x (σ 0), x (σ 1), x (σ 2), x (σ 3), x (σ 4)] := by funext k; /-> k : Fin 5  ⊢ (x ∘ ⇑σ) k = ![x (σ 0), x (σ 1), x (σ 2), x (σ 3), x (σ 4)] k -/ fin_cases k <;> rfl
  obtain ⟨p,q,r,s,t,rfl⟩ : ∃ p q r s t, x = ![p,q,r,s,t] := ⟨_,_,_,_,_, e x 1⟩
  --> ⊢ (As f) (![p, q, r, s, t] ∘ ⇑(Equiv.swap i j)) = -(As f) ![p, q, r, s, t]
  have k (p q r s t : Space) : As f ![p,q,r,s,t] = (fun g : Space → Space → Space → ℝ => (g p q r - g q p r - g r q p + g q r p - g p r q + g r p q)/12) fun p q r => f ![p,q,r,s,t] - f ![p,q,r,t,s] := by
    simp [As, pr_apply, e, Equiv.swap_apply_def]; ring
  fin_cases i <;> fin_cases j <;> first | (simp at a b; done) | (rw [e]; simp [Equiv.swap_apply_def, k]; ring)
lemma As_ip (f) {ψ : S5} (h : ψ ∈ PS) : ip (As f) ψ = ip f ψ := by
  have k (i j : Fin 5) (a : i ≠ j ∧ (i.val < 3 ↔ j.val < 3)) (g) : ip (pr (.swap i j) g) ψ = -ip g ψ := by rw [← ip_pr (.swap i j) g, pr_swap h i j a.1 a.2]; /-> ⊢ (ip ((pr (Equiv.swap i j)) g)) ψ = -(ip ((pr (Equiv.swap i j)) g)) (-ψ) -/ simp
  simp only [As]; bl; simp only [k 3 4 (by decide), k 0 1 (by decide), k 0 2 (by decide), k 1 2 (by decide)]; /-> ⊢ 1 / 12 * ((ip f) ψ - -(ip f) ψ - (-(ip f) ψ - - -(ip f) ψ) - (-(ip f) ψ - - -(ip f) ψ - (- -(ip f) ψ - - - -(ip f) ψ)) - (-(ip f) ψ - - -(ip f) ψ - (- -(ip f) ψ - - - -(ip f) ψ))) = (ip f) ψ -/ ring
lemma nraw_As (h : Facts) (i j) : ip (nraw i) (As (nraw j)) = dNN i j := by
  have o (e f) : ∫ x, orb i e x * orb j f x = dO i j e f := by
    rw [← ip_apply, orb, linL]; refine scg fun u hu => congrArg _ ?_; rw [orb, linR]; /-> u : ℕ;  hu : u < dLn e  ⊢ ∑ i ∈ range (dLn f), dCf j f i * (ip (gf (dFn e u))) (gf (dFn f i)) = ∑ v ∈ range (dLn f), dCf j f v * dS (dFn e u) (dFn f v) -/ exact scg fun v hv => congrArg _ (ip_gf (gaP h (dFn_lt h e hu)) (gaP h (dFn_lt h f hv)))
  have k (σ : Equiv.Perm (Fin 5)) : ip (nraw i) (pr σ (nraw j)) = ∏ e : Fin 5, dO i j (σ e) e := by
    simp only [← o]; rw [← integral_fintype_prod_volume_eq_prod, ← int_perm σ, ip_apply]; congr 1; ext x
    --> x : Cf 5
    --> ⊢ (nraw i) x * ((pr σ) (nraw j)) x = ∏ i_1, (orb i ↑(σ i_1)) ((x ∘ ⇑σ) i_1) * (orb j ↑i_1) ((x ∘ ⇑σ) i_1)
    rw [pr_apply, nraw_apply h, nraw_apply h, ← Equiv.prod_comp σ, ← prod_mul_distrib]; /-> ⊢ ∏ x_1, (orb i ↑(σ x_1)) (x (σ x_1)) * (orb j ↑x_1) ((x ∘ ⇑σ) x_1) = … -/ rfl
  have m (σ τ : Equiv.Perm (Fin 5)) (f) : pr σ (pr τ f) = pr (σ*τ) f := by ext; /-> x✝ : Cf 5  ⊢ ((pr σ) ((pr τ) f)) x✝ = ((pr (σ * τ)) f) x✝ -/ rfl
  rw [show nraw j = pr 1 (nraw j) by ext; rfl]; simp only [As]; bl; simp only [m, k]; simp [Fin.prod_univ_five, Equiv.swap_apply_def, dNN, dMn]; ring
theorem lower (h : Facts) {l} (hl : l < 3) {ψ : S5} (hψ : ψ ∈ PS) : eTop l * ip ψ ψ ≤ Hf ψ ψ + lam l * ip ψ (Aop ψ) + ∑ k ≺ nN, 6 * nu l k * ip (nraw (nN*l+k)) ψ^2 := by
  refine extend _ _ _ _ _ (fun ψ cc P => ?_) hψ; clear hψ
  --> cc : Cc ⇑ψ;  P : Pauli 3 ⇑ψ
  obtain ⟨u, hu, hg⟩ := exists_frame (nP+1) gf (fB l) fun z => by
    --> z : ℕ → ℝ
    --> ⊢ (ip (∑ p ∈ range (nP + 1), z p • gf p)) (∑ p ∈ range (nP + 1), z p • gf p) + 1e-14 * ∑ p ∈ range (nP + 1), z p ^ 2 ≤ ∑ a ∈ range (nP + 1), (∑ p ∈ range (nP + 1), z p * fB l p a) ^ 2
    have p := psd_qf (h.fframe l hl) z
    --> p : 0 ≤ qf n1 (fun i j => if i < j then 0 else (2 - dlt i j) * (∑ a ∈ range n1, fB l i a * fB l j a - dS i j - if i = j then 1e-14 else 0)) z
    rw [qf_tri (M' := fun i j => (∑ a ≺ n1, fB l i a * fB l j a) - ip (gf i) (gf j) - if i = j then 0.00000000000001 else 0) (fun i hi j ij => by rw [ip_gf (gaP h hi) (gaP h (ij.trans_lt hi))]; rfl) fun i _ j _ => by simp only [mul_comm, eq_comm, ip_comm (gf i)]] at p
    --> p : 0 ≤ qf n1 (fun i j => ∑ a ∈ range n1, fB l i a * fB l j a - (ip (gf i)) (gf j) - if i = j then 1e-14 else 0) z
    qs at p; rw [← linQ, ← mul_sum] at p; simp only [lin, dot, n1, mul_comm (fB ..)] at p; /-> p : 0 ≤ ∑ x ∈ range (nP + 1), (∑ i ∈ range (nP + 1), z i * fB l i x) ^ 2 - (ip (∑ i ∈ range (nP + 1), z i • gf i)) (∑ i ∈ range (nP + 1), z i • gf i) - 1e-14 * ∑ i ∈ range (nP + 1), z i ^ 2 -/ linarith only [p]
  --> u : ℕ → Space → ℝ;  hu : Frame u
  --> hg : ∀ p < nP + 1, ∀ (f : Space → ℝ), Cc f → ∫ (x : Space), (gf p) x * f x = ∑ a ∈ range (nP + 1), fB l p a * ∫ (x : Space), u a x * f x
  obtain ⟨c, ec⟩ : ∃ c : ℕ → ℕ → ℕ → ℕ → ℕ → ℝ, ∀ a, co u ψ a = c (a 0) (a 1) (a 2) (a 3) (a 4) := ⟨fun a b d j k => co u ψ ![a,b,d,j,k], fun a => congrArg _ (by funext i; /-> a : Fin 5 → ℕ;  i : Fin 5  ⊢ a i = ![a 0, a 1, a 2, a 3, a 4] i -/ fin_cases i <;> rfl)⟩
  have an (i j : Fin 5) (k : i ≠ j ∧ (i.val < 3 ↔ j.val < 3)) (a) : co u ψ (a ∘ Equiv.swap i j) = -co u ψ a := by rw [← co_pr, pr_swap P i j k.1 k.2]; /-> ⊢ co u (⇑(-ψ)) a = -co u (⇑ψ) a -/ simp [co, integral_neg]
  simp only [ec] at an
  --> an : ∀ (i j : Fin 5), i ≠ j ∧ (↑i < 3 ↔ ↑j < 3) → ∀ (a : Fin 5 → ℕ), c ((a ∘ ⇑(Equiv.swap i j)) 0) ((a ∘ ⇑(Equiv.swap i j)) 1) ((a ∘ ⇑(Equiv.swap i j)) 2) ((a ∘ ⇑(Equiv.swap i j)) 3) ((a ∘ ⇑(Equiv.swap i j)) 4) = -c (a 0) (a 1) (a 2) (a 3) (a 4)
  have hc : A5 c := ⟨fun a b d j k => an 0 1 (by decide) ![a,b,d,j,k], fun a b d j k => an 1 2 (by decide) ![a,b,d,j,k], fun a b d j k => an 3 4 (by decide) ![a,b,d,j,k]⟩
  have O (σ : Equiv.Perm (Fin 5)) (i) (e : σ i = 0) : ∃ v ≤ qi (lam l) (mu l) i ψ, Tendsto (fun N => ∑ b ≺ N, ∑ d ≺ N, ∑ j ≺ N, ∑ k ≺ N, qf (nP+1) (fMM l) fun a => co u ψ (![a,b,d,j,k] ∘ σ)) atTop (𝓝 v) := by
    have := onered hu (lam l) (mu l) (nP+1) (fMM l) (fun f hf => onebody h hl f _ fun p hp => (ip_apply _ _).trans (hg p hp f hf)) (cc.pr σ)
    --> this : ∃ v ≤ qi (lam l) (mu l) 0 ((pr σ) ψ), Tendsto (fun N => SN N fun s => ∑ a ∈ range (nP + 1), ∑ b ∈ range (nP + 1), co u (⇑((pr σ) ψ)) (Matrix.vecCons a s) * fMM l a b * co u (⇑((pr σ) ψ)) (Matrix.vecCons b s)) atTop (𝓝 v)
    rw [← qi_pr _ _ σ, e]; /-> ⊢ ∃ v ≤ qi (lam l) (mu l) 0 ((pr σ) ψ), … -/ simpa only [SN_succ, SN_zero, co_pr, qf] using this
  have T (σ : Equiv.Perm (Fin 5)) (i j) (e : σ i = 3) (e' : σ j = 4) (N) : ∑ a ≺ N, ∑ b ≺ N, ∑ d ≺ N, wM l (fun x y => co u ψ (![a,b,d,x,y] ∘ σ)) ≤ wf (adm_ee i j) ψ ψ := by
    obtain ⟨f, a, b⟩ := pairred hu (cc.pr σ) (by simpa only [sq] using (adm_ee 3 4).mul (pr σ ψ) (pr σ ψ))
    --> f : ℕ → ℕ → ℕ → Cf 2 → ℝ
    --> a : ∀ (a b c : ℕ), Cc (f a b c) ∧ Integrable (fun x => 1 / ‖x 0 - x 1‖ * f a b c x ^ 2) volume ∧ ∀ (i j : ℕ), co u (f a b c) ![i, j] = co u ⇑((pr σ) ψ) ![a, b, c, i, j]
    --> b : ∀ (M : ℕ), ∑ a ∈ range M, ∑ b ∈ range M, ∑ c ∈ range M, ∫ (x : Cf 2), 1 / ‖x 0 - x 1‖ * f a b c x ^ 2 ≤ ∫ (x : Cf 5), 1 / ‖x 3 - x 4‖ * ((pr σ) ψ) x ^ 2
    rw [← ee_pr σ, wf_apply, e, e']; simp only [← sq]; refine le_trans (sle N fun x => sle N fun y => sle N fun z => ?_) (b N)
    --> x y z : ℕ
    --> ⊢ (wM l fun x_1 y_1 => co u (⇑ψ) (![x, y, z, x_1, y_1] ∘ ⇑σ)) ≤ ∫ (x_1 : Cf 2), 1 / ‖x_1 0 - x_1 1‖ * f x y z x_1 ^ 2
    obtain ⟨p,q,r⟩ := a x y z
    --> p : Cc (f x y z);  q : Integrable (fun x_1 => 1 / ‖x_1 0 - x_1 1‖ * f x y z x_1 ^ 2) volume
    --> r : ∀ (i j : ℕ), co u (f x y z) ![i, j] = co u ⇑((pr σ) ψ) ![x, y, z, i, j]
    exact wM_le h hl (baz0 h l p q _ fun a ha b hb => by rw [pairco hu p _ _ _ _ _ (hg a ha) (hg b hb)]; simp only [r, co_pr]; /-> a : ℕ;  ha : a < nP + 1;  b : ℕ;  hb : b < nP + 1  ⊢ ∑ x_1 ∈ range (nP + 1), fB l a x_1 * ∑ x_2 ∈ range (nP + 1), fB l b x_2 * co u (⇑ψ) (![x, y, z, x_1, x_2] ∘ ⇑σ) = pv l (fun x_1 y_1 => …) a b -/ rfl)
  simp only [ec] at O T
  --> O : ∀ (σ : Equiv.Perm (Fin 5)) (i : Fin 5), σ i = 0 → ∃ v ≤ qi (lam l) (mu l) i ψ, Tendsto (fun N => ∑ x ∈ range N, ∑ x_1 ∈ range N, ∑ x_2 ∈ range N, ∑ x_3 ∈ range N, qf (nP + 1) (fMM l) fun a => c ((![a, x, x_1, x_2, x_3] ∘ ⇑σ) 0) ((![a, x, x_1, x_2, x_3] ∘ ⇑σ) 1) ((![a, x, x_1, x_2, x_3] ∘ ⇑σ) 2) ((![a, x, x_1, x_2, x_3] ∘ ⇑σ) 3) ((![a, x, x_1, x_2, x_3] ∘ ⇑σ) 4)) atTop (𝓝 v)
  --> T : ∀ (σ : Equiv.Perm (Fin 5)) (i j : Fin 5), σ i = 3 → σ j = 4 → ∀ (N : ℕ), (∑ x ∈ range N, ∑ x_1 ∈ range N, ∑ x_2 ∈ range N, wM l fun x_3 y => c ((![x, x_1, x_2, x_3, y] ∘ ⇑σ) 0) ((![x, x_1, x_2, x_3, y] ∘ ⇑σ) 1) ((![x, x_1, x_2, x_3, y] ∘ ⇑σ) 2) ((![x, x_1, x_2, x_3, y] ∘ ⇑σ) 3) ((![x, x_1, x_2, x_3, y] ∘ ⇑σ) 4)) ≤ ((wf ⋯) ψ) ψ
  obtain ⟨v, v1, v2⟩ := O 1 0 rfl
  --> v : ℝ;  v1 : v ≤ qi (lam l) (mu l) 0 ψ
  --> v2 : Tendsto (fun N => ∑ x ∈ range N, ∑ x_1 ∈ range N, ∑ x_2 ∈ range N, ∑ x_3 ∈ range N, qf (nP + 1) (fMM l) fun a => c ((![a, x, x_1, x_2, x_3] ∘ ⇑1) 0) ((![a, x, x_1, x_2, x_3] ∘ ⇑1) 1) ((![a, x, x_1, x_2, x_3] ∘ ⇑1) 2) ((![a, x, x_1, x_2, x_3] ∘ ⇑1) 3) ((![a, x, x_1, x_2, x_3] ∘ ⇑1) 4)) atTop (𝓝 v)
  obtain ⟨w, w1, w2⟩ := O ⟨![1,2,3,0,4], ![3,0,1,2,4], by decide, by decide⟩ 3 rfl
  --> w : ℝ;  w1 : w ≤ qi (lam l) (mu l) 3 ψ
  have t1 (N) : ∑ b ≺ N, ∑ d ≺ N, ∑ k ≺ N, wM l (c · b d · k) ≤ _ := T ⟨![3,0,1,4,2], ![1,2,4,0,3], by decide, by decide⟩ 0 3 rfl rfl N
  --> t1 : ∀ (N : ℕ), (∑ b ∈ range N, ∑ d ∈ range N, ∑ k ∈ range N, wM l fun x1 x2 => c x1 b d x2 k) ≤ ((wf ⋯) ψ) ψ
  have t2 (N) : ∑ d ≺ N, ∑ j ≺ N, ∑ k ≺ N, wM l (c · · d j k) ≤ _ := T ⟨![3,4,0,1,2], ![2,3,4,0,1], by decide, by decide⟩ 0 1 rfl rfl N
  --> t2 : ∀ (N : ℕ), (∑ d ∈ range N, ∑ j ∈ range N, ∑ k ∈ range N, wM l fun x1 x2 => c x1 x2 d j k) ≤ ((wf ⋯) ψ) ψ
  have t3 (N) : ∑ a ≺ N, ∑ b ≺ N, ∑ d ≺ N, wM l (c a b d · ·) ≤ _ := T 1 3 4 rfl rfl N
  --> t3 : ∀ (N : ℕ), (∑ a ∈ range N, ∑ b ∈ range N, ∑ d ∈ range N, wM l fun x1 x2 => c a b d x1 x2) ≤ ((wf ⋯) ψ) ψ
  have v2 : Tendsto (fun N => ∑ b ≺ N, ∑ d ≺ N, ∑ j ≺ N, ∑ k ≺ N, qf (nP+1) (fMM l) (c · b d j k)) atTop (𝓝 v) := v2
  have w2 : Tendsto (fun N => ∑ a ≺ N, ∑ b ≺ N, ∑ d ≺ N, ∑ k ≺ N, qf (nP+1) (fMM l) (c a b d · k)) atTop (𝓝 w) := w2
  have n : Tendsto (fun N => n5 N c) atTop (𝓝 (ip ψ ψ)) := by have := pars1 hu cc; simp only [SN_succ, SN_zero, ec] at this; simp only [ip_apply, ← sq]; /-> this : Tendsto (fun M => ∑ x ∈ range M, ∑ x_1 ∈ range M, ∑ x_2 ∈ range M, ∑ x_3 ∈ range M, ∑ x_4 ∈ range M, c (![x, x_1, x_2, x_3, x_4] 0) (![x, x_1, x_2, x_3, x_4] 1) (![x, x_1, x_2, x_3, x_4] 2) (![x, x_1, x_2, x_3, x_4] 3) (![x, x_1, x_2, x_3, x_4] 4) ^ 2) atTop (𝓝 (∫ (x : Cf 5), ψ x ^ 2))  ⊢ Tendsto (fun N => n5 N c) atTop (𝓝 (∫ (x : Cf 5), ψ x ^ 2)) -/ exact this
  have nn {k} (hk : k < nN) : ip (nraw (nN*l+k)) ψ = d3 nP (fun a b j => vS l a * vU l k b * vS l j) (Ph c) := by
    have a : (nN*l+k)/nN = l := by rw [Nat.mul_add_div (by omega), Nat.div_eq_of_lt hk]; /-> ⊢ l + 0 = l -/ rfl
    have b : (nN*l+k)%nN = k := by rw [Nat.mul_add_mod, Nat.mod_eq_of_lt hk]
    obtain ⟨B, eB⟩ : ∃ B : Fin 5 → ℕ → ℝ, ∀ e a, B e a = ∑ v ≺ (dLn e), dCf (nN*l+k) e v * fB l (dFn e v) a := ⟨_, fun _ _ => rfl⟩
    simp only [ip_apply, nraw_apply h]; rw [prodco hu (nP+1) cc (fun e => orb (nN*l+k) e) B fun e f hf => by
      --> e : Fin 5;  f : Space → ℝ;  hf : Cc f
      --> ⊢ ∫ (x : Space), (orb (nN * l + k) ↑e) x * f x = ∑ a ∈ range (nP + 1), B e a * ∫ (x : Space), u a x * f x
      simp only [orb, lin_app, sum_mul, eB, mul_assoc]; rw [rot2, integral_finsetSum _ fun v _ => Integrable.const_mul (by exact ((gf _).continuous.mul hf.c).integrable_of_hasCompactSupport hf.s.mul_left) _]
      --> ⊢ ∑ i ∈ range (dLn ↑e), ∫ (a : Space), dCf (nN * l + k) (↑e) i * ((gf (dFn (↑e) i)) a * f a) = ∑ b ∈ range (dLn ↑e), ∑ a ∈ range (nP + 1), dCf (nN * l + k) (↑e) b * (fB l (dFn (↑e) b) a * ∫ (x : Space), u a x * f x)
      exact scg fun v hv => by rw [integral_const_mul, hg _ (dFn_lt h e hv) f hf, mul_sum]]
    --> ⊢ (SN (nP + 1) fun a => (∏ i, B i (a i)) * co u (⇑ψ) a) = d3 nP (fun a b j => vS l a * vU l k b * vS l j) (Ph c)
    have b0 (x) : B 0 x = dlt x 0 ∧ B 3 x = dlt x 0 ∧ B 1 (x+1) = vS l x ∧ B 4 (x+1) = vS l x ∧ B 2 (x+1) = vU l k x := by
      rw [← corev h hl]; simp only [eB, dCf, a, b]; exact ⟨rfl, rfl, rfl, rfl, rfl⟩
    have z1 (d j k) : c 0 0 d j k = 0 := by linarith only [hc.a 0 0 d j k]
    have z2 (d j k) : c 0 d 0 j k = 0 := by rw [hc.b, z1, neg_zero]
    have z3 (a b d) : c a b d 0 0 = 0 := by linarith only [hc.c a b d 0 0]
    simp only [SN_succ, SN_zero, ec, Fin.prod_univ_five, Matrix.cons_val]; simp only [b0, dlt]; dsum [show 0 < nP+1 from Nat.succ_pos _, mul_one]
    --> ⊢ ∑ x ∈ range (nP + 1), ∑ x_1 ∈ range (nP + 1), ∑ x_2 ∈ range (nP + 1), 1 * B 1 x * B 2 x_1 * B 4 x_2 * c 0 x x_1 0 x_2 = …
    simp only [sum_range_succ', z1, z2, z3, mul_zero, sum_const_zero, add_zero, b0, one_mul, d3, Ph]
  rw [scg (n := nN) fun k hk => by rw [nn hk, mul_assoc], ← mul_sum]
  --> ⊢ eTop l * (ip ψ) ψ ≤ (Hf ψ) ψ + lam l * (ip ψ) (Aop ψ) + 6 * ∑ i ∈ range nN, nu l i * d3 nP (fun a b j => vS l a * vU l i b * vS l j) (Ph c) ^ 2
  have := le_of_tendsto (b := 6 * wf (adm_ee 0 3) ψ ψ + 3 * wf (adm_ee 0 1) ψ ψ + wf (adm_ee 3 4) ψ ψ + 6 * ∑ k ≺ nN, nu l k * d3 nP (fun a b j => vS l a * vU l k b * vS l j) (Ph c)^2)
    (((n.const_mul (aE l)).sub (v2.const_mul 3)).sub (w2.const_mul 2)) (eventually_atTop.2 ⟨nP+1, fun N hN => by
      --> N : ℕ;  hN : nP + 1 ≤ N
      --> ⊢ ((aE l * n5 N c - 3 * ∑ b ∈ range N, ∑ d ∈ range N, ∑ j ∈ range N, ∑ k ∈ range N, qf (nP + 1) (fMM l) fun x => c x b d j k) - 2 * ∑ a ∈ range N, ∑ b ∈ range N, ∑ d ∈ range N, ∑ k ∈ range N, qf (nP + 1) (fMM l) fun x => c a b d x k) ≤ 6 * ((wf ⋯) ψ) ψ + 3 * ((wf ⋯) ψ) ψ + ((wf ⋯) ψ) ψ + 6 * ∑ k ∈ range nN, nu l k * d3 nP (fun a b j => vS l a * vU l k b * vS l j) (Ph c) ^ 2
      obtain ⟨N, rfl⟩ : ∃ M, N = M+1 := ⟨N-1, by omega⟩
      --> ⊢ ((aE l * n5 (N + 1) c - 3 * ∑ b ∈ range (N + 1), ∑ d ∈ range (N + 1), ∑ j ∈ range (N + 1), ∑ k ∈ range (N + 1), …) - 2 * ∑ a ∈ range (N + 1), ∑ b ∈ range (N + 1), ∑ d ∈ range (N + 1), ∑ k ∈ range (N + 1), …) ≤ …
      have := finite h hl (N := N) (by omega) hc; simp only [Tot] at this; linarith only [this, t1 (N+1), t2 (N+1), t3 (N+1)]⟩)
  --> this : aE l * (ip ψ) ψ - 3 * v - 2 * w ≤ 6 * ((wf ⋯) ψ) ψ + 3 * ((wf ⋯) ψ) ψ + ((wf ⋯) ψ) ψ + 6 * ∑ k ∈ range nN, nu l k * d3 nP (fun a b j => vS l a * vU l k b * vS l j) (Ph c) ^ 2
  have s := H_split (lam l) (mu l) P; rw [EN_eq] at s; rw [aE] at this; /-> this : (eTop l - eNuc + 5 * mu l) * (ip ψ) ψ - 3 * v - 2 * w ≤ …;  s : (Hf ψ) ψ + lam l * (ip ψ) (Aop ψ) + (5 * mu l - eNuc) * (ip ψ) ψ = 3 * qi (lam l) (mu l) 0 ψ + 2 * qi (lam l) (mu l) 3 ψ + 6 * ((wf ⋯) ψ) ψ + 3 * ((wf ⋯) ψ) ψ + ((wf ⋯) ψ) ψ -/ linarith only [s, this, v1, w1]
local notation "MOL" => molecule 5 3 nuclei
lemma state_iff (f : Cf 5 → ℝ) : Particles.IsState MOL f ↔ ∃ ψ : S5, ⇑ψ = f ∧ Cc ψ ∧ ψ ∈ PS ∧ ip ψ ψ = 1 := by
  simp only [ip_apply, ← sq]; constructor
  --> ⊢ MOL.IsState f → ∃ ψ, ⇑ψ = f ∧ Cc ⇑ψ ∧ ψ ∈ PS ∧ ∫ (x : Cf 5), ψ x ^ 2 = 1
  · rintro ⟨a,b,c,d⟩; /-> a : ContDiff ℝ (↑⊤) f;  b : HasCompactSupport f;  c : MOL.Allowed f;  d : ∫ (x : Fin 5 → Space), f x ^ 2 = 1 -/ exact ⟨b.toSchwartzMap a, rfl, ⟨a.continuous, b⟩, c, d⟩
  --> ⊢ (∃ ψ, ⇑ψ = f ∧ Cc ⇑ψ ∧ ψ ∈ PS ∧ ∫ (x : Cf 5), ψ x ^ 2 = 1) → MOL.IsState f
  · rintro ⟨ψ,rfl,a,b,c⟩; /-> ψ : S5;  a : Cc ⇑ψ;  b : ψ ∈ PS;  c : ∫ (x : Cf 5), ψ x ^ 2 = 1  ⊢ MOL.IsState ⇑ψ -/ exact ⟨ψ.smooth ⊤, a.s, b, c⟩
lemma qM_eq (h : Facts) (o) (ho : o ≠ 1) {a b} (ha : a < nD) (hb : b < nD) : qM o a b = B5 o (tst a) (tst b) := (sub_eq_zero.1 (abs_nonpos_iff.1 ((qM_err h o ha hb).trans_eq (if_neg ho)))).symm
lemma varia {e : ℝ} (h : ∀ f, Particles.IsState MOL f → e ≤ Particles.energy MOL f) {ψ : S5} (hψ : ψ ∈ PS) : e * ip ψ ψ ≤ Hf ψ ψ := by
  refine (extend 0 e 0 0 0 (fun ψ cc P => ?_) hψ).trans_eq (by simp)
  --> hψ : ψ✝ ∈ PS;  cc : Cc ⇑ψ;  P : Pauli 3 ⇑ψ
  --> ⊢ e * (ip ψ) ψ ≤ (Hf ψ) ψ + 0 * (ip ψ) (Aop ψ) + ∑ k ∈ range 0, 0 k * (ip (0 k)) ψ ^ 2
  simp only [zero_mul, add_zero, sum_range_zero]
  --> ⊢ e * (ip ψ) ψ ≤ (Hf ψ) ψ
  rcases (ip_nn ψ).eq_or_lt with z | p
  --> z : 0 = (ip ψ) ψ
  · rw [ip_apply, eq_comm, integral_eq_zero_iff_of_nonneg (fun _ => mul_self_nonneg _) (imul _ _), Continuous.ae_eq_iff_eq volume (f := fun x => ψ x * ψ x) (ψ.continuous.mul ψ.continuous) continuous_zero] at z
    --> z : (fun x => ψ x * ψ x) = 0
    simp [show ψ = 0 by ext x; /-> x : Cf 5  ⊢ ψ x = 0 x -/ exact mul_self_eq_zero.1 (congrFun z x)]
  --> p : 0 < (ip ψ) ψ
  have s := sq_sqrt p.le; have q := sqrt_pos.2 p; generalize √(ip ψ ψ) = r at s q
  --> r : ℝ;  s : r ^ 2 = (ip ψ) ψ;  q : 0 < r
  have := h _ ((state_iff _).2 ⟨r⁻¹ • ψ, rfl, ⟨map_continuous _, cc.s.mul_left (f := fun _ => r⁻¹)⟩, PS.smul_mem _ P, by bl; rw [← s]; /-> ⊢ r⁻¹ * (r⁻¹ * r ^ 2) = 1 -/ field_simp⟩)
  --> this : e ≤ MOL.energy ⇑(r⁻¹ • ψ)
  rw [energy_eq] at this; bl at this; rw [← le_div_iff₀ p, ← s]; /-> this : e ≤ r⁻¹ * (r⁻¹ * (Hf ψ) ψ)  ⊢ e ≤ (Hf ψ) ψ / r ^ 2 -/ exact this.trans_eq (by ring)
lemma e_lo (h : Facts) {f} (hf : Particles.IsState MOL f) : zE 0 ≤ Particles.energy MOL f := by
  obtain ⟨ψ,rfl,-,P,n⟩ := (state_iff f).1 hf; obtain ⟨-,-,-,a,b⟩ := h.fzend
  --> ψ : S5;  hf : MOL.IsState ⇑ψ;  P : ψ ∈ PS;  n : (ip ψ) ψ = 1;  a : lam 0 = 0
  --> b : zE 0 < eTop 0 - ∑ r ∈ range nN, |6 * nu 0 r| * dNN r r  ⊢ zE 0 ≤ MOL.energy ⇑ψ
  have L := lower h (l := 0) (by simp) P; simp only [a, n, mul_zero, zero_add] at L
  --> L : eTop 0 * 1 ≤ (Hf ψ) ψ + 0 * (ip ψ) (Aop ψ) + ∑ x ∈ range nN, 6 * nu 0 x * (ip (nraw x)) ψ ^ 2
  have k := sle nN fun r => show 6 * nu 0 r * ip (nraw r) ψ^2 ≤ |6 * nu 0 r| * dNN r r from mul_le_mul (le_abs_self _) (by
    --> r : ℕ  ⊢ (ip (nraw r)) ψ ^ 2 ≤ dNN r r
    have := ip_nn (As (nraw r) - ip (nraw r) ψ • ψ); bl at this; rw [ip_comm ψ (As _), As_ip _ P, As_ip _ (As_PS _), nraw_As h, n] at this; linarith only [this]) (sq_nonneg _) (abs_nonneg _)
  --> k : ∑ i ∈ range nN, 6 * nu 0 i * (ip (nraw i)) ψ ^ 2 ≤ ∑ i ∈ range nN, |6 * nu 0 i| * dNN i i
  rw [energy_eq]; /-> ⊢ zE 0 ≤ (Hf ψ) ψ -/ linarith only [L, k, b]
lemma e_hi (h : Facts) {e : ℝ} (k : ∀ f, Particles.IsState MOL f → e ≤ Particles.energy MOL f) : e < zE nZ := by
  obtain ⟨a,d,-⟩ := h.fzend; have v := varia k (tst_PS h 0); have b := (abs_le.1 (qM_err h 1 d d)).2
  --> a : qM 1 0 0 + 1e-6 < zE nZ * qM 0 0 0;  d : 0 < nD
  --> v : e * (ip (tst 0)) (tst 0) ≤ (Hf (tst 0)) (tst 0)
  --> b : ((B5 1) (tst 0)) (tst 0) - qM 1 0 0 ≤ if 1 = 1 then 1e-8 else 0
  rw [qM_eq h 0 (by simp) d d] at a; simp only [B5, if_true] at a b; by_contra c; /-> a : qM 1 0 0 + 1e-6 < zE nZ * (ip (tst 0)) (tst 0);  b : (Hf (tst 0)) (tst 0) - qM 1 0 0 ≤ 1e-8;  c : ¬e < zE nZ  ⊢ False -/ linarith only [a, b, v, mul_le_mul_of_nonneg_right (not_lt.1 c) (ip_nn (tst 0))]
def bv (i : ℕ) : S5 := if i < nD then tst i else if i < nD+nD then Aop (tst (i-nD)) else As (nraw (i-(nD+nD)))
lemma gram (h : Facts) (c) (ψ : S5) : 0 ≤ ip ψ ψ + qf nB (fun i j => zQ c i j) fun i => ip (bv i) ψ := by
  have G {i j} (a : if c = 0 then i < nD+nD else i < nD ∨ nD+nD ≤ i) (b : if c = 0 then j < nD+nD else j < nD ∨ nD+nD ≤ j) : zG i j = ip (bv i) (bv j) := by
    wlog k : j ≤ i generalizing i j
    --> this : ∀ {i j : ℕ}, (if c = 0 then i < nD + nD else i < nD ∨ nD + nD ≤ i) → (if c = 0 then j < nD + nD else j < nD ∨ nD + nD ≤ j) → j ≤ i → zG i j = (ip (bv i)) (bv j)
    --> k : ¬j ≤ i
    · rw [ip_comm, ← this b a (by omega), zG, zG, max_comm, min_comm]
    --> k : j ≤ i
    have : i < nD+nD ∨ j < nD ∨ nD+nD ≤ j := by split_ifs at a b <;> omega
    rw [zG, max_eq_left k, min_eq_right k, zG0, bv, bv]; clear a b; split_ifs <;> try omega
    --> h✝¹ : i < nD;  h✝ : j < nD  ⊢ qM 0 i j = (ip (tst i)) (tst j)
    · exact qM_eq h 0 (by simp) ‹_› ‹_›
    --> h✝² : ¬i < nD;  h✝¹ : i < nD + nD;  h✝ : j < nD
    --> ⊢ qM 2 (i - nD) j = (ip (Aop (tst (i - nD)))) (tst j)
    · exact qM_eq h 2 (by simp) (by omega) ‹_›
    --> h✝³ : ¬i < nD;  h✝² : i < nD + nD;  h✝¹ : ¬j < nD;  h✝ : j < nD + nD
    --> ⊢ qM 3 (i - nD) (j - nD) = (ip (Aop (tst (i - nD)))) (Aop (tst (j - nD)))
    · exact qM_eq h 3 (by simp) (by omega) (by omega)
    --> h✝² : ¬i < nD;  h✝¹ : ¬i < nD + nD;  h✝ : j < nD
    --> ⊢ qON ((i - (nD + nD)) / nN) ((i - (nD + nD)) % nN) j = (ip (As (nraw (i - (nD + nD))))) (tst j)
    · rw [As_ip _ (tst_PS h _), nraw_tst h]
    --> h✝³ : ¬i < nD;  h✝² : ¬i < nD + nD;  h✝¹ : ¬j < nD;  h✝ : ¬j < nD + nD
    --> ⊢ dNN (i - (nD + nD)) (j - (nD + nD)) = (ip (As (nraw (i - (nD + nD))))) (As (nraw (j - (nD + nD))))
    · rw [As_ip _ (As_PS _), nraw_As h]
  have e (i j) : zQ c i j = ip (lin nB (zPm c i) bv) (lin nB (zPm c j) bv) - 2 * zPm c i j := by
    rw [zQ, linL]; simp only [linR, mul_sum]; refine congrArg (· - _) (scg fun a _ => scg fun b _ => ?_)
    --> a : ℕ;  x✝¹ : a < nB;  b : ℕ;  x✝ : b < nB
    --> ⊢ zPm c i a * zG a b * zPm c j b = zPm c i a * (zPm c j b * (ip (bv a)) (bv b))
    unfold zPm; by_cases x : (if c = 0 then a < nD+nD else a < nD ∨ nD+nD ≤ a); swap; /-> x : ¬if c = 0 then a < nD + nD else a < nD ∨ nD + nD ≤ a  ⊢ ((if if c = 0 then a < nD + nD else a < nD ∨ nD + nD ≤ a then zP c i a else 0) * zG a b * if if c = 0 then b < nD + nD else b < nD ∨ nD + nD ≤ b then zP c j b else 0) = (if if c = 0 then a < nD + nD else a < nD ∨ nD + nD ≤ a then zP c i a else 0) * ((if if c = 0 then b < nD + nD else b < nD ∨ nD + nD ≤ b then zP c j b else 0) * (ip (bv a)) (bv b)) -/ simp only [if_neg x, zero_mul]
    --> x : if c = 0 then a < nD + nD else a < nD ∨ nD + nD ≤ a
    --> ⊢ ((if if c = 0 then a < nD + nD else a < nD ∨ nD + nD ≤ a then zP c i a else 0) * zG a b * if if c = 0 then b < nD + nD else b < nD ∨ nD + nD ≤ b then zP c j b else 0) = (if if c = 0 then a < nD + nD else a < nD ∨ nD + nD ≤ a then zP c i a else 0) * ((if if c = 0 then b < nD + nD else b < nD ∨ nD + nD ≤ b then zP c j b else 0) * (ip (bv a)) (bv b))
    by_cases y : (if c = 0 then b < nD+nD else b < nD ∨ nD+nD ≤ b); rw [G x y]; ring; /-> y : ¬if c = 0 then b < nD + nD else b < nD ∨ nD + nD ≤ b -/ simp only [if_neg y, zero_mul, mul_zero]
  simp only [e, qf_sub, qf_mul, ← linQ]
  --> ⊢ 0 ≤ (ip ψ) ψ + ((ip (lin nB (fun i => (ip (bv i)) ψ) fun i => lin nB (zPm c i) bv)) (lin nB (fun i => (ip (bv i)) ψ) fun i => lin nB (zPm c i) bv) - 2 * qf nB (zPm c) fun i => (ip (bv i)) ψ)
  have a : ip (lin nB (fun i => ip (bv i) ψ) fun i => lin nB (zPm c i) bv) ψ = qf nB (zPm c) fun i => ip (bv i) ψ := by simp only [linL, qf]; /-> ⊢ ∑ x ∈ range nB, (ip (bv x)) ψ * ∑ i ∈ range nB, zPm c x i * (ip (bv i)) ψ = ∑ x ∈ range nB, ∑ x_1 ∈ range nB, (ip (bv x)) ψ * zPm c x x_1 * (ip (bv x_1)) ψ -/ sp
  have := ip_nn (lin nB (fun i => ip (bv i) ψ) (fun i => lin nB (zPm c i) bv) - ψ); bl at this; rw [ip_comm ψ (lin ..)] at this; /-> this : 0 ≤ (ip (lin nB (fun i => (ip (bv i)) ψ) fun i => lin nB (zPm c i) bv)) (lin nB (fun i => (ip (bv i)) ψ) fun i => lin nB (zPm c i) bv) - (ip (lin nB (fun i => (ip (bv i)) ψ) fun i => lin nB (zPm c i) bv)) ψ - ((ip (lin nB (fun i => (ip (bv i)) ψ) fun i => lin nB (zPm c i) bv)) ψ - (ip ψ) ψ) -/ linarith only [this, a]
lemma circle (h : Facts) {l} (hl : l < 3) (s k) {e ε : ℝ} (he : ∀ φ ∈ PS, e * ip φ φ ≤ Hf φ φ) {ψ : S5} (P : ψ ∈ PS) (n : ip ψ ψ = 1) (hε : Hf ψ ψ ≤ e+ε) :
    0 ≤ 1000001*ε + lam l * ip ψ (Aop ψ) + (e - eTop l) + qf nB (fun i j => zF s k l e i j) fun i => ip (bv i) ψ := by
  obtain ⟨z, ez⟩ : ∃ z : ℕ → ℝ, ∀ a, dot nB (zZ s k l · a) (fun i => ip (bv i) ψ) = z a := ⟨_, fun _ => rfl⟩
  have d {m} (hm : m < nB) : dot nB (dlt · m) (fun i => ip (bv i) ψ) = ip (bv m) ψ := by simp [dot, dlt, hm]
  have eB : nB = nD+nD+3*nN := rfl
  have Q : lin nD z tst ∈ PS := lin_PS fun _ _ => tst_PS h _
  have e1 : qf nB (fun i j => ∑ a ≺ nD, ∑ b ≺ nD, zZ s k l i a * zH l e a b * zZ s k l j b) (fun i => ip (bv i) ψ) = qf nD (fun a b => zH l e a b) z := by simp only [qf, ← ez, dot]; /-> ⊢ ∑ x ∈ range nB, ∑ x_1 ∈ range nB, ((ip (bv x)) ψ * ∑ a ∈ range nD, ∑ b ∈ range nD, zZ s k l x a * zH l e a b * zZ s k l x_1 b) * (ip (bv x_1)) ψ = ∑ x ∈ range nD, ∑ x_1 ∈ range nD, (∑ x_2 ∈ range nB, zZ s k l x_2 x * (ip (bv x_2)) ψ) * zH l e x x_1 * ∑ x ∈ range nB, zZ s k l x x_1 * (ip (bv x)) ψ -/ sp
  have e2 : qf nB (fun i j => ∑ a ≺ nD, zZ s k l i a * (lam l * dlt j (nD+a) + (e - eTop l) * dlt j a)) (fun i => ip (bv i) ψ) = lam l * ip (Aop (lin nD z tst)) ψ + (e - eTop l) * ip (lin nD z tst) ψ := by
    rw [qf_sum, lin_map, linL, linL, mul_sum, mul_sum, ← sum_add_distrib]; refine scg fun a ha => ?_
    --> a : ℕ;  ha : a < nD
    --> ⊢ (qf nB (fun i j => …) fun i => (ip (bv i)) ψ) = lam l * (z a * (ip (Aop (tst a))) ψ) + (e - eTop l) * (z a * (ip (tst a)) ψ)
    simp only [mul_add, mul_left_comm (zZ ..), qf_add, qf_mul]; simp only [qf_one]; rw [ez, d (by omega), d (by omega)]; /-> ⊢ lam l * (z a * (ip (bv (nD + a))) ψ) + (e - eTop l) * (z a * (ip (bv a)) ψ) = … -/ simp [bv, ha]
  have e3 : qf nB (fun i j => ∑ r ≺ nN, 6 * nu l r * (zN s k l r i * zN s k l r j)) (fun i => ip (bv i) ψ) = ∑ r ≺ nN, 6 * nu l r * ip (nraw (nN*l+r)) (ψ + lin nD z tst)^2 := by
    qs; refine scg fun r hr => congrArg (fun x : ℝ => 6 * nu l r * x^2) ?_
    --> r : ℕ;  hr : r < nN
    --> ⊢ (dot nB (zN s k l r) fun i => (ip (bv i)) ψ) = (ip (nraw (nN * l + r))) (ψ + lin nD z tst)
    have a : (nN*l+r)/nN = l := by rw [Nat.mul_add_div (by omega), Nat.div_eq_of_lt hr]; rfl
    have b : (nN*l+r)%nN = r := by rw [Nat.mul_add_mod, Nat.mod_eq_of_lt hr]
    rw [map_add, linR]; simp only [dot, zN, add_mul, sum_add_distrib, nraw_tst h, a, b, ← ez]
    --> ⊢ ∑ x ∈ range nB, dlt x (nD + nD + (nN * l + r)) * (ip (bv x)) ψ + ∑ x ∈ range nB, (∑ a ∈ range nD, zZ s k l x a * qON l r a) * (ip (bv x)) ψ = (ip (nraw (nN * l + r))) ψ + ∑ x ∈ range nD, (∑ x_1 ∈ range nB, zZ s k l x_1 x * (ip (bv x_1)) ψ) * qON l r x
    refine congrArg₂ _ ((d (by interval_cases l <;> omega)).trans ?_) (by sp)
    --> ⊢ (ip (bv (nD + nD + (nN * l + r)))) ψ = (ip (nraw (nN * l + r))) ψ
    rw [bv, if_neg (by omega), if_neg (by omega), Nat.add_sub_cancel_left, As_ip _ P]
  simp only [zF]; rw [qf_add, qf_add, qf_mul, e1, e2, e3]; simp only [zH]; qs
  --> ⊢ 0 ≤ … + (1.000001 * (qf nD (qM 1) z + ∑ i ∈ range nD, 1e-6 * z i ^ 2 - e * qf nD (qM 0) z) + lam l * qf nD (qM 2) z + (e - eTop l) * qf nD (qM 0) z + 2 * (lam l * (ip (Aop (lin nD z tst))) ψ + (e - eTop l) * (ip (lin nD z tst)) ψ) + ∑ r ∈ range nN, 6 * nu l r * (ip (nraw (nN * l + r))) (ψ + lin nD z tst) ^ 2)
  rw [qf_cg (M := qM 0) fun a ha b hb => qM_eq h 0 (by simp) ha hb, qf_cg (M := qM 2) fun a ha b hb => qM_eq h 2 (by simp) ha hb, ← linQ, ← linQ]
  --> ⊢ 0 ≤ … + (1.000001 * (… - e * ((B5 0) (lin nD z tst)) (lin nD z tst)) + lam l * ((B5 2) (lin nD z tst)) (lin nD z tst) + (e - eTop l) * ((B5 0) (lin nD z tst)) (lin nD z tst) + … + …)
  have H : Hf (lin nD z tst) (lin nD z tst) ≤ qf nD (qM 1) z + ∑ a ≺ nD, 0.000001 * z a^2 := by
    have := sle' (n := nD) fun a ha => sle' (n := nD) fun b hb => show z a * Hf (tst a) (tst b) * z b ≤ z a * qM 1 a b * z b + 5e-9 * z a^2 + 5e-9 * z b^2 by
      have ⟨x,y⟩ := abs_le.1 (qM_err h 1 ha hb); simp only [B5, if_true] at x y
      --> x : -1e-8 ≤ (Hf (tst a)) (tst b) - qM 1 a b;  y : (Hf (tst a)) (tst b) - qM 1 a b ≤ 1e-8
      linarith only [mul_le_mul_of_nonneg_right y (sq_nonneg (z a+z b)), mul_le_mul_of_nonneg_right x (sq_nonneg (z a-z b))]
    --> this : ∑ i ∈ range nD, ∑ i_1 ∈ range nD, z i * (Hf (tst i)) (tst i_1) * z i_1 ≤ ∑ i ∈ range nD, ∑ i_1 ∈ range nD, (z i * qM 1 i i_1 * z i_1 + 5e-9 * z i ^ 2 + 5e-9 * z i_1 ^ 2)
    sn at this; simp only [sum_const, card_range, nsmul_eq_mul, ← mul_sum] at this; rw [linQ, ← mul_sum, qf, qf]
    --> this : … ≤ ∑ x ∈ range nD, ∑ x_1 ∈ range nD, z x * qM 1 x x_1 * z x_1 + 5e-9 * (↑nD * ∑ i ∈ range nD, z i ^ 2) + 5e-9 * (↑nD * ∑ i ∈ range nD, z i ^ 2)
    --> ⊢ ∑ i ∈ range nD, ∑ j ∈ range nD, z i * (Hf (tst i)) (tst j) * z j ≤ ∑ i ∈ range nD, ∑ j ∈ range nD, z i * qM 1 i j * z j + 1e-6 * ∑ i ∈ range nD, z i ^ 2
    linarith only [this, mul_le_mul_of_nonneg_right (show (nD:ℝ) ≤ 100 by exact_mod_cast h.fqerr.2.2.2) (show 0 ≤ ∑ a ≺ nD, z a^2 by positivity)]
  generalize lin nD z tst = φ at Q H ⊢
  --> φ : S5;  Q : φ ∈ PS;  H : (Hf φ) φ ≤ qf nD (qM 1) z + ∑ a ∈ range nD, 1e-6 * z a ^ 2
  --> ⊢ 0 ≤ … + (1.000001 * (… - e * ((B5 0) φ) φ) + lam l * ((B5 2) φ) φ + (e - eTop l) * ((B5 0) φ) φ + 2 * (lam l * (ip (Aop φ)) ψ + (e - eTop l) * (ip φ) ψ) + ∑ r ∈ range nN, 6 * nu l r * (ip (nraw (nN * l + r))) (ψ + φ) ^ 2)
  have L := lower h hl (PS.add_mem P Q); have v := he _ (PS.sub_mem (PS.smul_mem 1000000 P) Q)
  --> L : eTop l * (ip (ψ + φ)) (ψ + φ) ≤ (Hf (ψ + φ)) (ψ + φ) + lam l * (ip (ψ + φ)) (Aop (ψ + φ)) + ∑ k ∈ range nN, 6 * nu l k * (ip (nraw (nN * l + k))) (ψ + φ) ^ 2
  --> v : e * (ip (1000000 • ψ - φ)) (1000000 • ψ - φ) ≤ (Hf (1000000 • ψ - φ)) (1000000 • ψ - φ)
  generalize (∑ r ≺ nN, 6 * nu l r * ip (nraw (nN*l+r)) (ψ + φ)^2) = X at L ⊢
  --> X : ℝ
  --> L : eTop l * (ip (ψ + φ)) (ψ + φ) ≤ (Hf (ψ + φ)) (ψ + φ) + lam l * (ip (ψ + φ)) (Aop (ψ + φ)) + X
  --> ⊢ 0 ≤ 1000001 * ε + lam l * (ip ψ) (Aop ψ) + (e - eTop l) + (1.000001 * (qf nD (qM 1) z + ∑ i ∈ range nD, 1e-6 * z i ^ 2 - e * ((B5 0) φ) φ) + lam l * ((B5 2) φ) φ + (e - eTop l) * ((B5 0) φ) φ + 2 * (lam l * (ip (Aop φ)) ψ + (e - eTop l) * (ip φ) ψ) + X)
  simp only [B5, LinearMap.comp_apply]; bl at L v; simp only [n, Hf_comm ψ φ, ip_comm ψ φ, ip_comm ψ (Aop φ), ← Aop_comm φ] at L v; linarith only [L, v, H, hε]
lemma final (h : Facts) {s} (hs : s < 2) : ∃ ε > 0, ∀ f, Particles.IsState MOL f → Particles.energy MOL f ≤ Particles.groundEnergy MOL + ε → zBd s ≤ ps s * autocorrelation !₂[0, 1.5, 0] f := by
  have ne : ∃ f, Particles.IsState MOL f := by by_contra c; /-> c : ¬∃ f, MOL.IsState f  ⊢ False -/ exact (e_hi h fun f hf => (c ⟨f,hf⟩).elim).false
  have lb (f) (hf : Particles.IsState MOL f) : Particles.groundEnergy MOL ≤ Particles.energy MOL f := csInf_le ⟨zE 0, by rintro _ ⟨g,a,rfl⟩; exact e_lo h a⟩ ⟨f,hf,rfl⟩
  have lo : zE 0 ≤ Particles.groundEnergy MOL := le_csInf (Set.Nonempty.image _ ne) (by rintro _ ⟨g,a,rfl⟩; /-> g : (Fin 5 → Space) → ℝ;  a : g ∈ {ψ | MOL.IsState ψ}  ⊢ zE 0 ≤ MOL.energy g -/ exact e_lo h a)
  generalize Particles.groundEnergy MOL = e at *
  --> e : ℝ;  lb : ∀ (f : (Fin 5 → Space) → ℝ), MOL.IsState f → e ≤ MOL.energy f;  lo : zE 0 ≤ e
  --> ⊢ ∃ ε > 0, ∀ (f : (Fin 5 → Space) → ℝ), MOL.IsState f → MOL.energy f ≤ e + ε → …
  obtain ⟨k, hk, a, b⟩ := findc zE lo nZ h.fzend.2.2.1 (e_hi h lb).le
  --> k : ℕ;  hk : k < nZ;  a : zE k ≤ e;  b : e ≤ zE (k + 1)
  obtain ⟨m0, m1, U⟩ := h.fzfin s hs k hk
  --> m0 : ∀ l < 3, 0 < zM s k l;  m1 : 0 < ps s * ∑ l ∈ range 3, zM s k l * lam l
  --> U : ∀ u < 2, (∀ c < 2, 0 < zW s k u c) ∧ ∑ l ∈ range 3, zM s k l * (zE (k + u) - eTop l) + ∑ c ∈ range 2, zW s k u c + (ps s * ∑ l ∈ range 3, zM s k l * lam l) * (zBd s + 1e-6) < 0 ∧ psd nB fun i j => -(∑ l ∈ range 3, zM s k l * zF s k l (zE (k + u)) i j + ∑ c ∈ range 2, zW s k u c * zQ c i j)
  have m2 : 0 < ∑ l ≺ 3, zM s k l := sum_pos (fun l hl => m0 l (mem_range.1 hl)) (by simp)
  obtain ⟨ε, ε0, eε⟩ : ∃ ε > 0, 1000001*ε * (∑ l ≺ 3, zM s k l) = (ps s * ∑ l ≺ 3, zM s k l * lam l) * 0.000001 :=
    ⟨(ps s * ∑ l ≺ 3, zM s k l * lam l) * 0.000001 / 1000001 / ∑ l ≺ 3, zM s k l, by positivity, by field_simp⟩
  refine ⟨ε, ε0, fun f hf hε => ?_⟩
  --> f : (Fin 5 → Space) → ℝ;  hf : MOL.IsState f;  hε : MOL.energy f ≤ e + ε
  obtain ⟨ψ,rfl,-,P,n⟩ := (state_iff f).1 hf; rw [energy_eq] at hε; rw [auto_eq]
  --> ψ : S5;  hf : MOL.IsState ⇑ψ;  hε : (Hf ψ) ψ ≤ e + ε;  P : ψ ∈ PS;  n : (ip ψ) ψ = 1
  --> ⊢ zBd s ≤ ps s * (ip ψ) (Aop ψ)
  have C := sle' (n := 3) fun l hl => mul_le_mul_of_nonneg_left (circle h hl s k (fun φ => varia lb) P n hε) (m0 l hl).le
  --> C : ∑ i ∈ range 3, zM s k i * 0 ≤ ∑ i ∈ range 3, zM s k i * (1000001 * ε + lam i * (ip ψ) (Aop ψ) + (e - eTop i) + qf nB (fun i_1 j => zF s k i e i_1 j) fun i => (ip (bv i)) ψ)
  have G (c) := gram h c ψ; rw [n] at G; generalize (fun i => ip (bv i) ψ) = y at C G
  --> y : ℕ → ℝ
  --> C : ∑ i ∈ range 3, zM s k i * 0 ≤ ∑ i ∈ range 3, zM s k i * (… + qf nB (fun i_1 j => zF s k i e i_1 j) y)
  --> G : ∀ (c : ℕ), 0 ≤ 1 + qf nB (fun i j => zQ c i j) y
  have E (u) (hu : u < 2) : (∑ l ≺ 3, zM s k l * (zE (k+u) - eTop l + qf nB (zF s k l (zE (k+u))) y)) + (ps s * ∑ l ≺ 3, zM s k l * lam l) * (zBd s + 0.000001) ≤ 0 := by
    obtain ⟨w, x, p⟩ := U u hu; have p := psd_qf p y; qs at p
    --> w : ∀ c < 2, 0 < zW s k u c
    --> x : ∑ l ∈ range 3, zM s k l * (zE (k + u) - eTop l) + ∑ c ∈ range 2, zW s k u c + (ps s * ∑ l ∈ range 3, zM s k l * lam l) * (zBd s + 1e-6) < 0
    --> p✝ : psd nB fun i j => -(∑ l ∈ range 3, zM s k l * zF s k l (zE (k + u)) i j + ∑ c ∈ range 2, zW s k u c * zQ c i j)
    --> p : 0 ≤ -(∑ x ∈ range 3, zM s k x * qf nB (zF s k x (zE (k + u))) y + ∑ x ∈ range 2, zW s k u x * qf nB (zQ x) y)
    have g := sle' (n := 2) fun c hc => mul_le_mul_of_nonneg_left (G c) (w c hc).le
    --> g : ∑ i ∈ range 2, zW s k u i * 0 ≤ ∑ i ∈ range 2, zW s k u i * (1 + qf nB (fun i_1 j => zQ i i_1 j) y)
    simp only [sum3, sum2] at p g x ⊢; linarith only [p, g, x]
  obtain ⟨p, q, p0, q0, pq, rfl⟩ := (Convex.mem_Icc (a.trans b)).1 ⟨a,b⟩
  --> p q : ℝ;  p0 : 0 ≤ p;  q0 : 0 ≤ q;  pq : p + q = 1
  --> lb : ∀ (f : (Fin 5 → Space) → ℝ), MOL.IsState f → p * zE k + q * zE (k + 1) ≤ MOL.energy f
  --> lo : zE 0 ≤ p * zE k + q * zE (k + 1);  a : zE k ≤ p * zE k + q * zE (k + 1)
  --> b : p * zE k + q * zE (k + 1) ≤ zE (k + 1);  hε : (Hf ψ) ψ ≤ p * zE k + q * zE (k + 1) + ε
  --> C : ∑ i ∈ range 3, zM s k i * 0 ≤ ∑ i ∈ range 3, zM s k i * (… + (p * zE k + q * zE (k + 1) - eTop i) + qf nB (fun i_1 j => zF s k i (p * zE k + q * zE (k + 1)) i_1 j) y)
  obtain rfl : p = 1-q := by linarith only [pq]
  have aff (l i j) : zF s k l ((1-q) * zE k + q * zE (k+1)) i j = (1-q) * zF s k l (zE k) i j + q * zF s k l (zE (k+1)) i j := by
    have t {a a0 a1 b b0 b1 c : ℝ} (x : a = (1-q)*a0+q*a1) (y : b = (1-q)*b0+q*b1) : a+2*b+c = (1-q)*(a0+2*b0+c)+q*(a1+2*b1+c) := by rw [x,y]; /-> ⊢ (1 - q) * a0 + q * a1 + 2 * ((1 - q) * b0 + q * b1) + c = (1 - q) * (a0 + 2 * b0 + c) + q * (a1 + 2 * b1 + c) -/ ring
    unfold zF; apply t <;> simp only [mul_sum, ← sum_add_distrib, zH] <;> sp
  simp only [aff, qf_add, qf_mul] at C
  --> C : ∑ i ∈ range 3, zM s k i * 0 ≤ ∑ x ∈ range 3, zM s k x * (1000001 * ε + lam x * (ip ψ) (Aop ψ) + ((1 - q) * zE k + q * zE (k + 1) - eTop x) + ((1 - q) * qf nB (zF s k x (zE k)) y + q * qf nB (zF s k x (zE (k + 1))) y))
  have e0 := mul_le_mul_of_nonneg_left (E 0 (by simp)) p0; have e1 := mul_le_mul_of_nonneg_left (E 1 (by simp)) q0
  --> e0 : (1 - q) * (∑ l ∈ range 3, zM s k l * (zE (k + 0) - eTop l + qf nB (zF s k l (zE (k + 0))) y) + (ps s * ∑ l ∈ range 3, zM s k l * lam l) * (zBd s + 1e-6)) ≤ (1 - q) * 0
  --> e1 : q * (∑ l ∈ range 3, zM s k l * (zE (k + 1) - eTop l + qf nB (zF s k l (zE (k + 1))) y) + (ps s * ∑ l ∈ range 3, zM s k l * lam l) * (zBd s + 1e-6)) ≤ q * 0
  refine le_of_mul_le_mul_left ?_ m1; simp only [sum3, add_zero] at C e0 e1 eε ⊢
  --> e0 : (1 - q) * (zM s k 0 * (zE k - eTop 0 + qf nB (zF s k 0 (zE k)) y) + zM s k 1 * (zE k - eTop 1 + qf nB (zF s k 1 (zE k)) y) + zM s k 2 * (zE k - eTop 2 + qf nB (zF s k 2 (zE k)) y) + ps s * (zM s k 0 * lam 0 + zM s k 1 * lam 1 + zM s k 2 * lam 2) * (zBd s + 1e-6)) ≤ (1 - q) * 0
  --> e1 : q * (zM s k 0 * (zE (k + 1) - eTop 0 + qf nB (zF s k 0 (zE (k + 1))) y) + zM s k 1 * (zE (k + 1) - eTop 1 + qf nB (zF s k 1 (zE (k + 1))) y) + zM s k 2 * (zE (k + 1) - eTop 2 + qf nB (zF s k 2 (zE (k + 1))) y) + ps s * (zM s k 0 * lam 0 + zM s k 1 * lam 1 + zM s k 2 * lam 2) * (zBd s + 1e-6)) ≤ q * 0
  --> eε : 1000001 * ε * (zM s k 0 + zM s k 1 + zM s k 2) = ps s * (zM s k 0 * lam 0 + zM s k 1 * lam 1 + zM s k 2 * lam 2) * 1e-6
  --> ⊢ ps s * (zM s k 0 * lam 0 + zM s k 1 * lam 1 + zM s k 2 * lam 2) * zBd s ≤ ps s * (zM s k 0 * lam 0 + zM s k 1 * lam 1 + zM s k 2 * lam 2) * (ps s * (ip ψ) (Aop ψ))
  rcases ps_cs s with z | z <;> rw [z] at e0 e1 eε ⊢ <;> linarith only [C, e0, e1, eε]
theorem bounds (h : Facts) : zBd 0 ≤ quantity ∧ quantity ≤ -zBd 1 := by
  obtain ⟨ε, ε0, a⟩ := final h (s := 0) (by simp); obtain ⟨δ, δ0, b⟩ := final h (s := 1) (by simp)
  --> ε : ℝ;  ε0 : ε > 0
  --> a : ∀ (f : (Fin 5 → Space) → ℝ), MOL.IsState f → MOL.energy f ≤ MOL.groundEnergy + ε → zBd 0 ≤ ps 0 * autocorrelation !₂[0, 1.5, 0] f
  --> δ : ℝ;  δ0 : δ > 0
  --> b : ∀ (f : (Fin 5 → Space) → ℝ), MOL.IsState f → MOL.energy f ≤ MOL.groundEnergy + δ → zBd 1 ≤ ps 1 * autocorrelation !₂[0, 1.5, 0] f
  simp only [ps, if_true, one_ne_zero, if_false, one_mul] at a b
  --> a : ∀ (f : (Fin 5 → Space) → ℝ), MOL.IsState f → MOL.energy f ≤ MOL.groundEnergy + ε → zBd 0 ≤ autocorrelation !₂[0, 1.5, 0] f
  --> b : ∀ (f : (Fin 5 → Space) → ℝ), MOL.IsState f → MOL.energy f ≤ MOL.groundEnergy + δ → zBd 1 ≤ -1 * autocorrelation !₂[0, 1.5, 0] f
  have ne : ∃ f, Particles.IsState MOL f := by by_contra c; exact (e_hi h fun f hf => (c ⟨f,hf⟩).elim).false
  have ub (x : ℝ) : (∃ ε > 0, ∀ f, Particles.IsState MOL f → Particles.energy MOL f ≤ Particles.groundEnergy MOL + ε → x ≤ autocorrelation !₂[0, 1.5, 0] f) → x ≤ -zBd 1 := by
    rintro ⟨η, η0, c⟩
    --> η : ℝ;  η0 : η > 0
    --> c : ∀ (f : (Fin 5 → Space) → ℝ), MOL.IsState f → MOL.energy f ≤ MOL.groundEnergy + η → x ≤ autocorrelation !₂[0, 1.5, 0] f
    obtain ⟨_, ⟨f, hf, rfl⟩, k⟩ := Real.lt_sInf_add_pos (Set.Nonempty.image (Particles.energy MOL) (s := {f | Particles.IsState MOL f}) ne) (lt_min η0 δ0)
    --> f : (Fin 5 → Space) → ℝ;  hf : f ∈ {f | MOL.IsState f}
    --> k : MOL.energy f < sInf (MOL.energy '' {f | MOL.IsState f}) + min η δ
    linarith only [c f hf (k.le.trans (add_le_add le_rfl (min_le_left _ _))), b f hf (k.le.trans (add_le_add le_rfl (min_le_right _ _)))]
  exact ⟨le_csSup ⟨_, ub⟩ ⟨ε, ε0, a⟩, csSup_le ⟨_, ε, ε0, a⟩ ub⟩
end W
end
end

theorem main : Facts → Claim (2.0339) ∧ ¬Claim (2.55821) := by
  intro h
  --> h : Facts
  obtain ⟨a, b⟩ := W.bounds h
  --> a : Numerics.zBd 0 ≤ quantity;  b : quantity ≤ -Numerics.zBd 1
  simp only [Numerics.zBd, if_true, one_ne_zero, if_false] at a b
  --> a : 2.0339 ≤ quantity;  b : quantity ≤ - -2.5582
  unfold Claim
  --> ⊢ 2.0339 ≤ quantity ∧ ¬2.55821 ≤ quantity
  constructor <;> linarith
```
